# Energy of the nickel ion Ni¹⁶⁺: bounds proved in Lean

## Problem

I want rigorous lower and upper bounds on the ground-state energy of the nickel ion Ni¹⁶⁺, in hartree. It has 12 electrons, whose total spin is free. The Hamiltonian is the nonrelativistic Coulomb one, with a fixed point nucleus.

## Result

The exact value is between -1381.41561845 and -1381.40496855. The bounds differ by 0.00077% of the size of the lower one.

## The claim in Lean 4

```lean
import Mathlib

open MeasureTheory

abbrev Space := EuclideanSpace ℝ (Fin 3)

/-- `N` quantum particles: their masses, their potential energy, and a condition on their wave function. -/
structure Particles (N : ℕ) where
  mass : Fin N → ℝ
  potential : (Fin N → Space) → ℝ
  Allowed : ((Fin N → Space) → ℝ) → Prop

def Particles.IsState {N : ℕ} (S : Particles N) (ψ : (Fin N → Space) → ℝ) : Prop :=
  ContDiff ℝ (⊤ : ℕ∞) ψ ∧ HasCompactSupport ψ ∧ S.Allowed ψ ∧ ∫ x, ψ x ^ 2 = 1

noncomputable def kinetic {N : ℕ} (mass : Fin N → ℝ) (ψ : (Fin N → Space) → ℝ)
    (x : Fin N → Space) : ℝ :=
  ∑ i, ∑ k, fderiv ℝ ψ x (Pi.single i (EuclideanSpace.single k 1)) ^ 2 / (2 * mass i)

noncomputable def Particles.energy {N : ℕ} (S : Particles N) (ψ : (Fin N → Space) → ℝ) : ℝ :=
  ∫ x, (kinetic S.mass ψ x + S.potential x * ψ x ^ 2)

noncomputable def Particles.groundEnergy {N : ℕ} (S : Particles N) : ℝ :=
  sInf (S.energy '' {ψ | S.IsState ψ})

/-- The Pauli principle for electrons, of which the first `up` have spin up and the rest spin down. -/
def Pauli {N : ℕ} (up : ℕ) (ψ : (Fin N → Space) → ℝ) : Prop :=
  ∀ i j : Fin N, i ≠ j → (i.val < up ↔ j.val < up) → ∀ x, ψ (x ∘ Equiv.swap i j) = -ψ x

/-- The Coulomb energy of electrons at `x`, among nuclei given as (charge, position). -/
noncomputable def coulomb {N : ℕ} (nuclei : List (ℝ × Space)) (x : Fin N → Space) : ℝ :=
  ∑ i, ((∑ j ∈ Finset.Iio i, 1 / ‖x i - x j‖) - (nuclei.map fun n => n.1 / ‖x i - n.2‖).sum)

/-- The Coulomb repulsion of the nuclei, with each pair counted once. -/
noncomputable def nuclearRepulsion : List (ℝ × Space) → ℝ
  | [] => 0
  | n :: rest => (rest.map fun m => n.1 * m.1 / ‖n.2 - m.2‖).sum + nuclearRepulsion rest

/-- `N` electrons, `up` of them with spin up, among fixed nuclei. -/
noncomputable def molecule (N up : ℕ) (nuclei : List (ℝ × Space)) : Particles N where
  mass _ := 1
  potential x := coulomb nuclei x + nuclearRepulsion nuclei
  Allowed := Pauli up

/-- The same particles, with a further condition on their wave function. -/
def Particles.restrict {N : ℕ} (S : Particles N) (P : ((Fin N → Space) → ℝ) → Prop) : Particles N :=
  { S with Allowed := fun ψ => S.Allowed ψ ∧ P ψ }

/-- The same particles, with `V` added to their potential energy. -/
def Particles.perturb {N : ℕ} (S : Particles N) (V : (Fin N → Space) → ℝ) : Particles N :=
  { S with potential := fun x => S.potential x + V x }

/-- The energy levels, by the min-max principle. They are counted from 0, with multiplicity. -/
noncomputable def Particles.level {N : ℕ} (S : Particles N) (k : ℕ) : ℝ :=
  sInf {E | ∃ ψ : Fin (k + 1) → (Fin N → Space) → ℝ, ∀ c : Fin (k + 1) → ℝ, ∑ a, c a ^ 2 = 1 →
    S.IsState (∑ a, c a • ψ a) ∧ S.energy (∑ a, c a • ψ a) ≤ E}

noncomputable def mean {N : ℕ} (f ψ : (Fin N → Space) → ℝ) : ℝ :=
  ∫ x, f x * ψ x ^ 2

/-- The value of `A` in the ground state, or its least value if there are several: the lower limit of
`A ψ` as the energy of `ψ` tends to the lowest. -/
noncomputable def Particles.groundValue {N : ℕ} (S : Particles N) (A : ((Fin N → Space) → ℝ) → ℝ) : ℝ :=
  sSup {a | ∃ ε > 0, ∀ ψ, S.IsState ψ → S.energy ψ ≤ S.groundEnergy + ε → a ≤ A ψ}

noncomputable def nuclei : List (ℝ × Space) :=
  [(28, !₂[0, 0, 0])]

noncomputable def quantity : ℝ :=
  (molecule 12 6 nuclei).groundEnergy

def Claim (bound : ℝ) : Prop :=
  bound ≤ quantity
```

## Numerical facts

These assertions were checked in ball arithmetic. The proof assumes them, as the proposition `Facts` about exact real numbers, with their definitions in the namespace `Numerics`. A body of `...` stands for an array in the certificate.

```python
bits = 1280

@table(3, 141)
def fpJ(e: Nat, n: Nat) -> Real:
    return log(1 / (real(e) + 1)) if n == 0 else ((-(90 * real(e))) ** n / factorial(n) - 90 * (real(e) + 1) * fpJ(e, n - 1)) / n

@table(3, 640)
def fpF(e: Nat, n: Nat) -> Real:
    return factorial(n - 140) / (90 * (real(e) + 1)) ** (n - 140 + 1) if 140 <= n else fpJ(e, 139 - n)

@table(500)
def gG(n: Nat) -> Real:
    return factorial(n) / real(90) ** (n + 1)

@table(500)
def gE(n: Nat) -> Real:
    return real(90) ** n / factorial(n)

@table(280, 250)
def hk(n: Nat, m: Nat) -> Real:
    return gG(m) * (fpF(0, n) - sum(gE(j) * fpF(1, n + j) for j in range(m + 1)))

def kn(k: Nat, s: Nat, a: Nat, b: Nat) -> Real:
    return hk(a + s + 140 - k, b + 2 + k) + hk(b + s + 140 - k, a + 2 + k)

@table(30, 2, 135, 135)
def km(k: Nat, w: Nat, a: Nat, b: Nat) -> Real:
    return kn(k, 1, a, b) if w == 0 else kn(k + 2, 3, a, b) / (2 * real(k) + 3) - kn(k, 3, a, b) / (2 * real(k) - 1)

@table(16, 135, 153)
def pm(k: Nat, a: Nat, j: Nat) -> Real:
    return gG(a + 2 + k) if j == 0 else ((gG(a + 1 - k) * gE(j - 1 - (2 * k + 1)) if 2 * k + 1 <= j - 1 else 0) - gG(a + 2 + k) * gE(j - 1) if j - 1 < a + 2 + k + 1 else 0)

def pqe(i: Nat) -> Nat:
    return 2 if i < 304 else (1 if i < 456 else 0)

def pqi(i: Nat) -> Nat:
    return i if i < 304 else (i - 304 if i < 456 else 0)

def cI(p: Nat, q: Nat, r: Nat) -> Real: ...

big = real(2) ** 1222

def tr(x: Real) -> Real:
    return x + big - big

def mA(i: Nat) -> Nat:
    return (i + 1) // 2

def td(a: Nat, b: Nat, c: Nat) -> Nat:
    return (a - (b + c)) + (b - (a + c)) + (c - (a + b))

def sel(a: Nat, b: Nat, c: Nat) -> Nat:
    return td(a, b, c) + (a + b + c) % 2

def okk(a: Nat, b: Nat, c: Nat, d: Nat, L: Nat) -> Nat:
    return td(a, b, L) + td(c, d, L) + (a + b + c + d) % 2

@table(68, 68, 68)
def lfc(m: Nat, j: Nat, x: Nat) -> Real:
    return (prod(2 * real(i) + 1 for i in range(m)) if x == 0 else 0) if j == 0 else ((2 * real(j) + 2 * real(m) - 1) * (lfc(m, j - 1, x - 1) if 1 <= x else 0) - (real(j) + 2 * real(m) - 1) * (lfc(m, j - 2, x) if 2 <= j else 0)) / real(j)

f29 = factorial(29)

@table(68, 136)
def zmo(h: Nat, n: Nat) -> Real:
    return sum(choose(h, t) * (-real(1)) ** t * (2 * f29 / real(n + 2 * t + 1)) for t in range(h + 1)) if n % 2 == 0 else 0

def gT(m: Nat, a: Nat, n: Nat, b: Nat, o: Nat, c: Nat) -> Real:
    return sum(lfc(m, a, x) * sum(lfc(n, b, y) * sum(lfc(o, c, z) * zmo((m + n + o) // 2, x + y + z) for z in range(c + 1)) for y in range(b + 1)) for x in range(a + 1))

def gP(m: Nat, p: Nat, n: Nat, q: Nat, o: Nat, r: Nat) -> Real:
    return (1 - real(p + q + r) if m + n + o == 0 else 0) + (1 - real(2 * p * q) if m + n == o else 0) + (1 - real(2 * p * r) if m + o == n else 0) + (1 - real(2 * q * r) if n + o == m else 0)

def gI(a: Nat, i: Nat, b: Nat, j: Nat, k: Nat, u: Nat) -> Real:
    return gP(mA(i), i % 2, mA(j), j % 2, mA(u), u % 2) * gT(mA(i), a - mA(i), mA(j), b - mA(j), mA(u), k - mA(u)) if sel(a, b, k) == 0 and (i + j + u) % 2 == 0 and (mA(i) + mA(j) == mA(u) or mA(i) + mA(u) == mA(j) or mA(j) + mA(u) == mA(i)) else 0

@table(68, 140)
def cw(l: Nat, i: Nat) -> Real:
    return (real(1) if i == 0 else real(2)) * factorial(l + mA(i)) * factorial(l - mA(i))

@table(68, 140)
def gs(l: Nat, i: Nat) -> Real:
    return sqrt(cw(l, i)) * sqrt((2 * real(l) + 1) / (4 * pi)) / factorial(l + mA(i))

gK = pi / 2 / f29

def ga(a: Nat, i: Nat, b: Nat, j: Nat, k: Nat, u: Nat) -> Real:
    return gI(a, i, b, j, k, u) * gs(a, i) * gs(b, j) * gs(k, u) * gK

def cJ(a: Nat, i: Nat, b: Nat, j: Nat, k: Nat, u: Nat) -> Real:
    return cI(a * a + i, b * b + j, k * k + u)

@table(8, 8, 15)
def cn(a: Nat, b: Nat, L: Nat) -> Real:
    return sum(cJ(a, i, b, j, L, 0) ** 2 * cw(a, i) * cw(b, j) for i in range(2 * a + 1) for j in range(2 * b + 1)) * cw(L, 0) if td(a, b, L) == 0 else 1

def cg(a: Nat, i: Nat, b: Nat, j: Nat, k: Nat, u: Nat) -> Real:
    return cJ(a, i, b, j, k, u) * sqrt(cw(a, i)) * sqrt(cw(b, j)) * sqrt(cw(k, u)) / sqrt(cn(a, b, k))

@table(8)
def cz(a: Nat) -> Real:
    return cg(a, 0, a, 0, 0, 0)

@table(60)
def sg(n: Nat) -> Real:
    return (-real(1)) ** n

@table(60)
def ft(n: Nat) -> Real:
    return factorial(n)

def f3(a: Nat, b: Nat, c: Nat) -> Real:
    return ft(a + b - c) * ft(a + c - b) * ft(b + c - a)

def s6(a: Nat, b: Nat, c: Nat, d: Nat, e: Nat, f: Nat) -> Real:
    return sum((sg(t) * ft(t + 1) / (ft(t - (a + b + c)) * ft(t - (a + e + f)) * ft(t - (d + b + f)) * ft(t - (d + e + c)) * ft(a + b + d + e - t) * ft(b + c + e + f - t) * ft(a + c + d + f - t)) if max(max(a + b + c, a + e + f), max(d + b + f, d + e + c)) <= t else 0) for t in range(min(a + b + d + e, min(b + c + e + f, a + c + d + f)) + 1))

@table(8, 8, 8, 8, 15, 15)
def cq(a: Nat, b: Nat, c: Nat, d: Nat, L: Nat, K: Nat) -> Real:
    return sg(a + d + L + K) * real(2 * K + 1) * s6(a, b, L, d, c, K) * f3(a, b, L) * f3(c, d, L) * (f29 / ft(a + c + K + 1)) * (f29 / ft(b + d + K + 1)) if okk(a, b, c, d, L) + okk(a, c, b, d, K) == 0 else 0

@table(8, 8, 8, 8, 15, 15)
def rho(a: Nat, b: Nat, c: Nat, d: Nat, L: Nat, K: Nat) -> Real:
    return tr(cq(a, b, c, d, L, K) / f29 ** 2 * (sqrt(cn(a, c, K)) * sqrt(cn(b, d, K))) / (sqrt(cn(a, b, L)) * sqrt(cn(c, d, L))))

def cP(a: Nat, b: Nat, c: Nat, d: Nat, L: Nat, i: Nat, j: Nat, k: Nat, l: Nat) -> Real:
    return sum(cJ(a, i, b, j, L, M) * cJ(c, k, d, l, L, M) * cw(L, M) for M in range(2 * L + 1)) if okk(a, b, c, d, L) == 0 else 0

f58 = f29 ** 2

@table(15, 15, 29)
def cmm(i: Nat, j: Nat, M: Nat) -> Nat:
    return 1 if mA(M) == mA(i) + mA(j) or mA(M) == (mA(i) - mA(j)) + (mA(j) - mA(i)) else 0

@table(15, 15, 15, 15)
def cm4(i: Nat, j: Nat, k: Nat, l: Nat) -> Nat:
    return sum(cmm(i, j, M) * cmm(k, l, M) for M in range(29))

def cR(a: Nat, b: Nat, c: Nat, d: Nat, i: Nat, j: Nat, k: Nat, l: Nat) -> Real:
    @table(15)
    def x(K: Nat) -> Real:
        return cP(a, c, b, d, K, i, k, j, l)
    return sum(abs(cP(a, b, c, d, L, i, j, k, l) * f58 - sum(cq(a, b, c, d, L, K) * x(K) for K in range(15)) if okk(a, b, c, d, L) == 0 else 0) for L in range(15))

@table(8, 8, 15)
def gc(a: Nat, b: Nat, k: Nat) -> Real:
    return ga(a, 0, b, 0, k, 0) / cg(a, 0, b, 0, k, 0) if sel(a, b, k) == 0 else 0

assert all(0 < cn(a, b, L) and cn(b, a, L) == cn(a, b, L) for a in range(8) for b in range(8) for L in range(15))
assert all(td(a, b, L) + td(a, b, K) != 0 or all(sum(cJ(a, i, b, j, L, M) * cJ(a, i, b, j, K, N) * cw(a, i) * cw(b, j) for i in range(2 * a + 1) for j in range(2 * b + 1)) * cw(L, M) == (cn(a, b, L) if L == K and M == N else 0) for M in range(2 * L + 1) for N in range(2 * K + 1)) for a in range(8) for b in range(8) for L in range(15) for K in range(15))
assert all(cJ(b, j, a, i, L, M) == sg(a + b + L) * cJ(a, i, b, j, L, M) for a in range(8) for b in range(8) for L in range(15) for i in range(2 * a + 1) for j in range(2 * b + 1) for M in range(2 * L + 1))
assert all(cz(a) != 0 and all(cJ(a, i, a, j, 0, 0) * cw(a, i) == (cJ(a, 0, a, 0, 0, 0) * cw(a, 0) if i == j else 0) for i in range(2 * a + 1) for j in range(2 * a + 1)) for a in range(8))
assert all((a + b + c + d) % 2 != 0 or all((cm4(i, j, k, l) == 0 and cm4(i, k, j, l) == 0) or cR(a, b, c, d, i, j, k, l) == 0 for i in range(2 * a + 1) for j in range(2 * b + 1) for k in range(2 * c + 1) for l in range(2 * d + 1)) for a in range(8) for b in range(8) for c in range(8) for d in range(8))
assert all(sel(a, b, k) != 0 or (cJ(a, 0, b, 0, k, 0) != 0 and all(gI(a, i, b, j, k, u) * (cJ(a, 0, b, 0, k, 0) * ft(a) * ft(b) * ft(k)) == gI(a, 0, b, 0, k, 0) * cJ(a, i, b, j, k, u) * ft(a + mA(i)) * ft(b + mA(j)) * ft(k + mA(u)) for i in range(2 * a + 1) for j in range(2 * b + 1) for u in range(2 * k + 1))) for a in range(8) for b in range(8) for k in range(15))

assert all(cmm(i, j, M) != 0 or cJ(a, i, b, j, L, M) == 0 for a in range(8) for b in range(8) for L in range(15) for i in range(2 * a + 1) for j in range(2 * b + 1) for M in range(2 * L + 1))

def nS() -> Nat: ...
def sl(s: Nat) -> Nat: ...
def sn(s: Nat) -> Nat: ...
def rawc(g: Nat, n: Nat, j: Nat) -> Real: ...
def obe(l: Nat, i: Nat) -> Real: ...
def oze(l: Nat, i: Nat) -> Real: ...
def oF(l: Nat, j: Nat, n: Nat) -> Real: ...
def oY(l: Nat, j: Nat) -> Real: ...
def oU(s: Nat, n: Nat) -> Real: ...
def oAe(s: Nat, t: Nat) -> Real: ...
def ow1(l: Nat) -> Real: ...
def ow3(l: Nat) -> Real: ...

def gl(g: Nat) -> Nat:
    return g if g < 8 else g - 8

@table(15, 87, 87)
def lag(l: Nat, n: Nat, a: Nat) -> Real:
    return 0 if n < a else sqrt(729000 * factorial(n) / factorial(n + 2 * l + 2)) * real(90) ** l * (-real(90)) ** a * choose(n + 2 * l + 2, n - a) / factorial(a)

@table(23, 16, 64)
def rawm(g: Nat, n: Nat, a: Nat) -> Real:
    return 0 if a < gl(g) else sum(rawc(g, n, j) * lag(gl(g), j, a - gl(g)) for j in range(64))

@table(23, 16, 16)
def gr(g: Nat, n: Nat, m: Nat) -> Real:
    return sum(rawm(g, n, a) * sum(gG(a + b + 2) * rawm(g, m, b) for b in range(64)) for a in range(64))

@table(23, 16, 16)
def gx(g: Nat, n: Nat, m: Nat) -> Real:
    return (real(1) if n == m else real(0)) - sum(sum(gr(g, n, b) * gx(g, u, b) for b in range(16)) / sum(gx(g, u, a) * sum(gr(g, a, b) * gx(g, u, b) for b in range(16)) for a in range(16)) * gx(g, u, m) for u in range(n))

@table(23, 16)
def gn(g: Nat, n: Nat) -> Real:
    return sum(gx(g, n, a) * sum(gr(g, a, b) * gx(g, n, b) for b in range(16)) for a in range(16))

@table(23, 16, 64)
def mcf(g: Nat, n: Nat, a: Nat) -> Real:
    return sum(gx(g, n, m) * rawm(g, m, a) for m in range(16)) / sqrt(gn(g, n))

assert all(0 < gn(g, n) for g in range(23) for n in range(16))
assert 5 <= nS()
assert all(sl(s) == s // 3 for s in range(5))
assert all(sl(s) < 8 and sn(s) < 16 for s in range(nS()))
assert all(s == t or sl(s) != sl(t) or sn(s) != sn(t) for s in range(nS()) for t in range(nS()))

def am(l: Nat, a: Nat, b: Nat) -> Real:
    return (-(real(a) * (real(a) + 2 * real(l) + 1)) / 2 if b == a - 1 else 0) + (45 * (real(a) + real(l)) + 17 if b == a else 0) + (-real(996) if b == a + 1 else 0)

@table(15, 87)
def zem(l: Nat, a: Nat) -> Real:
    return sum(oze(l, n) * lag(l, n, a) for n in range(87))

@table(15, 159, 87)
def opc(l: Nat, i: Nat, a: Nat) -> Real:
    return lag(l, i, a) + obe(l, i) * zem(l, a) if i < 72 - l else 0

@table(15, 159, 87)
def oap(l: Nat, i: Nat, b: Nat) -> Real:
    return sum(opc(l, i, a) * am(l, a, b) for a in range(84 - l))

@table(15, 2, 87, 87)
def ot(l: Nat, d: Nat, n: Nat, b: Nat) -> Real:
    return sum(lag(l, n, a) * gG(a + b + 2 * l + 1 + d) for a in range(n + 1))

@table(15, 159, 72)
def oef(l: Nat, i: Nat, n: Nat) -> Real:
    N = 72 - l
    return -sum(oap(l, i, b) * ot(l, 0, n, b) for b in range(85 - l)) if i < N else ((real(1) if i == N + n else real(0)) if i < 2 * N else (oF(l, i - 2 * N, n) if i < 2 * N + 3 else 0))

@table(15, 159, 72)
def oeg(l: Nat, i: Nat, b: Nat) -> Real:
    return sum(oef(l, i, n) * lag(l, n, b) for n in range(72 - l))

def otc(l: Nat, i: Nat, a: Nat) -> Real:
    return 0 if i < 72 - l or a < i - (72 - l) else ot(l, 1, i - (72 - l), a)

@table(15, 3, 159, 87)
def oX(l: Nat, u: Nat, i: Nat, a: Nat) -> Real:
    return opc(l, i, a) if u == 0 else (oap(l, i, a) + (oeg(l, i, a - 1) if 1 <= a and a <= 72 - l else 0) if u == 1 else otc(l, i, a))

@table(15, 159, 159)
def oS(l: Nat, i: Nat, a: Nat) -> Real:
    return sum(opc(l, i, b) * gG(b + l + (a + l) + 2) for b in range(84 - l)) if a < 72 - l else (otc(l, i, a - (72 - l)) if a - (72 - l) < 87 - l else 0)

def oSi(l: Nat, j: Nat, a: Nat) -> Real:
    N = 72 - l
    return (lag(l, j, a) if j < N else 0) if a < N else (0 if j < N else lag(l, j - N, a - N))

assert all(psd(159 - 2 * l, lambda i, j: sum(oS(l, i, a) * oSi(l, j, a) for a in range(159 - 2 * l)) - (0.5 if i == j else 0)) for l in range(15))

@table(15, 87, 87)
def oyl(l: Nat, n: Nat, b: Nat) -> Real:
    return sum(oY(l, max(n, m) * (max(n, m) + 1) // 2 + min(n, m)) * lag(l, m, b) for m in range(87))

def oym(l: Nat, a: Nat, b: Nat) -> Real:
    return sum(lag(l, n, a) * oyl(l, n, b) for n in range(87))

@table(15, 87, 87)
def ym(l: Nat, a: Nat, b: Nat) -> Real:
    return oym(l, max(a, b), min(a, b))

@table(nS(), 87)
def um(s: Nat, a: Nat) -> Real:
    return sum(oU(s, n) * lag(sl(s), n, a) for n in range(87))

@table(nS(), 87)
def omm(s: Nat, a: Nat) -> Real:
    return sum(mcf(sl(s), sn(s), b) * gG(b + (a + sl(s)) + 2) for b in range(64))

def oWcc(l: Nat, a: Nat, b: Nat) -> Real:
    return sum(am(l, a, c) * gG(c + b + 2 * l + 1) for c in range(85 - l)) - sum((sum((oAe(s, t) * (omm(s, a) * omm(t, b)) if sl(t) == l else 0) for t in range(nS())) if sl(s) == l else 0) for s in range(nS()))

def oWct(l: Nat, a: Nat, b: Nat) -> Real:
    return 2 * (sum((omm(s, a) * um(s, b) if sl(s) == l else 0) for s in range(nS())) - (real(1) if b == a else real(0)))

def oWee(l: Nat, a: Nat, b: Nat) -> Real:
    return -ow1(l) * gG(a + b + 2 * l + 1) - ow3(l) * gG(a + b + 2 * l + 3)

def oWet(l: Nat, a: Nat, b: Nat) -> Real:
    return 2 * ((ow1(l) if b == a else 0) + (ow3(l) if b == a + 2 else 0))

@table(15, 3, 3, 87, 87)
def oW(l: Nat, u: Nat, v: Nat, a: Nat, b: Nat) -> Real:
    return (oWct(l, a, b) if u == 0 else (oWet(l, a, b) if u == 1 else ym(l, a, b))) if v == 2 else ((oWcc(l, a, b) if u == 0 else oWee(l, a, b)) if u == v else 0)

def od(l: Nat, u: Nat) -> Nat:
    return (84 if u == 0 else (85 if u == 1 else 87)) - l

@table(15, 3, 159, 87)
def oXW(l: Nat, v: Nat, i: Nat, b: Nat) -> Real:
    return sum(oX(l, u, i, a) * oW(l, u, v, a, b) for u in range(3) for a in range(od(l, u)))

assert all(psd(159 - 2 * l, lambda i, j: sum(oXW(l, v, i, b) * oX(l, v, j, b) for v in range(3) for b in range(od(l, v)))) for l in range(15))

def oq(l: Nat) -> Real:
    return ((real(l) + 0.5) / (real(l) + 1.5)) ** 2

@table(10001)
def oex(i: Nat) -> Real:
    return exp(-(real(i) / 1000))

assert all(0 < ow1(l) and 0 < ow3(l) and 1 <= 7000 * ow3(l) for l in range(15))
assert all(1 <= (0.97 * oq(l) * (oex(i + 1) * 3293 - 990.125 * (oex(i) * ((real(i) + 1) / 1000))) + 299 / 24 * (real(i) / 1000) - 28) * (ow1(l) + ow3(l) * (real(i) / 1000) ** 2) for l in range(15) for i in range(10000))

def nK() -> Nat: ...
def pn(e: Nat, t: Nat) -> Nat: ...
def po(t: Nat) -> Nat: ...
def pa(t: Nat, j: Nat) -> Nat: ...
def pb(t: Nat, j: Nat) -> Nat: ...
def pc(L: Nat, a: Nat, b: Nat) -> Nat: ...
def pt(i: Nat) -> Nat: ...

def nE(e: Nat) -> Nat:
    return nS() if e == 0 else nK()

def ti(L: Nat, a: Nat, b: Nat) -> Nat:
    return 2 * L + (sl(a) + sl(b)) % 2

def ri(L: Nat, a: Nat, b: Nat) -> Nat:
    return po(ti(L, a, b)) + pc(L, a, b)

def ra(i: Nat) -> Nat:
    return pa(pt(i), i - po(pt(i)))

def rb(i: Nat) -> Nat:
    return pb(pt(i), i - po(pt(i)))

def ok4(L: Nat, a: Nat, b: Nat, c: Nat, d: Nat) -> Nat:
    return okk(sl(a), sl(b), sl(c), sl(d), L)

assert all(sl(a) < 8 for e in range(2) for a in range(nE(e)))
assert all(td(sl(a), sl(b), L) != 0 or (pc(L, a, b) < pn(e, ti(L, a, b)) and pa(ti(L, a, b), pc(L, a, b)) == a and pb(ti(L, a, b), pc(L, a, b)) == b and (e != 0 or pt(ri(L, a, b)) == ti(L, a, b))) for e in range(2) for L in range(15) for a in range(nE(e)) for b in range(nS()))
assert all(pa(t, j) < nE(e) and pb(t, j) < nS() and td(sl(pa(t, j)), sl(pb(t, j)), t // 2) == 0 and ti(t // 2, pa(t, j), pb(t, j)) == t and pc(t // 2, pa(t, j), pb(t, j)) == j for e in range(2) for t in range(30) for j in range(pn(e, t)))

def orho(l: Nat, s: Nat) -> Real: ...
def oCt(L: Nat, a: Nat, b: Nat, c: Nat, d: Nat) -> Real: ...

def mc(s: Nat, a: Nat) -> Real:
    return mcf(sl(s), sn(s), a) if a < 64 else 0

def uc(s: Nat, a: Nat) -> Real:
    return 0 if a < sl(s) else um(s, a - sl(s))

assert all(a < 48 or mc(s, a) == 0 for s in range(5) for a in range(87))
assert all(0 < orho(l, s) for l in range(65) for s in range(nS()))

def omc(l: Nat, d: Nat) -> Real:
    return (ow1(l) if d == 1 else (ow3(l) if d == 3 else 0)) if l < 15 else (1 / (real(l) * (real(l) + 1) / 2 - 11.9) if d == 2 else 0)

def hL(z: Nat, n: Nat) -> Nat:
    return z if z < 15 else sl(n)

def hN(z: Nat) -> Nat:
    return 87 - z if z < 15 else nS()

def hC(z: Nat, n: Nat, a: Nat) -> Real:
    return (real(1) if a == n + z else real(0)) if z < 15 else (mc(n, a) if z == 15 else mc(n, a) + uc(n, a))

def ke(l: Nat, c: Nat, e: Nat) -> Nat:
    return l + 2 * e - c

def ek(l: Nat, c: Nat, k: Nat) -> Nat:
    return (k + c - l) // 2

def vk(l: Nat, m: Nat, a: Nat, b: Nat, k: Nat) -> Nat:
    return sel(l, a, k) + sel(m, b, k)

@table(17, 87, 5, 135)
def hD(z: Nat, n: Nat, j: Nat, i: Nat) -> Real:
    return sum(hC(z, n, i + 1 - 48 + v) * mc(j, i - (i + 1 - 48 + v)) for v in range(min(87, i + 1) - (i + 1 - 48))) if n < hN(z) else 0

@table(17, 87, 5, 2, 153)
def hX(z: Nat, n: Nat, j: Nat, e: Nat, i: Nat) -> Real:
    return sum(hD(z, n, j, a) * pm(ke(hL(z, n), sl(j), e), a, i) for a in range(135)) if n < hN(z) and e <= sl(j) else 0

@table(15, 87, 5, 2, 153)
def hY(l: Nat, n: Nat, j: Nat, e: Nat, i: Nat) -> Real:
    return sum(ym(l, n, m) * hX(l, m, j, e, i) for m in range(87 - l))

@table(15, 5, 2, 5, 2, 457)
def hQ(l: Nat, j: Nat, e: Nat, J: Nat, E: Nat, i: Nat) -> Real:
    return sum((sum(hX(l, n, j, e, i + 1 - 152 + v + 1) * hY(l, n, J, E, i - (i + 1 - 152 + v) + 1) for v in range(min(152, i + 1) - (i + 1 - 152))) if i < 304 else (hX(l, n, j, e, 0) * hY(l, n, J, E, i - 303) + hY(l, n, J, E, 0) * hX(l, n, j, e, i - 303) if i < 456 else hX(l, n, j, e, 0) * hY(l, n, J, E, 0))) for n in range(87 - l)) if J <= j and e <= sl(j) and E <= sl(J) else 0

@table(5, 5, 96)
def ooc(j: Nat, J: Nat, i: Nat) -> Real:
    return sum(mc(j, i + 1 - 48 + v) * mc(J, i - (i + 1 - 48 + v)) for v in range(min(48, i + 1) - (i + 1 - 48)))

@table(64, 5, 5, 100)
def oom(l: Nat, j: Nat, J: Nat, i: Nat) -> Real:
    return sum(omc(l, i + 1 - 96 + v) * ooc(j, J, i - (i + 1 - 96 + v)) for v in range(min(4, i + 1) - (i + 1 - 96)))

@table(31, 5, 5, 457)
def mo1(K: Nat, j: Nat, J: Nat, i: Nat) -> Real:
    return sum(ooc(j, J, a) * fpF(pqe(i), a + (pqi(i) + 140 - K)) for a in range(96))

@table(10, 17, 5, 5, 457)
def mo2(l: Nat, K: Nat, j: Nat, J: Nat, i: Nat) -> Real:
    return sum(oom(l, j, J, a) * fpF(pqe(i), a + (pqi(i) + 140 - K)) for a in range(100)) if 2 * l <= K + 2 and K <= 2 * l + 2 else 0

@table(129, 5, 5, 100)
def kvo(K: Nat, j: Nat, J: Nat, a: Nat) -> Real:
    return sum(kn(K, 0, a, b) * ooc(j, J, b) for b in range(96))

def tT(l: Nat, i: Nat, j: Nat, k: Nat, I: Nat, J: Nat, K: Nat) -> Real:
    return sum(oom(l, i, I, a) * kvo(k + K, j, J, a) for a in range(100)) + ((sum(hQ(l, i, ek(l, sl(i), k), I, ek(l, sl(I), K), a) * mo1(k + K, j, J, a) for a in range(457)) if I <= i else sum(hQ(l, I, ek(l, sl(I), K), i, ek(l, sl(i), k), a) * mo1(K + k, J, j, a) for a in range(457))) if l < 15 else 0)

@table(2, nS(), 5, 2, 135)
def hV(z: Nat, s: Nat, j: Nat, e: Nat, a: Nat) -> Real:
    return sum(km(ke(sl(s), sl(j), e), 0, a, b) * hD(15 + z, s, j, b) for b in range(135))

@table(2, nS(), 5, 2, 10, 5, 87)
def hS(z: Nat, s: Nat, j: Nat, e: Nat, l: Nat, i: Nat, n: Nat) -> Real:
    return sum(hD(l, n, i, a) * hV(z, s, j, e, a) for a in range(135)) if sel(l, sl(i), ke(sl(s), sl(j), e)) == 0 else 0

@table(2, nS(), 5, 2, 10, 5, 87)
def hZ(z: Nat, s: Nat, j: Nat, e: Nat, l: Nat, i: Nat, n: Nat) -> Real:
    return sum(ym(l, n, m) * hS(z, s, j, e, l, i, m) for m in range(87 - l)) if sel(l, sl(i), ke(sl(s), sl(j), e)) == 0 else 0

@table(2, nS(), 5, 2, 5, 2, 457)
def hP(z: Nat, s: Nat, j: Nat, e: Nat, J: Nat, E: Nat, i: Nat) -> Real:
    return (sum(hX(15 + z, s, j, e, i + 1 - 152 + v + 1) * hX(15 + z, s, J, E, i - (i + 1 - 152 + v) + 1) for v in range(min(152, i + 1) - (i + 1 - 152))) if i < 304 else (hX(15 + z, s, j, e, 0) * hX(15 + z, s, J, E, i - 303) + hX(15 + z, s, J, E, 0) * hX(15 + z, s, j, e, i - 303) if i < 456 else hX(15 + z, s, j, e, 0) * hX(15 + z, s, J, E, 0)))

def tZ(z: Nat, s: Nat, l: Nat, i: Nat, j: Nat, k: Nat, I: Nat, J: Nat, K: Nat) -> Real:
    return sum(hP(z, s, j, ek(sl(s), sl(j), k), J, ek(sl(s), sl(J), K), a) * mo2(l, k + K, i, I, a) for a in range(457)) + sum(hS(z, s, j, ek(sl(s), sl(j), k), l, i, n) * hZ(z, s, J, ek(sl(s), sl(J), K), l, I, n) for n in range(87 - l))

def tw(w: Nat, l: Nat, s: Nat) -> Real:
    return 1 if w == 0 else 1 / orho(l, s)

def tRd(w: Nat, l: Nat, m: Nat, i: Nat, j: Nat, k: Nat, I: Nat, J: Nat, K: Nat) -> Real:
    return tT(l, i, j, k, I, J, K) + sum((tw(w, l, s) * tZ(1, s, l, i, j, k, I, J, K) - tZ(0, s, l, i, j, k, I, J, K) if sl(s) == m else 0) for s in range(nS())) if vk(l, m, sl(i), sl(j), k) == 0 and vk(l, m, sl(I), sl(J), K) == 0 else 0

@table(5, 5, 2, 5, 5, 2, 2, 64, 5)
def tR(i: Nat, j: Nat, e: Nat, I: Nat, J: Nat, E: Nat, w: Nat, l: Nat, d: Nat) -> Real:
    return tRd(w, l, l + d - 2, i, j, ke(l, sl(i), e), I, J, ke(l, sl(I), E))

@table(66, 4, 2, 131, 133)
def gh(l: Nat, q: Nat, e: Nat, i: Nat, u: Nat) -> Real:
    return ga(l, i, min(q, 1), q - 1, ke(l, min(q, 1), e), u) if i < 2 * l + 1 and u < 2 * ke(l, min(q, 1), e) + 1 and e <= q else 0

def tA(l: Nat, i: Nat, m: Nat, j: Nat, a: Nat, c: Nat, b: Nat, d: Nat, k: Nat) -> Real:
    return 4 * pi / (2 * real(k) + 1) * sum(gh(l, a + c, ek(l, a, k), i, u) * gh(m, b + d, ek(m, b, k), j, u) for u in range(2 * k + 1))

def gd(i: Nat, j: Nat, c: Nat, d: Nat) -> Nat:
    return (mA(i) - (mA(j) + mA(c) + mA(d))) + (mA(j) - (mA(i) + mA(c) + mA(d))) + (i + j + c + d) % 2

def tAA(l: Nat, m: Nat, a: Nat, c: Nat, b: Nat, d: Nat, k: Nat, A: Nat, C: Nat, B: Nat, D: Nat, K: Nat) -> Real:
    return sum((tA(l, i, m, j, a, c, b, d, k) * tA(l, i, m, j, A, C, B, D, K) if gd(i, j, c, d) == 0 and gd(i, j, C, D) == 0 else 0) for i in range(2 * l + 1) for j in range(2 * m + 1)) if vk(l, m, a, b, k) == 0 and vk(l, m, A, B, K) == 0 else 0

@table(4, 4, 2, 4, 4, 2, 64, 5)
def tB(p: Nat, q: Nat, e: Nat, P: Nat, Q: Nat, E: Nat, l: Nat, d: Nat) -> Real:
    return tAA(l, l + d - 2, min(p, 1), p - 1, min(q, 1), q - 1, ke(l, min(p, 1), e), min(P, 1), P - 1, min(Q, 1), Q - 1, ke(l, min(P, 1), E))

def tC(w: Nat, l: Nat, i: Nat, c: Nat, j: Nat, d: Nat, I: Nat, C: Nat, J: Nat, D: Nat) -> Real:
    return sum((sum((tB(sl(i) + c, sl(j) + d, ek(l, sl(i), k), sl(I) + C, sl(J) + D, ek(l, sl(I), K), l, m + 2 - l) * tR(i, j, ek(l, sl(i), k), I, J, ek(l, sl(I), K), w, l, m + 2 - l) if vk(l, m, sl(I), sl(J), K) == 0 else 0) for K in range(l + 2)) if vk(l, m, sl(i), sl(j), k) == 0 else 0) for m in range(l + 3) for k in range(l + 2))

def osh(o: Nat) -> Nat:
    return o if o < 3 else o // 3 + 2

def oix(o: Nat) -> Nat:
    return 0 if o < 3 else o % 3

def tCx(w: Nat, l: Nat, x: Nat, y: Nat) -> Real:
    return tC(w, l, osh(x // 9), oix(x // 9), osh(x % 9), oix(x % 9), osh(y // 9), oix(y // 9), osh(y % 9), oix(y % 9))

def pj(a: Nat, b: Nat, c: Nat, d: Nat, L: Nat, i: Nat, j: Nat, k: Nat, l: Nat) -> Real:
    return sum(cg(a, i, b, j, L, M) * cg(c, k, d, l, L, M) for M in range(2 * L + 1)) if okk(a, b, c, d, L) == 0 else 0

@table(81, 81)
def tS(x: Nat, y: Nat) -> Real:
    return sum(oCt(L, osh(x // 9), osh(x % 9), osh(y // 9), osh(y % 9)) * pj(sl(osh(x // 9)), sl(osh(x % 9)), sl(osh(y // 9)), sl(osh(y % 9)), L, oix(x // 9), oix(x % 9), oix(y // 9), oix(y % 9)) for L in range(15)) - sum(tCx(0, l, x, y) for l in range(64)) / 4

assert psd(81, lambda x, y: tS(x, y))

@table(64)
def ttr(l: Nat) -> Real:
    return sum(tCx(1, l, x, x) for x in range(81))

@table(96)
def tdn(a: Nat) -> Real:
    return sum((2 * real(sl(s)) + 1) * ooc(s, s, a) for s in range(5))

tH = sum(tdn(a) * sum(factorial(a + b + 5) / real(180) ** (a + b + 6) * tdn(b) for b in range(96)) for a in range(96)) / 226920

@table(nS())
def th1(s: Nat) -> Real:
    return 27.5 * (sum(ttr(l) * (1 - orho(l, s)) for l in range(64)) + tH * (1 - orho(64, s)))

tc0 = 330 * (sum(ttr(l) for l in range(64)) + tH) + tH + 198

def sM(e: Nat) -> Nat: ...
def sth(i: Nat, j: Nat) -> Real: ...
def sgq(w: Nat, u: Nat, i: Nat) -> Real: ...
def sxz(w: Nat, s: Nat, a: Nat) -> Real: ...
def smm(a: Nat) -> Real: ...
def snu() -> Real: ...
def sLB() -> Real: ...
def slo(i: Nat) -> Nat: ...

def slw(i: Nat) -> Nat:
    return slo(i) if i < po(30) else 0

@table(nS(), nS(), 128)
def spp(a: Nat, c: Nat, i: Nat) -> Real:
    return sum(mc(a, i + 1 - 64 + v) * mc(c, i - (i + 1 - 64 + v)) for v in range(min(64, i + 1) - (i + 1 - 64)))

@table(nS(), 5, 135)
def sup(a: Nat, c: Nat, i: Nat) -> Real:
    return sum(uc(a, i + 1 - 48 + v) * mc(c, i - (i + 1 - 48 + v)) for v in range(min(87, i + 1) - (i + 1 - 48)))

@table(nS(), nS(), 2, 15, 128)
def spk(b: Nat, d: Nat, w: Nat, k: Nat, i: Nat) -> Real:
    return sum(km(k, w, i, j) * spp(b, d, j) for j in range(128)) if sel(sl(b), sl(d), k) == 0 and b <= d else 0

@table(nS(), 5, 15, 135)
def suk(b: Nat, d: Nat, k: Nat, i: Nat) -> Real:
    return sum(km(k, 0, i, j) * sup(b, d, j) for j in range(135)) if sel(sl(b), sl(d), k) == 0 else 0

@table(8, 8, 8, 8, 15)
def sgg(a: Nat, b: Nat, c: Nat, d: Nat, L: Nat) -> Real:
    return tr(4 * pi / (2 * real(L) + 1) * gc(a, b, L) * gc(c, d, L) if sel(a, b, L) + sel(c, d, L) == 0 else 0)

def sl4(L: Nat, a: Nat, b: Nat, c: Nat, d: Nat) -> Nat:
    return sel(sl(a), sl(b), L) + sel(sl(c), sl(d), L)

def sv(w: Nat, L: Nat, a: Nat, b: Nat, c: Nat, d: Nat) -> Real:
    return tr(sum(spp(a, b, i) * spk(c, d, w, L, i) for i in range(128))) if sl4(L, a, b, c, d) == 0 and a <= b and c <= d and a <= c else 0

def sV0(L: Nat, a: Nat, b: Nat, c: Nat, d: Nat) -> Real:
    return sv(0, L, a, b, c, d)

@table(po(30), sM(0))
def sV1(i: Nat, j: Nat) -> Real:
    return sV0(pt(i) // 2, pa(pt(i), j), pb(pt(i), j), ra(i), rb(i)) if j < pn(0, pt(i)) else 0

def sV2(L: Nat, a: Nat, b: Nat, c: Nat, d: Nat) -> Real:
    return sV1(ri(L, c, d), pc(L, a, b)) if a <= c else sV1(ri(L, a, b), pc(L, c, d))

def sV3(L: Nat, a: Nat, b: Nat, c: Nat, d: Nat) -> Real:
    return sgg(sl(a), sl(b), sl(c), sl(d), L) * sV2(L, min(a, b), max(a, b), min(c, d), max(c, d)) if sl4(L, a, b, c, d) == 0 else 0

def sV(K: Nat, a: Nat, c: Nat, b: Nat, d: Nat) -> Real:
    return sum(rho(sl(a), sl(b), sl(c), sl(d), L, K) * sV3(L, a, b, c, d) if ok4(L, a, b, c, d) == 0 else 0 for L in range(15))

def sR0(L: Nat, a: Nat, b: Nat, c: Nat, d: Nat) -> Real:
    return sv(1, L, a, b, c, d)

@table(po(30), sM(0))
def sR1(i: Nat, j: Nat) -> Real:
    return sR0(pt(i) // 2, pa(pt(i), j), pb(pt(i), j), ra(i), rb(i)) if j < pn(0, pt(i)) else 0

def sR2(L: Nat, a: Nat, b: Nat, c: Nat, d: Nat) -> Real:
    return sR1(ri(L, c, d), pc(L, a, b)) if a <= c else sR1(ri(L, a, b), pc(L, c, d))

def sR3(L: Nat, a: Nat, b: Nat, c: Nat, d: Nat) -> Real:
    return sgg(sl(a), sl(b), sl(c), sl(d), L) * sR2(L, min(a, b), max(a, b), min(c, d), max(c, d)) if sl4(L, a, b, c, d) == 0 else 0

def sR(K: Nat, a: Nat, c: Nat, b: Nat, d: Nat) -> Real:
    return sum(rho(sl(a), sl(b), sl(c), sl(d), L, K) * sR3(L, a, b, c, d) if ok4(L, a, b, c, d) == 0 else 0 for L in range(15))

@table(15, nS(), 5, nS(), 5)
def sU1(L: Nat, a: Nat, b: Nat, c: Nat, d: Nat) -> Real:
    return sgg(sl(a), sl(b), sl(c), sl(d), L) * tr(sum(sup(a, b, i) * suk(c, d, L, i) for i in range(135))) if sl4(L, a, b, c, d) == 0 else 0

def sU2(L: Nat, a: Nat, b: Nat, c: Nat, d: Nat) -> Real:
    return sU1(L, a, b, c, d) if b < 5 and d < 5 else 0

def sU(K: Nat, a: Nat, c: Nat, b: Nat, d: Nat) -> Real:
    return sum(rho(sl(a), sl(b), sl(c), sl(d), L, K) * sU2(L, a, b, c, d) if ok4(L, a, b, c, d) == 0 else 0 for L in range(15))
def sgu(i: Nat, u: Nat) -> Real: ...
def sgr(t: Nat) -> Nat: ...

def sGU(L: Nat, a: Nat, b: Nat, c: Nat, d: Nat) -> Real:
    x = ri(L, a, b)
    y = ri(L, c, d)
    return sum(sgu(x, u) * sgu(y, u) for u in range(sgr(ti(L, a, b))))

def sG(L: Nat, a: Nat, b: Nat, c: Nat, d: Nat) -> Real:
    return tr(sV(L, a, b, c, d) - (sGU(L, a, b, c, d) + sGU(L, b, a, d, c)) if 5 <= c or 5 <= d else 0)

@table(po(30), sM(0))
def sGt(i: Nat, j: Nat) -> Real:
    return sG(pt(i) // 2, pa(pt(i), j), pb(pt(i), j), ra(i), rb(i)) if j < pn(0, pt(i)) else 0

def sRp(L: Nat, a: Nat, b: Nat, c: Nat, d: Nat) -> Real:
    return tr(sR(L, c, d, a, b))

@table(po(30), sM(0))
def sRt(i: Nat, j: Nat) -> Real:
    return sRp(pt(i) // 2, pa(pt(i), j), pb(pt(i), j), ra(i), rb(i)) if j < pn(0, pt(i)) else 0

def sRG0(L: Nat, a: Nat, b: Nat, c: Nat, d: Nat) -> Real:
    u = ri(L, a, b)
    v = ri(L, c, d)
    return sum(sRt(u, j) * sGt(v, j) for j in range(pn(0, ti(L, c, d))))

def sRG(L: Nat, a: Nat, b: Nat, c: Nat, d: Nat) -> Real:
    return tr(sRG0(L, a, b, c, d))

def sRG1(L: Nat, a: Nat, b: Nat, c: Nat, d: Nat) -> Real:
    return sRG(L, a, b, c, d) if a <= b else 0

@table(po(30), sM(0))
def sRGh(i: Nat, j: Nat) -> Real:
    return sRG1(pt(i) // 2, pa(pt(i), j), pb(pt(i), j), ra(i), rb(i)) if j < pn(0, pt(i)) else 0

def sRG2(L: Nat, a: Nat, b: Nat, c: Nat, d: Nat) -> Real:
    return sRGh(ri(L, c, d), pc(L, a, b)) if a <= b else sRGh(ri(L, d, c), pc(L, b, a))

@table(po(30), sM(0))
def sRGt(i: Nat, j: Nat) -> Real:
    return sRG2(pt(i) // 2, pa(pt(i), j), pb(pt(i), j), ra(i), rb(i)) if j < pn(0, pt(i)) else 0

def sB0(L: Nat, a: Nat, b: Nat, c: Nat, d: Nat) -> Real:
    u = ri(L, a, b)
    v = ri(L, c, d)
    return sum(sGt(u, j) * sRGt(v, j) for j in range(pn(0, ti(L, c, d))))

def sBh(L: Nat, a: Nat, b: Nat, c: Nat, d: Nat) -> Real:
    return sB0(L, a, b, c, d) if a <= min(b, min(c, d)) else 0

@table(po(30), sM(0))
def sBt(i: Nat, j: Nat) -> Real:
    return sBh(pt(i) // 2, pa(pt(i), j), pb(pt(i), j), ra(i), rb(i)) if j < pn(0, pt(i)) else 0

def sB(L: Nat, a: Nat, b: Nat, c: Nat, d: Nat) -> Real:
    return sBt(ri(L, c, d), pc(L, a, b)) if a <= min(b, min(c, d)) else (sBt(ri(L, d, c), pc(L, b, a)) if b <= min(c, d) else (sBt(ri(L, a, b), pc(L, c, d)) if c <= d else sBt(ri(L, b, a), pc(L, d, c))))

def sW(L: Nat, a: Nat, b: Nat, c: Nat, d: Nat) -> Real:
    return (sGt(ri(L, c, d), pc(L, a, b)) if 5 <= a or 5 <= b else 0) - 0.5 * sB(L, a, b, c, d) + sU(L, a, b, c, d) - (0.5 * sV(L, a, b, c, d) + oCt(L, a, b, c, d) if a < 5 and b < 5 and c < 5 and d < 5 else 0)

def sT(L: Nat, a: Nat, b: Nat, c: Nat, d: Nat) -> Real:
    return sth(ri(L, c, d), pc(L, a, b))

def sTa(L: Nat, a: Nat, b: Nat, c: Nat, d: Nat) -> Real:
    return 2 * sT(L, a, b, c, d) - sg(sl(c) + sl(d) + L) * sT(L, a, b, d, c)

def sTS0(K: Nat, a: Nat, c: Nat, b: Nat, d: Nat) -> Real:
    return sum(rho(sl(a), sl(b), sl(c), sl(d), L, K) * sTa(L, a, b, c, d) if ok4(L, a, b, c, d) == 0 else 0 for L in range(15))

def sTS(L: Nat, a: Nat, b: Nat, c: Nat, d: Nat) -> Real:
    return tr(sTS0(L, a, b, c, d))

@table(po(30), sM(1))
def sTSt(i: Nat, j: Nat) -> Real:
    return sTS(pt(i) // 2, pa(pt(i), j), pb(pt(i), j), ra(i), rb(i)) if j < pn(1, pt(i)) else 0

def sTs(L: Nat, a: Nat, b: Nat, c: Nat, d: Nat) -> Real:
    return sg(sl(c) + sl(d) + L) * sT(L, a, b, d, c)

def sTT0(K: Nat, a: Nat, c: Nat, b: Nat, d: Nat) -> Real:
    return sum(rho(sl(a), sl(b), sl(c), sl(d), L, K) * sTs(L, a, b, c, d) if ok4(L, a, b, c, d) == 0 else 0 for L in range(15))

def sTT(L: Nat, a: Nat, b: Nat, c: Nat, d: Nat) -> Real:
    return tr(sTT0(L, a, b, c, d))

@table(po(30), sM(1))
def sTTt(i: Nat, j: Nat) -> Real:
    return sTT(pt(i) // 2, pa(pt(i), j), pb(pt(i), j), ra(i), rb(i)) if j < pn(1, pt(i)) else 0

def sQ(L: Nat, a: Nat, b: Nat, c: Nat, d: Nat) -> Real:
    x = ri(L, a, b)
    y = ri(L, c, d)
    return sum(sgq(0, u, x) * sgq(0, u, y) for u in range(8))

def sQm(L: Nat, a: Nat, b: Nat, c: Nat, d: Nat) -> Real:
    u = ri(L, a, b)
    v = ri(L, c, d)
    m = max(slw(u), slw(v))
    return sum(sth(u, m + j) * sth(v, m + j) for j in range(pn(1, ti(L, c, d)) - m))

def sQsh(L: Nat, a: Nat, b: Nat, c: Nat, d: Nat) -> Real:
    return sQm(L, a, b, c, d) + sQ(L, a, b, c, d) if a <= c else 0

@table(po(30), sM(0))
def sQst(i: Nat, j: Nat) -> Real:
    return sQsh(pt(i) // 2, pa(pt(i), j), pb(pt(i), j), ra(i), rb(i)) if j < pn(0, pt(i)) else 0

def sQs(L: Nat, a: Nat, b: Nat, c: Nat, d: Nat) -> Real:
    return sQst(ri(L, c, d), pc(L, a, b)) if a <= c else sQst(ri(L, a, b), pc(L, c, d))

def sS(L: Nat, a: Nat, b: Nat, c: Nat, d: Nat) -> Real:
    x = ri(L, a, b)
    y = ri(L, c, d)
    return sum(sgq(1, u, x) * sgq(1, u, y) for u in range(8))

def sSm(L: Nat, a: Nat, b: Nat, c: Nat, d: Nat) -> Real:
    u = ri(L, a, b)
    v = ri(L, c, d)
    m = max(slw(u), slw(v))
    return sum(sTSt(u, m + j) * sTSt(v, m + j) for j in range(pn(1, ti(L, c, d)) - m))

def sSsh(L: Nat, a: Nat, b: Nat, c: Nat, d: Nat) -> Real:
    return sSm(L, a, b, c, d) + sS(L, a, b, c, d) if a <= c else 0

@table(po(30), sM(0))
def sSst(i: Nat, j: Nat) -> Real:
    return sSsh(pt(i) // 2, pa(pt(i), j), pb(pt(i), j), ra(i), rb(i)) if j < pn(0, pt(i)) else 0

def sSs(L: Nat, a: Nat, b: Nat, c: Nat, d: Nat) -> Real:
    return sSst(ri(L, c, d), pc(L, a, b)) if a <= c else sSst(ri(L, a, b), pc(L, c, d))

def sH(L: Nat, a: Nat, b: Nat, c: Nat, d: Nat) -> Real:
    x = ri(L, a, b)
    y = ri(L, c, d)
    return sum(sgq(2, u, x) * sgq(2, u, y) for u in range(8))

def sHm(L: Nat, a: Nat, b: Nat, c: Nat, d: Nat) -> Real:
    u = ri(L, a, b)
    v = ri(L, c, d)
    m = max(slw(u), slw(v))
    return sum(sTTt(u, m + j) * sTTt(v, m + j) for j in range(pn(1, ti(L, c, d)) - m))

def sHsh(L: Nat, a: Nat, b: Nat, c: Nat, d: Nat) -> Real:
    return sHm(L, a, b, c, d) + sH(L, a, b, c, d) if a <= c else 0

@table(po(30), sM(0))
def sHst(i: Nat, j: Nat) -> Real:
    return sHsh(pt(i) // 2, pa(pt(i), j), pb(pt(i), j), ra(i), rb(i)) if j < pn(0, pt(i)) else 0

def sHs(L: Nat, a: Nat, b: Nat, c: Nat, d: Nat) -> Real:
    return sHst(ri(L, c, d), pc(L, a, b)) if a <= c else sHst(ri(L, a, b), pc(L, c, d))

def sSH(L: Nat, a: Nat, b: Nat, c: Nat, d: Nat) -> Real:
    u = ri(L, a, b)
    v = ri(L, c, d)
    return sum(sTSt(u, j) * sTTt(v, j) for j in range(pn(1, ti(L, c, d))))

def sSx(K: Nat, a: Nat, c: Nat, b: Nat, d: Nat) -> Real:
    return sum(rho(sl(a), sl(b), sl(c), sl(d), L, K) * (sg(sl(c) + sl(d) + L) * sSs(L, a, b, d, c)) if ok4(L, a, b, c, d) == 0 else 0 for L in range(15))

def sHx(K: Nat, a: Nat, c: Nat, b: Nat, d: Nat) -> Real:
    return sum(rho(sl(a), sl(b), sl(c), sl(d), L, K) * (sg(sl(c) + sl(d) + L) * sHs(L, a, b, d, c)) if ok4(L, a, b, c, d) == 0 else 0 for L in range(15))

def sY(L: Nat, a: Nat, b: Nat, c: Nat, d: Nat) -> Real:
    return sum((sxz(0, s, a) - sxz(1, s, a)) * sT(L, s, b, c, d) if sl(s) == sl(a) else 0 for s in range(nE(1)))

def sZ(L: Nat, a: Nat, b: Nat, c: Nat, d: Nat) -> Real:
    return sum(sxz(1, s, a) * sT(L, s, b, c, d) if sl(s) == sl(a) else 0 for s in range(nE(1)))

@table(4, nS(), nS())
def sX(w: Nat, a: Nat, b: Nat) -> Real:
    return sum(sxz(w, s, a) * sxz(w, s, b) if sl(s) == sl(a) else 0 for s in range(nE(1)))

def sN0(L: Nat, a: Nat, b: Nat, c: Nat, d: Nat) -> Real:
    return (sX(3, a, b) - sX(2, a, b)) / (cz(sl(a)) * cz(sl(c))) if L == 0 and c == d else 0

def sN(K: Nat, a: Nat, c: Nat, b: Nat, d: Nat) -> Real:
    return sum(rho(sl(a), sl(b), sl(c), sl(d), L, K) * sN0(L, a, b, c, d) if ok4(L, a, b, c, d) == 0 else 0 for L in range(15))

def sS2(L: Nat, a: Nat, b: Nat, c: Nat, d: Nat) -> Real:
    return sQs(L, a, b, c, d) + 0.5 * (sSx(L, a, b, c, d) - sHx(L, a, b, c, d)) - sg(sl(c) + sl(d) + L) * sHx(L, a, b, d, c) + 2 * sY(L, a, b, c, d) + sN(L, a, b, c, d)

def sE(L: Nat, a: Nat, b: Nat, c: Nat, d: Nat) -> Real:
    return tr(sW(L, a, b, c, d) - sS2(L, a, b, c, d))

@table(po(30), sM(0))
def sEt(i: Nat, j: Nat) -> Real:
    return sE(pt(i) // 2, pa(pt(i), j), pb(pt(i), j), ra(i), rb(i)) if j < pn(0, pt(i)) else 0

def sZa(L: Nat, a: Nat, b: Nat, c: Nat, d: Nat) -> Real:
    return 2 * sZ(L, a, b, c, d) - sg(sl(c) + sl(d) + L) * sZ(L, a, b, d, c)

def sQa(L: Nat, a: Nat, b: Nat, c: Nat, d: Nat) -> Real:
    return 2 * sQ(L, a, b, c, d) - sg(sl(c) + sl(d) + L) * sQ(L, a, b, d, c)

def s1ac(K: Nat, a: Nat, c: Nat, b: Nat, d: Nat) -> Real:
    return sum(rho(sl(a), sl(b), sl(c), sl(d), L, K) * sSm(L, a, b, c, d) if ok4(L, a, b, c, d) == 0 else 0 for L in range(15))

def s1a(a: Nat, b: Nat) -> Real:
    return sum(s1ac(0, a, b, c, c) * (cz(sl(a)) / cz(sl(c))) for c in range(nS()))

def s1bc(K: Nat, a: Nat, c: Nat, b: Nat, d: Nat) -> Real:
    return sum(rho(sl(a), sl(b), sl(c), sl(d), L, K) * sSH(L, a, b, c, d) if ok4(L, a, b, c, d) == 0 else 0 for L in range(15))

def s1b(a: Nat, b: Nat) -> Real:
    return sum(s1bc(0, a, b, c, c) * (cz(sl(a)) / cz(sl(c))) for c in range(nS()))

def s1cc(K: Nat, a: Nat, c: Nat, b: Nat, d: Nat) -> Real:
    return sum(rho(sl(a), sl(b), sl(c), sl(d), L, K) * sS(L, b, a, d, c) if ok4(L, a, b, c, d) == 0 else 0 for L in range(15))

def s1c(a: Nat, b: Nat) -> Real:
    return sum(s1cc(0, a, b, c, c) * (cz(sl(a)) / cz(sl(c))) for c in range(nS()))

def s1dc(K: Nat, a: Nat, c: Nat, b: Nat, d: Nat) -> Real:
    return sum(rho(sl(a), sl(b), sl(c), sl(d), L, K) * sH(L, b, a, d, c) if ok4(L, a, b, c, d) == 0 else 0 for L in range(15))

def s1d(a: Nat, b: Nat) -> Real:
    return sum(s1dc(0, a, b, c, c) * (cz(sl(a)) / cz(sl(c))) for c in range(nS()))

def s1ec(K: Nat, a: Nat, c: Nat, b: Nat, d: Nat) -> Real:
    return sum(rho(sl(a), sl(b), sl(c), sl(d), L, K) * sZa(L, b, a, d, c) if ok4(L, a, b, c, d) == 0 else 0 for L in range(15))

def s1e(a: Nat, b: Nat) -> Real:
    return sum(s1ec(0, a, b, c, c) * (cz(sl(a)) / cz(sl(c))) for c in range(nS()))

def s1gc(K: Nat, a: Nat, c: Nat, b: Nat, d: Nat) -> Real:
    return sum(rho(sl(a), sl(b), sl(c), sl(d), L, K) * sQa(L, a, b, c, d) if ok4(L, a, b, c, d) == 0 else 0 for L in range(15))

def s1g(a: Nat, b: Nat) -> Real:
    return sum(s1gc(0, a, b, c, c) * (cz(sl(a)) / cz(sl(c))) for c in range(nS()))

def s1hc(K: Nat, a: Nat, c: Nat, b: Nat, d: Nat) -> Real:
    return sum(rho(sl(a), sl(b), sl(c), sl(d), L, K) * sQa(L, b, a, d, c) if ok4(L, a, b, c, d) == 0 else 0 for L in range(15))

def s1h(a: Nat, b: Nat) -> Real:
    return sum(s1hc(0, a, b, c, c) * (cz(sl(a)) / cz(sl(c))) for c in range(nS()))

def s1f(a: Nat, b: Nat) -> Real:
    return sum(sS(0, a, b, c, c) * smm(c) * (cz(sl(a)) / cz(sl(c))) for c in range(nS()))

def sS1(a: Nat, b: Nat) -> Real:
    return 0.5 * (s1a(a, b) + s1b(a, b) + s1c(a, b) + 3 * s1d(a, b)) + 2 * s1e(a, b) + sX(0, a, b) - sX(1, a, b) - s1f(a, b) - s1g(a, b) - s1h(a, b) - 11 * (sX(3, a, b) - sX(2, a, b)) - (snu() if a == b else 0)

@table(nS(), nS())
def sE1(a: Nat, b: Nat) -> Real:
    return oAe(a, b) + (th1(a) if a == b else 0) - sS1(a, b) if sl(a) == sl(b) else 0

assert 2 * sum((2 * real(sl(a)) + 1) * sX(3, a, a) for a in range(nS())) <= snu()

assert sLB() / 10000000 + tc0 + (2 * sum((2 * real(sl(a)) + 1) * sX(1, a, a) for a in range(nS())) + 2 * sum((2 * real(sl(a)) + 1) * s1g(a, a) for a in range(nS())) + sum((2 * real(sl(a)) + 1) * (s1f(a, a) * smm(a)) for a in range(nS())) / 2 + 12 * snu()) <= 0

assert psd(nS(), lambda a, b: sE1(a, b))

def sEs(L: Nat, a: Nat, b: Nat, c: Nat, d: Nat) -> Real:
    return sEt(ri(L, c, d), pc(L, a, b)) + sEt(ri(L, d, c), pc(L, b, a))

assert all(psd(pn(0, t), lambda i, j: sEs(t // 2, pa(t, i), pb(t, i), pa(t, j), pb(t, j))) for t in range(30))

assert all(sth(i, j) == 0 and sTSt(i, j) == 0 and sTTt(i, j) == 0 for i in range(po(30)) for j in range(slo(i)))

def urx(x: Nat) -> Real: ...
def usx(x: Nat) -> Real: ...
def uUB() -> Real: ...

assert all(x == y or urx(x) != urx(y) for x in range(128) for y in range(128))

assert all(usx(x) != 0 for x in range(128))

ubig = real(2) ** 1238

def utr(x: Real) -> Real:
    return x + ubig - ubig

@table(128, 129, 128)
def ulg(x: Nat, j: Nat, a: Nat) -> Real:
    return (real(1) if a == 0 else real(0)) if j == 0 else (ulg(x, j - 1, a) if j - 1 == x else ((real(0) if a == 0 else ulg(x, j - 1, a - 1)) - urx(j - 1) * ulg(x, j - 1, a)) / (urx(x) - urx(j - 1)))

@table(128, 128)
def uLL(x: Nat, a: Nat) -> Real:
    return ulg(x, 128, a) / usx(x) ** 2

@table(29, 128, 128)
def uWh(k: Nat, a: Nat, y: Nat) -> Real:
    return sum(uLL(y, b) * km(k, 0, a, b) for b in range(128))

@table(29, 128, 128)
def uWk(k: Nat, x: Nat, y: Nat) -> Real:
    return tr(sum(uLL(x, a) * uWh(k, a, y) for a in range(128)))

@table(128, 64)
def upw(x: Nat, a: Nat) -> Real:
    return urx(x) ** a

@table(15, 16, 128)
def ufx(l: Nat, n: Nat, x: Nat) -> Real:
    return tr(usx(x) * sum(mcf(8 + l, n, a) * upw(x, a) for a in range(64)))

@table(15, 64, 16)
def uh1(l: Nat, a: Nat, m: Nat) -> Real:
    return sum(mcf(8 + l, m, b) * ((real(l) * (real(l) + 1) - real(a) * (real(a) + 1)) / 2 * gG(a + b) + (45 * real(a) + 17) * gG(a + b + 1) - real(2025) / 2 * gG(a + b + 2)) for b in range(64))

@table(15, 16, 16)
def uhh(l: Nat, n: Nat, m: Nat) -> Real:
    return tr((sum(mcf(8 + l, n, a) * uh1(l, a, m) for a in range(64)) - (uUB() / 10000000 / 12 if n == m else 0)) / 11)

@table(29, 29, 2)
def ugu(i: Nat, j: Nat, e: Nat) -> Nat:
    return 2 * (mA(i) + mA(j)) - (i + j) % 2 if e == 0 else (99 if i == 0 or j == 0 else 2 * ((mA(i) - mA(j)) + (mA(j) - mA(i))) - (i + j) % 2)

@table(15, 15, 15, 29, 29, 2)
def ugt(a: Nat, b: Nat, h: Nat, i: Nat, j: Nat, e: Nat) -> Real:
    return tr(ga(a, i, b, j, 2 * h + (a + b) % 2, ugu(i, j, e))) if i < 2 * a + 1 and j < 2 * b + 1 and ugu(i, j, e) < 2 * (2 * h + (a + b) % 2) + 1 else 0

@table(29)
def uck(k: Nat) -> Real:
    return tr(4 * pi / (2 * real(k) + 1))

@table(15, 15, 30)
def use(a: Nat, c: Nat, k: Nat) -> Nat:
    return (0 if a == c else 1) if k == 29 else sel(a, c, k)

def usk(k: Nat, a: Nat, b: Nat, c: Nat, d: Nat) -> Nat:
    return use(a, c, k) + use(b, d, k)

def uZZ(k: Nat, i: Nat, j: Nat, p: Nat, q: Nat) -> Nat:
    return (1 if i == p and j == q else 0) if k == 29 else sum((1 if ugu(i, p, e) == ugu(j, q, f) and ugu(i, p, e) < 2 * k + 1 else 0) for e in range(2) for f in range(2))

def uAN(k: Nat, a: Nat, i: Nat, b: Nat, j: Nat, c: Nat, p: Nat, d: Nat, q: Nat) -> Real:
    return 0 if uZZ(k, i, j, p, q) == 0 else (real(1) if k == 29 else uck(k) * sum((ugt(a, c, k // 2, i, p, e) * ugt(b, d, k // 2, j, q, f) if ugu(i, p, e) == ugu(j, q, f) and ugu(i, p, e) < 2 * k + 1 else 0) for e in range(2) for f in range(2)))

def uRD(k: Nat, a: Nat, n: Nat, b: Nat, m: Nat, c: Nat, p: Nat, d: Nat, q: Nat) -> Real:
    return (uhh(a, n, p) if m == q else 0) + (uhh(b, m, q) if n == p else 0) if k == 29 else sum(ufx(a, n, x) * ufx(c, p, x) * sum(ufx(b, m, y) * ufx(d, q, y) * uWk(k, x, y) for y in range(128)) for x in range(128))

def unw(y: Nat) -> Nat: ...
def umr(y: Nat, w: Nat) -> Nat: ...
def ubr(y: Nat, h: Nat) -> Nat: ...

@table(63)
def up2(j: Nat) -> Nat:
    return 2 ** j

def upa(m: Nat, j: Nat) -> Nat:
    return 0 if j == 0 else m % 2 + upa(m // 2, j - 1)

def usg(m: Nat, j: Nat) -> Real:
    return real(0) if m // up2(j) % 2 == 0 else (real(1) if upa(m, j) % 2 == 0 else -real(1))

def uma(y: Nat, w: Nat) -> Nat:
    return umr(y, w) % 268435456

def ubs(y: Nat, m: Nat) -> Nat:
    return ubr(y, m % 262139)

def ubn(y: Nat, m: Nat) -> Nat:
    return ubr(y, m % 262139 + 1) - ubs(y, m)

def umo(m: Nat) -> Nat:
    return m % 268435456

def ucn(s: Nat, n: Nat, j: Nat, m: Nat) -> Nat:
    return 0 if n == 0 else (m % 2 if j % 2 == s else 0) + ucn(s, n - 1, j + 1, m // 2)

def uo0(y: Nat, w: Nat, m: Nat) -> Real:
    return real(1) if umo(m) == uma(y, w) else real(0)

def uo1(y: Nat, w: Nat, m: Nat, k: Nat) -> Real:
    return usg(uma(y, w), k) if umo(m) == uma(y, w) - up2(k) else real(0)

def uo2(y: Nat, w: Nat, m: Nat, k: Nat, l: Nat) -> Real:
    return usg(uma(y, w), k) * usg(uma(y, w) - up2(k), l) if umo(m) == uma(y, w) - up2(k) - up2(l) else real(0)

assert all(ubs(y, uma(y, w)) <= w and w < ubs(y, uma(y, w)) + ubn(y, uma(y, w)) for y in range(3) for w in range(unw(y)))

assert all(ubr(y, h + 1) <= unw(y) for y in range(3) for h in range(262139))

def umk(x: Nat) -> Nat: ...
def umf(x: Nat) -> Nat: ...
def umd(j: Nat) -> Nat: ...
def uld(w: Nat) -> Nat: ...
def uid(w: Nat) -> Nat: ...
def uLd(w: Nat) -> Nat: ...
def uPd(L: Nat) -> Nat: ...
def uTd(L: Nat) -> Nat: ...
def uzz(P: Nat, a: Nat, b: Nat) -> Nat: ...
def uvv(w: Nat, n: Nat) -> Real: ...
def uAA(t: Nat, a: Nat, i: Nat, b: Nat, j: Nat) -> Real: ...
def uRR(P: Nat, a: Nat, b: Nat, n: Nat, m: Nat) -> Real: ...

def uhs(j: Nat) -> Nat:
    return j if j < 3 else (3 if j < 6 else (4 if j < 9 else 5))

def uls(s: Nat) -> Nat:
    return 0 if s < 3 else (1 if s < 5 else 2)

def uns(s: Nat) -> Nat:
    return 13 + s if s < 3 else (14 if s == 3 else 15)

@table(14)
def uis(j: Nat) -> Nat:
    return umd(j) % (2 * uls(uhs(j)) + 1)

def uwl(w: Nat) -> Nat:
    return uld(w) % 15

@table(unw(1))
def uwi(w: Nat) -> Nat:
    return uid(w) % (2 * uwl(w) + 1)

def uPP(L: Nat) -> Nat:
    return uPd(L) % 40

def uTT(L: Nat) -> Nat:
    return uTd(L) % 25

def uwL(w: Nat) -> Nat:
    return uLd(w) % 128

def ubi(y: Nat, o: Nat, d: Nat) -> Nat:
    return o if d == 0 else ubi(y, (o + up2(d - 1) if umk(min(o + up2(d - 1), umf(31))) <= y else o), d - 1)

def uPo0(k: Nat, s: Nat, d: Nat, q: Nat, x: Nat) -> Real:
    return tr(sum(ufx(uls(s), uns(s), y) * ufx(d, q, y) * uWk(k, x, y) for y in range(128)))

@table(29, 6, 15)
def uPoi(k: Nat, s: Nat, d: Nat) -> Nat:
    return ubi(0 + k * 128 + s * 16 + d * 1, 0, 22) - umf(0)

@table(umf(1) - umf(0))
def uPok(o: Nat) -> Nat:
    return umk(umf(0) + o)

@table(umf(1) - umf(0), 16, 128)
def uPot(o: Nat, q: Nat, x: Nat) -> Real:
    return uPo0(uPok(o) // 128 % 32, uPok(o) // 16 % 8, uPok(o) // 1 % 16, q, x)

def uPou(o: Nat, z: Nat, k: Nat, s: Nat, d: Nat, q: Nat, x: Nat) -> Real:
    return uPot(o, q, x) if z // 128 % 32 == k and z // 16 % 8 == s and z // 1 % 16 == d else uPo0(k, s, d, q, x)

def uPov(o: Nat, k: Nat, s: Nat, d: Nat, q: Nat, x: Nat) -> Real:
    return uPou(o, uPok(o), k, s, d, q, x)

def uPo(k: Nat, s: Nat, d: Nat, q: Nat, x: Nat) -> Real:
    return uPov(uPoi(k, s, d), k, s, d, q, x)

def uR3(k: Nat, a: Nat, n: Nat, s: Nat, c: Nat, p: Nat, d: Nat, q: Nat) -> Real:
    return uRD(k, a, n, uls(s), uns(s), c, p, d, q) if k == 29 else utr(sum(ufx(a, n, x) * ufx(c, p, x) * uPo(k, s, d, q, x) for x in range(128)))

def uSJ0(k: Nat, s: Nat, t: Nat, a: Nat, c: Nat, n: Nat, m: Nat) -> Real:
    return uR3(k, a, n, s, c, m, uls(t), uns(t))

@table(30, 6, 6, 15, 15)
def uSJi(k: Nat, s: Nat, t: Nat, a: Nat, c: Nat) -> Nat:
    return ubi(281474976710656 + k * 16384 + s * 2048 + t * 256 + a * 16 + c * 1, 0, 22) - umf(1)

@table(umf(2) - umf(1))
def uSJk(o: Nat) -> Nat:
    return umk(umf(1) + o)

@table(umf(2) - umf(1), 16, 16)
def uSJt(o: Nat, n: Nat, m: Nat) -> Real:
    return uSJ0(uSJk(o) // 16384 % 32, uSJk(o) // 2048 % 8, uSJk(o) // 256 % 8, uSJk(o) // 16 % 16, uSJk(o) // 1 % 16, n, m)

def uSJu(o: Nat, z: Nat, k: Nat, s: Nat, t: Nat, a: Nat, c: Nat, n: Nat, m: Nat) -> Real:
    return uSJt(o, n, m) if z // 16384 % 32 == k and z // 2048 % 8 == s and z // 256 % 8 == t and z // 16 % 16 == a and z // 1 % 16 == c else uSJ0(k, s, t, a, c, n, m)

def uSJv(o: Nat, k: Nat, s: Nat, t: Nat, a: Nat, c: Nat, n: Nat, m: Nat) -> Real:
    return uSJu(o, uSJk(o), k, s, t, a, c, n, m)

def uSJ(k: Nat, s: Nat, t: Nat, a: Nat, c: Nat, n: Nat, m: Nat) -> Real:
    return uSJv(uSJi(k, s, t, a, c), k, s, t, a, c, n, m)

def uSK0(k: Nat, s: Nat, t: Nat, a: Nat, c: Nat, n: Nat, m: Nat) -> Real:
    return uR3(k, a, n, s, uls(t), uns(t), c, m)

@table(30, 6, 6, 15, 15)
def uSKi(k: Nat, s: Nat, t: Nat, a: Nat, c: Nat) -> Nat:
    return ubi(562949953421312 + k * 16384 + s * 2048 + t * 256 + a * 16 + c * 1, 0, 22) - umf(2)

@table(umf(3) - umf(2))
def uSKk(o: Nat) -> Nat:
    return umk(umf(2) + o)

@table(umf(3) - umf(2), 16, 16)
def uSKt(o: Nat, n: Nat, m: Nat) -> Real:
    return uSK0(uSKk(o) // 16384 % 32, uSKk(o) // 2048 % 8, uSKk(o) // 256 % 8, uSKk(o) // 16 % 16, uSKk(o) // 1 % 16, n, m)

def uSKu(o: Nat, z: Nat, k: Nat, s: Nat, t: Nat, a: Nat, c: Nat, n: Nat, m: Nat) -> Real:
    return uSKt(o, n, m) if z // 16384 % 32 == k and z // 2048 % 8 == s and z // 256 % 8 == t and z // 16 % 16 == a and z // 1 % 16 == c else uSK0(k, s, t, a, c, n, m)

def uSKv(o: Nat, k: Nat, s: Nat, t: Nat, a: Nat, c: Nat, n: Nat, m: Nat) -> Real:
    return uSKu(o, uSKk(o), k, s, t, a, c, n, m)

def uSK(k: Nat, s: Nat, t: Nat, a: Nat, c: Nat, n: Nat, m: Nat) -> Real:
    return uSKv(uSKi(k, s, t, a, c), k, s, t, a, c, n, m)

@table(14, 14, 14, 14)
def uVI(i: Nat, j: Nat, p: Nat, l: Nat) -> Real:
    return tr(sum((uAN(k, uls(uhs(i)), uis(i), uls(uhs(j)), uis(j), uls(uhs(p)), uis(p), uls(uhs(l)), uis(l)) * uSJ(k, uhs(j), uhs(l), uls(uhs(i)), uls(uhs(p)), uns(uhs(i)), uns(uhs(p))) if usk(k, uls(uhs(i)), uls(uhs(j)), uls(uhs(p)), uls(uhs(l))) == 0 else 0) for k in range(30)))

def uV2(i: Nat, j: Nat, v: Nat, l: Nat) -> Real:
    return sum(((0 if uZZ(k, uis(i), uis(j), uwi(v), uis(l)) == 0 else uAN(k, uls(uhs(i)), uis(i), uls(uhs(j)), uis(j), uwl(v), uwi(v), uls(uhs(l)), uis(l)) * sum(uvv(v, m) * uSJ(k, uhs(j), uhs(l), uls(uhs(i)), uwl(v), uns(uhs(i)), m) for m in range(16))) if usk(k, uls(uhs(i)), uls(uhs(j)), uwl(v), uls(uhs(l))) == 0 else 0) for k in range(30))

def uV4J(w: Nat, j: Nat, v: Nat, l: Nat) -> Real:
    return sum(((0 if uZZ(k, uwi(w), uis(j), uwi(v), uis(l)) == 0 else uAN(k, uwl(w), uwi(w), uls(uhs(j)), uis(j), uwl(v), uwi(v), uls(uhs(l)), uis(l)) * sum((0 if uvv(w, n) == 0 else uvv(w, n) * (sum(uvv(v, m) * uSJ(k, uhs(j), uhs(l), uwl(w), uwl(v), n, m) for m in range(16)))) for n in range(16))) if usk(k, uwl(w), uls(uhs(j)), uwl(v), uls(uhs(l))) == 0 else 0) for k in range(30))

def uV4K(w: Nat, j: Nat, v: Nat, l: Nat) -> Real:
    return sum(((0 if uZZ(k, uwi(w), uis(j), uis(l), uwi(v)) == 0 else uAN(k, uwl(w), uwi(w), uls(uhs(j)), uis(j), uls(uhs(l)), uis(l), uwl(v), uwi(v)) * sum((0 if uvv(w, n) == 0 else uvv(w, n) * (sum(uvv(v, m) * uSK(k, uhs(j), uhs(l), uwl(w), uwl(v), n, m) for m in range(16)))) for n in range(16))) if usk(k, uwl(w), uls(uhs(j)), uls(uhs(l)), uwl(v)) == 0 else 0) for k in range(30))

def uHT0(P: Nat, c: Nat, d: Nat, x: Nat, q: Nat) -> Real:
    return utr(sum(uRR(P, c, d, p, q) * ufx(c, p, x) for p in range(16)))

@table(40, 15, 15)
def uHTi(P: Nat, c: Nat, d: Nat) -> Nat:
    return ubi(844424930131968 + P * 256 + c * 16 + d * 1, 0, 22) - umf(3)

@table(umf(4) - umf(3))
def uHTk(o: Nat) -> Nat:
    return umk(umf(3) + o)

@table(umf(4) - umf(3), 128, 16)
def uHTt(o: Nat, x: Nat, q: Nat) -> Real:
    return uHT0(uHTk(o) // 256 % 64, uHTk(o) // 16 % 16, uHTk(o) // 1 % 16, x, q)

def uHTu(o: Nat, z: Nat, P: Nat, c: Nat, d: Nat, x: Nat, q: Nat) -> Real:
    return uHTt(o, x, q) if z // 256 % 64 == P and z // 16 % 16 == c and z // 1 % 16 == d else uHT0(P, c, d, x, q)

def uHTv(o: Nat, P: Nat, c: Nat, d: Nat, x: Nat, q: Nat) -> Real:
    return uHTu(o, uHTk(o), P, c, d, x, q)

def uHT(P: Nat, c: Nat, d: Nat, x: Nat, q: Nat) -> Real:
    return uHTv(uHTi(P, c, d), P, c, d, x, q)

def uFT0(P: Nat, c: Nat, d: Nat, x: Nat, y: Nat) -> Real:
    return utr(sum(uHT(P, c, d, x, q) * ufx(d, q, y) for q in range(16)))

@table(40, 15, 15)
def uFTi(P: Nat, c: Nat, d: Nat) -> Nat:
    return ubi(1125899906842624 + P * 256 + c * 16 + d * 1, 0, 22) - umf(4)

@table(umf(5) - umf(4))
def uFTk(o: Nat) -> Nat:
    return umk(umf(4) + o)

@table(umf(5) - umf(4), 128, 128)
def uFTt(o: Nat, x: Nat, y: Nat) -> Real:
    return uFT0(uFTk(o) // 256 % 64, uFTk(o) // 16 % 16, uFTk(o) // 1 % 16, x, y)

def uFTu(o: Nat, z: Nat, P: Nat, c: Nat, d: Nat, x: Nat, y: Nat) -> Real:
    return uFTt(o, x, y) if z // 256 % 64 == P and z // 16 % 16 == c and z // 1 % 16 == d else uFT0(P, c, d, x, y)

def uFTv(o: Nat, P: Nat, c: Nat, d: Nat, x: Nat, y: Nat) -> Real:
    return uFTu(o, uFTk(o), P, c, d, x, y)

def uFT(P: Nat, c: Nat, d: Nat, x: Nat, y: Nat) -> Real:
    return uFTv(uFTi(P, c, d), P, c, d, x, y)

def uUU0(P: Nat, c: Nat, d: Nat, s: Nat, k: Nat, x: Nat) -> Real:
    return tr(sum(uHT(P, c, d, x, q) * uPo(k, s, d, q, x) for q in range(16)))

@table(40, 15, 15, 6, 29)
def uUUi(P: Nat, c: Nat, d: Nat, s: Nat, k: Nat) -> Nat:
    return ubi(1407374883553280 + P * 65536 + c * 4096 + d * 256 + s * 32 + k * 1, 0, 22) - umf(5)

@table(umf(6) - umf(5))
def uUUk(o: Nat) -> Nat:
    return umk(umf(5) + o)

@table(umf(6) - umf(5), 128)
def uUUt(o: Nat, x: Nat) -> Real:
    return uUU0(uUUk(o) // 65536 % 64, uUUk(o) // 4096 % 16, uUUk(o) // 256 % 16, uUUk(o) // 32 % 8, uUUk(o) // 1 % 32, x)

def uUUu(o: Nat, z: Nat, P: Nat, c: Nat, d: Nat, s: Nat, k: Nat, x: Nat) -> Real:
    return uUUt(o, x) if z // 65536 % 64 == P and z // 4096 % 16 == c and z // 256 % 16 == d and z // 32 % 8 == s and z // 1 % 32 == k else uUU0(P, c, d, s, k, x)

def uUUv(o: Nat, P: Nat, c: Nat, d: Nat, s: Nat, k: Nat, x: Nat) -> Real:
    return uUUu(o, uUUk(o), P, c, d, s, k, x)

def uUU(P: Nat, c: Nat, d: Nat, s: Nat, k: Nat, x: Nat) -> Real:
    return uUUv(uUUi(P, c, d, s, k), P, c, d, s, k, x)

def uRK0(P: Nat, c: Nat, d: Nat, s: Nat, k: Nat, a: Nat, n: Nat) -> Real:
    return utr(sum(uRR(P, c, d, p, q) * uRD(k, a, n, uls(s), uns(s), c, p, d, q) for p in range(16) for q in range(16)) if k == 29 else sum(ufx(a, n, x) * uUU(P, c, d, s, k, x) for x in range(128)))

def uRKi(P: Nat, c: Nat, d: Nat, s: Nat, k: Nat, a: Nat) -> Nat:
    return ubi(1688849860263936 + P * 1048576 + c * 65536 + d * 4096 + s * 512 + k * 16 + a * 1, 0, 22) - umf(6)

@table(umf(7) - umf(6))
def uRKk(o: Nat) -> Nat:
    return umk(umf(6) + o)

@table(umf(7) - umf(6), 16)
def uRKt(o: Nat, n: Nat) -> Real:
    return uRK0(uRKk(o) // 1048576 % 64, uRKk(o) // 65536 % 16, uRKk(o) // 4096 % 16, uRKk(o) // 512 % 8, uRKk(o) // 16 % 32, uRKk(o) // 1 % 16, n)

def uRKu(o: Nat, z: Nat, P: Nat, c: Nat, d: Nat, s: Nat, k: Nat, a: Nat, n: Nat) -> Real:
    return uRKt(o, n) if z // 1048576 % 64 == P and z // 65536 % 16 == c and z // 4096 % 16 == d and z // 512 % 8 == s and z // 16 % 32 == k and z // 1 % 16 == a else uRK0(P, c, d, s, k, a, n)

def uRKv(o: Nat, P: Nat, c: Nat, d: Nat, s: Nat, k: Nat, a: Nat, n: Nat) -> Real:
    return uRKu(o, uRKk(o), P, c, d, s, k, a, n)

def uRK(P: Nat, c: Nat, d: Nat, s: Nat, k: Nat, a: Nat, n: Nat) -> Real:
    return uRKv(uRKi(P, c, d, s, k, a), P, c, d, s, k, a, n)

def uAK0(t: Nat, a: Nat, i: Nat, b: Nat, j: Nat, c: Nat, d: Nat, k: Nat) -> Real:
    return tr(sum((0 if uAA(t, c, p, d, q) == 0 else uAA(t, c, p, d, q) * (uAN(k, a, i, b, j, c, p, d, q))) for p in range(2 * c + 1) for q in range(2 * d + 1)))

def uAKi(t: Nat, a: Nat, i: Nat, b: Nat, j: Nat, c: Nat, d: Nat, k: Nat) -> Nat:
    return ubi(1970324836974592 + t * 134217728 + a * 8388608 + i * 262144 + b * 65536 + j * 8192 + c * 512 + d * 32 + k * 1, 0, 22) - umf(7)

@table(umf(8) - umf(7))
def uAKk(o: Nat) -> Nat:
    return umk(umf(7) + o)

@table(umf(8) - umf(7))
def uAKt(o: Nat) -> Real:
    return uAK0(uAKk(o) // 134217728 % 32, uAKk(o) // 8388608 % 16, uAKk(o) // 262144 % 32, uAKk(o) // 65536 % 4, uAKk(o) // 8192 % 8, uAKk(o) // 512 % 16, uAKk(o) // 32 % 16, uAKk(o) // 1 % 32)

def uAKu(o: Nat, z: Nat, t: Nat, a: Nat, i: Nat, b: Nat, j: Nat, c: Nat, d: Nat, k: Nat) -> Real:
    return uAKt(o) if z // 134217728 % 32 == t and z // 8388608 % 16 == a and z // 262144 % 32 == i and z // 65536 % 4 == b and z // 8192 % 8 == j and z // 512 % 16 == c and z // 32 % 16 == d and z // 1 % 32 == k else uAK0(t, a, i, b, j, c, d, k)

def uAKv(o: Nat, t: Nat, a: Nat, i: Nat, b: Nat, j: Nat, c: Nat, d: Nat, k: Nat) -> Real:
    return uAKu(o, uAKk(o), t, a, i, b, j, c, d, k)

def uAK(t: Nat, a: Nat, i: Nat, b: Nat, j: Nat, c: Nat, d: Nat, k: Nat) -> Real:
    return uAKv(uAKi(t, a, i, b, j, c, d, k), t, a, i, b, j, c, d, k)

def uKK0(L: Nat, j: Nat, a: Nat, i: Nat, n: Nat) -> Real:
    return tr(sum(sum((0 if uzz(uPP(L), c, d) == 0 else sum((uAK(uTT(L), a, i, uls(uhs(j)), uis(j), c, d, k) * uRK(uPP(L), c, d, uhs(j), k, a, n) if usk(k, a, uls(uhs(j)), c, d) == 0 else 0) for k in range(30))) for d in range(15)) for c in range(15)))

@table(128, 14, 15, 29)
def uKKi(L: Nat, j: Nat, a: Nat, i: Nat) -> Nat:
    return ubi(2251799813685248 + L * 8192 + j * 512 + a * 32 + i * 1, 0, 22) - umf(8)

@table(umf(9) - umf(8))
def uKKk(o: Nat) -> Nat:
    return umk(umf(8) + o)

@table(umf(9) - umf(8), 16)
def uKKt(o: Nat, n: Nat) -> Real:
    return uKK0(uKKk(o) // 8192 % 128, uKKk(o) // 512 % 16, uKKk(o) // 32 % 16, uKKk(o) // 1 % 32, n)

def uKKu(o: Nat, z: Nat, L: Nat, j: Nat, a: Nat, i: Nat, n: Nat) -> Real:
    return uKKt(o, n) if z // 8192 % 128 == L and z // 512 % 16 == j and z // 32 % 16 == a and z // 1 % 32 == i else uKK0(L, j, a, i, n)

def uKKv(o: Nat, L: Nat, j: Nat, a: Nat, i: Nat, n: Nat) -> Real:
    return uKKu(o, uKKk(o), L, j, a, i, n)

def uKK(L: Nat, j: Nat, a: Nat, i: Nat, n: Nat) -> Real:
    return uKKv(uKKi(L, j, a, i), L, j, a, i, n)

def uV3(i: Nat, j: Nat, L: Nat) -> Real:
    return uKK(L, j, uls(uhs(i)), uis(i), uns(uhs(i)))

def uV5(w: Nat, j: Nat, L: Nat) -> Real:
    return sum(uvv(w, n) * uKK(L, j, uwl(w), uwi(w), n) for n in range(16))

def uAC0(t: Nat, u: Nat, a: Nat, b: Nat, c: Nat, d: Nat, k: Nat) -> Real:
    return tr(sum((0 if uAA(t, a, i, b, j) == 0 else uAA(t, a, i, b, j) * (sum((0 if uAA(u, c, p, d, q) == 0 else uAA(u, c, p, d, q) * (uAN(k, a, i, b, j, c, p, d, q))) for p in range(2 * c + 1) for q in range(2 * d + 1)))) for i in range(2 * a + 1) for j in range(2 * b + 1)))

def uACi(t: Nat, u: Nat, a: Nat, b: Nat, c: Nat, d: Nat, k: Nat) -> Nat:
    return ubi(2533274790395904 + t * 67108864 + u * 2097152 + a * 131072 + b * 8192 + c * 512 + d * 32 + k * 1, 0, 22) - umf(9)

@table(umf(10) - umf(9))
def uACk(o: Nat) -> Nat:
    return umk(umf(9) + o)

@table(umf(10) - umf(9))
def uACt(o: Nat) -> Real:
    return uAC0(uACk(o) // 67108864 % 32, uACk(o) // 2097152 % 32, uACk(o) // 131072 % 16, uACk(o) // 8192 % 16, uACk(o) // 512 % 16, uACk(o) // 32 % 16, uACk(o) // 1 % 32)

def uACu(o: Nat, z: Nat, t: Nat, u: Nat, a: Nat, b: Nat, c: Nat, d: Nat, k: Nat) -> Real:
    return uACt(o) if z // 67108864 % 32 == t and z // 2097152 % 32 == u and z // 131072 % 16 == a and z // 8192 % 16 == b and z // 512 % 16 == c and z // 32 % 16 == d and z // 1 % 32 == k else uAC0(t, u, a, b, c, d, k)

def uACv(o: Nat, t: Nat, u: Nat, a: Nat, b: Nat, c: Nat, d: Nat, k: Nat) -> Real:
    return uACu(o, uACk(o), t, u, a, b, c, d, k)

def uAC(t: Nat, u: Nat, a: Nat, b: Nat, c: Nat, d: Nat, k: Nat) -> Real:
    return uACv(uACi(t, u, a, b, c, d, k), t, u, a, b, c, d, k)

def uRX0(P: Nat, a: Nat, b: Nat, Q: Nat, c: Nat, d: Nat, k: Nat) -> Real:
    return tr(sum(uFT(P, a, b, x, y) * uFT(Q, c, d, x, y) * uWk(k, x, y) for x in range(128) for y in range(128)))

def uRXi(P: Nat, a: Nat, b: Nat, Q: Nat, c: Nat, d: Nat, k: Nat) -> Nat:
    return ubi(2814749767106560 + P * 134217728 + a * 8388608 + b * 524288 + Q * 8192 + c * 512 + d * 32 + k * 1, 0, 22) - umf(10)

@table(umf(11) - umf(10))
def uRXk(o: Nat) -> Nat:
    return umk(umf(10) + o)

@table(umf(11) - umf(10))
def uRXt(o: Nat) -> Real:
    return uRX0(uRXk(o) // 134217728 % 64, uRXk(o) // 8388608 % 16, uRXk(o) // 524288 % 16, uRXk(o) // 8192 % 64, uRXk(o) // 512 % 16, uRXk(o) // 32 % 16, uRXk(o) // 1 % 32)

def uRXu(o: Nat, z: Nat, P: Nat, a: Nat, b: Nat, Q: Nat, c: Nat, d: Nat, k: Nat) -> Real:
    return uRXt(o) if z // 134217728 % 64 == P and z // 8388608 % 16 == a and z // 524288 % 16 == b and z // 8192 % 64 == Q and z // 512 % 16 == c and z // 32 % 16 == d and z // 1 % 32 == k else uRX0(P, a, b, Q, c, d, k)

def uRXv(o: Nat, P: Nat, a: Nat, b: Nat, Q: Nat, c: Nat, d: Nat, k: Nat) -> Real:
    return uRXu(o, uRXk(o), P, a, b, Q, c, d, k)

def uRX(P: Nat, a: Nat, b: Nat, Q: Nat, c: Nat, d: Nat, k: Nat) -> Real:
    return uRXv(uRXi(P, a, b, Q, c, d, k), P, a, b, Q, c, d, k)

def uRY0(P: Nat, a: Nat, b: Nat, Q: Nat, c: Nat, d: Nat, k: Nat) -> Real:
    return tr(sum(uRR(P, a, b, n, m) * sum(uRR(Q, c, d, p, q) * uRD(k, a, n, b, m, c, p, d, q) for p in range(16) for q in range(16)) for n in range(16) for m in range(16)))

def uRYi(P: Nat, a: Nat, b: Nat, Q: Nat, c: Nat, d: Nat, k: Nat) -> Nat:
    return ubi(3096224743817216 + P * 134217728 + a * 8388608 + b * 524288 + Q * 8192 + c * 512 + d * 32 + k * 1, 0, 22) - umf(11)

@table(umf(12) - umf(11))
def uRYk(o: Nat) -> Nat:
    return umk(umf(11) + o)

@table(umf(12) - umf(11))
def uRYt(o: Nat) -> Real:
    return uRY0(uRYk(o) // 134217728 % 64, uRYk(o) // 8388608 % 16, uRYk(o) // 524288 % 16, uRYk(o) // 8192 % 64, uRYk(o) // 512 % 16, uRYk(o) // 32 % 16, uRYk(o) // 1 % 32)

def uRYu(o: Nat, z: Nat, P: Nat, a: Nat, b: Nat, Q: Nat, c: Nat, d: Nat, k: Nat) -> Real:
    return uRYt(o) if z // 134217728 % 64 == P and z // 8388608 % 16 == a and z // 524288 % 16 == b and z // 8192 % 64 == Q and z // 512 % 16 == c and z // 32 % 16 == d and z // 1 % 32 == k else uRY0(P, a, b, Q, c, d, k)

def uRYv(o: Nat, P: Nat, a: Nat, b: Nat, Q: Nat, c: Nat, d: Nat, k: Nat) -> Real:
    return uRYu(o, uRYk(o), P, a, b, Q, c, d, k)

def uRY(P: Nat, a: Nat, b: Nat, Q: Nat, c: Nat, d: Nat, k: Nat) -> Real:
    return uRYv(uRYi(P, a, b, Q, c, d, k), P, a, b, Q, c, d, k)

def uRC(P: Nat, a: Nat, b: Nat, Q: Nat, c: Nat, d: Nat, k: Nat) -> Real:
    return uRY(P, a, b, Q, c, d, k) if k == 29 else (uRX(P, a, b, Q, c, d, k) if P * 256 + a * 16 + b <= Q * 256 + c * 16 + d else uRX(Q, c, d, P, a, b, k))

def uV6(L: Nat, M: Nat) -> Real:
    return sum(sum((0 if uzz(uPP(L), a, b) == 0 else sum(sum((0 if uzz(uPP(M), c, d) == 0 else sum((uAC(uTT(L), uTT(M), a, b, c, d, k) * uRC(uPP(L), a, b, uPP(M), c, d, k) if usk(k, a, b, c, d) == 0 else 0) for k in range(30))) for d in range(15)) for c in range(15))) for b in range(15)) for a in range(15))

def uRV(w: Nat, P: Nat, c: Nat, m: Nat) -> Real:
    return 0 if uzz(P, uwl(w), c) == 0 else sum(uvv(w, n) * uRR(P, uwl(w), c, n, m) for n in range(16))

def uV8(w: Nat, i: Nat, j: Nat, L: Nat, l: Nat) -> Real:
    return sum((0 if uzz(uPP(L), uwl(w), c) == 0 else sum((sum((0 if uAA(uTT(L), uwl(w), uwi(w), c, p) == 0 else uAA(uTT(L), uwl(w), uwi(w), c, p) * (uAN(k, uls(uhs(i)), uis(i), uls(uhs(j)), uis(j), c, p, uls(uhs(l)), uis(l)))) for p in range(2 * c + 1)) * sum(uRV(w, uPP(L), c, m) * uSJ(k, uhs(j), uhs(l), uls(uhs(i)), c, uns(uhs(i)), m) for m in range(16)) if usk(k, uls(uhs(i)), uls(uhs(j)), c, uls(uhs(l))) == 0 else 0) for k in range(30))) for c in range(15))

def uRQ0(b: Nat, P: Nat, a: Nat, Q: Nat, c: Nat, n: Nat, m: Nat) -> Real:
    return sum(uRR(P, b, a, e, n) * uRR(Q, b, c, e, m) for e in range(16))

@table(15, 40, 15, 40, 15)
def uRQi(b: Nat, P: Nat, a: Nat, Q: Nat, c: Nat) -> Nat:
    return ubi(3377699720527872 + b * 1048576 + P * 16384 + a * 1024 + Q * 16 + c * 1, 0, 22) - umf(12)

@table(umf(13) - umf(12))
def uRQk(o: Nat) -> Nat:
    return umk(umf(12) + o)

@table(umf(13) - umf(12), 16, 16)
def uRQt(o: Nat, n: Nat, m: Nat) -> Real:
    return uRQ0(uRQk(o) // 1048576 % 16, uRQk(o) // 16384 % 64, uRQk(o) // 1024 % 16, uRQk(o) // 16 % 64, uRQk(o) // 1 % 16, n, m)

def uRQu(o: Nat, z: Nat, b: Nat, P: Nat, a: Nat, Q: Nat, c: Nat, n: Nat, m: Nat) -> Real:
    return uRQt(o, n, m) if z // 1048576 % 16 == b and z // 16384 % 64 == P and z // 1024 % 16 == a and z // 16 % 64 == Q and z // 1 % 16 == c else uRQ0(b, P, a, Q, c, n, m)

def uRQv(o: Nat, b: Nat, P: Nat, a: Nat, Q: Nat, c: Nat, n: Nat, m: Nat) -> Real:
    return uRQu(o, uRQk(o), b, P, a, Q, c, n, m)

def uRQ(b: Nat, P: Nat, a: Nat, Q: Nat, c: Nat, n: Nat, m: Nat) -> Real:
    return uRQv(uRQi(b, P, a, Q, c), b, P, a, Q, c, n, m)

def uA9J0(t: Nat, u: Nat, f: Nat, j: Nat, g: Nat, l: Nat, b: Nat, a: Nat, c: Nat, k: Nat) -> Real:
    return tr(sum((0 if uAA(t, b, e, a, i) == 0 else uAA(t, b, e, a, i) * (sum((0 if uAA(u, b, e, c, p) == 0 else uAA(u, b, e, c, p) * (uAN(k, a, i, f, j, c, p, g, l))) for p in range(2 * c + 1)))) for e in range(2 * b + 1) for i in range(2 * a + 1)))

def uA9Ji(t: Nat, u: Nat, f: Nat, j: Nat, g: Nat, l: Nat, b: Nat, a: Nat, c: Nat, k: Nat) -> Nat:
    return ubi(3659174697238528 + t * 4294967296 + u * 134217728 + f * 33554432 + j * 4194304 + g * 1048576 + l * 131072 + b * 8192 + a * 512 + c * 32 + k * 1, 0, 22) - umf(13)

@table(umf(14) - umf(13))
def uA9Jk(o: Nat) -> Nat:
    return umk(umf(13) + o)

@table(umf(14) - umf(13))
def uA9Jt(o: Nat) -> Real:
    return uA9J0(uA9Jk(o) // 4294967296 % 32, uA9Jk(o) // 134217728 % 32, uA9Jk(o) // 33554432 % 4, uA9Jk(o) // 4194304 % 8, uA9Jk(o) // 1048576 % 4, uA9Jk(o) // 131072 % 8, uA9Jk(o) // 8192 % 16, uA9Jk(o) // 512 % 16, uA9Jk(o) // 32 % 16, uA9Jk(o) // 1 % 32)

def uA9Ju(o: Nat, z: Nat, t: Nat, u: Nat, f: Nat, j: Nat, g: Nat, l: Nat, b: Nat, a: Nat, c: Nat, k: Nat) -> Real:
    return uA9Jt(o) if z // 4294967296 % 32 == t and z // 134217728 % 32 == u and z // 33554432 % 4 == f and z // 4194304 % 8 == j and z // 1048576 % 4 == g and z // 131072 % 8 == l and z // 8192 % 16 == b and z // 512 % 16 == a and z // 32 % 16 == c and z // 1 % 32 == k else uA9J0(t, u, f, j, g, l, b, a, c, k)

def uA9Jv(o: Nat, t: Nat, u: Nat, f: Nat, j: Nat, g: Nat, l: Nat, b: Nat, a: Nat, c: Nat, k: Nat) -> Real:
    return uA9Ju(o, uA9Jk(o), t, u, f, j, g, l, b, a, c, k)

def uA9J(t: Nat, u: Nat, f: Nat, j: Nat, g: Nat, l: Nat, b: Nat, a: Nat, c: Nat, k: Nat) -> Real:
    return uA9Jv(uA9Ji(t, u, f, j, g, l, b, a, c, k), t, u, f, j, g, l, b, a, c, k)

def uR9J0(P: Nat, Q: Nat, s: Nat, t: Nat, b: Nat, a: Nat, c: Nat, k: Nat) -> Real:
    return tr(sum(uRQ(b, P, a, Q, c, n, m) * uSJ(k, s, t, a, c, n, m) for n in range(16) for m in range(16)))

def uR9Ji(P: Nat, Q: Nat, s: Nat, t: Nat, b: Nat, a: Nat, c: Nat, k: Nat) -> Nat:
    return ubi(3940649673949184 + P * 536870912 + Q * 8388608 + s * 1048576 + t * 131072 + b * 8192 + a * 512 + c * 32 + k * 1, 0, 22) - umf(14)

@table(umf(15) - umf(14))
def uR9Jk(o: Nat) -> Nat:
    return umk(umf(14) + o)

@table(umf(15) - umf(14))
def uR9Jt(o: Nat) -> Real:
    return uR9J0(uR9Jk(o) // 536870912 % 64, uR9Jk(o) // 8388608 % 64, uR9Jk(o) // 1048576 % 8, uR9Jk(o) // 131072 % 8, uR9Jk(o) // 8192 % 16, uR9Jk(o) // 512 % 16, uR9Jk(o) // 32 % 16, uR9Jk(o) // 1 % 32)

def uR9Ju(o: Nat, z: Nat, P: Nat, Q: Nat, s: Nat, t: Nat, b: Nat, a: Nat, c: Nat, k: Nat) -> Real:
    return uR9Jt(o) if z // 536870912 % 64 == P and z // 8388608 % 64 == Q and z // 1048576 % 8 == s and z // 131072 % 8 == t and z // 8192 % 16 == b and z // 512 % 16 == a and z // 32 % 16 == c and z // 1 % 32 == k else uR9J0(P, Q, s, t, b, a, c, k)

def uR9Jv(o: Nat, P: Nat, Q: Nat, s: Nat, t: Nat, b: Nat, a: Nat, c: Nat, k: Nat) -> Real:
    return uR9Ju(o, uR9Jk(o), P, Q, s, t, b, a, c, k)

def uR9J(P: Nat, Q: Nat, s: Nat, t: Nat, b: Nat, a: Nat, c: Nat, k: Nat) -> Real:
    return uR9Jv(uR9Ji(P, Q, s, t, b, a, c, k), P, Q, s, t, b, a, c, k)

def uV9J0(L: Nat, M: Nat, j: Nat, l: Nat) -> Real:
    return tr(sum(sum((0 if uzz(uPP(L), b, a) == 0 else sum((0 if uzz(uPP(M), b, c) == 0 else sum((uA9J(uTT(L), uTT(M), uls(uhs(j)), uis(j), uls(uhs(l)), uis(l), b, a, c, k) * uR9J(uPP(L), uPP(M), uhs(j), uhs(l), b, a, c, k) if usk(k, a, uls(uhs(j)), c, uls(uhs(l))) == 0 else 0) for k in range(30))) for c in range(15))) for a in range(15)) for b in range(15)))

@table(128, 128, 14, 14)
def uV9Ji(L: Nat, M: Nat, j: Nat, l: Nat) -> Nat:
    return ubi(4222124650659840 + L * 32768 + M * 256 + j * 16 + l * 1, 0, 22) - umf(15)

@table(umf(16) - umf(15))
def uV9Jk(o: Nat) -> Nat:
    return umk(umf(15) + o)

@table(umf(16) - umf(15))
def uV9Jt(o: Nat) -> Real:
    return uV9J0(uV9Jk(o) // 32768 % 128, uV9Jk(o) // 256 % 128, uV9Jk(o) // 16 % 16, uV9Jk(o) // 1 % 16)

def uV9Ju(o: Nat, z: Nat, L: Nat, M: Nat, j: Nat, l: Nat) -> Real:
    return uV9Jt(o) if z // 32768 % 128 == L and z // 256 % 128 == M and z // 16 % 16 == j and z // 1 % 16 == l else uV9J0(L, M, j, l)

def uV9Jv(o: Nat, L: Nat, M: Nat, j: Nat, l: Nat) -> Real:
    return uV9Ju(o, uV9Jk(o), L, M, j, l)

def uV9J(L: Nat, M: Nat, j: Nat, l: Nat) -> Real:
    return uV9Jv(uV9Ji(L, M, j, l), L, M, j, l)

def uA9K0(t: Nat, u: Nat, f: Nat, j: Nat, g: Nat, l: Nat, b: Nat, a: Nat, c: Nat, k: Nat) -> Real:
    return tr(sum((0 if uAA(t, b, e, a, i) == 0 else uAA(t, b, e, a, i) * (sum((0 if uAA(u, b, e, c, p) == 0 else uAA(u, b, e, c, p) * (uAN(k, a, i, f, j, g, l, c, p))) for p in range(2 * c + 1)))) for e in range(2 * b + 1) for i in range(2 * a + 1)))

def uA9Ki(t: Nat, u: Nat, f: Nat, j: Nat, g: Nat, l: Nat, b: Nat, a: Nat, c: Nat, k: Nat) -> Nat:
    return ubi(4503599627370496 + t * 4294967296 + u * 134217728 + f * 33554432 + j * 4194304 + g * 1048576 + l * 131072 + b * 8192 + a * 512 + c * 32 + k * 1, 0, 22) - umf(16)

@table(umf(17) - umf(16))
def uA9Kk(o: Nat) -> Nat:
    return umk(umf(16) + o)

@table(umf(17) - umf(16))
def uA9Kt(o: Nat) -> Real:
    return uA9K0(uA9Kk(o) // 4294967296 % 32, uA9Kk(o) // 134217728 % 32, uA9Kk(o) // 33554432 % 4, uA9Kk(o) // 4194304 % 8, uA9Kk(o) // 1048576 % 4, uA9Kk(o) // 131072 % 8, uA9Kk(o) // 8192 % 16, uA9Kk(o) // 512 % 16, uA9Kk(o) // 32 % 16, uA9Kk(o) // 1 % 32)

def uA9Ku(o: Nat, z: Nat, t: Nat, u: Nat, f: Nat, j: Nat, g: Nat, l: Nat, b: Nat, a: Nat, c: Nat, k: Nat) -> Real:
    return uA9Kt(o) if z // 4294967296 % 32 == t and z // 134217728 % 32 == u and z // 33554432 % 4 == f and z // 4194304 % 8 == j and z // 1048576 % 4 == g and z // 131072 % 8 == l and z // 8192 % 16 == b and z // 512 % 16 == a and z // 32 % 16 == c and z // 1 % 32 == k else uA9K0(t, u, f, j, g, l, b, a, c, k)

def uA9Kv(o: Nat, t: Nat, u: Nat, f: Nat, j: Nat, g: Nat, l: Nat, b: Nat, a: Nat, c: Nat, k: Nat) -> Real:
    return uA9Ku(o, uA9Kk(o), t, u, f, j, g, l, b, a, c, k)

def uA9K(t: Nat, u: Nat, f: Nat, j: Nat, g: Nat, l: Nat, b: Nat, a: Nat, c: Nat, k: Nat) -> Real:
    return uA9Kv(uA9Ki(t, u, f, j, g, l, b, a, c, k), t, u, f, j, g, l, b, a, c, k)

def uR9K0(P: Nat, Q: Nat, s: Nat, t: Nat, b: Nat, a: Nat, c: Nat, k: Nat) -> Real:
    return tr(sum(uRQ(b, P, a, Q, c, n, m) * uSK(k, s, t, a, c, n, m) for n in range(16) for m in range(16)))

def uR9Ki(P: Nat, Q: Nat, s: Nat, t: Nat, b: Nat, a: Nat, c: Nat, k: Nat) -> Nat:
    return ubi(4785074604081152 + P * 536870912 + Q * 8388608 + s * 1048576 + t * 131072 + b * 8192 + a * 512 + c * 32 + k * 1, 0, 22) - umf(17)

@table(umf(18) - umf(17))
def uR9Kk(o: Nat) -> Nat:
    return umk(umf(17) + o)

@table(umf(18) - umf(17))
def uR9Kt(o: Nat) -> Real:
    return uR9K0(uR9Kk(o) // 536870912 % 64, uR9Kk(o) // 8388608 % 64, uR9Kk(o) // 1048576 % 8, uR9Kk(o) // 131072 % 8, uR9Kk(o) // 8192 % 16, uR9Kk(o) // 512 % 16, uR9Kk(o) // 32 % 16, uR9Kk(o) // 1 % 32)

def uR9Ku(o: Nat, z: Nat, P: Nat, Q: Nat, s: Nat, t: Nat, b: Nat, a: Nat, c: Nat, k: Nat) -> Real:
    return uR9Kt(o) if z // 536870912 % 64 == P and z // 8388608 % 64 == Q and z // 1048576 % 8 == s and z // 131072 % 8 == t and z // 8192 % 16 == b and z // 512 % 16 == a and z // 32 % 16 == c and z // 1 % 32 == k else uR9K0(P, Q, s, t, b, a, c, k)

def uR9Kv(o: Nat, P: Nat, Q: Nat, s: Nat, t: Nat, b: Nat, a: Nat, c: Nat, k: Nat) -> Real:
    return uR9Ku(o, uR9Kk(o), P, Q, s, t, b, a, c, k)

def uR9K(P: Nat, Q: Nat, s: Nat, t: Nat, b: Nat, a: Nat, c: Nat, k: Nat) -> Real:
    return uR9Kv(uR9Ki(P, Q, s, t, b, a, c, k), P, Q, s, t, b, a, c, k)

def uV9K0(L: Nat, M: Nat, j: Nat, l: Nat) -> Real:
    return tr(sum(sum((0 if uzz(uPP(L), b, a) == 0 else sum((0 if uzz(uPP(M), b, c) == 0 else sum((uA9K(uTT(L), uTT(M), uls(uhs(j)), uis(j), uls(uhs(l)), uis(l), b, a, c, k) * uR9K(uPP(L), uPP(M), uhs(j), uhs(l), b, a, c, k) if usk(k, a, uls(uhs(j)), uls(uhs(l)), c) == 0 else 0) for k in range(30))) for c in range(15))) for a in range(15)) for b in range(15)))

@table(128, 128, 14, 14)
def uV9Ki(L: Nat, M: Nat, j: Nat, l: Nat) -> Nat:
    return ubi(5066549580791808 + L * 32768 + M * 256 + j * 16 + l * 1, 0, 22) - umf(18)

@table(umf(19) - umf(18))
def uV9Kk(o: Nat) -> Nat:
    return umk(umf(18) + o)

@table(umf(19) - umf(18))
def uV9Kt(o: Nat) -> Real:
    return uV9K0(uV9Kk(o) // 32768 % 128, uV9Kk(o) // 256 % 128, uV9Kk(o) // 16 % 16, uV9Kk(o) // 1 % 16)

def uV9Ku(o: Nat, z: Nat, L: Nat, M: Nat, j: Nat, l: Nat) -> Real:
    return uV9Kt(o) if z // 32768 % 128 == L and z // 256 % 128 == M and z // 16 % 16 == j and z // 1 % 16 == l else uV9K0(L, M, j, l)

def uV9Kv(o: Nat, L: Nat, M: Nat, j: Nat, l: Nat) -> Real:
    return uV9Ku(o, uV9Kk(o), L, M, j, l)

def uV9K(L: Nat, M: Nat, j: Nat, l: Nat) -> Real:
    return uV9Kv(uV9Ki(L, M, j, l), L, M, j, l)

@table(128, 128)
def uOV(L: Nat, M: Nat) -> Real:
    return sum(sum((0 if uzz(uPP(L), a, b) == 0 else (0 if uzz(uPP(M), a, b) == 0 else sum(uAA(uTT(L), a, i, b, j) * uAA(uTT(M), a, i, b, j) for i in range(2 * a + 1) for j in range(2 * b + 1)) * sum(uRR(uPP(L), a, b, n, m) * uRR(uPP(M), a, b, n, m) for n in range(16) for m in range(16)))) for b in range(15)) for a in range(15))

def uFF(w: Nat, v: Nat) -> Real:
    return sum(uvv(w, n) * uvv(v, n) for n in range(16)) if uwl(w) == uwl(v) and uwi(w) == uwi(v) else 0

def ux0(w: Nat) -> Real: ...
def ux1(w: Nat, s: Nat) -> Real: ...
def ux2(w: Nat, s: Nat, t: Nat) -> Real: ...
def ueA(t: Nat) -> Real: ...
def ueR(P: Nat) -> Real: ...

assert all(i == j or uls(uhs(i)) != uls(uhs(j)) or uis(i) != uis(j) or uns(uhs(i)) != uns(uhs(j)) for i in range(14) for j in range(14))

assert all(uzz(P, a, b) == uzz(P, b, a) for P in range(40) for a in range(15) for b in range(15))

assert all(uAA(t, a, i, b, j) == ueA(t) * uAA(t, b, j, a, i) for t in range(25) for a in range(15) for b in range(15) for i in range(2 * a + 1) for j in range(2 * b + 1))

assert all(uRR(P, a, b, n, m) == ueR(P) * uRR(P, b, a, m, n) and (n < 13 + a or uRR(P, a, b, n, m) == 0) for P in range(40) for a in range(15) for b in range(15) for n in range(16) for m in range(16))

assert all(n < 13 + uwl(w) or uvv(w, n) == 0 for w in range(unw(1)) for n in range(16))

assert all(ux2(w, s, t) * ueA(uTT(uwL(w))) * ueR(uPP(uwL(w))) + ux2(w, t, s) == 0 for w in range(unw(2)) for s in range(2) for t in range(2))

assert all(ucn(0, 28, 0, uma(0, w)) == 6 and ucn(1, 28, 0, uma(0, w)) == 6 for w in range(unw(0)))

assert all(ux1(w, s) == 0 or (ucn(0, 28, 0, uma(1, w)) + (1 - s) == 6 and ucn(1, 28, 0, uma(1, w)) + s == 6) for w in range(unw(1)) for s in range(2))

assert all(ux2(w, s, t) == 0 or (ucn(0, 28, 0, uma(2, w)) + (1 - s) + (1 - t) == 6 and ucn(1, 28, 0, uma(2, w)) + s + t == 6) for w in range(unw(2)) for s in range(2) for t in range(2))

def us7(w: Nat, v: Nat) -> Real:
    return sum(ux1(w, e) * ux1(v, e) for e in range(2))

def us8(w: Nat, v: Nat, s: Nat) -> Real:
    return sum(ux1(w, e) * ux2(v, e, s) for e in range(2))

def us9(w: Nat, v: Nat, s: Nat, t: Nat) -> Real:
    return sum(ux2(w, e, s) * ux2(v, e, t) for e in range(2))

def usA(w: Nat, v: Nat) -> Real:
    return sum(ux2(w, e, f) * ux2(v, e, f) for e in range(2) for f in range(2))

def ut1(w: Nat) -> Real:
    return sum(sum((0 if usg(uma(0, w), 2 * i + s) == 0 else usg(uma(0, w), 2 * i + s) * (sum((0 if usg(uma(0, w) - up2(2 * i + s), 2 * j + t) == 0 else usg(uma(0, w) - up2(2 * i + s), 2 * j + t) * (sum((0 if uo2(0, ubs(0, umo(uma(0, w) - up2(2 * i + s) - up2(2 * j + t)) + up2(2 * p + s) + up2(2 * l + t)) + x, uma(0, w) - up2(2 * i + s) - up2(2 * j + t), 2 * p + s, 2 * l + t) == 0 else uo2(0, ubs(0, umo(uma(0, w) - up2(2 * i + s) - up2(2 * j + t)) + up2(2 * p + s) + up2(2 * l + t)) + x, uma(0, w) - up2(2 * i + s) - up2(2 * j + t), 2 * p + s, 2 * l + t) * (ux0(w) * ux0(ubs(0, umo(uma(0, w) - up2(2 * i + s) - up2(2 * j + t)) + up2(2 * p + s) + up2(2 * l + t)) + x) * uVI(i, j, p, l))) for p in range(14) for l in range(14) for x in range(ubn(0, umo(uma(0, w) - up2(2 * i + s) - up2(2 * j + t)) + up2(2 * p + s) + up2(2 * l + t)))))) for j in range(14)))) for i in range(14)) for s in range(2) for t in range(2))

def ut2(w: Nat) -> Real:
    return sum(sum((0 if usg(uma(0, w), 2 * i + s) == 0 else usg(uma(0, w), 2 * i + s) * (sum((0 if usg(uma(0, w) - up2(2 * i + s), 2 * j + t) == 0 else usg(uma(0, w) - up2(2 * i + s), 2 * j + t) * (sum((0 if uo1(1, ubs(1, umo(uma(0, w) - up2(2 * i + s) - up2(2 * j + t)) + up2(2 * l + t)) + x, uma(0, w) - up2(2 * i + s) - up2(2 * j + t), 2 * l + t) == 0 else uo1(1, ubs(1, umo(uma(0, w) - up2(2 * i + s) - up2(2 * j + t)) + up2(2 * l + t)) + x, uma(0, w) - up2(2 * i + s) - up2(2 * j + t), 2 * l + t) * ((0 if ux1(ubs(1, umo(uma(0, w) - up2(2 * i + s) - up2(2 * j + t)) + up2(2 * l + t)) + x, s) == 0 else ux1(ubs(1, umo(uma(0, w) - up2(2 * i + s) - up2(2 * j + t)) + up2(2 * l + t)) + x, s) * (ux0(w) * uV2(i, j, ubs(1, umo(uma(0, w) - up2(2 * i + s) - up2(2 * j + t)) + up2(2 * l + t)) + x, l))))) for l in range(14) for x in range(ubn(1, umo(uma(0, w) - up2(2 * i + s) - up2(2 * j + t)) + up2(2 * l + t)))))) for j in range(14)))) for i in range(14)) for s in range(2) for t in range(2))

def ut3(w: Nat) -> Real:
    return sum(sum((0 if usg(uma(0, w), 2 * i + s) == 0 else usg(uma(0, w), 2 * i + s) * (sum((0 if usg(uma(0, w) - up2(2 * i + s), 2 * j + t) == 0 else usg(uma(0, w) - up2(2 * i + s), 2 * j + t) * (sum((0 if uo0(2, ubs(2, umo(uma(0, w) - up2(2 * i + s) - up2(2 * j + t))) + x, uma(0, w) - up2(2 * i + s) - up2(2 * j + t)) == 0 else uo0(2, ubs(2, umo(uma(0, w) - up2(2 * i + s) - up2(2 * j + t))) + x, uma(0, w) - up2(2 * i + s) - up2(2 * j + t)) * ((0 if ux2(ubs(2, umo(uma(0, w) - up2(2 * i + s) - up2(2 * j + t))) + x, s, t) == 0 else ux2(ubs(2, umo(uma(0, w) - up2(2 * i + s) - up2(2 * j + t))) + x, s, t) * (ux0(w) * uV3(i, j, uwL(ubs(2, umo(uma(0, w) - up2(2 * i + s) - up2(2 * j + t))) + x)))))) for x in range(ubn(2, umo(uma(0, w) - up2(2 * i + s) - up2(2 * j + t))))))) for j in range(14)))) for i in range(14)) for s in range(2) for t in range(2))

def ut4J(w: Nat) -> Real:
    return sum(sum((0 if usg(uma(1, w), 2 * j + t) == 0 else usg(uma(1, w), 2 * j + t) * (sum((0 if uo1(1, ubs(1, umo(uma(1, w) - up2(2 * j + t)) + up2(2 * l + t)) + x, uma(1, w) - up2(2 * j + t), 2 * l + t) == 0 else uo1(1, ubs(1, umo(uma(1, w) - up2(2 * j + t)) + up2(2 * l + t)) + x, uma(1, w) - up2(2 * j + t), 2 * l + t) * ((0 if ux1(w, s) == 0 else ux1(w, s) * ((0 if ux1(ubs(1, umo(uma(1, w) - up2(2 * j + t)) + up2(2 * l + t)) + x, s) == 0 else ux1(ubs(1, umo(uma(1, w) - up2(2 * j + t)) + up2(2 * l + t)) + x, s) * (uV4J(w, j, ubs(1, umo(uma(1, w) - up2(2 * j + t)) + up2(2 * l + t)) + x, l))))))) for l in range(14) for x in range(ubn(1, umo(uma(1, w) - up2(2 * j + t)) + up2(2 * l + t)))))) for j in range(14)) for s in range(2) for t in range(2))

def ut4K(w: Nat) -> Real:
    return sum(sum((0 if usg(uma(1, w), 2 * j + t) == 0 else usg(uma(1, w), 2 * j + t) * (sum((0 if uo1(1, ubs(1, umo(uma(1, w) - up2(2 * j + t)) + up2(2 * l + s)) + x, uma(1, w) - up2(2 * j + t), 2 * l + s) == 0 else uo1(1, ubs(1, umo(uma(1, w) - up2(2 * j + t)) + up2(2 * l + s)) + x, uma(1, w) - up2(2 * j + t), 2 * l + s) * ((0 if ux1(w, s) == 0 else ux1(w, s) * ((0 if ux1(ubs(1, umo(uma(1, w) - up2(2 * j + t)) + up2(2 * l + s)) + x, t) == 0 else ux1(ubs(1, umo(uma(1, w) - up2(2 * j + t)) + up2(2 * l + s)) + x, t) * (uV4K(w, j, ubs(1, umo(uma(1, w) - up2(2 * j + t)) + up2(2 * l + s)) + x, l))))))) for l in range(14) for x in range(ubn(1, umo(uma(1, w) - up2(2 * j + t)) + up2(2 * l + s)))))) for j in range(14)) for s in range(2) for t in range(2))

def ut5(w: Nat) -> Real:
    return sum(sum((0 if usg(uma(1, w), 2 * j + t) == 0 else usg(uma(1, w), 2 * j + t) * (sum((0 if uo0(2, ubs(2, umo(uma(1, w) - up2(2 * j + t))) + x, uma(1, w) - up2(2 * j + t)) == 0 else uo0(2, ubs(2, umo(uma(1, w) - up2(2 * j + t))) + x, uma(1, w) - up2(2 * j + t)) * ((0 if ux1(w, s) == 0 else ux1(w, s) * ((0 if ux2(ubs(2, umo(uma(1, w) - up2(2 * j + t))) + x, s, t) == 0 else ux2(ubs(2, umo(uma(1, w) - up2(2 * j + t))) + x, s, t) * (uV5(w, j, uwL(ubs(2, umo(uma(1, w) - up2(2 * j + t))) + x)))))))) for x in range(ubn(2, umo(uma(1, w) - up2(2 * j + t))))))) for j in range(14)) for s in range(2) for t in range(2))

def ut6(w: Nat) -> Real:
    return sum(sum((0 if uo0(2, ubs(2, umo(uma(2, w))) + x, uma(2, w)) == 0 else uo0(2, ubs(2, umo(uma(2, w))) + x, uma(2, w)) * (ux2(w, s, t) * ux2(ubs(2, umo(uma(2, w))) + x, s, t) * uV6(uwL(w), uwL(ubs(2, umo(uma(2, w))) + x)))) for x in range(ubn(2, umo(uma(2, w))))) for s in range(2) for t in range(2))

def ut7(w: Nat) -> Real:
    return sum(sum((0 if usg(uma(1, w), 2 * i + s) == 0 else usg(uma(1, w), 2 * i + s) * (sum((0 if usg(uma(1, w) - up2(2 * i + s), 2 * j + t) == 0 else usg(uma(1, w) - up2(2 * i + s), 2 * j + t) * (sum((0 if uo2(1, ubs(1, umo(uma(1, w) - up2(2 * i + s) - up2(2 * j + t)) + up2(2 * p + s) + up2(2 * l + t)) + x, uma(1, w) - up2(2 * i + s) - up2(2 * j + t), 2 * p + s, 2 * l + t) == 0 else uo2(1, ubs(1, umo(uma(1, w) - up2(2 * i + s) - up2(2 * j + t)) + up2(2 * p + s) + up2(2 * l + t)) + x, uma(1, w) - up2(2 * i + s) - up2(2 * j + t), 2 * p + s, 2 * l + t) * ((0 if us7(w, ubs(1, umo(uma(1, w) - up2(2 * i + s) - up2(2 * j + t)) + up2(2 * p + s) + up2(2 * l + t)) + x) == 0 else us7(w, ubs(1, umo(uma(1, w) - up2(2 * i + s) - up2(2 * j + t)) + up2(2 * p + s) + up2(2 * l + t)) + x) * (uFF(w, ubs(1, umo(uma(1, w) - up2(2 * i + s) - up2(2 * j + t)) + up2(2 * p + s) + up2(2 * l + t)) + x) * uVI(i, j, p, l))))) for p in range(14) for l in range(14) for x in range(ubn(1, umo(uma(1, w) - up2(2 * i + s) - up2(2 * j + t)) + up2(2 * p + s) + up2(2 * l + t)))))) for j in range(14)))) for i in range(14)) for s in range(2) for t in range(2))

def ut8(w: Nat) -> Real:
    return sum(sum((0 if usg(uma(1, w), 2 * i + s) == 0 else usg(uma(1, w), 2 * i + s) * (sum((0 if usg(uma(1, w) - up2(2 * i + s), 2 * j + t) == 0 else usg(uma(1, w) - up2(2 * i + s), 2 * j + t) * (sum((0 if uo1(2, ubs(2, umo(uma(1, w) - up2(2 * i + s) - up2(2 * j + t)) + up2(2 * l + t)) + x, uma(1, w) - up2(2 * i + s) - up2(2 * j + t), 2 * l + t) == 0 else uo1(2, ubs(2, umo(uma(1, w) - up2(2 * i + s) - up2(2 * j + t)) + up2(2 * l + t)) + x, uma(1, w) - up2(2 * i + s) - up2(2 * j + t), 2 * l + t) * ((0 if us8(w, ubs(2, umo(uma(1, w) - up2(2 * i + s) - up2(2 * j + t)) + up2(2 * l + t)) + x, s) == 0 else us8(w, ubs(2, umo(uma(1, w) - up2(2 * i + s) - up2(2 * j + t)) + up2(2 * l + t)) + x, s) * (uV8(w, i, j, uwL(ubs(2, umo(uma(1, w) - up2(2 * i + s) - up2(2 * j + t)) + up2(2 * l + t)) + x), l))))) for l in range(14) for x in range(ubn(2, umo(uma(1, w) - up2(2 * i + s) - up2(2 * j + t)) + up2(2 * l + t)))))) for j in range(14)))) for i in range(14)) for s in range(2) for t in range(2))

def ut9J(w: Nat) -> Real:
    return sum(sum((0 if usg(uma(2, w), 2 * j + t) == 0 else usg(uma(2, w), 2 * j + t) * (sum((0 if uo1(2, ubs(2, umo(uma(2, w) - up2(2 * j + t)) + up2(2 * l + t)) + x, uma(2, w) - up2(2 * j + t), 2 * l + t) == 0 else uo1(2, ubs(2, umo(uma(2, w) - up2(2 * j + t)) + up2(2 * l + t)) + x, uma(2, w) - up2(2 * j + t), 2 * l + t) * ((0 if us9(w, ubs(2, umo(uma(2, w) - up2(2 * j + t)) + up2(2 * l + t)) + x, s, s) == 0 else us9(w, ubs(2, umo(uma(2, w) - up2(2 * j + t)) + up2(2 * l + t)) + x, s, s) * (uV9J(uwL(w), uwL(ubs(2, umo(uma(2, w) - up2(2 * j + t)) + up2(2 * l + t)) + x), j, l))))) for l in range(14) for x in range(ubn(2, umo(uma(2, w) - up2(2 * j + t)) + up2(2 * l + t)))))) for j in range(14)) for s in range(2) for t in range(2))

# Left out here: 14 repetitive lines, which define ut9K, utA, ut8f.

def uGw(w: Nat, M: Nat) -> Real:
    return sum(sum((0 if uo0(2, ubs(2, umo(uma(2, w))) + x, uma(2, w)) == 0 else uo0(2, ubs(2, umo(uma(2, w))) + x, uma(2, w)) * (ux2(w, s, t) * ux2(ubs(2, umo(uma(2, w))) + x, s, t) * (real(1) if uwL(ubs(2, umo(uma(2, w))) + x) == M else real(0)))) for x in range(ubn(2, umo(uma(2, w))))) for s in range(2) for t in range(2))

@table(128, 128)
def uGG(L: Nat, M: Nat) -> Real:
    return sum((uGw(w, M) if uwL(w) == L else 0) for w in range(unw(2)))

uE1 = show(sum(ut1(w) for w in range(unw(0))))

uE2 = show(sum(ut2(w) for w in range(unw(0))))

uE3 = show(sum(ut3(w) for w in range(unw(0))))

uE4J = show(sum(ut4J(w) for w in range(unw(1))))

uE4K = show(sum(ut4K(w) for w in range(unw(1))))

uE5 = show(sum(ut5(w) for w in range(unw(1))))

uE6 = show(sum((0 if uGG(L, M) == 0 else uGG(L, M) * (uV6(L, M))) for L in range(128) for M in range(128)))

uE7 = show(sum(ut7(w) for w in range(unw(1))))

uE8 = show(sum(ut8f(w) for w in range(unw(1))))

uE9J = show(sum(ut9J(w) for w in range(unw(2))))

uE9K = show(sum(ut9K(w) for w in range(unw(2))))

uEA = show(sum(utA(w) for w in range(unw(2))))

assert show(uE1 + 4 * uE2 + 2 * uE3 + 2 * uE4J - 2 * uE4K + 4 * uE5 + uE6 + uE7 + 4 * uE8 + 2 * uE9J - 2 * uE9K + uEA / 2) < 0

assert 0 < sLB() + 13814156184.5
assert uUB() + 13814049685.5 < 0
```

The certificate's arrays, by value or by size: nS = 53; nK = 65; sl: 128; sn: 128; rawc: 23 × 16 × 64; obe: 15 × 72; oze: 15 × 87; oF: 15 × 3 × 72; oY: 15 × 3828; oU: 53 × 87; oAe: 53 × 53; ow1: 15; ow3: 15; orho: 65 × 53; oCt: 15 × 5 × 5 × 5 × 5; cI: 64 × 64 × 225; slo: 10607; pn: 2 × 30; po: 31; sM = [964, 1153]; pc: 15 × 65 × 53; pt: 10607; pa: 30 × 1153; pb: 30 × 1153; sgu: 10607 × 64; sgr = [64, 0, 64, 64, 64, 64, 64, 64, 64, 64, 64, 64, 64, 64, 53, 64, 64, 34, 22, 48, 31, 14, 10, 19, 11, 4, 3, 6, 4, 0]; sth: 10607 × 1153; sgq: 3 × 8 × 10607; sxz: 4 × 65 × 53; smm: 53; snu = 0.08824229133342647; sLB = -13814156184.0; urx: 128; usx: 128; uUB = -13814049686.0; umd = [0, 0, 0, 1, 0, 2, 1, 0, 2, 3, 1, 0, 2, 4]; uPd: 128; uTd: 128; uzz: 40 × 15 × 15; uAA: 25 × 15 × 29 × 15 × 29; uRR: 40 × 15 × 15 × 16 × 16; ueA: 25; ueR: 40; unw = [2075, 9330, 1135]; umr: 3 × 9330; ubr: 3 × 262140; ux0: 2075; ux1: 9330 × 2; uld: 9330; uid: 9330; uvv: 9330 × 16; uLd: 1135; ux2: 1135 × 2 × 2; umf: 32; umk: 454813.

The calls to `show` printed:

```text
[0.8620981807421313451252611 +/- 8.73e-11]
[-0.08853981444057839008904725 +/- 2.79e-13]
[-0.6850173103080668787593818 +/- 3.85e-10]
[0.1017164791048569607747159 +/- 2.09e-14]
[-0.001250167957326934130775594 +/- 1.09e-14]
[0.0003761055700861976758837881 +/- 3.42e-12]
[0.09037609878643874340923956 +/- 1.71e-9]
[-0.02789662678599915035641416 +/- 7.80e-14]
[-0.0008527361339423145163697702 +/- 2.02e-14]
[0.3743304718045105306171175 +/- 3.04e-13]
[-0.004126468663142047098403122 +/- 7.55e-14]
[-0.3226497814315022106663082 +/- 1.86e-13]
[-4.635473790071499397584232e-7 +/- 2.58e-9]
```

## Proof

Comments that start with `-->` or `/->` are Lean's own output: what is new in the first goal and its hypotheses before the next tactic, apart from very long entries. In them, … is a subterm that hasn't changed since that goal or hypothesis was last shown.

```lean
-- Left out here: 1218 repetitive declarations (Config, unit, unitOf, …, overlap_wave).
section
noncomputable section
namespace Ni
open QM QM.Harmonic Real Finset

structure Hom (n : ℕ) (f : Space → ℝ) : Prop where
  smooth : ContDiff ℝ (⊤ : ℕ∞) f
  hom : ∀ (t : ℝ) x, f (t • x) = t ^ n * f x

variable {f H : Space → ℝ} {n k : ℕ}

lemma Hom.cont (h : Hom n f) : Continuous f := h.smooth.continuous
lemma Hom.diff (h : Hom n f) : Differentiable ℝ f := h.smooth.differentiable (by simp)
lemma Hom.euler (h : Hom n f) (x : Space) : pd x f x = n * f x := by
  exact Harmonic.euler h.smooth h.hom x
lemma Hom.const (h : Hom 0 f) : f = fun _ => f 0 := by
  funext x; simpa using (h.hom 0 x).symm
lemma Hom.mul (h : Hom n f) (g : Hom k H) : Hom (n + k) fun x => f x * H x :=
  ⟨h.smooth.mul g.smooth, fun t x => by rw [h.hom, g.hom]; ring⟩

lemma Hom.der (h : Hom (n + 1) f) (v : Space) : Hom n (pd v f) := …  -- left out, as it's proved elsewhere

lemma lap_der (h : ContDiff ℝ (⊤ : ℕ∞) f) (h0 : ∀ x, lap f x = 0) (v x : Space) : lap (pd v f) x = 0 := …  -- left out, as it's proved elsewhere

lemma inner3 (v x : Space) : inner ℝ v x = ∑ k, v k * x k := by
  simp [PiLp.inner_apply, mul_comm]

lemma green (h : Hom k H) (h0 : ∀ x, lap H x = 0) (hf : ContDiff ℝ (⊤ : ℕ∞) f) :
    ∫ ω, (∑ j, pd (unit j) H ω * pd (unit j) f ω) - k * H ω * pd ω f ω ∂solidAngle =
      k * (k + 1) * ∫ ω, H ω * f ω ∂solidAngle := by
  rw [← eigen h.smooth h.hom h0 hf, sum_tangent h.smooth hf]
  simp only [h.euler]

lemma hom_orth (h : Hom k H) (h0 : ∀ x, lap H x = 0) (hf : Hom n f) (hn : n < k) :
    ∫ ω, H ω * f ω ∂solidAngle = 0 := by
  induction k generalizing H f n with
  --> h : Hom 0 H;  hn : n < 0
  | zero => omega
  | succ k ih =>
    --> ih : ∀ {f H : Space → ℝ} {n : ℕ}, Hom k H → (∀ (x : Space), lap H x = 0) → Hom n f → n < k → ∫ (ω : Space), H ω * f ω ∂solidAngle = 0
    --> h : Hom (k + 1) H;  hn : n < k + 1
    have g := green h h0 hf.smooth
    --> g : ∫ (ω : Space), ∑ j, pd (unit j) H ω * pd (unit j) f ω - ↑(k + 1) * H ω * pd ω f ω ∂solidAngle = ↑(k + 1) * (↑(k + 1) + 1) * ∫ (ω : Space), H ω * f ω ∂solidAngle
    have c1 (j) := (smooth_pd h.smooth (unit j)).continuous
    --> c1 : ∀ (j : Fin 3), Continuous (pd (unit j) H)
    have c2 (j) := (smooth_pd hf.smooth (unit j)).continuous
    --> c2 : ∀ (j : Fin 3), Continuous (pd (unit j) f)
    have := h.cont; have := hf.cont
    --> this✝ : Continuous H;  this : Continuous f
    have z (j) : ∫ ω, pd (unit j) H ω * pd (unit j) f ω ∂solidAngle = 0 := by
      cases n with
      --> hf : Hom 0 f;  hn : 0 < k + 1
      | zero => rw [hf.const]; /-> ⊢ ∫ (ω : Space), pd (unit j) H ω * pd (unit j) (fun x => f 0) ω ∂solidAngle = 0 -/ simp [pd]
      --> hf : Hom (n + 1) f;  hn : n + 1 < k + 1
      | succ n => exact ih (h.der _) (lap_der h.smooth h0 _) (hf.der _) (by omega)
    simp only [hf.euler, mul_mul_mul_comm _ (H _)] at g
    --> g : ∫ (ω : Space), … - ↑(k + 1) * ↑n * (H ω * f ω) ∂solidAngle = …
    rw [integral_sub (integrable_solidAngle (by fun_prop)) (integrable_solidAngle (by fun_prop)),
      integral_finsetSum _ fun j _ => integrable_solidAngle (by fun_prop), integral_const_mul] at g
    --> g : ∑ i, ∫ (a : Space), pd (unit i) H a * pd (unit i) f a ∂solidAngle - ↑(k + 1) * ↑n * ∫ (a : Space), H a * f a ∂solidAngle = …
    simp only [z, sum_const_zero] at g
    --> g : 0 - ↑(k + 1) * ↑n * ∫ (a : Space), H a * f a ∂solidAngle = ↑(k + 1) * (↑(k + 1) + 1) * ∫ (ω : Space), H ω * f ω ∂solidAngle
    push_cast at g
    --> g : 0 - (↑k + 1) * ↑n * … = (↑k + 1) * (↑k + 1 + 1) * …
    apply mul_left_cancel₀ (a := ((k : ℝ) + 1) * (n + k + 2)) (by positivity)
    --> ⊢ (↑k + 1) * (↑n + ↑k + 2) * ∫ (ω : Space), H ω * f ω ∂solidAngle = (↑k + 1) * (↑n + ↑k + 2) * 0
    linarith

def dd (R r : ℝ) (v x : Space) : ℝ := √((R ^ 2 + r ^ 2) / 2 * (1 + ‖x‖ ^ 2) - 2 * R * r * inner ℝ v x)

section
variable {R r : ℝ} {v : Space} (hr : 0 < r) (hR : r < R) (hv : ‖v‖ = 1)
include hr hR hv

lemma dd_arg (x : Space) : 0 < (R ^ 2 + r ^ 2) / 2 * (1 + ‖x‖ ^ 2) - 2 * R * r * inner ℝ v x := by
  have h := real_inner_le_norm v x
  --> h : inner ℝ v x ≤ ‖v‖ * ‖x‖
  rw [hv] at h
  --> h : inner ℝ v x ≤ 1 * ‖x‖
  have h1 : 0 < R * r := mul_pos (hr.trans hR) hr
  have h2 : 0 < (R - r) ^ 2 * (1 + ‖x‖ ^ 2) := by have := sub_pos.2 hR; /-> this : 0 < R - r -/ positivity
  nlinarith [mul_nonneg h1.le (sq_nonneg (‖x‖ - 1))]
lemma dd_pos (x : Space) : 0 < dd R r v x := sqrt_pos.2 (dd_arg hr hR hv x)
lemma dd_smooth : ContDiff ℝ (⊤ : ℕ∞) (dd R r v) :=
  ((contDiff_const.mul (contDiff_const.add (contDiff_norm_sq ℝ))).sub
    (contDiff_const.mul (contDiff_const.inner ℝ contDiff_id))).sqrt fun x => (dd_arg hr hR hv x).ne'
lemma dd_inner {x : Space} (hx : ‖x‖ = 1) : inner ℝ v x = (R ^ 2 + r ^ 2 - dd R r v x ^ 2) / (2 * R * r) := by
  have := hr.trans hR
  --> this : 0 < R
  rw [dd, sq_sqrt (dd_arg hr hR hv x).le, hx]; field_simp; /-> ⊢ inner ℝ v x * R * r * 2 ^ 2 = (R ^ 2 + r ^ 2) * 2 - ((R ^ 2 + r ^ 2) * (1 + 1) - inner ℝ v x * R * r * 2 ^ 2) -/ ring
lemma dd_pd (w x : Space) : pd w (dd R r v) x =
    ((R ^ 2 + r ^ 2) / 2 * inner ℝ x w - R * r * inner ℝ v w) / dd R r v x := by
  have h : HasFDerivAt (dd R r v) _ x := (((((hasFDerivAt_id x).norm_sq).const_add 1).const_mul ((R ^ 2 + r ^ 2) / 2)).sub
    ((innerSL ℝ v).hasFDerivAt.const_mul (2 * R * r))).sqrt (dd_arg hr hR hv x).ne'
  --> h : HasFDerivAt (dd R r v) ((1 / (2 * √(((fun y => (R ^ 2 + r ^ 2) / 2 * (1 + ‖id y‖ ^ 2)) - fun y => 2 * R * r * ((innerSL ℝ) v) y) x))) • (((R ^ 2 + r ^ 2) / 2) • 2 • (innerSL ℝ) (id x) ∘SL ContinuousLinearMap.id ℝ Space - (2 * R * r) • (innerSL ℝ) v)) x
  rw [pd, h.fderiv]; simp [dd]; /-> ⊢ (√((R ^ 2 + r ^ 2) / 2 * (1 + ‖x‖ ^ 2) - 2 * R * r * inner ℝ v x))⁻¹ * 2⁻¹ * ((R ^ 2 + r ^ 2) / 2 * (2 * inner ℝ x w) - 2 * R * r * inner ℝ v w) = … / √((R ^ 2 + r ^ 2) / 2 * (1 + ‖x‖ ^ 2) - 2 * R * r * inner ℝ v x) -/ ring

variable {φ φ' : ℝ → ℝ} (hs : ContDiff ℝ (⊤ : ℕ∞) fun x => φ (dd R r v x))
  (hφ : ∀ d > 0, HasDerivAt φ (φ' d) d)
include hs hφ

lemma bp1 (h : Hom k H) : ∫ ω, pd v H ω * φ (dd R r v ω) + H ω *
    (R * r * φ' (dd R r v ω) / dd R r v ω * (inner ℝ v ω ^ 2 - 1) - (k + 2) * inner ℝ v ω * φ (dd R r v ω)) ∂solidAngle = 0 := by
  refine Eq.trans (solidAngle_congr fun ω hω => ?_) (solidAngle_by_parts (h.smooth.mul hs) v)
  --> ω : Space;  hω : ‖ω‖ = 1
  --> ⊢ … = pd v (fun x => H x * φ (dd R r v x)) ω - inner ℝ v ω * (pd ω (fun x => H x * φ (dd R r v x)) ω + 2 * (H ω * φ (dd R r v ω)))
  have d := (dd_smooth hr hR hv).differentiable (by simp) ω
  --> d : DifferentiableAt ℝ (dd R r v) ω
  simp only [pd_mul (h.diff ω) (hs.differentiable (by simp) ω), pd_comp (hφ _ (dd_pos hr hR hv ω)) d,
    dd_pd hr hR hv, h.euler, real_inner_self_eq_norm_sq, hv, hω, real_inner_comm v ω]
  --> ⊢ … = pd v H ω * φ (dd R r v ω) + H ω * (φ' (dd R r v ω) * (((R ^ 2 + r ^ 2) / 2 * inner ℝ v ω - R * r * 1 ^ 2) / dd R r v ω)) - inner ℝ v ω * (↑k * H ω * φ (dd R r v ω) + H ω * (φ' (dd R r v ω) * (((R ^ 2 + r ^ 2) / 2 * 1 ^ 2 - R * r * inner ℝ v ω) / dd R r v ω)) + 2 * (H ω * φ (dd R r v ω)))
  ring

lemma bp2 (h : Hom k H) (h0 : ∀ x, lap H x = 0) :
    ∫ ω, R * r * φ' (dd R r v ω) / dd R r v ω * (k * H ω * inner ℝ v ω - pd v H ω) ∂solidAngle =
      k * (k + 1) * ∫ ω, H ω * φ (dd R r v ω) ∂solidAngle := by
  refine Eq.trans (solidAngle_congr fun ω hω => ?_) (green h h0 hs)
  --> ω : Space;  hω : ‖ω‖ = 1
  --> ⊢ … = ∑ j, pd (unit j) H ω * pd (unit j) (fun ω => φ (dd R r v ω)) ω - ↑k * H ω * pd ω (fun ω => φ (dd R r v ω)) ω
  have d := (dd_smooth hr hR hv).differentiable (by simp) ω
  --> d : DifferentiableAt ℝ (dd R r v) ω
  have u (x : Space) (j) : inner ℝ x (unit j) = x j := by simp [inner3, unit]
  simp only [pd_comp (hφ _ (dd_pos hr hR hv ω)) d, dd_pd hr hR hv, real_inner_self_eq_norm_sq, hω, u]
  --> ⊢ … = ∑ x, pd (unit x) H ω * (φ' (dd R r v ω) * (((R ^ 2 + r ^ 2) / 2 * ω.ofLp x - R * r * v.ofLp x) / dd R r v ω)) - ↑k * H ω * (φ' (dd R r v ω) * (((R ^ 2 + r ^ 2) / 2 * 1 ^ 2 - R * r * inner ℝ v ω) / dd R r v ω))
  rw [← h.euler, Sphere.pd_eq_sum ω, Sphere.pd_eq_sum v]
  --> ⊢ … * ((∑ k, ω.ofLp k * pd (unit k) H ω) * inner ℝ v ω - ∑ k, v.ofLp k * pd (unit k) H ω) = … - (∑ k, ω.ofLp k * pd (unit k) H ω) * …
  simp only [Fin.sum_univ_three]; ring

omit hs hφ

def JJ (R r : ℝ) (v : Space) (H : Space → ℝ) (s : ℕ) : ℝ := ∫ ω, H ω * (dd R r v ω ^ s / dd R r v ω ^ 3) ∂solidAngle

lemma JJ_comb {F G : Space → ℝ} (hH : Continuous H) (hG : Continuous G) (a b c d e g : ℝ)
    (h : ∀ ω, ‖ω‖ = 1 → F ω = (H ω * (a + b * dd R r v ω ^ 2 + c * dd R r v ω ^ 4 + g * dd R r v ω ^ 3) +
      G ω * (d + e * dd R r v ω ^ 2)) / dd R r v ω ^ 3) :
    ∫ ω, F ω ∂solidAngle = a * JJ R r v H 0 + b * JJ R r v H 2 + c * JJ R r v H 4 + g * JJ R r v H 3 +
      d * JJ R r v G 0 + e * JJ R r v G 2 := by
  have hc := (dd_smooth hr hR hv).continuous
  --> hc : Continuous (dd R r v)
  have i {H : Space → ℝ} (hH : Continuous H) (a : ℝ) (s : ℕ) :
      Integrable (fun ω => a * (H ω * (dd R r v ω ^ s / dd R r v ω ^ 3))) solidAngle :=
    integrable_solidAngle (by fun_prop (disch := exact fun x => (pow_pos (dd_pos hr hR hv x) _).ne'))
  simp only [JJ, ← integral_const_mul]
  rw [← integral_add, ← integral_add, ← integral_add, ← integral_add, ← integral_add]
  --> ⊢ ∫ (ω : Space), F ω ∂solidAngle = ∫ (a_1 : Space), a * (H a_1 * (dd R r v a_1 ^ 0 / dd R r v a_1 ^ 3)) + b * (H a_1 * (dd R r v a_1 ^ 2 / dd R r v a_1 ^ 3)) + c * (H a_1 * (dd R r v a_1 ^ 4 / dd R r v a_1 ^ 3)) + g * (H a_1 * (dd R r v a_1 ^ 3 / dd R r v a_1 ^ 3)) + d * (G a_1 * (dd R r v a_1 ^ 0 / dd R r v a_1 ^ 3)) + e * (G a_1 * (dd R r v a_1 ^ 2 / dd R r v a_1 ^ 3)) ∂solidAngle
  · exact solidAngle_congr fun ω hω => by rw [h ω hω]; ring
  --> ⊢ Integrable (fun a_1 => a * (H a_1 * (dd R r v a_1 ^ 0 / dd R r v a_1 ^ 3)) + b * (H a_1 * (dd R r v a_1 ^ 2 / dd R r v a_1 ^ 3)) + c * (H a_1 * (dd R r v a_1 ^ 4 / dd R r v a_1 ^ 3)) + g * (H a_1 * (dd R r v a_1 ^ 3 / dd R r v a_1 ^ 3)) + d * (G a_1 * (dd R r v a_1 ^ 0 / dd R r v a_1 ^ 3))) solidAngle
  all_goals repeat first | exact i hH _ _ | exact i hG _ _ | apply Integrable.add

omit hr hR hv in
lemma area : ∫ _ω, (1 : ℝ) ∂solidAngle = 4 * π := by
  rw [integral_solidAngle continuous_const]; simp; ring

lemma laplace_aux (h : Hom k H) (h0 : ∀ x, lap H x = 0) :
    JJ R r v H 0 * (R ^ 2 - r ^ 2) = 4 * π * (r / R) ^ k / R * H v ∧
    JJ R r v H 2 = 4 * π * (r / R) ^ k / R * H v / (2 * k + 1) ∧
    JJ R r v H 4 = 4 * π * (r / R) ^ k / R * H v / (2 * k + 1) * (r ^ 2 / (2 * k + 3) - R ^ 2 / (2 * k - 1)) := by
  have R0 := hr.trans hR
  --> R0 : 0 < R
  have Rr := sub_pos.2 hR
  --> Rr : 0 < R - r
  have sm := dd_smooth hr hR hv
  --> sm : ContDiff ℝ (↑⊤) (dd R r v)
  have dp := dd_pos hr hR hv
  --> dp : ∀ (x : Space), 0 < dd R r v x
  have si : ContDiff ℝ (⊤ : ℕ∞) fun x => (dd R r v x)⁻¹ := sm.inv fun x => (dp x).ne'
  have E1 {k : ℕ} {H : Space → ℝ} (h : Hom k H) := (JJ_comb hr hR hv h.cont (smooth_pd h.smooth v).continuous
      (-(R ^ 2 - r ^ 2) ^ 2 / (4 * R * r)) (-(k + 1) * (R ^ 2 + r ^ 2) / (2 * R * r)) ((2 * k + 3) / (4 * R * r)) 0 1 0
      (by intro ω hω; have := dp ω; simp only [dd_inner hr hR hv hω]; field_simp; ring)).symm.trans
      (bp1 hr hR hv (φ := fun d => d⁻¹) si (fun d hd => hasDerivAt_inv hd.ne') h)
  --> E1 : ∀ {k : ℕ} {H : Space → ℝ}, Hom k H → -(R ^ 2 - r ^ 2) ^ 2 / (4 * R * r) * JJ R r v H 0 + -(↑k + 1) * (R ^ 2 + r ^ 2) / (2 * R * r) * JJ R r v H 2 + (2 * ↑k + 3) / (4 * R * r) * JJ R r v H 4 + 0 * JJ R r v H 3 + 0 * JJ R r v (pd v H) 0 + 1 * JJ R r v (pd v H) 2 = 0
  have hq : R ^ 2 - r ^ 2 ≠ 0 := by nlinarith
  induction k generalizing H with
  | zero =>
    --> h : Hom 0 H
    --> ⊢ JJ R r v H 0 * (R ^ 2 - r ^ 2) = 4 * π * (r / R) ^ 0 / R * H v ∧ JJ R r v H 2 = 4 * π * (r / R) ^ 0 / R * H v / (2 * ↑0 + 1) ∧ JJ R r v H 4 = 4 * π * (r / R) ^ 0 / R * H v / (2 * ↑0 + 1) * (r ^ 2 / (2 * ↑0 + 3) - R ^ 2 / (2 * ↑0 - 1))
    have e1 := E1 h
    --> e1 : -(R ^ 2 - r ^ 2) ^ 2 / (4 * R * r) * JJ R r v H 0 + -(↑0 + 1) * (R ^ 2 + r ^ 2) / (2 * R * r) * JJ R r v H 2 + (2 * ↑0 + 3) / (4 * R * r) * JJ R r v H 4 + 0 * JJ R r v H 3 + 0 * JJ R r v (pd v H) 0 + 1 * JJ R r v (pd v H) 2 = 0
    have z : pd v H = fun _ => 0 := by rw [h.const]; ext; /-> ⊢ pd v (fun x => H 0) x✝ = 0 -/ simp [pd]
    --> z : pd v H = fun x => 0
    have j3 : JJ R r v H 3 = 4 * π * H v := by
      rw [← area, ← integral_mul_const, h.const]
      --> ⊢ JJ R r v (fun x => H 0) 3 = ∫ (a : Space), 1 * (fun x => H 0) v ∂solidAngle
      exact solidAngle_congr fun ω _ => by have := dp ω; /-> ω : Space;  x✝ : ‖ω‖ = 1;  this : 0 < dd R r v ω  ⊢ (fun x => H 0) ω * (dd R r v ω ^ 3 / dd R r v ω ^ 3) = 1 * (fun x => H 0) v -/ field_simp
    have E (a b : ℝ) := (JJ_comb hr hR hv h.cont h.cont
      0 ((2 * R * a - b * (R ^ 2 - r ^ 2)) / (-4 * R * r)) (-3 * b / (-4 * R * r)) 0 0 ((4 * R * b - 2 * a) / (-4 * R * r))
      (by intro ω hω; have := dp ω; simp only [dd_inner hr hR hv hω, z, Pi.mul_apply, id]; push_cast; field_simp; ring)).symm.trans
      (bp1 hr hR hv (φ := fun d => (a + b * d) / ((d + (R - r)) * (d + (R + r))))
        (by fun_prop (disch := intro x; have := dp x; /-> a b : ℝ;  x : Space;  this : 0 < dd R r v x  ⊢ (dd R r v x + (R - r)) * (dd R r v x + (R + r)) ≠ 0 -/ positivity))
        (fun d hd => (((hasDerivAt_id d).const_mul b).const_add a).div
          (((hasDerivAt_id d).add_const (R - r)).mul ((hasDerivAt_id d).add_const (R + r))) (by dsimp; positivity)) h)
    --> E : ∀ (a b : ℝ), 0 * JJ R r v H 0 + (2 * R * a - b * (R ^ 2 - r ^ 2)) / (-4 * R * r) * JJ R r v H 2 + -3 * b / (-4 * R * r) * JJ R r v H 4 + (4 * R * b - 2 * a) / (-4 * R * r) * JJ R r v H 3 + 0 * JJ R r v H 0 + 0 * JJ R r v H 2 = 0
    have j2 : JJ R r v H 2 = 4 * π * H v / R := by
      have := E 1 0; rw [j3] at this; field_simp at this ⊢; /-> this : 0 * JJ R r v H 0 * R * r * 4 + -((2 * R - 0 * (R ^ 2 - r ^ 2)) * JJ R r v H 2) + 0 * 3 * JJ R r v H 4 + -(4 * (0 * R * 4 - 2) * π * H v) + 0 * JJ R r v H 0 * R * r * 4 + 0 * R * r * 4 * JJ R r v H 2 = 0 * R * r * 4  ⊢ R * JJ R r v H 2 = 4 * π * H v -/ linarith
    have j4 : JJ R r v H 4 = 4 * π * H v / R * (r ^ 2 / 3 + R ^ 2) := by
      have := E 0 1; rw [j3, j2] at this; field_simp at this ⊢; /-> this : 4 * (0 * JJ R r v H 0 * R ^ 2 * r + -((0 * 2 * R - (R ^ 2 - r ^ 2)) * π * H v)) + R * 3 * JJ R r v H 4 + -(R * 4 * π * H v * (R * 4 - 0 * 2)) + 0 * JJ R r v H 0 * R ^ 2 * r * 4 + 0 * R * r * 4 ^ 2 * π * H v = 0 * R ^ 2 * r * 4  ⊢ R * 3 * JJ R r v H 4 = 4 * π * H v * (r ^ 2 + R ^ 2 * 3) -/ linarith
    refine ⟨?_, by rw [j2]; simp; ring, by rw [j4]; simp; /-> ⊢ 4 * π * H v / R * (r ^ 2 / 3 + R ^ 2) = 4 * π / R * H v * (r ^ 2 / 3 - R ^ 2 / -1) -/ ring⟩
    --> ⊢ JJ R r v H 0 * (R ^ 2 - r ^ 2) = 4 * π * (r / R) ^ 0 / R * H v
    rw [j2, j4, z, show JJ R r v (fun _ => 0) 2 = 0 by simp [JJ]] at e1
    --> e1 : … + … * (4 * π * H v / R) + (2 * ↑0 + 3) / (4 * R * r) * (4 * π * H v / R * (r ^ 2 / 3 + R ^ 2)) + 0 * JJ R r v H 3 + 0 * JJ R r v (fun x => 0) 0 + 1 * 0 = 0
    apply mul_left_cancel₀ hq
    --> ⊢ (R ^ 2 - r ^ 2) * (JJ R r v H 0 * (R ^ 2 - r ^ 2)) = (R ^ 2 - r ^ 2) * (4 * π * (r / R) ^ 0 / R * H v)
    linear_combination (norm := (push_cast; field_simp; ring)) (-4 * R * r) * e1
  | succ k ih =>
    --> ih : ∀ {H : Space → ℝ}, Hom k H → (∀ (x : Space), lap H x = 0) → JJ R r v H 0 * (R ^ 2 - r ^ 2) = 4 * π * (r / R) ^ k / R * H v ∧ JJ R r v H 2 = 4 * π * (r / R) ^ k / R * H v / (2 * ↑k + 1) ∧ JJ R r v H 4 = 4 * π * (r / R) ^ k / R * H v / (2 * ↑k + 1) * (r ^ 2 / (2 * ↑k + 3) - R ^ 2 / (2 * ↑k - 1))
    --> h : Hom (k + 1) H
    --> ⊢ JJ R r v H 0 * (R ^ 2 - r ^ 2) = 4 * π * (r / R) ^ (k + 1) / R * H v ∧ JJ R r v H 2 = 4 * π * (r / R) ^ (k + 1) / R * H v / (2 * ↑(k + 1) + 1) ∧ JJ R r v H 4 = 4 * π * (r / R) ^ (k + 1) / R * H v / (2 * ↑(k + 1) + 1) * (r ^ 2 / (2 * ↑(k + 1) + 3) - R ^ 2 / (2 * ↑(k + 1) - 1))
    obtain ⟨i0, i2, -⟩ := ih (h.der v) (lap_der h.smooth h0 v)
    --> i0 : JJ R r v (pd v H) 0 * (R ^ 2 - r ^ 2) = 4 * π * (r / R) ^ k / R * pd v H v
    --> i2 : JJ R r v (pd v H) 2 = 4 * π * (r / R) ^ k / R * pd v H v / (2 * ↑k + 1)
    rw [h.euler] at i0 i2
    --> i0 : JJ R r v (pd v H) 0 * (R ^ 2 - r ^ 2) = 4 * π * (r / R) ^ k / R * (↑(k + 1) * H v)
    --> i2 : JJ R r v (pd v H) 2 = 4 * π * (r / R) ^ k / R * (↑(k + 1) * H v) / (2 * ↑k + 1)
    have e1 := E1 h
    --> e1 : -(R ^ 2 - r ^ 2) ^ 2 / (4 * R * r) * JJ R r v H 0 + -(↑(k + 1) + 1) * (R ^ 2 + r ^ 2) / (2 * R * r) * JJ R r v H 2 + (2 * ↑(k + 1) + 3) / (4 * R * r) * JJ R r v H 4 + 0 * JJ R r v H 3 + 0 * JJ R r v (pd v H) 0 + 1 * JJ R r v (pd v H) 2 = 0
    have e2 := (JJ_comb hr hR hv h.cont (h.der v).cont
      0 ((k + 1) * (R ^ 2 + r ^ 2) / 2) (-(k + 1) / 2) 0 (-R * r) 0
      (by intro ω hω; have := dp ω; simp only [dd_inner hr hR hv hω]; push_cast; field_simp; ring)).symm.trans
      (bp2 hr hR hv (φ := fun d => d) sm (fun d hd => hasDerivAt_id d) h h0)
    --> e2 : 0 * JJ R r v H 0 + (↑k + 1) * (R ^ 2 + r ^ 2) / 2 * JJ R r v H 2 + -(↑k + 1) / 2 * JJ R r v H 4 + 0 * JJ R r v H 3 + 0 * JJ R r v (pd v H) 0 + -R * r * JJ R r v (pd v H) 2 = ↑(k + 1) * (↑(k + 1) + 1) * ∫ (ω : Space), H ω * dd R r v ω ∂solidAngle
    have e3 := (JJ_comb hr hR hv h.cont (h.der v).cont
      (-(k + 1) * (R ^ 2 + r ^ 2) / 2) ((k + 1) / 2) 0 (R * r) 0 0
      (by intro ω hω; have := dp ω; simp only [dd_inner hr hR hv hω]; push_cast; field_simp; ring)).symm.trans
      (bp2 hr hR hv (φ := fun d => d⁻¹) si (fun d hd => hasDerivAt_inv hd.ne') h h0)
    --> e3 : -(↑k + 1) * (R ^ 2 + r ^ 2) / 2 * JJ R r v H 0 + (↑k + 1) / 2 * JJ R r v H 2 + 0 * JJ R r v H 4 + 0 * JJ R r v H 3 + R * r * JJ R r v (pd v H) 0 + 0 * JJ R r v (pd v H) 2 = ↑(k + 1) * (↑(k + 1) + 1) * ∫ (ω : Space), H ω * (dd R r v ω)⁻¹ ∂solidAngle
    rw [show ∫ ω, H ω * dd R r v ω ∂solidAngle = JJ R r v H 4 from
      solidAngle_congr fun ω _ => by have := dp ω; field_simp] at e2
    --> e2 : … = ↑(k + 1) * (↑(k + 1) + 1) * JJ R r v H 4
    rw [show ∫ ω, H ω * (dd R r v ω)⁻¹ ∂solidAngle = JJ R r v H 2 from
      solidAngle_congr fun ω _ => by have := dp ω; field_simp] at e3
    --> e3 : … = ↑(k + 1) * (↑(k + 1) + 1) * JJ R r v H 2
    rw [i2, eq_div_of_mul_eq hq i0] at e1 e2 e3
    --> e1 : … + 0 * (4 * π * (r / R) ^ k / R * (↑(k + 1) * H v) / (R ^ 2 - r ^ 2)) + 1 * (4 * π * (r / R) ^ k / R * (↑(k + 1) * H v) / (2 * ↑k + 1)) = 0
    --> e2 : … + 0 * (4 * π * (r / R) ^ k / R * (↑(k + 1) * H v) / (R ^ 2 - r ^ 2)) + -R * r * (4 * π * (r / R) ^ k / R * (↑(k + 1) * H v) / (2 * ↑k + 1)) = …
    --> e3 : … + R * r * (4 * π * (r / R) ^ k / R * (↑(k + 1) * H v) / (R ^ 2 - r ^ 2)) + 0 * (4 * π * (r / R) ^ k / R * (↑(k + 1) * H v) / (2 * ↑k + 1)) = …
    push_cast at e1 e2 e3 ⊢
    --> e1 : … + -(↑k + 1 + 1) * (R ^ 2 + r ^ 2) / (2 * R * r) * JJ R r v H 2 + (2 * (↑k + 1) + 3) / (4 * R * r) * JJ R r v H 4 + 0 * JJ R r v H 3 + 0 * (4 * π * (r / R) ^ k / R * ((↑k + 1) * H v) / (R ^ 2 - r ^ 2)) + 1 * (4 * π * (r / R) ^ k / R * ((↑k + 1) * H v) / (2 * ↑k + 1)) = 0
    --> e2 : … + 0 * (4 * π * (r / R) ^ k / R * ((↑k + 1) * H v) / (R ^ 2 - r ^ 2)) + -R * r * (4 * π * (r / R) ^ k / R * ((↑k + 1) * H v) / (2 * ↑k + 1)) = (↑k + 1) * (↑k + 1 + 1) * JJ R r v H 4
    --> e3 : … + R * r * (4 * π * (r / R) ^ k / R * ((↑k + 1) * H v) / (R ^ 2 - r ^ 2)) + 0 * (4 * π * (r / R) ^ k / R * ((↑k + 1) * H v) / (2 * ↑k + 1)) = (↑k + 1) * (↑k + 1 + 1) * JJ R r v H 2
    --> ⊢ … ∧ JJ R r v H 2 = 4 * π * (r / R) ^ (k + 1) / R * H v / (2 * (↑k + 1) + 1) ∧ JJ R r v H 4 = 4 * π * (r / R) ^ (k + 1) / R * H v / (2 * (↑k + 1) + 1) * (r ^ 2 / (2 * (↑k + 1) + 3) - R ^ 2 / (2 * (↑k + 1) - 1))
    rw [show 2 * ((k : ℝ) + 1) - 1 = 2 * k + 1 by ring, pow_succ (r / R)]
    --> ⊢ JJ R r v H 0 * (R ^ 2 - r ^ 2) = 4 * π * ((r / R) ^ k * (r / R)) / R * H v ∧ JJ R r v H 2 = 4 * π * ((r / R) ^ k * (r / R)) / R * H v / (2 * (↑k + 1) + 1) ∧ JJ R r v H 4 = 4 * π * ((r / R) ^ k * (r / R)) / R * H v / (2 * (↑k + 1) + 1) * (r ^ 2 / (2 * (↑k + 1) + 3) - R ^ 2 / (2 * ↑k + 1))
    generalize (r / R) ^ k = u at *
    --> u : ℝ
    --> ih : ∀ {H : Space → ℝ}, Hom k H → (∀ (x : Space), lap H x = 0) → JJ R r v H 0 * (R ^ 2 - r ^ 2) = 4 * π * u / R * H v ∧ JJ R r v H 2 = 4 * π * u / R * H v / (2 * ↑k + 1) ∧ JJ R r v H 4 = 4 * π * u / R * H v / (2 * ↑k + 1) * …
    --> i0 : JJ R r v (pd v H) 0 * (R ^ 2 - r ^ 2) = 4 * π * u / R * (↑(k + 1) * H v)
    --> i2 : JJ R r v (pd v H) 2 = 4 * π * u / R * (↑(k + 1) * H v) / (2 * ↑k + 1)
    --> e1 : … + 0 * (4 * π * u / R * ((↑k + 1) * H v) / (R ^ 2 - r ^ 2)) + 1 * (4 * π * u / R * ((↑k + 1) * H v) / (2 * ↑k + 1)) = 0
    --> e2 : … + 0 * (4 * π * u / R * ((↑k + 1) * H v) / (R ^ 2 - r ^ 2)) + -R * r * (4 * π * u / R * ((↑k + 1) * H v) / (2 * ↑k + 1)) = …
    --> e3 : … + R * r * (4 * π * u / R * ((↑k + 1) * H v) / (R ^ 2 - r ^ 2)) + 0 * (4 * π * u / R * ((↑k + 1) * H v) / (2 * ↑k + 1)) = …
    --> ⊢ JJ R r v H 0 * (R ^ 2 - r ^ 2) = 4 * π * (u * (r / R)) / R * H v ∧ JJ R r v H 2 = 4 * π * (u * (r / R)) / R * H v / (2 * (↑k + 1) + 1) ∧ JJ R r v H 4 = 4 * π * (u * (r / R)) / R * H v / (2 * (↑k + 1) + 1) * …
    have j2 : JJ R r v H 2 = 4 * π * (u * (r / R)) / R * H v / (2 * (k + 1) + 1) := by
      linear_combination (norm := (field_simp; ring))
        (-(R ^ 2 + r ^ 2) / (4 * R ^ 2 * r ^ 2 * (2 * k + 3))) * ((4 * R * r) * e1 + (2 / ((k : ℝ) + 1)) * e2
          - (2 * (R ^ 2 - r ^ 2) ^ 2 / ((k + 1) * (R ^ 2 + r ^ 2))) * e3)
    rw [j2] at e2 e3
    --> e2 : 0 * JJ R r v H 0 + (↑k + 1) * (R ^ 2 + r ^ 2) / 2 * (4 * π * (u * (r / R)) / R * H v / (2 * (↑k + 1) + 1)) + -(↑k + 1) / 2 * JJ R r v H 4 + 0 * JJ R r v H 3 + … + … = …
    --> e3 : … + (↑k + 1) / 2 * (4 * π * (u * (r / R)) / R * H v / (2 * (↑k + 1) + 1)) + 0 * JJ R r v H 4 + 0 * JJ R r v H 3 + … + … = (↑k + 1) * (↑k + 1 + 1) * (4 * π * (u * (r / R)) / R * H v / (2 * (↑k + 1) + 1))
    refine ⟨?_, j2, ?_⟩
    --> ⊢ JJ R r v H 0 * (R ^ 2 - r ^ 2) = 4 * π * (u * (r / R)) / R * H v
    · linear_combination (norm := (field_simp; ring)) (-2 * (R ^ 2 - r ^ 2) / ((k + 1) * (R ^ 2 + r ^ 2))) * e3
    --> ⊢ JJ R r v H 4 = 4 * π * (u * (r / R)) / R * H v / (2 * (↑k + 1) + 1) * (r ^ 2 / (2 * (↑k + 1) + 3) - R ^ 2 / (2 * ↑k + 1))
    · linear_combination (norm := (field_simp; ring)) (-2 / (((k : ℝ) + 1) * (2 * k + 5))) * e2
end

def kern (k s : ℕ) (r t : ℝ) : ℝ := (min r t / max r t) ^ k * max r t ^ s / max r t ^ 2
def KV (k : ℕ) := kern k 1
def KR (k : ℕ) (r t : ℝ) : ℝ := kern (k + 2) 3 r t / (2 * k + 3) - kern k 3 r t / (2 * k - 1)

lemma kern_comm (k s : ℕ) (r t : ℝ) : kern k s r t = kern k s t r := by
  simp only [kern, min_comm r, max_comm r]

lemma laplace {r t : ℝ} {v : Space} (hr : 0 < r) (ht : 0 < t) (hrt : t ≠ r) (hv : ‖v‖ = 1) (h : Hom k H)
    (h0 : ∀ x, lap H x = 0) :
    ∫ ω, H ω * ‖r • v - t • ω‖⁻¹ ∂solidAngle = 4 * π / (2 * k + 1) * H v * KV k r t ∧
    ∫ ω, H ω * ‖r • v - t • ω‖ ∂solidAngle = 4 * π / (2 * k + 1) * H v * KR k r t := by
  have e (r t : ℝ) (ω : Space) (hω : ‖ω‖ = 1) : ‖r • v - t • ω‖ = dd r t v ω := by
    rw [← sqrt_sq (norm_nonneg _), dd, norm_sub_sq_real]
    --> ⊢ √(‖r • v‖ ^ 2 - 2 * inner ℝ (r • v) (t • ω) + ‖t • ω‖ ^ 2) = √((r ^ 2 + t ^ 2) / 2 * (1 + ‖ω‖ ^ 2) - 2 * r * t * inner ℝ v ω)
    simp [norm_smul, hv, hω, inner_smul_left, inner_smul_right]; /-> ⊢ √(r ^ 2 - 2 * (t * (r * inner ℝ v ω)) + t ^ 2) = √((r ^ 2 + t ^ 2) / 2 * (1 + 1) - 2 * r * t * inner ℝ v ω) -/ ring_nf
  wlog hlt : t < r generalizing r t
  --> this : ∀ {r t : ℝ}, 0 < r → 0 < t → t ≠ r → t < r → ∫ (ω : Space), H ω * ‖r • v - t • ω‖⁻¹ ∂solidAngle = 4 * π / (2 * ↑k + 1) * H v * KV k r t ∧ ∫ (ω : Space), H ω * ‖r • v - t • ω‖ ∂solidAngle = 4 * π / (2 * ↑k + 1) * H v * KR k r t
  --> hlt : ¬t < r
  · have := this ht hr hrt.symm (by order)
    --> this : ∫ (ω : Space), H ω * ‖t • v - r • ω‖⁻¹ ∂solidAngle = 4 * π / (2 * ↑k + 1) * H v * KV k t r ∧ ∫ (ω : Space), H ω * ‖t • v - r • ω‖ ∂solidAngle = 4 * π / (2 * ↑k + 1) * H v * KR k t r
    simp only [KV, KR, kern_comm _ _ r t] at this ⊢
    --> this : … = 4 * π / (2 * ↑k + 1) * H v * kern k 1 t r ∧ … = 4 * π / (2 * ↑k + 1) * H v * (kern (k + 2) 3 t r / (2 * ↑k + 3) - kern k 3 t r / (2 * ↑k - 1))
    --> ⊢ … = 4 * π / (2 * ↑k + 1) * H v * kern k 1 t r ∧ … = 4 * π / (2 * ↑k + 1) * H v * (kern (k + 2) 3 t r / (2 * ↑k + 3) - kern k 3 t r / (2 * ↑k - 1))
    rw [← this.1, ← this.2]
    --> ⊢ … = ∫ (ω : Space), H ω * ‖t • v - r • ω‖⁻¹ ∂solidAngle ∧ … = ∫ (ω : Space), H ω * ‖t • v - r • ω‖ ∂solidAngle
    constructor <;> refine solidAngle_congr fun ω hω => ?_ <;> simp only [e _ _ ω hω, dd] <;> ring_nf
  --> hlt : t < r
  obtain ⟨-, a, b⟩ := laplace_aux ht hlt hv h h0
  --> a : JJ r t v H 2 = 4 * π * (t / r) ^ k / r * H v / (2 * ↑k + 1)
  --> b : JJ r t v H 4 = 4 * π * (t / r) ^ k / r * H v / (2 * ↑k + 1) * (t ^ 2 / (2 * ↑k + 3) - r ^ 2 / (2 * ↑k - 1))
  have dp := dd_pos ht hlt hv
  --> dp : ∀ (x : Space), 0 < dd r t v x
  simp only [KV, KR, kern, min_eq_right hlt.le, max_eq_left hlt.le]
  --> ⊢ … = 4 * π / (2 * ↑k + 1) * H v * ((t / r) ^ k * r ^ 1 / r ^ 2) ∧ … = 4 * π / (2 * ↑k + 1) * H v * ((t / r) ^ (k + 2) * r ^ 3 / r ^ 2 / (2 * ↑k + 3) - (t / r) ^ k * r ^ 3 / r ^ 2 / (2 * ↑k - 1))
  constructor
  --> ⊢ ∫ (ω : Space), H ω * ‖r • v - t • ω‖⁻¹ ∂solidAngle = 4 * π / (2 * ↑k + 1) * H v * ((t / r) ^ k * r ^ 1 / r ^ 2)
  · refine (Eq.trans (solidAngle_congr fun ω hω => ?_) a).trans (by field_simp)
    --> ω : Space;  hω : ‖ω‖ = 1  ⊢ H ω * ‖r • v - t • ω‖⁻¹ = H ω * (dd r t v ω ^ 2 / dd r t v ω ^ 3)
    have := dp ω; rw [e _ _ ω hω]; /-> this : 0 < dd r t v ω  ⊢ H ω * (dd r t v ω)⁻¹ = H ω * (dd r t v ω ^ 2 / dd r t v ω ^ 3) -/ field_simp
  --> ⊢ ∫ (ω : Space), H ω * ‖r • v - t • ω‖ ∂solidAngle = 4 * π / (2 * ↑k + 1) * H v * ((t / r) ^ (k + 2) * r ^ 3 / r ^ 2 / (2 * ↑k + 3) - (t / r) ^ k * r ^ 3 / r ^ 2 / (2 * ↑k - 1))
  · refine (Eq.trans (solidAngle_congr fun ω hω => ?_) b).trans (by rw [pow_add]; /-> ⊢ 4 * π * (t / r) ^ k / r * H v / (2 * ↑k + 1) * (t ^ 2 / (2 * ↑k + 3) - r ^ 2 / (2 * ↑k - 1)) = 4 * π / (2 * ↑k + 1) * H v * ((t / r) ^ k * (t / r) ^ 2 * r ^ 3 / r ^ 2 / (2 * ↑k + 3) - …) -/ field_simp)
    --> ω : Space;  hω : ‖ω‖ = 1  ⊢ H ω * ‖r • v - t • ω‖ = H ω * (dd r t v ω ^ 4 / dd r t v ω ^ 3)
    have := dp ω; rw [e _ _ ω hω]; /-> this : 0 < dd r t v ω  ⊢ H ω * dd r t v ω = H ω * (dd r t v ω ^ 4 / dd r t v ω ^ 3) -/ field_simp

def mm (i : ℕ) : ℤ := if i % 2 = 0 then ((i + 1) / 2 : ℕ) else -((i + 1) / 2 : ℕ)
lemma mm_abs (i : ℕ) : (mm i).natAbs = (i + 1) / 2 := by unfold mm; split <;> omega
lemma mm_mem {l i : ℕ} (h : i < 2 * l + 1) : mm i ∈ Icc (-l : ℤ) l := by
  rw [mem_Icc]; unfold mm; split <;> omega
lemma mm_inj {i j : ℕ} : mm i = mm j ↔ i = j := by unfold mm; split <;> split <;> omega
lemma mm_surj {l : ℕ} {m : ℤ} (h : m ∈ Icc (-l : ℤ) l) : ∃ i < 2 * l + 1, mm i = m := by
  rw [mem_Icc] at h
  by_cases h0 : 0 ≤ m
  · exact ⟨2 * m.natAbs, by omega, by unfold mm; split <;> omega⟩
  · exact ⟨2 * m.natAbs - 1, by omega, by unfold mm; split <;> omega⟩
lemma sum_mm (l : ℕ) (F : ℤ → ℝ) : ∑ m ∈ Icc (-l : ℤ) l, F m = ∑ i ∈ range (2 * l + 1), F (mm i) :=
  (sum_bij (fun i _ => mm i) (fun i h => mm_mem (mem_range.1 h)) (fun _ _ _ _ => mm_inj.1)
    (fun m h => by simpa only [mem_range, exists_prop] using mm_surj h) fun _ _ => rfl).symm

def Y (l i : ℕ) : Space → ℝ := solidHarmonic l (mm i)
@[fun_prop] lemma Y_cont (l i : ℕ) : Continuous (Y l i) := continuous_solidHarmonic _ _
lemma Y_hom {l i : ℕ} (h : i < 2 * l + 1) : Hom l (Y l i) :=
  ⟨contDiff_solidHarmonic _ _, solidHarmonic_smul (mm_mem h)⟩
lemma Y_orth {l i k j : ℕ} (h : i < 2 * l + 1) (h' : j < 2 * k + 1) :
    ∫ ω, Y l i ω * Y k j ω ∂solidAngle = if l = k ∧ i = j then 1 else 0 := by
  simp only [Y, solidHarmonic_orthonormal (mm_mem h) (mm_mem h'), mm_inj]

def Ga (a i b j k u : ℕ) : ℝ := ∫ ω, Y a i ω * Y b j ω * Y k u ω ∂solidAngle
lemma Ga_comm (a i b j k u : ℕ) : Ga a i b j k u = Ga b j a i k u := by simp only [Ga, mul_comm (Y a i _)]
lemma Ga_comm' (a i b j k u : ℕ) : Ga a i b j k u = Ga a i k u b j := by
  simp only [Ga, mul_right_comm _ (Y b j _)]
lemma Ga_zero {a i b j k u : ℕ} (hi : i < 2 * a + 1) (hj : j < 2 * b + 1) (hu : u < 2 * k + 1) (h : a + b < k) :
    Ga a i b j k u = 0 := by
  rw [← hom_orth (Y_hom hu) (lap_solidHarmonic _ _) ((Y_hom hi).mul (Y_hom hj)) h]
  --> ⊢ Ga a i b j k u = ∫ (ω : Space), Y k u ω * (Y a i ω * Y b j ω) ∂solidAngle
  simp only [Ga, mul_comm (Y k u _)]

lemma int_Ysum {K : ℕ} (c : ℕ → ℕ → ℝ) (hf : Continuous f) :
    ∫ ω, f ω * ∑ k ∈ range K, ∑ u ∈ range (2 * k + 1), c k u * Y k u ω ∂solidAngle =
      ∑ k ∈ range K, ∑ u ∈ range (2 * k + 1), c k u * ∫ ω, f ω * Y k u ω ∂solidAngle := by
  simp only [mul_sum, mul_left_comm (f _)]
  --> ⊢ ∫ (ω : Space), ∑ x ∈ range K, ∑ x_1 ∈ range (2 * x + 1), c x x_1 * (f ω * Y x x_1 ω) ∂solidAngle = …
  rw [integral_finsetSum _ fun _ _ => integrable_solidAngle (by fun_prop)]
  --> ⊢ ∑ i ∈ range K, ∫ (a : Space), ∑ x ∈ range (2 * i + 1), c i x * (f a * Y i x a) ∂solidAngle = …
  refine sum_congr rfl fun k _ => ?_
  --> k : ℕ;  x✝ : k ∈ range K
  --> ⊢ ∫ (a : Space), ∑ x ∈ range (2 * k + 1), c k x * (f a * Y k x a) ∂solidAngle = …
  rw [integral_finsetSum _ fun _ _ => integrable_solidAngle (by fun_prop)]
  --> ⊢ ∑ i ∈ range (2 * k + 1), ∫ (a : Space), c k i * (f a * Y k i a) ∂solidAngle = …
  simp only [integral_const_mul]

lemma Y_mul {a i b j K : ℕ} (hi : i < 2 * a + 1) (hj : j < 2 * b + 1) (h : a + b < K) :
    ∀ᵐ ω ∂solidAngle, Y a i ω * Y b j ω = ∑ k ∈ range K, ∑ u ∈ range (2 * k + 1), Ga a i b j k u * Y k u ω := by
  refine (solidHarmonic_basis.complete (fun ω => Y a i ω * Y b j ω -
    ∑ k ∈ range K, ∑ u ∈ range (2 * k + 1), Ga a i b j k u * Y k u ω) (Sphere.memLp (by fun_prop)) ?_).mono
    fun ω h => sub_eq_zero.1 h
  --> ⊢ ∀ (i_1 : (l : ℕ) × ↥(Icc (-↑l) ↑l)), ∫ (x : Space), solidHarmonic i_1.fst (↑i_1.snd) x * (Y a i x * Y b j x - ∑ k ∈ range K, ∑ u ∈ range (2 * k + 1), Ga a i b j k u * Y k u x) ∂solidAngle = 0
  rintro ⟨l, m, hm⟩
  --> l : ℕ;  m : ℤ;  hm : m ∈ Icc (-↑l) ↑l
  --> ⊢ ∫ (x : Space), solidHarmonic ⟨l, ⟨m, hm⟩⟩.fst (↑⟨l, ⟨m, hm⟩⟩.snd) x * … ∂solidAngle = 0
  obtain ⟨w, hw, rfl⟩ := mm_surj hm
  --> w : ℕ;  hw : w < 2 * l + 1;  hm : mm w ∈ Icc (-↑l) ↑l
  --> ⊢ ∫ (x : Space), solidHarmonic ⟨l, ⟨mm w, hm⟩⟩.fst (↑⟨l, ⟨mm w, hm⟩⟩.snd) x * … ∂solidAngle = 0
  change ∫ ω, Y l w ω * _ ∂solidAngle = 0
  --> ⊢ ∫ (ω : Space), Y l w ω * (Y a i ω * Y b j ω - ∑ k ∈ range K, ∑ u ∈ range (2 * k + 1), Ga a i b j k u * Y k u ω) ∂solidAngle = 0
  simp only [mul_sub]
  --> ⊢ ∫ (ω : Space), Y l w ω * (Y a i ω * Y b j ω) - Y l w ω * … ∂solidAngle = 0
  rw [integral_sub (integrable_solidAngle (by fun_prop)) (integrable_solidAngle (by fun_prop)), int_Ysum _ (Y_cont _ _),
    sum_congr rfl fun k _ => sum_congr rfl fun u hu => by rw [Y_orth hw (mem_range.1 hu)]]
  --> ⊢ (∫ (a_1 : Space), Y l w a_1 * (Y a i a_1 * Y b j a_1) ∂solidAngle - ∑ k ∈ range K, ∑ u ∈ range (2 * k + 1), Ga a i b j k u * if l = k ∧ w = u then 1 else 0) = 0
  simp only [mul_comm (Y l w _), ite_and, mul_ite, mul_one, mul_zero, sum_ite_irrel, sum_const_zero, sum_ite_eq,
    mem_range, hw, if_true]
  --> ⊢ (∫ (a_1 : Space), Y a i a_1 * Y b j a_1 * Y l w a_1 ∂solidAngle - if l < K then Ga a i b j l w else 0) = 0
  split
  --> h✝ : l < K  ⊢ ∫ (a_1 : Space), Y a i a_1 * Y b j a_1 * Y l w a_1 ∂solidAngle - Ga a i b j l w = 0
  · exact sub_self _
  --> h✝ : ¬l < K  ⊢ ∫ (a_1 : Space), Y a i a_1 * Y b j a_1 * Y l w a_1 ∂solidAngle - 0 = 0
  · rw [sub_zero]; /-> ⊢ ∫ (a_1 : Space), Y a i a_1 * Y b j a_1 * Y l w a_1 ∂solidAngle = 0 -/ exact Ga_zero hi hj hw (by omega)

end Ni
end
end

-- Module Rad
section
noncomputable section
namespace Ni
open QM Real Finset
attribute [local instance] Sphere.finite

abbrev Ix := ℕ × ℕ
def orbs (n : ℕ) (ls : ℕ → ℕ) : Finset Ix := (range n).biUnion fun s => (range (2 * ls s + 1)).image fun i => (s, i)
@[simp] lemma mem_orbs {n ls} {p : Ix} : p ∈ orbs n ls ↔ p.1 < n ∧ p.2 < 2 * ls p.1 + 1 := by
  obtain ⟨a, b⟩ := p; /-> a b : ℕ  ⊢ (a, b) ∈ orbs n ls ↔ (a, b).1 < n ∧ (a, b).2 < 2 * ls (a, b).1 + 1 -/ simp [orbs]
lemma sum_orbs {M : Type*} [AddCommMonoid M] (n ls) (F : Ix → M) :
    ∑ p ∈ orbs n ls, F p = ∑ s ∈ range n, ∑ i ∈ range (2 * ls s + 1), F (s, i) :=
  sum_finset_product _ _ _ (by simp)
attribute [irreducible] orbs
abbrev angs (L : ℕ) := orbs L fun l => l

def mur : Measure ℝ := (volume.restrict (Set.Ioi 0)).withDensity fun r => .ofReal (r ^ 2)
instance : SigmaFinite mur := by unfold mur; infer_instance
lemma int_mur (f : ℝ → ℝ) : ∫ r, f r ∂mur = ∫ r in Set.Ioi 0, r ^ 2 * f r := by
  rw [mur, integral_withDensity_eq_integral_toReal_smul (by fun_prop) (by simp)]; simp [sq_nonneg]
lemma integrable_mur {f : ℝ → ℝ} : Integrable f mur ↔ IntegrableOn (fun r => r ^ 2 * f r) (Set.Ioi 0) := by
  rw [mur, integrable_withDensity_iff_integrable_smul' (by fun_prop) (by simp)]; simp [sq_nonneg, IntegrableOn]
lemma ae_mur : ∀ᵐ r ∂mur, 0 < r := (withDensity_absolutelyContinuous _ _).ae_le (ae_restrict_mem measurableSet_Ioi)
lemma ne_mur (t : ℝ) : ∀ᵐ r ∂mur, r ≠ t := (withDensity_absolutelyContinuous _ _).ae_le (Measure.ae_ne _ t)
lemma mur_congr {f g : ℝ → ℝ} (h : ∀ r > 0, f r = g r) : ∫ r, f r ∂mur = ∫ r, g r ∂mur :=
  integral_congr_ae (ae_mur.mono h)

@[fun_prop] structure RF (f : ℝ → ℝ) : Prop where
  meas : Measurable f
  decay : ∀ n : ℕ, ∃ C, ∀ r > 0, (1 + r) ^ n * |f r| ≤ C
@[fun_prop] structure SL (f : ℝ → ℝ) : Prop where
  meas : Measurable f
  growth : ∃ (C : ℝ) (n : ℕ), 0 ≤ C ∧ ∀ r > 0, |f r| ≤ C * (1 + r) ^ n
section
variable {f g h : ℝ → ℝ} {ι : Type*}
@[fun_prop] lemma RF.sl (hf : RF f) : SL f := by
  obtain ⟨C, h⟩ := hf.2 0
  --> C : ℝ;  h : ∀ r > 0, (1 + r) ^ 0 * |f r| ≤ C
  exact ⟨hf.1, |C|, 0, abs_nonneg _, fun r hr => by simpa using (h r hr).trans (le_abs_self C)⟩
@[fun_prop] lemma SL.const (c : ℝ) : SL fun _ => c := ⟨by fun_prop, |c|, 0, by simp⟩
@[fun_prop] lemma SL.id : SL fun r => r := ⟨by fun_prop, 1, 1, by simp, fun r hr => by simp [abs_of_pos hr]⟩
@[fun_prop] lemma SL.mul (hf : SL f) (hg : SL g) : SL fun r => f r * g r := by
  obtain ⟨m, C, n, c, h⟩ := hf; obtain ⟨m', D, k, d, h'⟩ := hg
  --> m : Measurable f;  C : ℝ;  n : ℕ;  c : 0 ≤ C;  h : ∀ r > 0, |f r| ≤ C * (1 + r) ^ n
  --> m' : Measurable g;  D : ℝ;  k : ℕ;  d : 0 ≤ D;  h' : ∀ r > 0, |g r| ≤ D * (1 + r) ^ k
  refine ⟨m.mul m', C * D, n + k, by positivity, fun r hr => ?_⟩
  --> r : ℝ;  hr : r > 0  ⊢ |f r * g r| ≤ C * D * (1 + r) ^ (n + k)
  rw [abs_mul]; /-> ⊢ |f r| * |g r| ≤ C * D * (1 + r) ^ (n + k) -/ exact (mul_le_mul (h r hr) (h' r hr) (abs_nonneg _) (by positivity)).trans_eq (by ring)
@[fun_prop] lemma SL.add (hf : SL f) (hg : SL g) : SL fun r => f r + g r := by
  obtain ⟨m, C, n, c, h⟩ := hf; obtain ⟨m', D, k, d, h'⟩ := hg
  --> m : Measurable f;  C : ℝ;  n : ℕ;  c : 0 ≤ C;  h : ∀ r > 0, |f r| ≤ C * (1 + r) ^ n
  --> m' : Measurable g;  D : ℝ;  k : ℕ;  d : 0 ≤ D;  h' : ∀ r > 0, |g r| ≤ D * (1 + r) ^ k
  refine ⟨m.add m', C + D, n + k, by positivity, fun r hr => (abs_add_le _ _).trans ((add_le_add (h r hr) (h' r hr)).trans ?_)⟩
  --> r : ℝ;  hr : r > 0  ⊢ C * (1 + r) ^ n + D * (1 + r) ^ k ≤ (C + D) * (1 + r) ^ (n + k)
  rw [add_mul]; /-> ⊢ C * (1 + r) ^ n + D * (1 + r) ^ k ≤ C * (1 + r) ^ (n + k) + D * (1 + r) ^ (n + k) -/ gcongr <;> linarith [Nat.zero_le n, Nat.zero_le k]
@[fun_prop] lemma SL.pow (hf : SL f) (n : ℕ) : SL fun r => f r ^ n := by
  induction n with
  --> ⊢ SL fun r => f r ^ 0
  | zero => simpa using SL.const 1
  --> ih : SL fun r => f r ^ n  ⊢ SL fun r => f r ^ (n + 1)
  | succ n ih => simpa [pow_succ] using ih.mul hf
@[fun_prop] lemma SL.sub (hf : SL f) (hg : SL g) : SL fun r => f r - g r := by
  simpa [sub_eq_add_neg] using hf.add ((SL.const (-1)).mul hg)
@[fun_prop] lemma SL.sum (s : Finset ι) {F : ι → ℝ → ℝ} (h : ∀ i, SL (F i)) : SL fun r => ∑ i ∈ s, F i r := by
  classical
  induction s using Finset.induction with
  --> ⊢ SL fun r => ∑ i ∈ ∅, F i r
  | empty => simpa using SL.const 0
  --> a : ι;  ha : a ∉ s;  ih : SL fun r => ∑ i ∈ s, F i r  ⊢ SL fun r => ∑ i ∈ insert a s, F i r
  | insert a s ha ih => simpa [sum_insert ha] using (h a).add ih
@[fun_prop] lemma RF.zero : RF fun _ => 0 := ⟨by fun_prop, fun _ => ⟨0, by simp⟩⟩
@[fun_prop] lemma RF.mul (hf : RF f) (hg : SL g) : RF fun r => f r * g r := by
  obtain ⟨m', D, k, d, h'⟩ := hg
  --> m' : Measurable g;  D : ℝ;  k : ℕ;  d : 0 ≤ D;  h' : ∀ r > 0, |g r| ≤ D * (1 + r) ^ k
  refine ⟨hf.1.mul m', fun n => ?_⟩
  --> n : ℕ  ⊢ ∃ C, ∀ r > 0, (1 + r) ^ n * |f r * g r| ≤ C
  obtain ⟨C, h⟩ := hf.2 (n + k)
  --> C : ℝ;  h : ∀ r > 0, (1 + r) ^ (n + k) * |f r| ≤ C
  refine ⟨D * C, fun r hr => ?_⟩
  --> r : ℝ;  hr : r > 0  ⊢ (1 + r) ^ n * |f r * g r| ≤ D * C
  rw [abs_mul]; grw [h' r hr, ← h r hr]; /-> ⊢ (1 + r) ^ n * (|f r| * (D * (1 + r) ^ k)) ≤ D * ((1 + r) ^ (n + k) * |f r|) -/ exact le_of_eq (by ring)
@[fun_prop] lemma RF.mul' (hg : SL g) (hf : RF f) : RF fun r => g r * f r := by simpa only [mul_comm] using hf.mul hg
lemma RF.cmul (hf : RF f) (c : ℝ) : RF fun r => c * f r := RF.mul' (.const c) hf
@[fun_prop] lemma RF.add (hf : RF f) (hg : RF g) : RF fun r => f r + g r := by
  refine ⟨hf.1.add hg.1, fun n => ?_⟩
  --> n : ℕ  ⊢ ∃ C, ∀ r > 0, (1 + r) ^ n * |f r + g r| ≤ C
  obtain ⟨C, h⟩ := hf.2 n; obtain ⟨D, h'⟩ := hg.2 n
  --> C : ℝ;  h : ∀ r > 0, (1 + r) ^ n * |f r| ≤ C;  D : ℝ;  h' : ∀ r > 0, (1 + r) ^ n * |g r| ≤ D
  refine ⟨C + D, fun r hr => ?_⟩
  --> r : ℝ;  hr : r > 0  ⊢ (1 + r) ^ n * |f r + g r| ≤ C + D
  grw [abs_add_le]; /-> ⊢ (1 + r) ^ n * (|f r| + |g r|) ≤ C + D -/ linarith [h r hr, h' r hr]
@[fun_prop] lemma RF.sub (hf : RF f) (hg : RF g) : RF fun r => f r - g r := by
  simpa [sub_eq_add_neg] using hf.add (hg.cmul (-1))
@[fun_prop] lemma RF.sum (s : Finset ι) {F : ι → ℝ → ℝ} (h : ∀ i, RF (F i)) : RF fun r => ∑ i ∈ s, F i r := by
  classical
  induction s using Finset.induction with
  --> ⊢ RF fun r => ∑ i ∈ ∅, F i r
  | empty => simpa using RF.zero
  --> a : ι;  ha : a ∉ s;  ih : RF fun r => ∑ i ∈ s, F i r  ⊢ RF fun r => ∑ i ∈ insert a s, F i r
  | insert a s ha ih => simpa [sum_insert ha] using (h a).add ih
lemma RF.intOn (hf : RF f) : IntegrableOn f (Set.Ioi 0) := by
  obtain ⟨C, h⟩ := hf.2 2
  --> C : ℝ;  h : ∀ r > 0, (1 + r) ^ 2 * |f r| ≤ C
  refine (integrable_inv_one_add_sq.const_mul C).integrableOn.mono' hf.1.aestronglyMeasurable ?_
  --> ⊢ ∀ᵐ (a : ℝ) ∂volume.restrict (Set.Ioi 0), ‖f a‖ ≤ C * (1 + a ^ 2)⁻¹
  filter_upwards [ae_restrict_mem measurableSet_Ioi] with r (hr : 0 < r)
  --> r : ℝ;  hr : 0 < r  ⊢ ‖f r‖ ≤ C * (1 + r ^ 2)⁻¹
  rw [le_mul_inv_iff₀ (by positivity), norm_eq_abs]
  --> ⊢ |f r| * (1 + r ^ 2) ≤ C
  nlinarith [h r hr, abs_nonneg (f r)]
lemma RF.int (hf : RF f) : Integrable f mur := integrable_mur.2 (RF.intOn (by fun_prop))
lemma RF.memLp (hf : RF f) : MemLp f 2 mur :=
  (memLp_two_iff_integrable_sq hf.1.aestronglyMeasurable).2 (by simpa [sq] using (hf.mul hf.sl).int)
lemma RF.of_rapid (hf : Rapid f) : RF f :=
  ⟨hf.1, fun n => (hf.2 n).imp fun C h r hr => by simpa [abs_of_pos hr] using h r⟩
lemma RF.exp {a : ℝ} (ha : 0 < a) : RF fun r => exp (-a * r) := by
  refine ⟨by fun_prop, fun n => ⟨n.factorial * Real.exp a / a ^ n, fun r hr => ?_⟩⟩
  --> n : ℕ;  r : ℝ;  hr : r > 0  ⊢ (1 + r) ^ n * |rexp (-a * r)| ≤ ↑n.factorial * rexp a / a ^ n
  have := pow_div_factorial_le_exp (a * (1 + r)) (by positivity) n
  --> this : (a * (1 + r)) ^ n / ↑n.factorial ≤ rexp (a * (1 + r))
  rw [mul_pow, mul_add, mul_one, exp_add, div_le_iff₀ (by positivity)] at this
  --> this : a ^ n * (1 + r) ^ n ≤ rexp a * rexp (a * r) * ↑n.factorial
  rw [abs_of_pos (exp_pos _), neg_mul, exp_neg, ← div_eq_mul_inv, div_le_div_iff₀ (by positivity) (by positivity)]
  --> ⊢ (1 + r) ^ n * a ^ n ≤ ↑n.factorial * rexp a * rexp (a * r)
  linarith
lemma SL.sqrt : SL fun r => √r := ⟨by fun_prop, 1, 1, by simp, fun r hr => by
  --> ⊢ |√r| ≤ 1 * (1 + r) ^ 1
  rw [abs_of_nonneg (sqrt_nonneg _)]; /-> ⊢ √r ≤ 1 * (1 + r) ^ 1 -/ nlinarith [sq_sqrt hr.le, sq_nonneg (√r - 1)]⟩

def ip (f g : ℝ → ℝ) : ℝ := ∫ r, f r * g r ∂mur
lemma ip_comm (f g) : ip f g = ip g f := by simp only [ip, mul_comm]
lemma ip_nonneg (f) : 0 ≤ ip f f := integral_nonneg fun _ => mul_self_nonneg _
lemma ip_cmul (c : ℝ) (f g) : ip (fun r => c * f r) g = c * ip f g := by simp only [ip, mul_assoc, integral_const_mul]
lemma ip_cmul' (c : ℝ) (f g) : ip g (fun r => c * f r) = c * ip g f := by simp only [ip_comm g, ip_cmul]
lemma ip_add (hf : RF f) (hg : RF g) (hh : SL h) : ip (fun r => f r + g r) h = ip f h + ip g h := by
  simp only [ip, add_mul]; /-> ⊢ ∫ (r : ℝ), f r * h r + g r * h r ∂mur = ∫ (r : ℝ), f r * h r ∂mur + ∫ (r : ℝ), g r * h r ∂mur -/ exact integral_add (hf.mul hh).int (hg.mul hh).int
lemma ip_sub (hf : RF f) (hg : RF g) (hh : SL h) : ip (fun r => f r - g r) h = ip f h - ip g h := by
  simp only [ip, sub_mul]; /-> ⊢ ∫ (r : ℝ), f r * h r - g r * h r ∂mur = ∫ (r : ℝ), f r * h r ∂mur - ∫ (r : ℝ), g r * h r ∂mur -/ exact integral_sub (hf.mul hh).int (hg.mul hh).int
lemma ip_sub' (hf : RF f) (hg : RF g) (hh : SL h) : ip h (fun r => f r - g r) = ip h f - ip h g := by
  simp only [ip_comm h, ip_sub hf hg hh]
lemma ip_sum (s : Finset ι) (c : ι → ℝ) {F : ι → ℝ → ℝ} (hF : ∀ i, RF (F i)) (hh : SL h) :
    ip (fun r => ∑ i ∈ s, c i * F i r) h = ∑ i ∈ s, c i * ip (F i) h := by
  simp only [← ip_cmul]; simp only [ip, sum_mul]; /-> ⊢ ∫ (r : ℝ), ∑ i ∈ s, c i * F i r * h r ∂mur = ∑ x ∈ s, ∫ (r : ℝ), c x * F x r * h r ∂mur -/ exact integral_finsetSum _ fun i _ => (((hF i).cmul _).mul hh).int
lemma ip_sum' (s : Finset ι) (c : ι → ℝ) {F : ι → ℝ → ℝ} (hF : ∀ i, RF (F i)) (hh : SL h) :
    ip h (fun r => ∑ i ∈ s, c i * F i r) = ∑ i ∈ s, c i * ip h (F i) := by simp only [ip_comm h, ip_sum s c hF hh]

structure KB (K : ℝ → ℝ → ℝ) : Prop where
  meas : Measurable fun p : ℝ × ℝ => K p.1 p.2
  symm : ∀ r t, K r t = K t r
  bound : ∃ C, 0 ≤ C ∧ ∀ r > 0, ∀ t > 0, |K r t| ≤ C * (1 + r) ^ 3 * ((1 + t) ^ 3 / t ^ 2)
lemma KB.kern (k : ℕ) {s : ℕ} (hs : s ≤ 3) : KB (kern k s) := by
  refine ⟨by unfold Ni.kern; fun_prop, kern_comm k s, 1, by simp, fun r hr t ht => ?_⟩
  --> r : ℝ;  hr : r > 0;  t : ℝ;  ht : t > 0
  --> ⊢ |Ni.kern k s r t| ≤ 1 * (1 + r) ^ 3 * ((1 + t) ^ 3 / t ^ 2)
  have h1 : (min r t / max r t) ^ k ≤ 1 := pow_le_one₀ (by positivity) (div_le_one_of_le₀ min_le_max (by positivity))
  have h2 : max r t ^ s ≤ ((1 + r) * (1 + t)) ^ 3 := by
    have : max r t ≤ (1 + r) * (1 + t) := max_le (by nlinarith) (by nlinarith)
    grw [this]; /-> ⊢ ((1 + r) * (1 + t)) ^ s ≤ ((1 + r) * (1 + t)) ^ 3 -/ exact pow_le_pow_right₀ (by nlinarith) hs
  rw [Ni.kern, abs_of_nonneg (by positivity)]
  --> ⊢ (min r t / max r t) ^ k * max r t ^ s / max r t ^ 2 ≤ 1 * (1 + r) ^ 3 * ((1 + t) ^ 3 / t ^ 2)
  calc _ ≤ 1 * ((1 + r) * (1 + t)) ^ 3 / t ^ 2 := by
        refine div_le_div₀ (by positivity) (mul_le_mul h1 h2 (by positivity) (by simp)) (by positivity) ?_
        --> ⊢ t ^ 2 ≤ max r t ^ 2
        gcongr; /-> ⊢ t ≤ max r t -/ exact le_max_right _ _
    _ = _ := by ring
lemma KB.KV (k : ℕ) : KB (KV k) := KB.kern k (by simp)
lemma KB.KR (k : ℕ) : KB (KR k) := by
  obtain ⟨m, s, C, c, h⟩ := KB.kern (k + 2) le_rfl
  --> m : Measurable fun p => Ni.kern (k + 2) 3 p.1 p.2
  --> s : ∀ (r t : ℝ), Ni.kern (k + 2) 3 r t = Ni.kern (k + 2) 3 t r;  C : ℝ;  c : 0 ≤ C
  --> h : ∀ r > 0, ∀ t > 0, |Ni.kern (k + 2) 3 r t| ≤ C * (1 + r) ^ 3 * ((1 + t) ^ 3 / t ^ 2)
  obtain ⟨m', s', D, d, h'⟩ := KB.kern k le_rfl
  --> m' : Measurable fun p => Ni.kern k 3 p.1 p.2;  s' : ∀ (r t : ℝ), Ni.kern k 3 r t = Ni.kern k 3 t r
  --> D : ℝ;  d : 0 ≤ D;  h' : ∀ r > 0, ∀ t > 0, |Ni.kern k 3 r t| ≤ D * (1 + r) ^ 3 * ((1 + t) ^ 3 / t ^ 2)
  refine ⟨(m.div_const _).sub (m'.div_const _), fun r t => by simp only [Ni.KR, s r t, s' r t],
    C / |2 * (k : ℝ) + 3| + D / |2 * (k : ℝ) - 1|, by positivity, fun r hr t ht => (abs_sub _ _).trans ?_⟩
  --> r : ℝ;  hr : r > 0;  t : ℝ;  ht : t > 0
  --> ⊢ |Ni.kern (k + 2) 3 r t / (2 * ↑k + 3)| + |Ni.kern k 3 r t / (2 * ↑k - 1)| ≤ (C / |2 * ↑k + 3| + D / |2 * ↑k - 1|) * (1 + r) ^ 3 * ((1 + t) ^ 3 / t ^ 2)
  rw [abs_div, abs_div]; grw [h r hr t ht, h' r hr t ht]; /-> ⊢ C * (1 + r) ^ 3 * ((1 + t) ^ 3 / t ^ 2) / |2 * ↑k + 3| + D * (1 + r) ^ 3 * ((1 + t) ^ 3 / t ^ 2) / |2 * ↑k - 1| ≤ … -/ exact le_of_eq (by ring)
variable {K : ℝ → ℝ → ℝ}
def Pot (K : ℝ → ℝ → ℝ) (f : ℝ → ℝ) (r : ℝ) : ℝ := ∫ t, K r t * f t ∂mur
lemma RF.int_pole (hf : RF f) : Integrable (fun t => |(1 + t) ^ 3 / t ^ 2 * f t|) mur := by
  refine (integrable_mur.2 ((RF.intOn (f := fun t => (1 + t) ^ 3 * f t) (by fun_prop)).congr_fun (fun t (ht : 0 < t) => ?_) measurableSet_Ioi)).abs
  --> t : ℝ;  ht : 0 < t  ⊢ (fun t => (1 + t) ^ 3 * f t) t = t ^ 2 * ((1 + t) ^ 3 / t ^ 2 * f t)
  field_simp
lemma KB.bd (hK : KB K) (f : ℝ → ℝ) : ∃ C, 0 ≤ C ∧ ∀ r > 0, ∀ t > 0, ‖K r t * f t‖ ≤ C * (1 + r) ^ 3 * |(1 + t) ^ 3 / t ^ 2 * f t| := by
  obtain ⟨C, c, h⟩ := hK.3
  --> C : ℝ;  c : 0 ≤ C;  h : ∀ r > 0, ∀ t > 0, |K r t| ≤ C * (1 + r) ^ 3 * ((1 + t) ^ 3 / t ^ 2)
  refine ⟨C, c, fun r hr t ht => ?_⟩
  --> r : ℝ;  hr : r > 0;  t : ℝ;  ht : t > 0
  rw [norm_eq_abs, abs_mul, abs_mul, abs_of_pos (a := _ / _) (by positivity), ← mul_assoc]; /-> ⊢ |K r t| * |f t| ≤ C * (1 + r) ^ 3 * ((1 + t) ^ 3 / t ^ 2) * |f t| -/ grw [h r hr t ht]
lemma KB.int (hK : KB K) (hf : RF f) {r : ℝ} (hr : 0 < r) : Integrable (fun t => K r t * f t) mur := by
  obtain ⟨C, c, h⟩ := hK.bd f
  --> C : ℝ;  c : 0 ≤ C
  --> h : ∀ r > 0, ∀ t > 0, ‖K r t * f t‖ ≤ C * (1 + r) ^ 3 * |(1 + t) ^ 3 / t ^ 2 * f t|
  exact (hf.int_pole.const_mul _).mono' ((hK.1.comp (measurable_prodMk_left (x := r))).mul hf.1).aestronglyMeasurable (ae_mur.mono (h r hr))
lemma KB.sl (hK : KB K) (hf : RF f) : SL (Pot K f) := by
  obtain ⟨C, c, h⟩ := hK.bd f
  --> C : ℝ;  c : 0 ≤ C
  --> h : ∀ r > 0, ∀ t > 0, ‖K r t * f t‖ ≤ C * (1 + r) ^ 3 * |(1 + t) ^ 3 / t ^ 2 * f t|
  refine ⟨((hK.1.mul (hf.1.comp measurable_snd)).stronglyMeasurable.integral_prod_right' (ν := mur)).measurable,
    C * ∫ t, |(1 + t) ^ 3 / t ^ 2 * f t| ∂mur, 3, by positivity, fun r hr => ?_⟩
  --> r : ℝ;  hr : r > 0  ⊢ |Pot K f r| ≤ (C * ∫ (t : ℝ), |(1 + t) ^ 3 / t ^ 2 * f t| ∂mur) * (1 + r) ^ 3
  refine (norm_integral_le_of_norm_le (hf.int_pole.const_mul _) (ae_mur.mono (h r hr))).trans_eq ?_
  --> ⊢ ∫ (x : ℝ), C * (1 + r) ^ 3 * |(1 + x) ^ 3 / x ^ 2 * f x| ∂mur = …
  rw [integral_const_mul]; /-> ⊢ C * (1 + r) ^ 3 * ∫ (a : ℝ), |(1 + a) ^ 3 / a ^ 2 * f a| ∂mur = … -/ ring
lemma ae_mur2 : ∀ᵐ p ∂mur.prod mur, 0 < p.1 ∧ 0 < p.2 :=
  (Measure.quasiMeasurePreserving_fst.ae ae_mur).and (Measure.quasiMeasurePreserving_snd.ae ae_mur)
lemma KB.int2 (hK : KB K) (hg : RF g) (hf : RF f) : Integrable (fun p : ℝ × ℝ => g p.1 * (K p.1 p.2 * f p.2)) (mur.prod mur) := by
  obtain ⟨C, c, h⟩ := hK.bd f
  --> C : ℝ;  c : 0 ≤ C
  --> h : ∀ r > 0, ∀ t > 0, ‖K r t * f t‖ ≤ C * (1 + r) ^ 3 * |(1 + t) ^ 3 / t ^ 2 * f t|
  have : RF fun r => g r * (C * (1 + r) ^ 3) := by fun_prop
  refine (this.int.abs.mul_prod hf.int_pole).mono' ((hg.1.comp measurable_fst).mul (hK.1.mul (hf.1.comp measurable_snd))).aestronglyMeasurable ?_
  --> ⊢ ∀ᵐ (a : ℝ × ℝ) ∂mur.prod mur, ‖g a.1 * (K a.1 a.2 * f a.2)‖ ≤ |g a.1 * (C * (1 + a.1) ^ 3)| * |(1 + a.2) ^ 3 / a.2 ^ 2 * f a.2|
  filter_upwards [ae_mur2] with p ⟨h1, h2⟩
  --> p : ℝ × ℝ;  h1 : 0 < p.1;  h2 : 0 < p.2
  --> ⊢ ‖g p.1 * (K p.1 p.2 * f p.2)‖ ≤ |g p.1 * (C * (1 + p.1) ^ 3)| * |(1 + p.2) ^ 3 / p.2 ^ 2 * f p.2|
  rw [norm_mul, abs_mul, abs_of_nonneg (a := C * _) (by positivity), mul_assoc]
  --> ⊢ ‖g p.1‖ * ‖K p.1 p.2 * f p.2‖ ≤ |g p.1| * (C * (1 + p.1) ^ 3 * |(1 + p.2) ^ 3 / p.2 ^ 2 * f p.2|)
  exact mul_le_mul_of_nonneg_left (h _ h1 _ h2) (norm_nonneg _)
def Sl (K : ℝ → ℝ → ℝ) (f g : ℝ → ℝ) : ℝ := ip f (Pot K g)
lemma KB.comm (hK : KB K) (hf : RF f) (hg : RF g) : Sl K f g = Sl K g f := by
  simp only [Sl, ip, Pot, ← integral_const_mul]
  --> ⊢ ∫ (r : ℝ), ∫ (a : ℝ), f r * (K r a * g a) ∂mur ∂mur = ∫ (r : ℝ), ∫ (a : ℝ), g r * (K r a * f a) ∂mur ∂mur
  rw [integral_integral_swap (hK.int2 hf hg)]
  --> ⊢ ∫ (y : ℝ), ∫ (x : ℝ), f x * (K x y * g y) ∂mur ∂mur = ∫ (r : ℝ), ∫ (a : ℝ), g r * (K r a * f a) ∂mur ∂mur
  congr! 4 with r t; rw [hK.symm]; /-> r x✝ : ℝ  ⊢ f x✝ * (K r x✝ * g r) = g r * (K r x✝ * f x✝) -/ ring
lemma KB.pot_lin {K' : ℝ → ℝ → ℝ} (hK : KB K) (hK' : KB K') (a b : ℝ) (hf : RF f) (hg : RF g) :
    Sl (fun r t => K r t / a - K' r t / b) f g = Sl K f g / a - Sl K' f g / b := by
  simp only [Sl, ip, ← integral_div]
  --> ⊢ ∫ (r : ℝ), f r * Pot (fun r t => K r t / a - K' r t / b) g r ∂mur = ∫ (a_1 : ℝ), f a_1 * Pot K g a_1 / a ∂mur - ∫ (a : ℝ), f a * Pot K' g a / b ∂mur
  rw [← integral_sub ((hf.mul (hK.sl hg)).int.div_const _) ((hf.mul (hK'.sl hg)).int.div_const _)]
  --> ⊢ … = ∫ (a_1 : ℝ), f a_1 * Pot K g a_1 / a - f a_1 * Pot K' g a_1 / b ∂mur
  refine mur_congr fun r hr => ?_
  --> r : ℝ;  hr : r > 0
  --> ⊢ f r * Pot (fun r t => K r t / a - K' r t / b) g r = f r * Pot K g r / a - f r * Pot K' g r / b
  simp only [Pot, sub_mul, div_mul_eq_mul_div]
  --> ⊢ f r * ∫ (t : ℝ), K r t * g t / a - K' r t * g t / b ∂mur = (f r * ∫ (t : ℝ), K r t * g t ∂mur) / a - (f r * ∫ (t : ℝ), K' r t * g t ∂mur) / b
  rw [integral_sub ((hK.int hg hr).div_const _) ((hK'.int hg hr).div_const _), integral_div, integral_div]; /-> ⊢ f r * ((∫ (a : ℝ), K r a * g a ∂mur) / a - (∫ (a : ℝ), K' r a * g a ∂mur) / b) = … -/ ring

def orb (f : ℝ → ℝ) (a : Ix) (x : Space) : ℝ := f ‖x‖ * Y a.1 a.2 (‖x‖⁻¹ • x)
def pw (a : Ix) (u : Space → ℝ) (r : ℝ) : ℝ := ∫ ω, Y a.1 a.2 ω * u (r • ω) ∂solidAngle
variable {u : Space → ℝ} {a b c d : Ix}
abbrev Ok (a : Ix) : Prop := a.2 < 2 * a.1 + 1
lemma orb_smul (f a) {r : ℝ} {ω : Space} (hr : 0 < r) (h : ‖ω‖ = 1) : orb f a (r • ω) = f r * Y a.1 a.2 ω := by
  simp [orb, norm_smul, h, abs_of_pos hr, hr.ne']
lemma Y_bound (l i) : ∃ C, 0 ≤ C ∧ ∀ x : Space, ‖x‖ ≤ 1 → |Y l i x| ≤ C := by
  obtain ⟨C, h⟩ := (isCompact_closedBall (0 : Space) 1).exists_bound_of_continuousOn (Y_cont l i).continuousOn
  --> C : ℝ;  h : ∀ x ∈ Metric.closedBall 0 1, ‖Y l i x‖ ≤ C
  exact ⟨|C|, abs_nonneg _, fun x hx => (h x (by simpa using hx)).trans (le_abs_self _)⟩
lemma RF.rapid (hf : RF f) (a : Ix) : Rapid (orb f a) := by
  obtain ⟨D, d, hD⟩ := Y_bound a.1 a.2
  --> D : ℝ;  d : 0 ≤ D;  hD : ∀ (x : Space), ‖x‖ ≤ 1 → |Y a.1 a.2 x| ≤ D
  refine ⟨(hf.1.comp measurable_norm).mul ((Y_cont _ _).measurable.comp (by fun_prop)), fun n => ?_⟩
  --> n : ℕ  ⊢ ∃ C, ∀ (x : Space), (1 + ‖x‖) ^ n * |orb f a x| ≤ C
  obtain ⟨C, h⟩ := hf.2 n
  --> C : ℝ;  h : ∀ r > 0, (1 + r) ^ n * |f r| ≤ C
  refine ⟨max C |f 0| * D, fun x => ?_⟩
  --> x : Space  ⊢ (1 + ‖x‖) ^ n * |orb f a x| ≤ max C |f 0| * D
  rw [orb, abs_mul, ← mul_assoc]
  --> ⊢ (1 + ‖x‖) ^ n * |f ‖x‖| * |Y a.1 a.2 (‖x‖⁻¹ • x)| ≤ max C |f 0| * D
  refine mul_le_mul ?_ (hD _ (by simp [norm_smul, inv_mul_le_one])) (abs_nonneg _) (by positivity)
  --> ⊢ (1 + ‖x‖) ^ n * |f ‖x‖| ≤ max C |f 0|
  by_cases hx : x = 0
  --> hx : x = 0
  · simp [hx]
  --> hx : ¬x = 0
  · exact le_max_of_le_left (h _ (by simpa using hx))
lemma int_sphere {F : Space → ℝ} (hF : Continuous F) (hu : Rapid u) (r : ℝ) : Integrable (fun ω => F ω * u (r • ω)) solidAngle := by
  obtain ⟨C, h⟩ := hu.2 0
  --> C : ℝ;  h : ∀ (x : Space), (1 + ‖x‖) ^ 0 * |u x| ≤ C
  exact (integrable_solidAngle hF).mul_bdd (c := C) (hu.1.comp (by fun_prop)).aestronglyMeasurable (.of_forall fun x => by simpa using h (r • x))
lemma RF.pw (hu : Rapid u) (a : Ix) : RF (pw a u) := by
  have hm : Measurable fun p : ℝ × Space => Y a.1 a.2 p.2 * u (p.1 • p.2) :=
    ((Y_cont _ _).measurable.comp measurable_snd).mul (hu.1.comp (by fun_prop))
  refine ⟨(hm.stronglyMeasurable.integral_prod_right' (ν := solidAngle)).measurable, fun n => ?_⟩
  --> n : ℕ  ⊢ ∃ C, ∀ r > 0, (1 + r) ^ n * |Ni.pw a u r| ≤ C
  obtain ⟨C, h⟩ := hu.2 n
  --> C : ℝ;  h : ∀ (x : Space), (1 + ‖x‖) ^ n * |u x| ≤ C
  obtain ⟨D, d, hD⟩ := Y_bound a.1 a.2
  --> D : ℝ;  d : 0 ≤ D;  hD : ∀ (x : Space), ‖x‖ ≤ 1 → |Y a.1 a.2 x| ≤ D
  refine ⟨D * C * solidAngle.real Set.univ, fun r hr => ?_⟩
  --> r : ℝ;  hr : r > 0  ⊢ (1 + r) ^ n * |Ni.pw a u r| ≤ D * C * solidAngle.real Set.univ
  rw [← abs_of_pos (a := (1 + r) ^ n) (by positivity), ← abs_mul, Ni.pw, ← integral_const_mul]
  --> ⊢ |∫ (a_1 : Space), (1 + r) ^ n * (Y a.1 a.2 a_1 * u (r • a_1)) ∂solidAngle| ≤ D * C * solidAngle.real Set.univ
  refine norm_integral_le_of_norm_le_const (G := ℝ) (Sphere.ae_norm.mono fun ω hω => ?_)
  --> ω : Space;  hω : ‖ω‖ = 1  ⊢ ‖(1 + r) ^ n * (Y a.1 a.2 ω * u (r • ω))‖ ≤ D * C
  have := h (r • ω)
  --> this : (1 + ‖r • ω‖) ^ n * |u (r • ω)| ≤ C
  rw [norm_smul, hω, mul_one, norm_of_nonneg hr.le] at this
  --> this : (1 + r) ^ n * |u (r • ω)| ≤ C
  rw [mul_left_comm, norm_mul, norm_mul, norm_of_nonneg (r := _ ^ n) (by positivity)]
  --> ⊢ ‖Y a.1 a.2 ω‖ * ((1 + r) ^ n * ‖u (r • ω)‖) ≤ D * C
  exact mul_le_mul (hD _ hω.le) this (by positivity) d
lemma int_polar {F : Space → ℝ} (h : Integrable F) : ∫ x, F x = ∫ r, ∫ ω, F (r • ω) ∂solidAngle ∂mur := by
  rw [int_mur, integral_radius_solidAngle h]
def ov (f g : Space → ℝ) : ℝ := ∫ x, f x * g x
lemma ov_comm (f g) : ov f g = ov g f := by simp only [ov, mul_comm]
lemma ov_sum (s : Finset ι) (c : ι → ℝ) {F : ι → Space → ℝ} (hF : ∀ i, Rapid (F i)) (hu : Rapid u) :
    ov (fun r => ∑ i ∈ s, c i * F i r) u = ∑ i ∈ s, c i * ov (F i) u := by
  simp only [ov, sum_mul, ← integral_const_mul, mul_assoc]; /-> ⊢ ∫ (x : Space), ∑ x_1 ∈ s, c x_1 * (F x_1 x * u x) = ∑ i ∈ s, ∫ (a : Space), c i * (F i a * u a) -/ exact integral_finsetSum _ fun i _ => by have := hF i; /-> i : ι;  x✝ : i ∈ s;  this : Rapid (F i)  ⊢ Integrable (fun x => c i * (F i x * u x)) volume -/ fun_prop
lemma ov_sub {f g : Space → ℝ} (hf : Rapid f) (hg : Rapid g) (hu : Rapid u) : ov (fun x => f x - g x) u = ov f u - ov g u := by
  simp only [ov, sub_mul]; /-> ⊢ ∫ (x : Space), f x * u x - g x * u x = (∫ (x : Space), f x * u x) - ∫ (x : Space), g x * u x -/ exact integral_sub (by fun_prop) (by fun_prop)
lemma ov_orb (hf : RF f) (hu : Rapid u) (a : Ix) : ov (orb f a) u = ip f (pw a u) := by
  have := hf.rapid a
  --> this : Rapid (orb f a)
  rw [ov, int_polar (by fun_prop)]
  --> ⊢ ∫ (r : ℝ), ∫ (ω : Space), orb f a (r • ω) * u (r • ω) ∂solidAngle ∂mur = ip f (pw a u)
  refine mur_congr fun r hr => ?_
  --> r : ℝ;  hr : r > 0  ⊢ ∫ (ω : Space), orb f a (r • ω) * u (r • ω) ∂solidAngle = f r * pw a u r
  rw [pw, ← integral_const_mul]
  --> ⊢ … = ∫ (a_1 : Space), f r * (Y a.1 a.2 a_1 * u (r • a_1)) ∂solidAngle
  exact solidAngle_congr fun ω h => by rw [orb_smul _ _ hr h, mul_assoc]
lemma ip_pw_orb (f g) (ha : Ok a) (hb : Ok b) : ip f (pw a (orb g b)) = if a = b then ip f g else 0 := by
  have : ∀ r > 0, pw a (orb g b) r = g r * if a = b then 1 else 0 := fun r hr => by
    --> r : ℝ;  hr : r > 0  ⊢ pw a (orb g b) r = g r * if a = b then 1 else 0
    simp only [Prod.ext_iff]
    --> ⊢ pw a (orb g b) r = g r * if a.1 = b.1 ∧ a.2 = b.2 then 1 else 0
    rw [← Y_orth ha hb, ← integral_const_mul]
    --> ⊢ pw a (orb g b) r = ∫ (a_1 : Space), g r * (Y a.1 a.2 a_1 * Y b.1 b.2 a_1) ∂solidAngle
    exact solidAngle_congr fun ω h => by rw [orb_smul _ _ hr h]; /-> ω : Space;  h : ‖ω‖ = 1  ⊢ Y a.1 a.2 ω * (g r * Y b.1 b.2 ω) = g r * (Y a.1 a.2 ω * Y b.1 b.2 ω) -/ ring
  rw [ip, mur_congr fun r hr => congrArg (f r * ·) (this r hr)]
  --> ⊢ ∫ (r : ℝ), f r * (g r * if a = b then 1 else 0) ∂mur = if a = b then ip f g else 0
  split_ifs <;> simp [ip]
lemma ov_orb_orb (hf : RF f) (hg : RF g) (ha : Ok a) (hb : Ok b) : ov (orb f a) (orb g b) = if a = b then ip f g else 0 := by
  rw [ov_orb hf (hg.rapid b), ip_pw_orb _ _ ha hb]

lemma SL.slow (hf : SL f) (a : Ix) : Slow (orb f a) := by
  obtain ⟨D, d, hD⟩ := Y_bound a.1 a.2
  --> D : ℝ;  d : 0 ≤ D;  hD : ∀ (x : Space), ‖x‖ ≤ 1 → |Y a.1 a.2 x| ≤ D
  obtain ⟨C, n, c, h⟩ := hf.2
  --> C : ℝ;  n : ℕ;  c : 0 ≤ C;  h : ∀ r > 0, |f r| ≤ C * (1 + r) ^ n
  refine Slow.mul (f := fun x : Space => f ‖x‖) ⟨hf.1.comp measurable_norm, max C |f 0|, n, fun x => ?_⟩
    (.of_bounded ((Y_cont _ _).measurable.comp (by fun_prop)) D fun x => hD _ (by simp [norm_smul, inv_mul_le_one]))
  --> x : Space  ⊢ |f ‖x‖| ≤ max C |f 0| * (1 + ‖x‖) ^ n
  by_cases hx : x = 0
  --> hx : x = 0
  · simp [hx]
  --> hx : ¬x = 0
  · exact (h _ (by simpa using hx)).trans (by gcongr; /-> ⊢ C ≤ max C |f 0| -/ simp)

lemma int_YY {F : Space → ℝ} {L : ℕ} (ha : Ok a) (hb : Ok b) (h : a.1 + b.1 < L)
    (hF : ∀ l i, Integrable (fun ω => Y l i ω * F ω) solidAngle) :
    ∫ ω, Y a.1 a.2 ω * Y b.1 b.2 ω * F ω ∂solidAngle =
      ∑ k ∈ angs L, Ga a.1 a.2 b.1 b.2 k.1 k.2 * ∫ ω, Y k.1 k.2 ω * F ω ∂solidAngle := by
  simp only [← integral_const_mul]
  --> ⊢ … = ∑ x ∈ angs L, ∫ (a_1 : Space), Ga a.1 a.2 b.1 b.2 x.1 x.2 * (Y x.1 x.2 a_1 * F a_1) ∂solidAngle
  rw [← integral_finsetSum _ fun k _ => (hF _ _).const_mul _]
  --> ⊢ … = ∫ (a_1 : Space), ∑ i ∈ angs L, Ga a.1 a.2 b.1 b.2 i.1 i.2 * (Y i.1 i.2 a_1 * F a_1) ∂solidAngle
  refine integral_congr_ae ((Y_mul ha hb h).mono fun ω h => ?_)
  --> ω : Space
  --> h : Y a.1 a.2 ω * Y b.1 b.2 ω = ∑ k ∈ range L, ∑ u ∈ range (2 * k + 1), Ga a.1 a.2 b.1 b.2 k u * Y k u ω
  --> ⊢ (fun ω => Y a.1 a.2 ω * Y b.1 b.2 ω * F ω) ω = (fun a_1 => …) ω
  simp only [h, sum_orbs, sum_mul]; /-> ⊢ ∑ x ∈ range L, ∑ i ∈ range (2 * x + 1), Ga a.1 a.2 b.1 b.2 x i * Y x i ω * F ω = ∑ x ∈ range L, ∑ x_1 ∈ range (2 * x + 1), Ga a.1 a.2 b.1 b.2 x x_1 * (Y x x_1 ω * F ω) -/ simp only [mul_assoc]

lemma ov_orb_mul {L : ℕ} (hf : RF f) (hg : SL g) (hu : Rapid u) (ha : Ok a) (hb : Ok b) (h : a.1 + b.1 < L) :
    ov (fun x => orb f a x * orb g b x) u = ∑ k ∈ angs L, Ga a.1 a.2 b.1 b.2 k.1 k.2 * ip (fun r => f r * g r) (pw k u) := by
  have := hf.rapid a; have := hg.slow b
  --> this✝ : Rapid (orb f a);  this : Slow (orb g b)
  rw [ov, int_polar (by fun_prop), ← ip_sum' _ _ (RF.pw hu) (hf.mul hg).sl]
  --> ⊢ ∫ (r : ℝ), ∫ (ω : Space), orb f a (r • ω) * orb g b (r • ω) * u (r • ω) ∂solidAngle ∂mur = ip (fun r => f r * g r) fun r => ∑ i ∈ angs L, Ga a.1 a.2 b.1 b.2 i.1 i.2 * pw i u r
  refine mur_congr fun r hr => ?_
  --> r : ℝ;  hr : r > 0  ⊢ … = (fun r => f r * g r) r * (fun r => …) r
  simp only [pw]
  --> ⊢ … = f r * g r * ∑ i ∈ angs L, Ga a.1 a.2 b.1 b.2 i.1 i.2 * ∫ (ω : Space), Y i.1 i.2 ω * u (r • ω) ∂solidAngle
  rw [← int_YY ha hb h fun l i => int_sphere (Y_cont l i) hu r, ← integral_const_mul]
  --> ⊢ … = ∫ (a_1 : Space), f r * g r * (Y a.1 a.2 a_1 * Y b.1 b.2 a_1 * u (r • a_1)) ∂solidAngle
  exact solidAngle_congr fun ω h => by simp only [orb_smul _ _ hr h]; /-> ω : Space;  h : ‖ω‖ = 1  ⊢ f r * Y a.1 a.2 ω * (g r * Y b.1 b.2 ω) * u (r • ω) = f r * g r * (Y a.1 a.2 ω * Y b.1 b.2 ω * u (r • ω)) -/ ring

def pot (w h : Space → ℝ) (x : Space) : ℝ := ∫ y, h y * w (x - y)
lemma slow_pot {w : Space → ℝ} (hm : Measurable w) (hw : Weight w) (hu : Rapid u) : Slow (pot w u) := by
  obtain ⟨n, hn⟩ := hw
  --> n : ℕ;  hn : Integrable (fun x => w x / (1 + ‖x‖) ^ n) volume
  obtain ⟨C, hC⟩ := hu.2 n
  --> C : ℝ;  hC : ∀ (x : Space), (1 + ‖x‖) ^ n * |u x| ≤ C
  have m : Measurable fun p : Space × Space => u p.2 * w (p.1 - p.2) := (hu.1.comp measurable_snd).mul (hm.comp (by fun_prop))
  refine ⟨(m.stronglyMeasurable.integral_prod_right' (ν := volume)).measurable, C * ∫ z, |w z / (1 + ‖z‖) ^ n|, n, fun x => ?_⟩
  --> x : Space  ⊢ |pot w u x| ≤ (C * ∫ (z : Space), |w z / (1 + ‖z‖) ^ n|) * (1 + ‖x‖) ^ n
  rw [pot, ← integral_sub_left_eq_self _ volume x, mul_right_comm, ← integral_const_mul]
  --> ⊢ |∫ (x_1 : Space), u (x - x_1) * w (x - (x - x_1))| ≤ ∫ (a : Space), C * (1 + ‖x‖) ^ n * |w a / (1 + ‖a‖) ^ n|
  refine norm_integral_le_of_norm_le (G := ℝ) (hn.abs.const_mul _) (.of_forall fun z => ?_)
  --> z : Space  ⊢ ‖u (x - z) * w (x - (x - z))‖ ≤ C * (1 + ‖x‖) ^ n * |w z / (1 + ‖z‖) ^ n|
  have : 1 + ‖z‖ ≤ (1 + ‖x - z‖) * (1 + ‖x‖) := by
    have := norm_sub_le x (x - z); simp only [sub_sub_cancel] at this
    --> this : ‖z‖ ≤ ‖x‖ + ‖x - z‖
    nlinarith [mul_nonneg (norm_nonneg x) (norm_nonneg (x - z))]
  rw [sub_sub_cancel, norm_eq_abs, abs_mul, abs_div, abs_of_pos (a := _ ^ n) (by positivity), ← mul_div_assoc, le_div_iff₀ (by positivity)]
  --> ⊢ |u (x - z)| * |w z| * (1 + ‖z‖) ^ n ≤ C * (1 + ‖x‖) ^ n * |w z|
  grw [this, ← hC (x - z)]; rw [mul_pow]; /-> ⊢ |u (x - z)| * |w z| * ((1 + ‖x - z‖) ^ n * (1 + ‖x‖) ^ n) ≤ (1 + ‖x - z‖) ^ n * |u (x - z)| * (1 + ‖x‖) ^ n * |w z| -/ exact le_of_eq (by ring)

structure LapK (w : Space → ℝ) (K : ℕ → ℝ → ℝ → ℝ) : Prop where
  meas : Measurable w
  weight : Weight w
  kb : ∀ k, KB (K k)
  bd : ∀ r t : ℝ, 0 < r → 0 < t → t ≠ r → ∃ C, ∀ v ω : Space, ‖v‖ = 1 → ‖ω‖ = 1 → ‖w (r • v - t • ω)‖ ≤ C
  lap : ∀ (r t : ℝ) (v : Space) (k : Ix), 0 < r → 0 < t → t ≠ r → ‖v‖ = 1 → Ok k →
    ∫ ω, Y k.1 k.2 ω * w (r • v - t • ω) ∂solidAngle = 4 * π / (2 * k.1 + 1) * Y k.1 k.2 v * K k.1 r t
def wV (x : Space) : ℝ := ‖x‖⁻¹
def wR (x : Space) : ℝ := ‖x‖
lemma Y_lap (h : Ok a) (x : Space) : lap (Y a.1 a.2) x = 0 := by
  have := mm_mem h
  --> this : mm a.2 ∈ Icc (-↑a.1) ↑a.1
  first | exact lap_solidHarmonic this x | exact lap_solidHarmonic _ _ x
lemma lapV : LapK wV KV := by
  refine ⟨by unfold wV; fun_prop, by unfold wV; fun_prop, KB.KV, fun r t hr ht h => ⟨|r - t|⁻¹, fun v ω hv hω => ?_⟩,
    fun r t v k hr ht h hv hk => (laplace hr ht h hv (Y_hom hk) (Y_lap hk)).1⟩
  --> r t : ℝ;  hr : 0 < r;  ht : 0 < t;  h : t ≠ r;  v ω : Space;  hv : ‖v‖ = 1;  hω : ‖ω‖ = 1
  --> ⊢ ‖wV (r • v - t • ω)‖ ≤ |r - t|⁻¹
  rw [wV, norm_inv, norm_norm]
  --> ⊢ ‖r • v - t • ω‖⁻¹ ≤ |r - t|⁻¹
  refine inv_anti₀ (abs_pos.2 (sub_ne_zero.2 h.symm)) ?_
  --> ⊢ |r - t| ≤ ‖r • v - t • ω‖
  simpa [norm_smul, hv, hω, abs_of_pos hr, abs_of_pos ht] using abs_norm_sub_norm_le (r • v) (t • ω)
lemma lapR : LapK wR KR := by
  refine ⟨by unfold wR; fun_prop, by unfold wR; fun_prop, KB.KR, fun r t hr ht h => ⟨|r| + |t|, fun v ω hv hω => ?_⟩,
    fun r t v k hr ht h hv hk => (laplace hr ht h hv (Y_hom hk) (Y_lap hk)).2⟩
  --> r t : ℝ;  hr : 0 < r;  ht : 0 < t;  h : t ≠ r;  v ω : Space;  hv : ‖v‖ = 1;  hω : ‖ω‖ = 1
  --> ⊢ ‖wR (r • v - t • ω)‖ ≤ |r| + |t|
  simpa [wR, norm_smul, hv, hω] using norm_sub_le (r • v) (t • ω)
end

variable {w u : Space → ℝ} {K : ℕ → ℝ → ℝ → ℝ} {A B C D : ℝ → ℝ} {a b c d : Ix} {L L' : ℕ}
lemma LapK.pot_eq (H : LapK w K) (hB : RF B) (hD : RF D) (hb : Ok b) (hd : Ok d) (h : b.1 + d.1 < L) {x : Space} (hx : x ≠ 0) :
    pot w (fun y => orb B b y * orb D d y) x = ∑ k ∈ angs L,
      4 * π / (2 * k.1 + 1) * Ga b.1 b.2 d.1 d.2 k.1 k.2 * orb (Pot (K k.1) fun t => B t * D t) k x := by
  have := hB.rapid b; have := hD.rapid d
  --> this✝ : Rapid (orb B b);  this : Rapid (orb D d)
  have hw : Weight fun y => w (x - y) := H.weight.comp (by fun_prop)
  rw [pot, int_polar (hw.rapid_mul (by fun_prop)).integrable]
  --> ⊢ ∫ (r : ℝ), ∫ (ω : Space), orb B b (r • ω) * orb D d (r • ω) * w (x - r • ω) ∂solidAngle ∂mur = …
  obtain ⟨r, v, hr, hv, rfl⟩ : ∃ (r : ℝ) (v : Space), 0 < r ∧ ‖v‖ = 1 ∧ x = r • v :=
    ⟨‖x‖, ‖x‖⁻¹ • x, by simpa, by simp [norm_smul, hx], by simp [hx]⟩
  --> ⊢ ∫ (r_1 : ℝ), ∫ (ω : Space), orb B b (r_1 • ω) * orb D d (r_1 • ω) * w (r • v - r_1 • ω) ∂solidAngle ∂mur = ∑ k ∈ angs L, … * orb (Pot (K k.1) fun t => B t * D t) k (r • v)
  simp only [orb_smul _ _ hr hv, Pot, ← integral_mul_const, ← integral_const_mul]
  --> ⊢ … = ∑ x ∈ angs L, ∫ (a : ℝ), 4 * π / (2 * ↑x.1 + 1) * Ga b.1 b.2 d.1 d.2 x.1 x.2 * (K x.1 r a * (B a * D a) * Y x.1 x.2 v) ∂mur
  rw [← integral_finsetSum _ fun k _ => (((H.kb _).int (hB.mul hD.sl) hr).mul_const _).const_mul _]
  --> ⊢ … = ∫ (a : ℝ), ∑ i ∈ angs L, 4 * π / (2 * ↑i.1 + 1) * Ga b.1 b.2 d.1 d.2 i.1 i.2 * (K i.1 r a * (B a * D a) * Y i.1 i.2 v) ∂mur
  refine integral_congr_ae ?_
  --> ⊢ (fun r_1 => …) =ᵐ[mur] fun a => …
  filter_upwards [ae_mur, ne_mur r] with t ht hne
  --> t : ℝ;  ht : 0 < t;  hne : t ≠ r
  --> ⊢ ∫ (ω : Space), orb B b (t • ω) * orb D d (t • ω) * w (r • v - t • ω) ∂solidAngle = ∑ i ∈ angs L, … * (K i.1 r t * (B t * D t) * Y i.1 i.2 v)
  obtain ⟨C, hC⟩ := H.bd r t hr ht hne
  --> C : ℝ;  hC : ∀ (v ω : Space), ‖v‖ = 1 → ‖ω‖ = 1 → ‖w (r • v - t • ω)‖ ≤ C
  rw [solidAngle_congr (g := fun ω => B t * D t * (Y b.1 b.2 ω * Y d.1 d.2 ω * w (r • v - t • ω)))
    fun ω h => by simp only [orb_smul _ _ ht h]; ring, integral_const_mul, int_YY hb hd h, mul_sum]
  --> ⊢ ∑ i ∈ angs L, B t * D t * (Ga b.1 b.2 d.1 d.2 i.1 i.2 * ∫ (ω : Space), Y i.1 i.2 ω * w (r • v - t • ω) ∂solidAngle) = …
  · exact sum_congr rfl fun k hk => by rw [H.lap r t v k hr ht hne hv (mem_orbs.1 hk).2]; /-> k : Ix;  hk : k ∈ angs L  ⊢ B t * D t * (Ga b.1 b.2 d.1 d.2 k.1 k.2 * (4 * π / (2 * ↑k.1 + 1) * Y k.1 k.2 v * K k.1 r t)) = 4 * π / (2 * ↑k.1 + 1) * Ga b.1 b.2 d.1 d.2 k.1 k.2 * (K k.1 r t * (B t * D t) * Y k.1 k.2 v) -/ ring
  --> ⊢ ∀ (l i : ℕ), Integrable (fun ω => Y l i ω * w (r • v - t • ω)) solidAngle
  · exact fun l i => (integrable_solidAngle (Y_cont l i)).mul_bdd (c := C) (H.meas.comp (by fun_prop)).aestronglyMeasurable
      (Sphere.ae_norm.mono fun ω h => hC v ω hv h)

def Ang (a b c d : Ix) (k : ℕ) : ℝ :=
  4 * π / (2 * k + 1) * ∑ u ∈ range (2 * k + 1), Ga a.1 a.2 c.1 c.2 k u * Ga b.1 b.2 d.1 d.2 k u
lemma Ang_swap (a b c d k) : Ang a b c d k = Ang b a d c k := by simp only [Ang, mul_comm]
lemma Ang_zero {k : ℕ} (ha : Ok a) (hc : Ok c) (h : a.1 + c.1 < k ∨ k + c.1 < a.1 ∨ k + a.1 < c.1) : Ang a b c d k = 0 := by
  refine mul_eq_zero_of_right _ (sum_eq_zero fun u hu => mul_eq_zero_of_left ?_ _)
  --> u : ℕ;  hu : u ∈ range (2 * k + 1)  ⊢ Ga a.1 a.2 c.1 c.2 k u = 0
  rw [mem_range] at hu
  --> hu : u < 2 * k + 1
  obtain h | h | h := h
  --> h : a.1 + c.1 < k
  · exact Ga_zero ha hc hu h
  --> h : k + c.1 < a.1
  · rw [Ga_comm, Ga_comm', Ga_zero hc hu ha (by omega)]
  --> h : k + a.1 < c.1
  · rw [Ga_comm', Ga_zero ha hu hc (by omega)]
lemma Ang_zero' {k : ℕ} (hb : Ok b) (hd : Ok d) (h : b.1 + d.1 < k ∨ k + d.1 < b.1 ∨ k + b.1 < d.1) : Ang a b c d k = 0 := by
  rw [Ang_swap, Ang_zero hb hd h]
def src (w f g h : Space → ℝ) (x : Space) : ℝ := g x * pot w (fun y => f y * h y) x
lemma LapK.rapid_src (H : LapK w K) {f g h : Space → ℝ} (hf : Rapid f) (hg : Rapid g) (hh : Rapid h) : Rapid (src w f g h) :=
  hg.mul_slow (slow_pot H.meas H.weight (by fun_prop))
def rsrc (K : ℝ → ℝ → ℝ) (B C D : ℝ → ℝ) (r : ℝ) : ℝ := C r * Pot K (fun t => B t * D t) r
lemma KB.rsrc {K} (hK : KB K) (hB : RF B) (hC : RF C) (hD : RF D) : RF (rsrc K B C D) := hC.mul (hK.sl (hB.mul hD.sl))
lemma ip_rsrc (K A B C D) : ip (rsrc K B C D) A = Sl K (fun r => A r * C r) fun r => B r * D r :=
  mur_congr fun r _ => by simp only [rsrc]; /-> ⊢ C r * Pot K (fun t => B t * D t) r * A r = A r * C r * Pot K (fun t => B t * D t) r -/ ring

lemma LapK.src_eq (H : LapK w K) (hB : RF B) (hC : RF C) (hD : RF D) (hb : Ok b) (hc : Ok c) (hd : Ok d)
    (h : b.1 + d.1 < L) (h' : L + c.1 ≤ L') (hu : Rapid u) :
    ov (src w (orb B b) (orb C c) (orb D d)) u =
      ∑ a ∈ angs L', ∑ k ∈ range L, Ang a b c d k * ip (rsrc (K k) B C D) (pw a u) := by
  have hP (k : ℕ) := (H.kb k).sl (hB.mul hD.sl)
  --> hP : ∀ (k : ℕ), SL (Pot (K k) fun r => B r * D r)
  calc _ = ov (fun x => ∑ k ∈ angs L, 4 * π / (2 * k.1 + 1) * Ga b.1 b.2 d.1 d.2 k.1 k.2 *
        (orb C c x * orb (Pot (K k.1) fun t => B t * D t) k x)) u := by
        refine integral_congr_ae ((Measure.ae_ne volume 0).mono fun x hx => ?_)
        --> x : Space;  hx : x ≠ 0
        --> ⊢ (fun x => src w (orb B b) (orb C c) (orb D d) x * u x) x = (fun x => … x * u x) x
        simp only [src, H.pot_eq hB hD hb hd h hx, mul_sum, mul_left_comm (orb C c x)]
    _ = _ := by
      rw [ov_sum _ _ (fun k : Ix => (hC.rapid c).mul_slow ((hP k.1).slow k)) hu, sum_orbs, sum_comm (s := angs L')]
      --> ⊢ ∑ s ∈ range L, ∑ i ∈ range (2 * s + 1), 4 * π / (2 * ↑(s, i).1 + 1) * Ga b.1 b.2 d.1 d.2 (s, i).1 (s, i).2 * ov (fun x => orb C c x * orb (Pot (K (s, i).1) fun r => B r * D r) (s, i) x) u = ∑ y ∈ range L, ∑ x ∈ angs L', Ang x b c d y * ip (rsrc (K y) B C D) (pw x u)
      refine sum_congr rfl fun k hk => ?_
      --> k : ℕ;  hk : k ∈ range L
      --> ⊢ ∑ i ∈ range (2 * k + 1), 4 * π / (2 * ↑(k, i).1 + 1) * Ga b.1 b.2 d.1 d.2 (k, i).1 (k, i).2 * ov (fun x => orb C c x * orb (Pot (K (k, i).1) fun r => B r * D r) (k, i) x) u = ∑ x ∈ angs L', Ang x b c d k * ip (rsrc (K k) B C D) (pw x u)
      simp only [Ang, mul_sum, sum_mul]
      --> ⊢ ∑ x ∈ range (2 * k + 1), 4 * π / (2 * ↑k + 1) * Ga b.1 b.2 d.1 d.2 k x * ov (fun x_1 => orb C c x_1 * orb (Pot (K k) fun r => B r * D r) (k, x) x_1) u = ∑ x ∈ angs L', ∑ i ∈ range (2 * k + 1), 4 * π / (2 * ↑k + 1) * (Ga x.1 x.2 c.1 c.2 k i * Ga b.1 b.2 d.1 d.2 k i) * ip (rsrc (K k) B C D) (pw x u)
      rw [sum_comm]
      --> ⊢ … = ∑ y ∈ range (2 * k + 1), ∑ x ∈ angs L', 4 * π / (2 * ↑k + 1) * (Ga x.1 x.2 c.1 c.2 k y * Ga b.1 b.2 d.1 d.2 k y) * ip (rsrc (K k) B C D) (pw x u)
      refine sum_congr rfl fun i hi => ?_
      --> i : ℕ;  hi : i ∈ range (2 * k + 1)
      --> ⊢ 4 * π / (2 * ↑k + 1) * Ga b.1 b.2 d.1 d.2 k i * ov (fun x => orb C c x * orb (Pot (K k) fun r => B r * D r) (k, i) x) u = ∑ x ∈ angs L', 4 * π / (2 * ↑k + 1) * (Ga x.1 x.2 c.1 c.2 k i * Ga b.1 b.2 d.1 d.2 k i) * ip (rsrc (K k) B C D) (pw x u)
      rw [mem_range] at hi hk
      --> hk : k < L;  hi : i < 2 * k + 1
      rw [ov_orb_mul (L := L') (b := (k, i)) hC (hP _) hu hc hi (by simp only; omega), mul_sum]
      --> ⊢ ∑ i_1 ∈ angs L', … * (Ga c.1 c.2 (k, i).1 (k, i).2 i_1.1 i_1.2 * ip (fun r => C r * Pot (K k) (fun r => B r * D r) r) (pw i_1 u)) = …
      refine sum_congr rfl fun a _ => ?_
      --> a : Ix;  x✝ : a ∈ angs L'
      --> ⊢ … * (Ga c.1 c.2 (k, i).1 (k, i).2 a.1 a.2 * ip … (pw a u)) = 4 * π / (2 * ↑k + 1) * (Ga a.1 a.2 c.1 c.2 k i * Ga b.1 b.2 d.1 d.2 k i) * ip (rsrc (K k) B C D) (pw a u)
      rw [Ga_comm a.1, Ga_comm' c.1 c.2 a.1]; unfold rsrc; /-> ⊢ … = 4 * π / (2 * ↑k + 1) * (Ga c.1 c.2 k i a.1 a.2 * Ga b.1 b.2 d.1 d.2 k i) * ip (fun r => C r * Pot (K k) (fun t => B t * D t) r) (pw a u) -/ ring

lemma LapK.slater (H : LapK w K) (hA : RF A) (hB : RF B) (hC : RF C) (hD : RF D) (ha : Ok a) (hb : Ok b) (hc : Ok c) (hd : Ok d)
    (h : b.1 + d.1 < L) : ov (src w (orb B b) (orb C c) (orb D d)) (orb A a) =
      ∑ k ∈ range L, Ang a b c d k * Sl (K k) (fun r => A r * C r) fun r => B r * D r := by
  rw [H.src_eq (L' := L + c.1 + a.1) hB hC hD hb hc hd h (by omega) (hA.rapid a), sum_eq_single_of_mem a (mem_orbs.2 ⟨by omega, ha⟩)]
  --> ⊢ ∑ k ∈ range L, Ang a b c d k * ip (rsrc (K k) B C D) (pw a (orb A a)) = …
  · simp only [ip_pw_orb _ _ ha ha, if_true]; /-> ⊢ ∑ x ∈ range L, Ang a b c d x * ip (rsrc (K x) B C D) A = … -/ simp only [ip_rsrc]
  --> ⊢ ∀ b_1 ∈ orbs (L + c.1 + a.1) fun l => l, b_1 ≠ a → ∑ k ∈ range L, Ang b_1 b c d k * ip (rsrc (K k) B C D) (pw b_1 (orb A a)) = 0
  · intro p hp hne
    --> p : Ix;  hp : p ∈ orbs (L + c.1 + a.1) fun l => l;  hne : p ≠ a
    --> ⊢ ∑ k ∈ range L, Ang p b c d k * ip (rsrc (K k) B C D) (pw p (orb A a)) = 0
    simp [ip_pw_orb _ _ (mem_orbs.1 hp).2 ha, hne]

lemma int_two {F : Config 2 → ℝ} (h : Integrable F) :
    Integrable (fun p : Space × Space => F ![p.1, p.2]) (volume.prod volume) ∧ ∫ y, F y = ∫ x, ∫ y, F ![x, y] := by
  have m := (volume_preserving_finTwoArrow Space).symm
  --> m : MeasurePreserving (⇑MeasurableEquiv.finTwoArrow.symm) volume volume
  have i : Integrable (fun p : Space × Space => F ![p.1, p.2]) (volume.prod volume) :=
    (m.integrable_comp_emb (MeasurableEquiv.measurableEmbedding _)).2 h
  exact ⟨i, (m.integral_comp' F).symm.trans (integral_prod _ i)⟩
def ten (f g : Space → ℝ) (y : Config 2) : ℝ := f (y 0) * g (y 1)
lemma rapid_ten {f g : Space → ℝ} (hf : Rapid f) (hg : Rapid g) : Rapid (ten f g) := hf.pair hg
lemma LapK.w2 (H : LapK w K) : Weight fun y : Config 2 => w (y 0 - y 1) := H.weight.comp (Onto.pair 0 1)
lemma LapK.two (H : LapK w K) {e f g h : Space → ℝ} (he : Rapid e) (hf : Rapid f) (hg : Rapid g) (hh : Rapid h) :
    ∫ y : Config 2, w (y 0 - y 1) * (ten e f y * ten g h y) = ov (src w f g h) e := by
  rw [(int_two (H.w2.mul_rapid ((rapid_ten he hf).mul_slow (rapid_ten hg hh).slow)).integrable).2]
  --> ⊢ ∫ (x : Space) (y : Space), w (![x, y] 0 - ![x, y] 1) * (ten e f ![x, y] * ten g h ![x, y]) = ov (src w f g h) e
  simp only [ov, src, pot, ← integral_const_mul, ← integral_mul_const]
  --> ⊢ … = ∫ (x : Space) (a : Space), g x * (f a * h a * w (x - a)) * e x
  congr! 4; simp [ten]; /-> x✝¹ x✝ : Space  ⊢ w (x✝¹ - x✝) * (e x✝¹ * f x✝ * (g x✝¹ * h x✝)) = g x✝¹ * (f x✝ * h x✝ * w (x✝¹ - x✝)) * e x✝¹ -/ ring
end Ni
end
end

-- Module Poly
section
noncomputable section
namespace Ni
open QM Real Finset Filter Topology Numerics

variable {ι : Type*} {f g : ℝ → ℝ} {v w : ℝ}

theorem sum_cut {M : Type*} [AddCommMonoid M] {n m : ℕ} (h : n ≤ m) {F : ℕ → M} (hF : ∀ i < m, n ≤ i → F i = 0) :
    ∑ i ∈ range m, F i = ∑ i ∈ range n, F i :=
  (sum_subset (range_mono h) fun i h1 h2 => hF i (by simpa using h1) (by simpa using h2)).symm

theorem sum_lt {n m : ℕ} (h : n ≤ m) (F : ℕ → ℝ) :
    ∑ i ∈ range m, (if i < n then F i else 0) = ∑ i ∈ range n, F i := by
  rw [sum_cut h fun i _ h => if_neg (by omega)]
  exact sum_congr rfl fun i h => if_pos (by simpa using h)

def mo (n : ℕ) (a r : ℝ) : ℝ := r ^ n * exp (-a * r)
def PE (n : ℕ) (c : ℕ → ℝ) (a r : ℝ) : ℝ := ∑ i ∈ range n, c i * mo i a r

theorem RF.mo (n : ℕ) {a : ℝ} (h : 0 < a) : RF (mo n a) := RF.mul' (SL.id.pow n) (RF.exp h)
theorem RF.PE (n c) {a : ℝ} (h : 0 < a) : RF (PE n c a) := RF.sum _ fun i => (RF.mo i h).cmul _
theorem h90 : (0 : ℝ) < 90 := by norm_num
theorem h45 : (0 : ℝ) < 45 := by norm_num

theorem mo_mul (n m : ℕ) (a b r : ℝ) : mo n a r * mo m b r = mo (n + m) (a + b) r := by
  simp only [mo]; rw [show -(a + b) * r = -a * r + -b * r by ring, exp_add]; ring

theorem mo_cont (n a) : Continuous (mo n a) := by unfold mo; fun_prop

theorem int_mo (n : ℕ) {a : ℝ} (h : 0 < a) : ∫ r in Set.Ioi 0, mo n a r = n.factorial / a ^ (n + 1) := by
  have := integral_rpow_mul_exp_neg_mul_Ioi (a := n + 1) (by positivity) h
  --> this : ∫ (t : ℝ) in Set.Ioi 0, t ^ (↑n + 1 - 1) * rexp (-(a * t)) = (1 / a) ^ (↑n + 1) * Gamma (↑n + 1)
  rw [Gamma_nat_eq_factorial, add_sub_cancel_right, ← Nat.cast_succ] at this
  --> this : ∫ (t : ℝ) in Set.Ioi 0, t ^ ↑n * rexp (-(a * t)) = (1 / a) ^ ↑n.succ * ↑n.factorial
  simp only [rpow_natCast] at this
  --> this : ∫ (t : ℝ) in Set.Ioi 0, t ^ n * rexp (-(a * t)) = (1 / a) ^ n.succ * ↑n.factorial
  simp only [mo, neg_mul, this, one_div, inv_pow]; /-> ⊢ (a ^ n.succ)⁻¹ * ↑n.factorial = ↑n.factorial / a ^ (n + 1) -/ field_simp

def cnv (n m : ℕ) (c d : ℕ → ℝ) (i : ℕ) : ℝ :=
  ∑ j ∈ range (min n (i + 1) - (i + 1 - m)), c (i + 1 - m + j) * d (i - (i + 1 - m + j))

theorem sum_cnv (n m c d) (F : ℕ → ℝ) :
    ∑ i ∈ range (n + m), cnv n m c d i * F i = ∑ a ∈ range n, ∑ b ∈ range m, c a * d b * F (a + b) := by
  simp only [cnv, sum_mul]
  --> ⊢ ∑ i ∈ range (n + m), ∑ i_1 ∈ range (min n (i + 1) - (i + 1 - m)), c (i + 1 - m + i_1) * d (i - (i + 1 - m + i_1)) * F i = …
  rw [sum_sigma', sum_sigma']
  --> ⊢ ∑ x ∈ (range (n + m)).sigma fun i => range (min n (i + 1) - (i + 1 - m)), c (x.fst + 1 - m + x.snd) * d (x.fst - (x.fst + 1 - m + x.snd)) * F x.fst = ∑ x ∈ (range n).sigma fun a => range m, c x.fst * d x.snd * F (x.fst + x.snd)
  refine sum_nbij' (fun x => ⟨x.1 + 1 - m + x.2, x.1 - (x.1 + 1 - m + x.2)⟩)
    (fun x => ⟨x.1 + x.2, x.1 - (x.1 + x.2 + 1 - m)⟩) ?_ ?_ ?_ ?_ ?_ <;> rintro ⟨a, b⟩ h <;>
    simp only [mem_sigma, mem_range, Sigma.mk.injEq, heq_eq_eq] at h ⊢
  --> a b : ℕ;  h : a < n + m ∧ b < min n (a + 1) - (a + 1 - m)
  --> ⊢ a + 1 - m + b < n ∧ a - (a + 1 - m + b) < m
  any_goals omega
  --> a b : ℕ;  h : a < n + m ∧ b < min n (a + 1) - (a + 1 - m)
  --> ⊢ c (a + 1 - m + b) * d (a - (a + 1 - m + b)) * F a = c (a + 1 - m + b) * d (a - (a + 1 - m + b)) * F (a + 1 - m + b + (a - (a + 1 - m + b)))
  congr 2; /-> ⊢ a = a + 1 - m + b + (a - (a + 1 - m + b)) -/ omega

theorem PE_mul (n m c d) (a b r : ℝ) : PE n c a r * PE m d b r = PE (n + m) (cnv n m c d) (a + b) r := by
  simp only [PE]; rw [sum_cnv, sum_mul_sum]
  --> ⊢ ∑ i ∈ range n, ∑ j ∈ range m, c i * mo i a r * (d j * mo j b r) = ∑ a_1 ∈ range n, ∑ b_1 ∈ range m, c a_1 * d b_1 * mo (a_1 + b_1) (a + b) r
  exact sum_congr rfl fun _ _ => sum_congr rfl fun _ _ => by rw [← mo_mul]; /-> x✝² : x✝³ ∈ range n;  x✝ : x✝¹ ∈ range m  ⊢ c x✝³ * mo x✝³ a r * (d x✝¹ * mo x✝¹ b r) = c x✝³ * d x✝¹ * (mo x✝³ a r * mo x✝¹ b r) -/ ring

theorem PE_mul45 (n m c d) (r : ℝ) : PE n c 45 r * PE m d 45 r = PE (n + m) (cnv n m c d) 90 r := by
  rw [PE_mul]; /-> ⊢ PE (n + m) (cnv n m c d) (45 + 45) r = PE (n + m) (cnv n m c d) 90 r -/ norm_num

theorem PE_cut {n m : ℕ} (h : n ≤ m) {c : ℕ → ℝ} (hc : ∀ i < m, n ≤ i → c i = 0) (a) : PE m c a = PE n c a :=
  funext fun r => sum_cut h fun i h1 h2 => by rw [hc i h1 h2, zero_mul]

def HasFP (f : ℝ → ℝ) (v : ℝ) : Prop := ∃ (p : Polynomial ℝ) (g : ℝ → ℝ), IntegrableOn g (Set.Ioi 0) ∧
  ∫ r in Set.Ioi 0, g r = v ∧ ∀ r > 0, f r = g r + exp (-90 * r) * p.eval r⁻¹ / r

theorem HasFP.congr (h : HasFP f v) (e : ∀ r > 0, g r = f r) : HasFP g v := by
  obtain ⟨p, u, a, b, c⟩ := h
  --> p : Polynomial ℝ;  u : ℝ → ℝ;  a : IntegrableOn u (Set.Ioi 0) volume
  --> b : ∫ (r : ℝ) in Set.Ioi 0, u r = v
  --> c : ∀ r > 0, f r = u r + rexp (-90 * r) * Polynomial.eval r⁻¹ p / r
  exact ⟨p, u, a, b, fun r hr => (e r hr).trans (c r hr)⟩

theorem HasFP.add (h : HasFP f v) (h' : HasFP g w) : HasFP (fun r => f r + g r) (v + w) := by
  obtain ⟨p, u, a, rfl, c⟩ := h
  --> p : Polynomial ℝ;  u : ℝ → ℝ;  a : IntegrableOn u (Set.Ioi 0) volume
  --> c : ∀ r > 0, f r = u r + rexp (-90 * r) * Polynomial.eval r⁻¹ p / r
  --> ⊢ HasFP (fun r => f r + g r) ((∫ (r : ℝ) in Set.Ioi 0, u r) + w)
  obtain ⟨p', u', a', rfl, c'⟩ := h'
  --> p' : Polynomial ℝ;  u' : ℝ → ℝ;  a' : IntegrableOn u' (Set.Ioi 0) volume
  --> c' : ∀ r > 0, g r = u' r + rexp (-90 * r) * Polynomial.eval r⁻¹ p' / r
  --> ⊢ HasFP (fun r => f r + g r) ((∫ (r : ℝ) in Set.Ioi 0, u r) + ∫ (r : ℝ) in Set.Ioi 0, u' r)
  exact ⟨p + p', fun r => u r + u' r, a.add a', integral_add a a', fun r hr => by
    --> r : ℝ;  hr : r > 0
    --> ⊢ (fun r => f r + g r) r = (fun r => u r + u' r) r + rexp (-90 * r) * Polynomial.eval r⁻¹ (p + p') / r
    simp only [c r hr, c' r hr, Polynomial.eval_add]; /-> ⊢ u r + rexp (-90 * r) * Polynomial.eval r⁻¹ p / r + (u' r + rexp (-90 * r) * Polynomial.eval r⁻¹ p' / r) = u r + u' r + rexp (-90 * r) * (Polynomial.eval r⁻¹ p + Polynomial.eval r⁻¹ p') / r -/ ring⟩

theorem HasFP.cmul (h : HasFP f v) (k : ℝ) : HasFP (fun r => k * f r) (k * v) := by
  obtain ⟨p, u, a, rfl, c⟩ := h
  --> p : Polynomial ℝ;  u : ℝ → ℝ;  a : IntegrableOn u (Set.Ioi 0) volume
  --> c : ∀ r > 0, f r = u r + rexp (-90 * r) * Polynomial.eval r⁻¹ p / r
  --> ⊢ HasFP (fun r => k * f r) (k * ∫ (r : ℝ) in Set.Ioi 0, u r)
  exact ⟨.C k * p, fun r => k * u r, a.const_mul k, integral_const_mul _ _, fun r hr => by
    --> r : ℝ;  hr : r > 0
    --> ⊢ (fun r => k * f r) r = (fun r => k * u r) r + rexp (-90 * r) * Polynomial.eval r⁻¹ (Polynomial.C k * p) / r
    simp only [c r hr, Polynomial.eval_mul, Polynomial.eval_C]; /-> ⊢ k * (u r + rexp (-90 * r) * Polynomial.eval r⁻¹ p / r) = k * u r + rexp (-90 * r) * (k * Polynomial.eval r⁻¹ p) / r -/ ring⟩

theorem HasFP.sub (h : HasFP f v) (h' : HasFP g w) : HasFP (fun r => f r - g r) (v - w) := by
  simpa [sub_eq_add_neg] using h.add (h'.cmul (-1))

theorem HasFP.sum (s : Finset ι) {F : ι → ℝ → ℝ} {V : ι → ℝ} (h : ∀ i ∈ s, HasFP (F i) (V i)) :
    HasFP (fun r => ∑ i ∈ s, F i r) (∑ i ∈ s, V i) := by
  classical
  induction s using Finset.induction_on with
  --> h : ∀ i ∈ ∅, HasFP (F i) (V i)  ⊢ HasFP (fun r => ∑ i ∈ ∅, F i r) (∑ i ∈ ∅, V i)
  | empty => exact ⟨0, fun _ => 0, by simp, by simp, by simp⟩
  | insert a s ha ih =>
    --> a : ι;  ha : a ∉ s
    --> ih : (∀ i ∈ s, HasFP (F i) (V i)) → HasFP (fun r => ∑ i ∈ s, F i r) (∑ i ∈ s, V i)
    --> h : ∀ i ∈ insert a s, HasFP (F i) (V i)
    --> ⊢ HasFP (fun r => ∑ i ∈ insert a s, F i r) (∑ i ∈ insert a s, V i)
    simp only [sum_insert ha]
    --> ⊢ HasFP (fun r => F a r + ∑ i ∈ s, F i r) (V a + ∑ i ∈ s, V i)
    exact (h a (by simp)).add (ih fun i hi => h i (by simp [hi]))

theorem HasFP.eq (h : HasFP f v) (hf : IntegrableOn f (Set.Ioi 0)) : ∫ r in Set.Ioi 0, f r = v := by
  obtain ⟨p, u, a, rfl, c⟩ := h
  --> p : Polynomial ℝ;  u : ℝ → ℝ;  a : IntegrableOn u (Set.Ioi 0) volume
  --> c : ∀ r > 0, f r = u r + rexp (-90 * r) * Polynomial.eval r⁻¹ p / r
  --> ⊢ ∫ (r : ℝ) in Set.Ioi 0, f r = ∫ (r : ℝ) in Set.Ioi 0, u r
  suffices p = 0 from setIntegral_congr_fun measurableSet_Ioi fun r hr => by simp [c r hr, this]
  by_contra hp
  --> hp : ¬p = 0  ⊢ False
  have h1 : (fun x => (1 : Polynomial ℝ).eval x) =O[atTop] fun x => p.eval x :=
    Polynomial.isBigO_atTop_of_degree_le _ _ (by rw [Polynomial.degree_one]; /-> ⊢ 0 ≤ p.degree -/ exact Polynomial.zero_le_degree_iff.2 hp)
  obtain ⟨C, hC, h2⟩ := h1.exists_pos
  --> C : ℝ;  hC : C > 0
  --> h2 : Asymptotics.IsBigOWith C atTop (fun x => Polynomial.eval x 1) fun x => Polynomial.eval x p
  obtain ⟨e, he, h3⟩ := mem_nhdsGT_iff_exists_Ioo_subset.1 (tendsto_inv_nhdsGT_zero.eventually h2.bound)
  --> e : ℝ;  he : e ∈ Set.Ioi 0
  --> h3 : Set.Ioo 0 e ⊆ {x | (fun x => ‖Polynomial.eval x⁻¹ 1‖ ≤ C * ‖Polynomial.eval x⁻¹ p‖) x}
  have h4 : IntegrableOn (fun r => C * exp (90 * e) * ‖f r - u r‖) (Set.Ioo 0 e) :=
    IntegrableOn.mono_set ((hf.sub a).norm.const_mul _) Set.Ioo_subset_Ioi_self
  refine lt_irrefl (-1 : ℝ) ((intervalIntegral.integrableOn_Ioo_rpow_iff he).1 (h4.mono' (Measurable.aestronglyMeasurable (by fun_prop)) ?_))
  --> ⊢ ∀ᵐ (a : ℝ) ∂volume.restrict (Set.Ioo 0 e), ‖a ^ (-1)‖ ≤ C * rexp (90 * e) * ‖f a - u a‖
  filter_upwards [ae_restrict_mem measurableSet_Ioo] with r hr
  --> r : ℝ;  hr : r ∈ Set.Ioo 0 e  ⊢ ‖r ^ (-1)‖ ≤ C * rexp (90 * e) * ‖f r - u r‖
  have h5 : 1 ≤ C * |p.eval r⁻¹| := by simpa using h3 hr
  have h0 := hr.1
  --> h0 : 0 < r
  have h6 : 1 ≤ exp (90 * e) * exp (-90 * r) := by rw [← exp_add]; /-> ⊢ 1 ≤ rexp (90 * e + -90 * r) -/ exact one_le_exp (by linarith [hr.2])
  simp only [c r hr.1, add_sub_cancel_left, rpow_neg_one, norm_eq_abs, abs_div, abs_mul, abs_exp, abs_inv, abs_of_pos h0]
  --> ⊢ r⁻¹ ≤ C * rexp (90 * e) * (rexp (-90 * r) * |Polynomial.eval r⁻¹ p| / r)
  calc r⁻¹ = 1 * 1 / r := by simp
    _ ≤ C * |p.eval r⁻¹| * (exp (90 * e) * exp (-90 * r)) / r := by gcongr
    _ = _ := by ring

def rem (b : ℝ) (n : ℕ) (r : ℝ) : ℝ := exp (-b * r) - ∑ j ∈ range n, (-b) ^ j / j.factorial * r ^ j

theorem d_exp (a r : ℝ) : HasDerivAt (fun r => exp (a * r)) (a * exp (a * r)) r := by
  simpa [mul_comm] using ((hasDerivAt_id r).const_mul a).exp

theorem d_tay (b : ℝ) (n : ℕ) (r : ℝ) : HasDerivAt (fun r => ∑ j ∈ range (n + 1), b ^ j / j.factorial * r ^ j)
    (b * ∑ j ∈ range n, b ^ j / j.factorial * r ^ j) r := by
  refine (HasDerivAt.fun_sum fun j _ => (hasDerivAt_pow j r).const_mul _).congr_deriv ?_
  --> ⊢ ∑ i ∈ range (n + 1), b ^ i / ↑i.factorial * (↑i * r ^ (i - 1)) = b * …
  rw [sum_range_succ', mul_sum]
  --> ⊢ ∑ k ∈ range n, b ^ (k + 1) / ↑(k + 1).factorial * (↑(k + 1) * r ^ (k + 1 - 1)) + b ^ 0 / ↑(Nat.factorial 0) * (↑0 * r ^ (0 - 1)) = ∑ i ∈ range n, b * (b ^ i / ↑i.factorial * r ^ i)
  simp only [Nat.cast_zero, zero_mul, mul_zero, add_zero]
  --> ⊢ ∑ k ∈ range n, b ^ (k + 1) / ↑(k + 1).factorial * (↑(k + 1) * r ^ (k + 1 - 1)) = ∑ i ∈ range n, b * (b ^ i / ↑i.factorial * r ^ i)
  refine sum_congr rfl fun j _ => ?_
  --> j : ℕ;  x✝ : j ∈ range n
  --> ⊢ b ^ (j + 1) / ↑(j + 1).factorial * (↑(j + 1) * r ^ (j + 1 - 1)) = b * (b ^ j / ↑j.factorial * r ^ j)
  simp only [Nat.factorial_succ, Nat.add_sub_cancel]; push_cast; field_simp; /-> ⊢ b ^ (j + 1) * r ^ j = r ^ j * b * b ^ j -/ ring

theorem d_rem (b n r) : HasDerivAt (rem b (n + 1)) (-b * rem b n r) r :=
  ((d_exp (-b) r).fun_sub (d_tay (-b) n r)).congr_deriv (by rw [rem]; /-> ⊢ -b * rexp (-b * r) - -b * ∑ j ∈ range n, (-b) ^ j / ↑j.factorial * r ^ j = -b * (rexp (-b * r) - ∑ j ∈ range n, (-b) ^ j / ↑j.factorial * r ^ j) -/ ring)

theorem rem_le {b : ℝ} (hb : 0 ≤ b) (n : ℕ) : ∀ r ≥ 0, |rem b n r| ≤ (b * r) ^ n := by
  induction n with
  --> ⊢ ∀ r ≥ 0, |rem b 0 r| ≤ (b * r) ^ 0
  | zero => intro r hr; simp [rem]; /-> r : ℝ;  hr : r ≥ 0  ⊢ 0 ≤ b * r -/ positivity
  | succ n ih =>
    --> ih : ∀ r ≥ 0, |rem b n r| ≤ (b * r) ^ n  ⊢ ∀ r ≥ 0, |rem b (n + 1) r| ≤ (b * r) ^ (n + 1)
    intro r hr
    --> r : ℝ;  hr : r ≥ 0
    have := norm_image_sub_le_of_norm_deriv_le_segment' (a := 0) (b := r) (C := b * (b * r) ^ n)
      (fun x _ => (d_rem b n x).hasDerivWithinAt) (fun x hx => by
        --> x : ℝ;  hx : x ∈ Set.Ico 0 r  ⊢ ‖-b * rem b n x‖ ≤ b * (b * r) ^ n
        rw [norm_mul, norm_neg, norm_of_nonneg hb]
        --> ⊢ b * ‖rem b n x‖ ≤ b * (b * r) ^ n
        have := hx.1
        --> this : 0 ≤ x
        gcongr; refine (ih x hx.1).trans ?_; gcongr; exact hx.2.le) r ⟨hr, le_rfl⟩
    --> this : ‖rem b (n + 1) r - rem b (n + 1) 0‖ ≤ b * (b * r) ^ n * (r - 0)
    rw [show rem b (n + 1) 0 = 0 by simp [rem, sum_range_succ'], sub_zero] at this
    --> this : ‖rem b (n + 1) r‖ ≤ b * (b * r) ^ n * (r - 0)
    exact this.trans_eq (by ring)

def gR (b : ℝ) (n : ℕ) (r : ℝ) : ℝ := exp (-90 * r) * rem b n r / r ^ n

theorem RF.gR {b : ℝ} (hb : 0 ≤ b) (n : ℕ) : RF (gR b n) := by
  have : SL fun r => rem b n r / r ^ n := ⟨by unfold rem; fun_prop, b ^ n, 0, by positivity, fun r hr => by
    --> r : ℝ;  hr : r > 0  ⊢ |rem b n r / r ^ n| ≤ b ^ n * (1 + r) ^ 0
    rw [abs_div, abs_of_pos (pow_pos hr n), div_le_iff₀ (pow_pos hr n)]
    --> ⊢ |rem b n r| ≤ b ^ n * (1 + r) ^ 0 * r ^ n
    exact (rem_le hb n r hr.le).trans_eq (by ring)⟩
  unfold Ni.gR; simp only [mul_div_assoc]
  --> ⊢ RF fun r => rexp (-90 * r) * (rem b n r / r ^ n)
  exact (RF.exp h90).mul this

theorem RF.lim (hf : RF f) : Tendsto f atTop (𝓝 0) := by
  obtain ⟨C, h⟩ := hf.decay 1
  --> C : ℝ;  h : ∀ r > 0, (1 + r) ^ 1 * |f r| ≤ C
  refine squeeze_zero_norm' ?_ (tendsto_id.const_div_atTop C)
  --> ⊢ ∀ᶠ (n : ℝ) in atTop, ‖f n‖ ≤ C / id n
  filter_upwards [eventually_gt_atTop 0] with r hr
  --> r : ℝ;  hr : 0 < r  ⊢ ‖f r‖ ≤ C / id r
  rw [id, le_div_iff₀ hr, norm_eq_abs]; /-> ⊢ |f r| * r ≤ C -/ nlinarith [h r hr, abs_nonneg (f r)]

theorem int_gR (e n : ℕ) : ∫ r in Set.Ioi 0, gR (90 * e) (n + 1) r = fpJ e n := by
  have hb : (0 : ℝ) ≤ 90 * e := by positivity
  have I n := (RF.gR hb n).intOn
  --> I : ∀ (n : ℕ), IntegrableOn (gR (90 * ↑e) n) (Set.Ioi 0) volume
  induction n with
  | zero =>
    --> ⊢ ∫ (r : ℝ) in Set.Ioi 0, gR (90 * ↑e) (0 + 1) r = fpJ e 0
    have E : gR (90 * e) (0 + 1) = fun x => x⁻¹ • (exp (-(90 * (e + 1) * x)) - exp (-(90 * x))) := by
      ext x; rw [show -(90 * ((e : ℝ) + 1) * x) = -90 * x + -(90 * e) * x by ring, exp_add]
      --> x : ℝ  ⊢ gR (90 * ↑e) (0 + 1) x = x⁻¹ • (rexp (-90 * x) * rexp (-(90 * ↑e) * x) - rexp (-(90 * x)))
      simp [gR, rem]; /-> ⊢ rexp (-(90 * x)) * (rexp (-(90 * ↑e * x)) - 1) / x = x⁻¹ * (rexp (-(90 * x)) * rexp (-(90 * ↑e * x)) - rexp (-(90 * x))) -/ ring
    have := I (0 + 1)
    --> this : IntegrableOn (gR (90 * ↑e) (0 + 1)) (Set.Ioi 0) volume
    rw [E] at this ⊢
    --> this : IntegrableOn (fun x => x⁻¹ • (rexp (-(90 * (↑e + 1) * x)) - rexp (-(90 * x)))) (Set.Ioi 0) volume
    --> ⊢ ∫ (r : ℝ) in Set.Ioi 0, (fun x => x⁻¹ • (rexp (-(90 * (↑e + 1) * x)) - rexp (-(90 * x)))) r = fpJ e 0
    have hc : Continuous fun x : ℝ => exp (-x) := by fun_prop
    rw [Frullani.integral_Ioi_eq (f := fun x => exp (-x)) (hc.locallyIntegrable.locallyIntegrableOn _) (by positivity) h90
      ((hc.tendsto 0).mono_left nhdsWithin_le_nhds) tendsto_exp_neg_atTop_nhds_zero this, fpJ, if_pos rfl,
      show (90 : ℝ) / (90 * (e + 1)) = 1 / (e + 1) by field_simp]
    --> ⊢ log (1 / (↑e + 1)) • (rexp (-0) - 0) = log (1 / (↑e + 1))
    simp
  | succ n ih =>
    --> ih : ∫ (r : ℝ) in Set.Ioi 0, gR (90 * ↑e) (n + 1) r = fpJ e n
    --> ⊢ ∫ (r : ℝ) in Set.Ioi 0, gR (90 * ↑e) (n + 1 + 1) r = fpJ e (n + 1)
    set b : ℝ := 90 * e
    --> ⊢ ∫ (r : ℝ) in Set.Ioi 0, gR b (n + 1 + 1) r = fpJ e (n + 1)
    have E r (hr : 0 < r) : r * gR b (n + 2) r = exp (-90 * r) * rem b (n + 2) r / r ^ (n + 1) := by
      rw [gR]; field_simp; /-> ⊢ r * rem b (n + 2) r * r ^ (n + 1) = rem b (n + 2) r * r ^ (n + 2) -/ ring
    have I0 := ((RF.mo 0 h90).intOn).const_mul (90 * ((-b) ^ (n + 1) / (n + 1).factorial))
    --> I0 : Integrable (fun x => 90 * ((-b) ^ (n + 1) / ↑(n + 1).factorial) * mo 0 90 x) (volume.restrict (Set.Ioi 0))
    have I1 := (I (n + 1)).const_mul (90 + b)
    --> I1 : Integrable (fun x => (90 + b) * gR b (n + 1) x) (volume.restrict (Set.Ioi 0))
    have I2 := (I (n + 2)).const_mul (n + 1)
    --> I2 : Integrable (fun x => (↑n + 1) * gR b (n + 2) x) (volume.restrict (Set.Ioi 0))
    have := integral_Ioi_of_hasDerivAt_of_tendsto (a := 0) (f := fun r => r * gR b (n + 2) r) ?_ ?_
      ((I0.sub I1).sub I2) (RF.mul' SL.id (RF.gR hb _)).lim
    --> this : ∫ (x : ℝ) in Set.Ioi 0, (((fun x => 90 * ((-b) ^ (n + 1) / ↑(n + 1).factorial) * mo 0 90 x) - fun x => (90 + b) * gR b (n + 1) x) - fun x => (↑n + 1) * gR b (n + 2) x) x = 0 - 0 * gR b (n + 2) 0
    · rw [integral_sub' (I0.sub I1) I2, integral_sub' I0 I1] at this
      --> this : ((∫ (a : ℝ) in Set.Ioi 0, … * mo 0 90 a) - ∫ (a : ℝ) in Set.Ioi 0, (90 + b) * gR b (n + 1) a) - ∫ (a : ℝ) in Set.Ioi 0, (↑n + 1) * gR b (n + 2) a = 0 - 0 * gR b (n + 2) 0
      simp only [integral_const_mul, ih, int_mo 0 h90] at this
      --> this : … * (↑(Nat.factorial 0) / 90 ^ (0 + 1)) - (90 + b) * fpJ e n - (↑n + 1) * ∫ (a : ℝ) in Set.Ioi 0, gR b (n + 2) a = 0 - 0 * gR b (n + 2) 0
      rw [fpJ, if_neg (by omega), eq_div_iff (by positivity)]
      --> ⊢ (∫ (r : ℝ) in Set.Ioi 0, gR b (n + 1 + 1) r) * ↑(n + 1) = (-(90 * ↑e)) ^ (n + 1) / ↑(n + 1).factorial - 90 * (↑e + 1) * fpJ e (n + 1 - 1)
      simp only [Nat.add_sub_cancel, b] at this ⊢
      --> this : 90 * ((-(90 * ↑e)) ^ (n + 1) / ↑(n + 1).factorial) * (↑(Nat.factorial 0) / 90 ^ (0 + 1)) - (90 + 90 * ↑e) * fpJ e n - (↑n + 1) * ∫ (a : ℝ) in Set.Ioi 0, gR (90 * ↑e) (n + 2) a = 0 - 0 * gR (90 * ↑e) (n + 2) 0
      --> ⊢ (∫ (r : ℝ) in Set.Ioi 0, gR (90 * ↑e) (n + 1 + 1) r) * ↑(n + 1) = … - 90 * (↑e + 1) * fpJ e n
      norm_num at this ⊢; /-> this : … * (1 / 90) - (90 + 90 * ↑e) * fpJ e n - … = 0  ⊢ … * (↑n + 1) = … -/ linarith
    --> ⊢ ContinuousWithinAt (fun r => r * gR b (n + 2) r) (Set.Ici 0) 0
    · obtain ⟨C, h⟩ := (RF.gR hb (n + 2)).decay 0
      --> C : ℝ;  h : ∀ r > 0, (1 + r) ^ 0 * |gR b (n + 2) r| ≤ C
      rw [← continuousWithinAt_Ioi_iff_Ici, ContinuousWithinAt, zero_mul]
      --> ⊢ Tendsto (fun r => r * gR b (n + 2) r) (𝓝[>] 0) (𝓝 0)
      refine squeeze_zero_norm' (a := fun r => r * C) ?_ (((continuous_mul_const C).tendsto' 0 0 (by simp)).mono_left nhdsWithin_le_nhds)
      --> ⊢ ∀ᶠ (n_1 : ℝ) in 𝓝[>] 0, ‖n_1 * gR b (n + 2) n_1‖ ≤ n_1 * C
      filter_upwards [self_mem_nhdsWithin] with r (hr : 0 < r)
      --> r : ℝ;  hr : 0 < r  ⊢ ‖r * gR b (n + 2) r‖ ≤ r * C
      rw [norm_mul, norm_of_nonneg hr.le]; gcongr; /-> ⊢ ‖gR b (n + 2) r‖ ≤ C -/ simpa using h r hr
    --> ⊢ ∀ x ∈ Set.Ioi 0, HasDerivAt (fun r => r * gR b (n + 2) r) ((((fun x => 90 * ((-b) ^ (n + 1) / ↑(n + 1).factorial) * mo 0 90 x) - fun x => (90 + b) * gR b (n + 1) x) - fun x => (↑n + 1) * gR b (n + 2) x) x) x
    · intro r (hr : 0 < r)
      --> r : ℝ;  hr : 0 < r  ⊢ HasDerivAt (fun r => r * gR b (n + 2) r) (… r) r
      refine ((((d_exp (-90) r).fun_mul (d_rem b (n + 1) r)).fun_div (hasDerivAt_pow (n + 1) r) (by positivity)).congr_of_eventuallyEq
        ((lt_mem_nhds hr).mono E)).congr_deriv ?_
      --> ⊢ ((-90 * rexp (-90 * r) * rem b (n + 1 + 1) r + rexp (-90 * r) * (-b * rem b (n + 1) r)) * r ^ (n + 1) - rexp (-90 * r) * rem b (n + 1 + 1) r * (↑(n + 1) * r ^ (n + 1 - 1))) / (r ^ (n + 1)) ^ 2 = … r
      have : rem b (n + 2) r = rem b (n + 1) r - (-b) ^ (n + 1) / (n + 1).factorial * r ^ (n + 1) := by
        rw [rem, sum_range_succ, rem]; /-> ⊢ rexp (-b * r) - (∑ x ∈ range (n + 1), (-b) ^ x / ↑x.factorial * r ^ x + …) = rexp (-b * r) - ∑ j ∈ range (n + 1), (-b) ^ j / ↑j.factorial * r ^ j - (-b) ^ (n + 1) / ↑(n + 1).factorial * r ^ (n + 1) -/ ring
      simp only [Pi.sub_apply, gR, mo, this, Nat.add_sub_cancel]
      generalize (-b) ^ (n + 1) / (n + 1).factorial = z
      --> z : ℝ
      --> ⊢ ((-90 * rexp (-90 * r) * (rem b (n + 1) r - z * r ^ (n + 1)) + …) * r ^ (n + 1) - rexp (-90 * r) * (rem b (n + 1) r - z * r ^ (n + 1)) * (↑(n + 1) * r ^ n)) / (r ^ (n + 1)) ^ 2 = 90 * z * (r ^ 0 * rexp (-90 * r)) - (90 + b) * (rexp (-90 * r) * rem b (n + 1) r / r ^ (n + 1)) - (↑n + 1) * (rexp (-90 * r) * (rem b (n + 1) r - z * r ^ (n + 1)) / r ^ (n + 2))
      generalize exp (-90 * r) = y
      --> y : ℝ
      --> ⊢ ((-90 * y * (rem b (n + 1) r - z * r ^ (n + 1)) + y * (-b * rem b (n + 1) r)) * r ^ (n + 1) - y * (rem b (n + 1) r - z * r ^ (n + 1)) * (↑(n + 1) * r ^ n)) / (r ^ (n + 1)) ^ 2 = 90 * z * (r ^ 0 * y) - (90 + b) * (y * rem b (n + 1) r / r ^ (n + 1)) - (↑n + 1) * (y * (rem b (n + 1) r - z * r ^ (n + 1)) / r ^ (n + 2))
      push_cast; field_simp; /-> ⊢ y * (r ^ (n + 1) * (-(90 * (rem b (n + 1) r - z * r ^ (n + 1))) + -(rem b (n + 1) r * b)) - (rem b (n + 1) r - z * r ^ (n + 1)) * (↑n + 1) * r ^ n) * r ^ (n + 2) = y * r ^ (n + 1) * ((90 * z * r ^ (n + 1) - rem b (n + 1) r * (90 + b)) * r ^ (n + 2) - r ^ (n + 1) * (rem b (n + 1) r - z * r ^ (n + 1)) * (↑n + 1)) -/ ring

theorem fp_mo (e n : ℕ) {m : ℕ} (hm : m ≤ 140) :
    HasFP (fun r => r ^ n / r ^ m * exp (-90 * r) ^ (e + 1)) (fpF e (n + 140 - m)) := by
  have ha : (0 : ℝ) < 90 * (e + 1) := by positivity
  rw [fpF]; split_ifs with h
  --> h : 140 ≤ n + 140 - m
  --> ⊢ HasFP … (↑(n + 140 - m - 140).factorial / (90 * (↑e + 1)) ^ (n + 140 - m - 140 + 1))
  · obtain ⟨j, rfl⟩ : ∃ j, n = m + j := ⟨n - m, by omega⟩
    --> ⊢ HasFP (fun r => r ^ (m + j) / r ^ m * rexp (-90 * r) ^ (e + 1)) (↑(m + j + 140 - m - 140).factorial / (90 * (↑e + 1)) ^ (m + j + 140 - m - 140 + 1))
    rw [show m + j + 140 - m - 140 = j by omega]
    --> ⊢ HasFP (fun r => r ^ (m + j) / r ^ m * rexp (-90 * r) ^ (e + 1)) (↑j.factorial / (90 * (↑e + 1)) ^ (j + 1))
    refine ⟨0, _, (RF.mo j ha).intOn, int_mo j ha, fun r hr => ?_⟩
    --> r : ℝ;  hr : r > 0  ⊢ … r = mo j (90 * (↑e + 1)) r + rexp (-90 * r) * Polynomial.eval r⁻¹ 0 / r
    simp only [← exp_nat_mul, mo, Polynomial.eval_zero, mul_zero, zero_div, add_zero]
    --> ⊢ r ^ (m + j) / r ^ m * rexp (↑(e + 1) * (-90 * r)) = r ^ j * rexp (-(90 * (↑e + 1)) * r)
    congr 1
    --> ⊢ r ^ (m + j) / r ^ m = r ^ j
    · field_simp; /-> ⊢ r ^ (m + j) = r ^ m * r ^ j -/ ring
    --> ⊢ rexp (↑(e + 1) * (-90 * r)) = rexp (-(90 * (↑e + 1)) * r)
    · push_cast; /-> ⊢ rexp ((↑e + 1) * (-90 * r)) = rexp (-(90 * (↑e + 1)) * r) -/ ring_nf
  --> h : ¬140 ≤ n + 140 - m
  --> ⊢ HasFP (fun r => r ^ n / r ^ m * rexp (-90 * r) ^ (e + 1)) (fpJ e (139 - (n + 140 - m)))
  · obtain ⟨j, rfl⟩ : ∃ j, m = n + (j + 1) := ⟨m - n - 1, by omega⟩
    --> ⊢ HasFP (fun r => r ^ n / r ^ (n + (j + 1)) * rexp (-90 * r) ^ (e + 1)) (fpJ e (139 - (n + 140 - (n + (j + 1)))))
    rw [show 139 - (n + 140 - (n + (j + 1))) = j by omega]
    --> ⊢ HasFP (fun r => r ^ n / r ^ (n + (j + 1)) * rexp (-90 * r) ^ (e + 1)) (fpJ e j)
    refine ⟨∑ i ∈ range (j + 1), .C ((-(90 * e : ℝ)) ^ i / i.factorial) * .X ^ (j - i), _,
      (RF.gR (by positivity) _).intOn, int_gR e j, fun r hr => ?_⟩
    --> r : ℝ;  hr : r > 0
    --> ⊢ … r = gR (90 * ↑e) (j + 1) r + rexp (-90 * r) * Polynomial.eval r⁻¹ (∑ i ∈ range (j + 1), Polynomial.C ((-(90 * ↑e)) ^ i / ↑i.factorial) * Polynomial.X ^ (j - i)) / r
    have : (∑ i ∈ range (j + 1), .C ((-(90 * e : ℝ)) ^ i / i.factorial) * .X ^ (j - i) : Polynomial ℝ).eval r⁻¹ =
        (∑ i ∈ range (j + 1), (-(90 * e : ℝ)) ^ i / i.factorial * r ^ i) / r ^ j := by
      rw [Polynomial.eval_finset_sum, sum_div]
      --> ⊢ ∑ i ∈ range (j + 1), Polynomial.eval r⁻¹ (… * Polynomial.X ^ (j - i)) = ∑ i ∈ range (j + 1), … / r ^ j
      refine sum_congr rfl fun i hi => ?_
      --> i : ℕ;  hi : i ∈ range (j + 1)
      --> ⊢ Polynomial.eval r⁻¹ (Polynomial.C ((-(90 * ↑e)) ^ i / ↑i.factorial) * Polynomial.X ^ (j - i)) = (-(90 * ↑e)) ^ i / ↑i.factorial * r ^ i / r ^ j
      simp only [Polynomial.eval_mul, Polynomial.eval_C, Polynomial.eval_pow, Polynomial.eval_X]
      --> ⊢ (-(90 * ↑e)) ^ i / ↑i.factorial * r⁻¹ ^ (j - i) = (-(90 * ↑e)) ^ i / ↑i.factorial * r ^ i / r ^ j
      rw [inv_pow, pow_sub₀ _ hr.ne' (by simp at hi; omega)]; /-> ⊢ (-(90 * ↑e)) ^ i / ↑i.factorial * (r ^ j * (r ^ i)⁻¹)⁻¹ = (-(90 * ↑e)) ^ i / ↑i.factorial * r ^ i / r ^ j -/ field_simp
    rw [this, gR, rem, show -(90 * (e : ℝ)) * r = e * (-90 * r) by ring, exp_nat_mul]
    --> ⊢ … = rexp (-90 * r) * (rexp (-90 * r) ^ e - ∑ j ∈ range (j + 1), (-(90 * ↑e)) ^ j / ↑j.factorial * r ^ j) / r ^ (j + 1) + rexp (-90 * r) * ((∑ i ∈ range (j + 1), (-(90 * ↑e)) ^ i / ↑i.factorial * r ^ i) / r ^ j) / r
    beta_reduce
    --> ⊢ r ^ n / r ^ (n + (j + 1)) * rexp (-90 * r) ^ (e + 1) = rexp (-90 * r) * (rexp (-90 * r) ^ e - ∑ j ∈ range (j + 1), (-(90 * ↑e)) ^ j / ↑j.factorial * r ^ j) / r ^ (j + 1) + rexp (-90 * r) * ((∑ i ∈ range (j + 1), (-(90 * ↑e)) ^ i / ↑i.factorial * r ^ i) / r ^ j) / r
    generalize ∑ i ∈ range (j + 1), (-(90 * e : ℝ)) ^ i / i.factorial * r ^ i = z
    --> z : ℝ
    --> ⊢ … = rexp (-90 * r) * (rexp (-90 * r) ^ e - z) / r ^ (j + 1) + rexp (-90 * r) * (z / r ^ j) / r
    generalize exp (-90 * r) = y
    --> y : ℝ
    --> ⊢ r ^ n / r ^ (n + (j + 1)) * y ^ (e + 1) = y * (y ^ e - z) / r ^ (j + 1) + y * (z / r ^ j) / r
    field_simp; /-> ⊢ r ^ n * y ^ (e + 1) * r ^ (j + 1) * r ^ j * r = r ^ (n + (j + 1)) * y * ((y ^ e - z) * r ^ j * r + z * r ^ (j + 1)) -/ ring

def gam (m : ℕ) (r : ℝ) : ℝ := gG m * (1 - exp (-90 * r) * ∑ j ∈ range (m + 1), gE j * r ^ j)

theorem gG_eq (n : ℕ) : gG n = n.factorial / 90 ^ (n + 1) := by simp [gG]
theorem gE_eq (n : ℕ) : gE n = 90 ^ n / n.factorial := by simp [gE]
theorem int_mo90 (n : ℕ) : ∫ r in Set.Ioi 0, mo n 90 r = gG n := by rw [int_mo n h90, gG_eq]

theorem int_lo (m : ℕ) {r : ℝ} (hr : 0 < r) : ∫ t in Set.Ioc 0 r, mo m 90 t = gam m r := by
  rw [← intervalIntegral.integral_of_le hr.le, intervalIntegral.integral_eq_sub_of_hasDerivAt (f := gam m) _
    ((mo_cont _ _).intervalIntegrable _ _)]
  --> ⊢ gam m r - gam m 0 = gam m r
  · simp [gam, sum_range_succ', gE_eq]
  --> ⊢ ∀ x ∈ Set.uIcc 0 r, HasDerivAt (gam m) (mo m 90 x) x
  intro x _
  --> x : ℝ;  a✝ : x ∈ Set.uIcc 0 r
  unfold gam; simp only [gE_eq]
  --> ⊢ HasDerivAt (fun r => gG m * (1 - rexp (-90 * r) * ∑ x ∈ range (m + 1), 90 ^ x / ↑x.factorial * r ^ x)) (mo m 90 x) x
  refine ((((d_exp (-90) x).fun_mul (d_tay 90 m x)).const_sub 1).const_mul _).congr_deriv ?_
  --> ⊢ gG m * -(-90 * rexp (-90 * x) * ∑ j ∈ range (m + 1), 90 ^ j / ↑j.factorial * x ^ j + rexp (-90 * x) * (90 * ∑ j ∈ range m, 90 ^ j / ↑j.factorial * x ^ j)) = mo m 90 x
  rw [sum_range_succ, gG_eq, mo]
  --> ⊢ ↑m.factorial / 90 ^ (m + 1) * -(-90 * rexp (-90 * x) * (∑ x_1 ∈ range m, 90 ^ x_1 / ↑x_1.factorial * x ^ x_1 + 90 ^ m / ↑m.factorial * x ^ m) + …) = x ^ m * rexp (-90 * x)
  generalize ∑ j ∈ range m, (90 : ℝ) ^ j / j.factorial * x ^ j = z
  --> z : ℝ
  --> ⊢ ↑m.factorial / 90 ^ (m + 1) * -(-90 * rexp (-90 * x) * (z + 90 ^ m / ↑m.factorial * x ^ m) + rexp (-90 * x) * (90 * z)) = x ^ m * rexp (-90 * x)
  field_simp; /-> ⊢ -(90 * (-(↑m.factorial * z + 90 ^ m * x ^ m) + ↑m.factorial * z)) = 90 ^ (m + 1) * x ^ m -/ ring

theorem int_hi (m : ℕ) {r : ℝ} (hr : 0 < r) : ∫ t in Set.Ioi r, mo m 90 t = gG m - gam m r := by
  rw [← int_lo m hr, ← int_mo90, ← Set.Ioc_union_Ioi_eq_Ioi hr.le, setIntegral_union (Set.Ioc_disjoint_Ioi le_rfl) measurableSet_Ioi
    ((RF.mo m h90).intOn.mono_set Set.Ioc_subset_Ioi_self) ((RF.mo m h90).intOn.mono_set (Set.Ioi_subset_Ioi hr.le))]
  --> ⊢ ∫ (t : ℝ) in Set.Ioi r, mo m 90 t = ((∫ (x : ℝ) in Set.Ioc 0 r, mo m 90 x) + ∫ (x : ℝ) in Set.Ioi r, mo m 90 x) - ∫ (t : ℝ) in Set.Ioc 0 r, mo m 90 t
  ring

theorem mur_set {S : Set ℝ} (hS : MeasurableSet S) (f : ℝ → ℝ) :
    ∫ t in S, f t ∂mur = ∫ t in Set.Ioi 0 ∩ S, t ^ 2 * f t := by
  rw [← integral_indicator hS, int_mur, ← setIntegral_indicator hS]
  --> ⊢ ∫ (r : ℝ) in Set.Ioi 0, r ^ 2 * S.indicator f r = ∫ (x : ℝ) in Set.Ioi 0, S.indicator (fun t => t ^ 2 * f t) x ∂volume
  congr 1; ext t; /-> t : ℝ  ⊢ t ^ 2 * S.indicator f t = S.indicator (fun t => t ^ 2 * f t) t -/ by_cases h : t ∈ S <;> simp [h]

theorem inner_lo (k s b : ℕ) {r : ℝ} (hr : 0 < r) :
    ∫ t in Set.Iic r, kern k s r t * mo b 90 t ∂mur = r ^ s / r ^ (k + 2) * gam (b + 2 + k) r := by
  rw [mur_set measurableSet_Iic, Set.Ioi_inter_Iic, ← int_lo _ hr, ← integral_const_mul]
  --> ⊢ ∫ (t : ℝ) in Set.Ioc 0 r, t ^ 2 * (kern k s r t * mo b 90 t) = ∫ (a : ℝ) in Set.Ioc 0 r, r ^ s / r ^ (k + 2) * mo (b + 2 + k) 90 a
  refine setIntegral_congr_fun measurableSet_Ioc fun t ht => ?_
  --> t : ℝ;  ht : t ∈ Set.Ioc 0 r
  --> ⊢ t ^ 2 * (kern k s r t * mo b 90 t) = r ^ s / r ^ (k + 2) * mo (b + 2 + k) 90 t
  simp only [kern, min_eq_right ht.2, max_eq_left ht.2, mo, div_pow]; field_simp; /-> ⊢ t ^ 2 * t ^ k * t ^ b * r ^ (k + 2) = r ^ k * r ^ 2 * t ^ (b + 2 + k) -/ ring

theorem half_eq {k s : ℕ} (hk' : k ≤ 140) (hs : s ≤ 3) (a b : ℕ) {S : Set (ℝ × ℝ)} (hS : MeasurableSet S)
    (h : ∀ r t, t ≠ r → ((r, t) ∈ S ↔ t ≤ r)) :
    ∫ p, S.indicator (fun p => mo a 90 p.1 * (kern k s p.1 p.2 * mo b 90 p.2)) p ∂mur.prod mur = hk (a + s + 140 - k) (b + 2 + k) := by
  have I := ((KB.kern k hs).int2 (RF.mo a h90) (RF.mo b h90)).indicator hS
  --> I : Integrable (S.indicator fun p => mo a 90 p.1 * (kern k s p.1 p.2 * mo b 90 p.2)) (mur.prod mur)
  rw [integral_prod _ I, int_mur]
  --> ⊢ ∫ (r : ℝ) in Set.Ioi 0, r ^ 2 * ∫ (y : ℝ), S.indicator … (r, y) ∂mur = hk (a + s + 140 - k) (b + 2 + k)
  refine HasFP.eq ?_ (integrable_mur.1 I.integral_prod_left)
  --> ⊢ HasFP (fun r => …) (hk (a + s + 140 - k) (b + 2 + k))
  have F j : HasFP (fun r => r ^ (a + s + j) / r ^ k * exp (-90 * r) ^ (1 + 1)) (fpF 1 (a + s + 140 - k + j)) := by
    convert fp_mo 1 (a + s + j) hk' using 2; /-> ⊢ a + s + 140 - k + j = a + s + j + 140 - k -/ omega
  refine (((fp_mo 0 (a + s) hk').sub (HasFP.sum (range (b + 2 + k + 1)) fun j _ => (F j).cmul (gE j))).cmul (gG (b + 2 + k))).congr fun r hr => ?_
  --> r : ℝ;  hr : r > 0
  --> ⊢ … = gG (b + 2 + k) * (r ^ (a + s) / r ^ k * rexp (-90 * r) ^ (0 + 1) - ∑ i ∈ range (b + 2 + k + 1), gE i * (r ^ (a + s + i) / r ^ k * rexp (-90 * r) ^ (1 + 1)))
  have : ∫ t, S.indicator (fun p => mo a 90 p.1 * (kern k s p.1 p.2 * mo b 90 p.2)) (r, t) ∂mur =
      mo a 90 r * ∫ t in Set.Iic r, kern k s r t * mo b 90 t ∂mur := by
    rw [← integral_indicator measurableSet_Iic, ← integral_const_mul]
    --> ⊢ … = ∫ (a_1 : ℝ), mo a 90 r * (Set.Iic r).indicator (fun t => kern k s r t * mo b 90 t) a_1 ∂mur
    refine integral_congr_ae ((ne_mur r).mono fun t ht => ?_)
    --> t : ℝ;  ht : t ≠ r  ⊢ (fun t => …) t = (fun a_1 => …) t
    by_cases h1 : t ≤ r <;> simp [h r t ht, h1]
  have e : ∑ j ∈ range (b + 2 + k + 1), gE j * (r ^ (a + s + j) / r ^ k * exp (-90 * r) ^ (1 + 1)) =
      r ^ (a + s) / r ^ k * exp (-90 * r) ^ 2 * ∑ j ∈ range (b + 2 + k + 1), gE j * r ^ j := by
    rw [mul_sum]; /-> ⊢ … = ∑ i ∈ range (b + 2 + k + 1), … * (gE i * r ^ i) -/ exact sum_congr rfl fun _ _ => by ring
  rw [this, inner_lo _ _ _ hr, e, gam, mo]
  --> ⊢ r ^ 2 * (r ^ a * rexp (-90 * r) * (r ^ s / r ^ (k + 2) * (gG (b + 2 + k) * (1 - rexp (-90 * r) * ∑ j ∈ range (b + 2 + k + 1), gE j * r ^ j)))) = gG (b + 2 + k) * (… - r ^ (a + s) / r ^ k * rexp (-90 * r) ^ 2 * ∑ j ∈ range (b + 2 + k + 1), gE j * r ^ j)
  generalize ∑ j ∈ range (b + 2 + k + 1), gE j * r ^ j = z
  --> z : ℝ
  --> ⊢ r ^ 2 * (r ^ a * rexp (-90 * r) * (r ^ s / r ^ (k + 2) * (gG (b + 2 + k) * (1 - rexp (-90 * r) * z)))) = gG (b + 2 + k) * (… - … * z)
  generalize exp (-90 * r) = y
  --> y : ℝ
  --> ⊢ r ^ 2 * (r ^ a * y * (r ^ s / r ^ (k + 2) * (gG (b + 2 + k) * (1 - y * z)))) = gG (b + 2 + k) * (r ^ (a + s) / r ^ k * y ^ (0 + 1) - r ^ (a + s) / r ^ k * y ^ 2 * z)
  field_simp; /-> ⊢ r ^ 2 * r ^ a * y * r ^ s * gG (b + 2 + k) * (1 - y * z) * r ^ k = r ^ (k + 2) * gG (b + 2 + k) * r ^ (a + s) * (y ^ (0 + 1) - y ^ 2 * z) -/ ring

theorem Sl_kn {k s : ℕ} (hk' : k ≤ 140) (hs : s ≤ 3) (a b : ℕ) : Sl (kern k s) (mo a 90) (mo b 90) = kn k s a b := by
  have I := (KB.kern k hs).int2 (RF.mo a h90) (RF.mo b h90)
  --> I : Integrable (fun p => mo a 90 p.1 * (kern k s p.1 p.2 * mo b 90 p.2)) (mur.prod mur)
  have S1 : MeasurableSet {p : ℝ × ℝ | p.2 ≤ p.1} := measurableSet_le measurable_snd measurable_fst
  have S2 : MeasurableSet {p : ℝ × ℝ | p.2 < p.1} := measurableSet_lt measurable_snd measurable_fst
  have := integral_prod _ I
  --> this : ∫ (z : ℝ × ℝ), mo a 90 z.1 * (kern k s z.1 z.2 * mo b 90 z.2) ∂mur.prod mur = ∫ (x : ℝ), ∫ (y : ℝ), mo a 90 (x, y).1 * (kern k s (x, y).1 (x, y).2 * mo b 90 (x, y).2) ∂mur ∂mur
  simp only [integral_const_mul] at this
  --> this : … = ∫ (x : ℝ), mo a 90 x * ∫ (a : ℝ), kern k s x a * mo b 90 a ∂mur ∂mur
  refine this.symm.trans ?_
  --> ⊢ ∫ (z : ℝ × ℝ), mo a 90 z.1 * (kern k s z.1 z.2 * mo b 90 z.2) ∂mur.prod mur = kn k s a b
  rw [kn, ← half_eq hk' hs a b S1 fun _ _ _ => Iff.rfl, ← half_eq hk' hs b a S2 fun _ _ h => h.le_iff_lt.symm,
    ← integral_add_compl S1 I, ← integral_indicator S1, ← integral_indicator S1.compl]
  congr 1
  --> ⊢ ∫ (x : ℝ × ℝ), {p | p.2 ≤ p.1}ᶜ.indicator (fun x => mo a 90 x.1 * (kern k s x.1 x.2 * mo b 90 x.2)) x ∂mur.prod mur = ∫ (p : ℝ × ℝ), {p | p.2 < p.1}.indicator (fun p => mo b 90 p.1 * (kern k s p.1 p.2 * mo a 90 p.2)) p ∂mur.prod mur
  rw [← integral_prod_swap]
  --> ⊢ ∫ (z : ℝ × ℝ), {p | p.2 ≤ p.1}ᶜ.indicator … z.swap ∂mur.prod mur = …
  congr 1; ext ⟨r, t⟩
  --> r t : ℝ  ⊢ {p | p.2 ≤ p.1}ᶜ.indicator … (r, t).swap = {p | p.2 < p.1}.indicator … (r, t)
  by_cases h : t < r <;> simp [h]
  --> h : t < r  ⊢ mo a 90 t * (kern k s t r * mo b 90 r) = mo b 90 r * (kern k s r t * mo a 90 t)
  rw [(KB.kern k hs).symm]; /-> ⊢ mo a 90 t * (kern k s r t * mo b 90 r) = mo b 90 r * (kern k s r t * mo a 90 t) -/ ring

theorem Pot_PE {K} (hK : KB K) (n c) {r : ℝ} (hr : 0 < r) : Pot K (PE n c 90) r = ∑ b ∈ range n, c b * Pot K (mo b 90) r := by
  simp only [Pot, ← integral_const_mul]
  --> ⊢ ∫ (t : ℝ), K r t * PE n c 90 t ∂mur = ∑ b ∈ range n, ∫ (a : ℝ), c b * (K r a * mo b 90 a) ∂mur
  rw [← integral_finset_sum _ fun b _ => (hK.int (RF.mo b h90) hr).const_mul _]
  --> ⊢ ∫ (t : ℝ), K r t * PE n c 90 t ∂mur = ∫ (a : ℝ), ∑ i ∈ range n, c i * (K r a * mo i 90 a) ∂mur
  congr 1; ext t; rw [PE, mul_sum]; /-> t : ℝ  ⊢ ∑ i ∈ range n, K r t * (c i * mo i 90 t) = ∑ i ∈ range n, c i * (K r t * mo i 90 t) -/ exact sum_congr rfl fun _ _ => by ring

theorem Sl_PE {K} (hK : KB K) (n m c d) : Sl K (PE n c 90) (PE m d 90) =
    ∑ a ∈ range n, c a * ∑ b ∈ range m, Sl K (mo a 90) (mo b 90) * d b := by
  have L n c g (hg : RF g) : Sl K (PE n c 90) g = ∑ a ∈ range n, c a * Sl K (mo a 90) g :=
    ip_sum _ _ (fun i => RF.mo i h90) (hK.sl hg)
  rw [L _ _ _ (RF.PE _ _ h90)]
  --> ⊢ ∑ a ∈ range n, c a * Sl K (mo a 90) (PE m d 90) = …
  refine sum_congr rfl fun a _ => ?_
  --> a : ℕ;  x✝ : a ∈ range n
  --> ⊢ c a * Sl K (mo a 90) (PE m d 90) = c a * ∑ b ∈ range m, Sl K (mo a 90) (mo b 90) * d b
  rw [hK.comm (RF.mo _ h90) (RF.PE _ _ h90), L _ _ _ (RF.mo _ h90)]
  --> ⊢ c a * ∑ a_1 ∈ range m, d a_1 * Sl K (mo a_1 90) (mo a 90) = …
  congr 1; /-> ⊢ ∑ a_1 ∈ range m, d a_1 * Sl K (mo a_1 90) (mo a 90) = ∑ b ∈ range m, Sl K (mo a 90) (mo b 90) * d b -/ exact sum_congr rfl fun b _ => by rw [hK.comm (RF.mo _ h90) (RF.mo _ h90), mul_comm]

def KW (w k : ℕ) := if w = 0 then KV k else KR k
theorem KB.KW (w k) : KB (KW w k) := by unfold Ni.KW; split_ifs; /-> h✝ : w = 0  ⊢ KB (Ni.KV k) -/ exacts [KB.KV k, KB.KR k]

theorem Sl_km {k : ℕ} (h : k ≤ 100) (w n m c d) : Sl (KW w k) (PE n c 90) (PE m d 90) =
    ∑ a ∈ range n, c a * ∑ b ∈ range m, km k w a b * d b := by
  rw [Sl_PE (KB.KW w k)]
  --> ⊢ ∑ a ∈ range n, c a * ∑ b ∈ range m, Sl (KW w k) (mo a 90) (mo b 90) * d b = …
  congr! 4 with a _ b _
  --> a : ℕ;  a✝¹ : a ∈ range n;  b : ℕ;  a✝ : b ∈ range m  ⊢ Sl (KW w k) (mo a 90) (mo b 90) = km k w a b
  rw [km, KW]; split_ifs
  --> h✝ : w = 0  ⊢ Sl (KV k) (mo a 90) (mo b 90) = kn k 1 a b
  · exact Sl_kn (by omega) (by omega) a b
  --> h✝ : ¬w = 0
  --> ⊢ Sl (KR k) (mo a 90) (mo b 90) = kn (k + 2) 3 a b / (2 * ↑k + 3) - kn k 3 a b / (2 * ↑k - 1)
  · rw [← Sl_kn (by omega) le_rfl, ← Sl_kn (by omega) le_rfl]
    --> ⊢ Sl (KR k) (mo a 90) (mo b 90) = Sl (kern (k + 2) 3) (mo a 90) (mo b 90) / (2 * ↑k + 3) - Sl (kern k 3) (mo a 90) (mo b 90) / (2 * ↑k - 1)
    exact KB.pot_lin (KB.kern _ le_rfl) (KB.kern _ le_rfl) _ _ (RF.mo _ h90) (RF.mo _ h90)

def PX (k : ℕ) (x : ℕ → ℝ) (r : ℝ) : ℝ := (x 0 + PE 152 (fun i => x (i + 1)) 90 r) / r ^ (k + 1)

theorem PX_sum (k) (s : Finset ι) (c : ι → ℝ) (x : ι → ℕ → ℝ) (r) :
    ∑ a ∈ s, c a * PX k (x a) r = PX k (fun j => ∑ a ∈ s, c a * x a j) r := by
  simp only [PX, ← mul_div_assoc, ← sum_div, mul_add, sum_add_distrib, PE, mul_sum, sum_mul, mul_assoc]
  --> ⊢ (∑ x_1 ∈ s, c x_1 * x x_1 0 + ∑ x_1 ∈ s, ∑ i ∈ range 152, c x_1 * (x x_1 (i + 1) * mo i 90 r)) / r ^ (k + 1) = (∑ a ∈ s, c a * x a 0 + ∑ x_1 ∈ range 152, ∑ x_2 ∈ s, c x_2 * (x x_2 (x_1 + 1) * mo x_1 90 r)) / r ^ (k + 1)
  rw [sum_comm]

theorem Pot_mo {k a : ℕ} (h : k ≤ a) (hk' : k < 16) (ha : a < 135) {r : ℝ} (hr : 0 < r) :
    Pot (KV k) (mo a 90) r = PX k (pm k a) r := by
  obtain ⟨b, rfl⟩ := Nat.exists_eq_add_of_le h
  --> b : ℕ;  h : k ≤ k + b;  ha : k + b < 135  ⊢ Pot (KV k) (mo (k + b) 90) r = PX k (pm k (k + b)) r
  have e : ∫ t in Set.Ioi r, kern k 1 r t * mo (k + b) 90 t ∂mur = r ^ k * (gG (b + 1) - gam (b + 1) r) := by
    rw [mur_set measurableSet_Ioi, Set.Ioi_inter_Ioi, max_eq_right hr.le, ← int_hi _ hr, ← integral_const_mul]
    --> ⊢ ∫ (t : ℝ) in Set.Ioi r, t ^ 2 * (kern k 1 r t * mo (k + b) 90 t) = ∫ (a : ℝ) in Set.Ioi r, r ^ k * mo (b + 1) 90 a
    refine setIntegral_congr_fun measurableSet_Ioi fun t (ht : r < t) => ?_
    --> t : ℝ;  ht : r < t  ⊢ t ^ 2 * (kern k 1 r t * mo (k + b) 90 t) = r ^ k * mo (b + 1) 90 t
    have := hr.trans ht
    --> this : 0 < t
    simp only [kern, min_eq_left ht.le, max_eq_right ht.le, mo, div_pow]; field_simp; /-> ⊢ t * t ^ (k + b) = t ^ k * t ^ (b + 1) -/ ring
  rw [Pot, ← integral_add_compl (measurableSet_Iic (a := r)) ((KB.KV k).int (RF.mo _ h90) hr), Set.compl_Iic, KV, inner_lo _ _ _ hr, e]
  --> ⊢ r ^ 1 / r ^ (k + 2) * gam (k + b + 2 + k) r + r ^ k * (gG (b + 1) - gam (b + 1) r) = PX k (pm k (k + b)) r
  have : PE 152 (fun i => pm k (k + b) (i + 1)) 90 r = exp (-90 * r) * (r ^ (2 * k + 1) * gG (b + 1) * ∑ j ∈ range (b + 1 + 1), gE j * r ^ j)
      - exp (-90 * r) * (gG (k + b + 2 + k) * ∑ j ∈ range (k + b + 2 + k + 1), gE j * r ^ j) := by
    simp only [PE, pm, Nat.add_sub_cancel, Nat.add_one_ne_zero, if_false, ite_mul, zero_mul]
    --> ⊢ (∑ x ∈ range 152, if x < k + b + 2 + k + 1 then ((if 2 * k + 1 ≤ x then gG (k + b + 1 - k) * gE (x - (2 * k + 1)) else 0) - gG (k + b + 2 + k) * gE x) * mo x 90 r else 0) = …
    rw [sum_lt (by omega)]
    --> ⊢ ∑ i ∈ range (k + b + 2 + k + 1), ((if 2 * k + 1 ≤ i then gG (k + b + 1 - k) * gE (i - (2 * k + 1)) else 0) - gG (k + b + 2 + k) * gE i) * mo i 90 r = …
    simp only [sub_mul, sum_sub_distrib, mul_sum]
    --> ⊢ ∑ x ∈ range (k + b + 2 + k + 1), (if 2 * k + 1 ≤ x then gG (k + b + 1 - k) * gE (x - (2 * k + 1)) else 0) * mo x 90 r - ∑ x ∈ range (k + b + 2 + k + 1), gG (k + b + 2 + k) * gE x * mo x 90 r = ∑ i ∈ range (b + 1 + 1), rexp (-90 * r) * (r ^ (2 * k + 1) * gG (b + 1) * (gE i * r ^ i)) - ∑ i ∈ range (k + b + 2 + k + 1), rexp (-90 * r) * (gG (k + b + 2 + k) * (gE i * r ^ i))
    congr 1
    --> ⊢ ∑ x ∈ range (k + b + 2 + k + 1), (if 2 * k + 1 ≤ x then gG (k + b + 1 - k) * gE (x - (2 * k + 1)) else 0) * mo x 90 r = ∑ i ∈ range (b + 1 + 1), rexp (-90 * r) * (r ^ (2 * k + 1) * gG (b + 1) * (gE i * r ^ i))
    · rw [show k + b + 2 + k + 1 = 2 * k + 1 + (b + 1 + 1) by omega, sum_range_add _ (2 * k + 1),
        sum_eq_zero fun i hi => by rw [if_neg (by simp at hi; omega), zero_mul], zero_add]
      --> ⊢ ∑ x ∈ range (b + 1 + 1), (if 2 * k + 1 ≤ 2 * k + 1 + x then gG (k + b + 1 - k) * gE (2 * k + 1 + x - (2 * k + 1)) else 0) * mo (2 * k + 1 + x) 90 r = …
      refine sum_congr rfl fun j _ => ?_
      --> j : ℕ;  x✝ : j ∈ range (b + 1 + 1)
      --> ⊢ (if 2 * k + 1 ≤ 2 * k + 1 + j then gG (k + b + 1 - k) * gE (2 * k + 1 + j - (2 * k + 1)) else 0) * mo (2 * k + 1 + j) 90 r = rexp (-90 * r) * (r ^ (2 * k + 1) * gG (b + 1) * (gE j * r ^ j))
      rw [if_pos (by omega), show k + b + 1 - k = b + 1 by omega, Nat.add_sub_cancel_left, mo]; /-> ⊢ gG (b + 1) * gE j * (r ^ (2 * k + 1 + j) * rexp (-90 * r)) = … -/ ring
    --> ⊢ ∑ x ∈ range (k + b + 2 + k + 1), gG (k + b + 2 + k) * gE x * mo x 90 r = ∑ i ∈ range (k + b + 2 + k + 1), rexp (-90 * r) * (gG (k + b + 2 + k) * (gE i * r ^ i))
    · exact sum_congr rfl fun j _ => by rw [mo]; /-> j : ℕ;  x✝ : j ∈ range (k + b + 2 + k + 1)  ⊢ gG (k + b + 2 + k) * gE j * (r ^ j * rexp (-90 * r)) = rexp (-90 * r) * (gG (k + b + 2 + k) * (gE j * r ^ j)) -/ ring
  rw [PX, this, pm, if_pos rfl, gam, gam]
  generalize ∑ j ∈ range (b + 1 + 1), gE j * r ^ j = z
  --> z : ℝ
  --> ⊢ r ^ 1 / r ^ (k + 2) * (gG (k + b + 2 + k) * (1 - rexp (-90 * r) * ∑ j ∈ range (k + b + 2 + k + 1), gE j * r ^ j)) + r ^ k * (gG (b + 1) - gG (b + 1) * (1 - rexp (-90 * r) * z)) = (gG (k + b + 2 + k) + (rexp (-90 * r) * (r ^ (2 * k + 1) * gG (b + 1) * z) - rexp (-90 * r) * (gG (k + b + 2 + k) * ∑ j ∈ range (k + b + 2 + k + 1), gE j * r ^ j))) / r ^ (k + 1)
  generalize ∑ j ∈ range (k + b + 2 + k + 1), gE j * r ^ j = z'
  --> z' : ℝ
  --> ⊢ r ^ 1 / r ^ (k + 2) * (gG (k + b + 2 + k) * (1 - rexp (-90 * r) * z')) + … = (gG (k + b + 2 + k) + (… - rexp (-90 * r) * (gG (k + b + 2 + k) * z'))) / r ^ (k + 1)
  field_simp; /-> ⊢ (r * gG (k + b + 2 + k) * (1 - rexp (-(r * 90)) * z') + r ^ (k + 2) * r ^ k * gG (b + 1) * (1 - (1 - rexp (-(r * 90)) * z))) * r ^ (k + 1) = r ^ (k + 2) * (gG (k + b + 2 + k) + rexp (-(r * 90)) * (gG (b + 1) * z * r ^ (2 * k + 1) - gG (k + b + 2 + k) * z')) -/ ring

theorem Pot_PX {k : ℕ} {c : ℕ → ℝ} (hk' : k < 16) (h : ∀ a < k, c a = 0) {r : ℝ} (hr : 0 < r) :
    Pot (KV k) (PE 135 c 90) r = PX k (fun j => ∑ a ∈ range 135, c a * pm k a j) r := by
  rw [Pot_PE (KB.KV k) _ _ hr, ← PX_sum]
  --> ⊢ ∑ b ∈ range 135, c b * Pot (KV k) (mo b 90) r = ∑ a ∈ range 135, c a * PX k (pm k a) r
  refine sum_congr rfl fun a ha => ?_
  --> a : ℕ;  ha : a ∈ range 135  ⊢ c a * Pot (KV k) (mo a 90) r = c a * PX k (pm k a) r
  by_cases h1 : a < k
  --> h1 : a < k
  · simp [h a h1]
  --> h1 : ¬a < k
  · rw [Pot_mo (by omega) hk' (mem_range.1 ha) hr]

def pq (x y : ℕ → ℝ) (i : ℕ) : ℝ :=
  if i < 304 then cnv 152 152 (fun i => x (i + 1)) (fun i => y (i + 1)) i
  else if i < 456 then x 0 * y (i - 303) + y 0 * x (i - 303) else x 0 * y 0

theorem triple {k k' : ℕ} (h : k + k' ≤ 140) (x y : ℕ → ℝ) (n c) (hf : RF f)
    (e : ∀ r > 0, f r = PE n c 90 r * (PX k x r * PX k' y r)) :
    ∫ r, f r ∂mur = ∑ i ∈ range 457, pq x y i * ∑ j ∈ range n, c j * fpF (pqe i) (j + (pqi i + 140 - (k + k'))) := by
  rw [int_mur]
  --> ⊢ ∫ (r : ℝ) in Set.Ioi 0, r ^ 2 * f r = …
  refine HasFP.eq ?_ (integrable_mur.1 hf.int)
  --> ⊢ HasFP (fun r => r ^ 2 * f r) (∑ i ∈ range 457, …)
  have F e i : HasFP (fun r => PE n c 90 r / r ^ (k + k') * (r ^ i * exp (-90 * r) ^ e)) (∑ j ∈ range n, c j * fpF e (j + (i + 140 - (k + k')))) := by
    simp only [PE, sum_div, sum_mul]
    --> ⊢ HasFP (fun r => ∑ i_1 ∈ range n, c i_1 * mo i_1 90 r / r ^ (k + k') * (r ^ i * rexp (-90 * r) ^ e)) …
    refine HasFP.sum _ fun j _ => ?_
    --> j : ℕ;  x✝ : j ∈ range n
    --> ⊢ HasFP (fun r => c j * mo j 90 r / r ^ (k + k') * (r ^ i * rexp (-90 * r) ^ e)) (c j * fpF e (j + (i + 140 - (k + k'))))
    rw [show j + (i + 140 - (k + k')) = j + i + 140 - (k + k') by omega]
    --> ⊢ HasFP … (c j * fpF e (j + i + 140 - (k + k')))
    exact ((fp_mo e (j + i) h).cmul _).congr fun r _ => by rw [mo]; /-> r : ℝ;  x✝ : r > 0  ⊢ c j * (r ^ j * rexp (-90 * r)) / r ^ (k + k') * (r ^ i * rexp (-90 * r) ^ e) = c j * (r ^ (j + i) / r ^ (k + k') * rexp (-90 * r) ^ (e + 1)) -/ ring
  refine (HasFP.sum _ fun i _ => (F (pqe i) (pqi i)).cmul (pq x y i)).congr fun r hr => ?_
  --> r : ℝ;  hr : r > 0
  --> ⊢ r ^ 2 * f r = ∑ i ∈ range 457, pq x y i * (PE n c 90 r / r ^ (k + k') * (r ^ pqi i * rexp (-90 * r) ^ pqe i))
  simp only [mul_left_comm (pq x y _), ← mul_sum]
  --> ⊢ r ^ 2 * f r = PE n c 90 r / r ^ (k + k') * ∑ i ∈ range 457, r ^ pqi i * (pq x y i * rexp (-90 * r) ^ pqe i)
  have h1 : ∑ i ∈ range 304, r ^ pqi i * (pq x y i * exp (-90 * r) ^ pqe i) =
      PE 152 (fun i => x (i + 1)) 90 r * PE 152 (fun i => y (i + 1)) 90 r := by
    rw [PE_mul]; refine sum_congr rfl fun i hi => ?_
    --> i : ℕ;  hi : i ∈ range (152 + 152)
    --> ⊢ … = cnv 152 152 (fun i => x (i + 1)) (fun i => y (i + 1)) i * mo i (90 + 90) r
    have hi : i < 304 := mem_range.1 hi
    simp only [pq, pqi, pqe, if_pos hi, mo]
    --> ⊢ r ^ i * (… * rexp (-90 * r) ^ 2) = cnv 152 152 (fun i => x (i + 1)) (fun i => y (i + 1)) i * (r ^ i * rexp (-(90 + 90) * r))
    rw [show -(90 + 90) * r = -90 * r + -90 * r by ring, exp_add]; /-> ⊢ … = … * (r ^ i * (rexp (-90 * r) * rexp (-90 * r))) -/ ring
  have h2 : ∑ i ∈ range 152, r ^ pqi (304 + i) * (pq x y (304 + i) * exp (-90 * r) ^ pqe (304 + i)) =
      x 0 * PE 152 (fun i => y (i + 1)) 90 r + y 0 * PE 152 (fun i => x (i + 1)) 90 r := by
    simp only [PE, mul_sum, ← sum_add_distrib]; refine sum_congr rfl fun i hi => ?_
    --> i : ℕ;  hi : i ∈ range 152  ⊢ … = x 0 * (y (i + 1) * mo i 90 r) + y 0 * (x (i + 1) * mo i 90 r)
    have hi := mem_range.1 hi
    --> hi : i < 152
    simp only [pq, pqi, pqe, if_neg (show ¬304 + i < 304 by omega), if_pos (show 304 + i < 456 by omega), mo,
      show 304 + i - 303 = i + 1 by omega, Nat.add_sub_cancel_left]
    --> ⊢ r ^ i * ((x 0 * y (i + 1) + y 0 * x (i + 1)) * rexp (-90 * r) ^ 1) = x 0 * (y (i + 1) * (r ^ i * rexp (-90 * r))) + y 0 * (x (i + 1) * (r ^ i * rexp (-90 * r)))
    ring
  rw [sum_range_succ _ 456, sum_range_add _ 304 152, h1, h2, e r hr, PX, PX,
    show pqi 456 = 0 from rfl, show pqe 456 = 0 from rfl, show pq x y 456 = x 0 * y 0 by simp [pq]]
  --> ⊢ r ^ 2 * (PE n c 90 r * ((x 0 + PE 152 (fun i => x (i + 1)) 90 r) / r ^ (k + 1) * ((y 0 + PE 152 (fun i => y (i + 1)) 90 r) / r ^ (k' + 1)))) = PE n c 90 r / r ^ (k + k') * (PE 152 (fun i => x (i + 1)) 90 r * PE 152 (fun i => y (i + 1)) 90 r + (x 0 * PE 152 (fun i => y (i + 1)) 90 r + y 0 * PE 152 (fun i => x (i + 1)) 90 r) + r ^ 0 * (x 0 * y 0 * rexp (-90 * r) ^ 0))
  field_simp; /-> ⊢ r ^ 2 * PE n c 90 r * … * … * r ^ (k + k') = PE n c 90 r * r ^ (k + 1) * r ^ (k' + 1) * (… + (… + PE 152 (fun i => x (i + 1)) 90 r * y 0) + x 0 * y 0) -/ ring

end Ni
end
end

-- Module Gau
def Gau.Facts : Prop :=
  (∀ «a» : ℕ, «a» < (8 : ℕ) → (∀ «b» : ℕ, «b» < (8 : ℕ) → (∀ «L» : ℕ, «L» < (15 : ℕ) → (((0 : ℝ) < (Numerics.«cn» «a» «b» «L»)) ∧ ((Numerics.«cn» «b» «a» «L») = (Numerics.«cn» «a» «b» «L»)))))) ∧
  (∀ «a» : ℕ, «a» < (8 : ℕ) → (∀ «b» : ℕ, «b» < (8 : ℕ) → (∀ «L» : ℕ, «L» < (15 … (the rest restates the numerics in Lean)
section
noncomputable section
namespace Ni
open QM QM.Harmonic Real Finset Numerics

@[simp] theorem tr_eq (x : ℝ) : tr x = x := by unfold tr; /-> ⊢ x + big - big = x -/ exact add_sub_cancel_right _ _
theorem f29_pos : 0 < f29 := by unfold f29; /-> ⊢ 0 < ↑(Nat.factorial 29) -/ exact_mod_cast Nat.factorial_pos _

theorem lfc_zero (m j x : ℕ) (h : j < x ∨ (j + x) % 2 = 1) : lfc m j x = 0 := by
  induction j using Nat.strong_induction_on generalizing x with
  | _ j ih =>
    --> ih : ∀ m_1 < j, ∀ (x : ℕ), m_1 < x ∨ (m_1 + x) % 2 = 1 → lfc m m_1 x = 0
    rw [lfc]
    --> ⊢ (if j = 0 then if x = 0 then ∏ i ∈ range m, (2 * ↑i + 1) else 0 else (((2 * ↑j + 2 * ↑m - 1) * if 1 ≤ x then lfc m (j - 1) (x - 1) else 0) - (↑j + 2 * ↑m - 1) * if 2 ≤ j then lfc m (j - 2) x else 0) / ↑j) = 0
    by_cases h0 : j = 0
    --> h0 : j = 0
    · rw [if_pos h0, if_neg (by omega)]
    --> h0 : ¬j = 0
    · have a : (if 1 ≤ x then lfc m (j - 1) (x - 1) else 0) = 0 := ite_eq_right_iff.2 fun _ => ih _ (by omega) _ (by omega)
      have b : (if 2 ≤ j then lfc m (j - 2) x else 0) = 0 := ite_eq_right_iff.2 fun _ => ih _ (by omega) _ (by omega)
      rw [if_neg h0, a, b]; /-> ⊢ ((2 * ↑j + 2 * ↑m - 1) * 0 - (↑j + 2 * ↑m - 1) * 0) / ↑j = 0 -/ simp

theorem lfc_eq (m j : ℕ) (z : ℝ) (n : ℕ) (h : j < n) : legendreFactor m z 1 j = ∑ x ∈ range n, lfc m j x * z ^ x := by
  induction j using Nat.strong_induction_on generalizing n with
  | _ j ih =>
    --> ih : ∀ m_1 < j, ∀ (n : ℕ), m_1 < n → legendreFactor m z 1 m_1 = ∑ x ∈ range n, lfc m m_1 x * z ^ x
    obtain ⟨n, rfl⟩ : ∃ k, n = k + 1 := ⟨n - 1, by omega⟩
    --> ⊢ legendreFactor m z 1 j = ∑ x ∈ range (n + 1), lfc m j x * z ^ x
    have sh : ∀ i < j, ∑ x ∈ range (n + 1), (if 1 ≤ x then lfc m i (x - 1) else 0) * z ^ x = z * legendreFactor m z 1 i := fun i hi => by
      --> i : ℕ;  hi : i < j
      --> ⊢ ∑ x ∈ range (n + 1), (if 1 ≤ x then lfc m i (x - 1) else 0) * z ^ x = z * legendreFactor m z 1 i
      rw [sum_range_succ', ih i hi n (by omega), mul_sum]; simp; /-> ⊢ ∑ x ∈ range n, lfc m i x * z ^ (x + 1) = ∑ i_1 ∈ range n, z * (lfc m i i_1 * z ^ i_1) -/ exact sum_congr rfl fun _ _ => by ring
    match j with
    --> ih : ∀ m_1 < 0, ∀ (n : ℕ), m_1 < n → legendreFactor m z 1 m_1 = ∑ x ∈ range n, lfc m m_1 x * z ^ x
    --> h : 0 < n + 1
    --> sh : ∀ i < 0, ∑ x ∈ range (n + 1), (if 1 ≤ x then lfc m i (x - 1) else 0) * z ^ x = z * legendreFactor m z 1 i
    --> ⊢ legendreFactor m z 1 0 = ∑ x ∈ range (n + 1), lfc m 0 x * z ^ x
    | 0 => rw [legendreFactor]; unfold lfc; /-> ⊢ ∏ i ∈ range m, (2 * ↑i + 1) = ∑ x ∈ range (n + 1), (if 0 = 0 then if x = 0 then ∏ i ∈ range m, (2 * ↑i + 1) else 0 else (((2 * ↑0 + 2 * ↑m - 1) * if 1 ≤ x then lfc m (0 - 1) (x - 1) else 0) - (↑0 + 2 * ↑m - 1) * if 2 ≤ 0 then lfc m (0 - 2) x else 0) / ↑0) * z ^ x -/ simp
    | 1 =>
      --> ih : ∀ m_1 < 1, ∀ (n : ℕ), m_1 < n → legendreFactor m z 1 m_1 = ∑ x ∈ range n, lfc m m_1 x * z ^ x
      --> h : 1 < n + 1
      --> sh : ∀ i < 1, ∑ x ∈ range (n + 1), (if 1 ≤ x then lfc m i (x - 1) else 0) * z ^ x = z * legendreFactor m z 1 i
      --> ⊢ legendreFactor m z 1 1 = ∑ x ∈ range (n + 1), lfc m 1 x * z ^ x
      have : legendreFactor m z 1 1 = (2 * m + 1) * (z * legendreFactor m z 1 0) := by simp only [legendreFactor]; /-> ⊢ (2 * ↑m + 1) * z * ∏ i ∈ range m, (2 * ↑i + 1) = (2 * ↑m + 1) * (z * ∏ i ∈ range m, (2 * ↑i + 1)) -/ ring
      rw [this, ← sh 0 (by omega), mul_sum]
      --> ⊢ ∑ i ∈ range (n + 1), (2 * ↑m + 1) * ((if 1 ≤ i then lfc m 0 (i - 1) else 0) * z ^ i) = …
      refine sum_congr rfl fun x _ => ?_
      --> x : ℕ;  x✝ : x ∈ range (n + 1)
      --> ⊢ (2 * ↑m + 1) * ((if 1 ≤ x then lfc m 0 (x - 1) else 0) * z ^ x) = lfc m 1 x * z ^ x
      conv_rhs => rw [lfc, if_neg (by omega), if_neg (show ¬ 2 ≤ 1 by omega)]
      --> ⊢ … = (((2 * ↑1 + 2 * ↑m - 1) * if 1 ≤ x then lfc m (1 - 1) (x - 1) else 0) - (↑1 + 2 * ↑m - 1) * 0) / ↑1 * z ^ x
      push_cast; /-> ⊢ … = (((2 * 1 + 2 * ↑m - 1) * if 1 ≤ x then lfc m 0 (x - 1) else 0) - (1 + 2 * ↑m - 1) * 0) / 1 * z ^ x -/ ring
    | j + 2 =>
      --> ih : ∀ m_1 < j + 2, ∀ (n : ℕ), m_1 < n → legendreFactor m z 1 m_1 = ∑ x ∈ range n, lfc m m_1 x * z ^ x
      --> h : j + 2 < n + 1
      --> sh : ∀ i < j + 2, ∑ x ∈ range (n + 1), (if 1 ≤ x then lfc m i (x - 1) else 0) * z ^ x = z * legendreFactor m z 1 i
      --> ⊢ legendreFactor m z 1 (j + 2) = ∑ x ∈ range (n + 1), lfc m (j + 2) x * z ^ x
      rw [legendreFactor, mul_assoc _ z, ← sh _ (by omega), ih j (by omega) (n + 1) (by omega), mul_sum, mul_sum, ← sum_sub_distrib, sum_div]
      --> ⊢ ∑ i ∈ range (n + 1), ((2 * ↑j + 2 * ↑m + 3) * ((if 1 ≤ i then lfc m (j + 1) (i - 1) else 0) * z ^ i) - (↑j + 2 * ↑m + 1) * 1 * (lfc m j i * z ^ i)) / (↑j + 2) = …
      refine sum_congr rfl fun x _ => ?_
      --> x : ℕ;  x✝ : x ∈ range (n + 1)
      --> ⊢ ((2 * ↑j + 2 * ↑m + 3) * ((if 1 ≤ x then lfc m (j + 1) (x - 1) else 0) * z ^ x) - (↑j + 2 * ↑m + 1) * 1 * (lfc m j x * z ^ x)) / (↑j + 2) = lfc m (j + 2) x * z ^ x
      conv_rhs => rw [lfc, if_neg (by omega), if_pos (show 2 ≤ j + 2 by omega)]
      --> ⊢ … = (((2 * ↑(j + 2) + 2 * ↑m - 1) * if 1 ≤ x then lfc m (j + 2 - 1) (x - 1) else 0) - (↑(j + 2) + 2 * ↑m - 1) * lfc m (j + 2 - 2) x) / ↑(j + 2) * z ^ x
      rw [show j + 2 - 1 = j + 1 from rfl, Nat.add_sub_cancel]; push_cast; /-> ⊢ … = (((2 * (↑j + 2) + 2 * ↑m - 1) * if 1 ≤ x then lfc m (j + 1) (x - 1) else 0) - (↑j + 2 + 2 * ↑m - 1) * lfc m j x) / (↑j + 2) * z ^ x -/ ring

theorem zmo_eq (h n : ℕ) : ∫ θ in 0..π, sin θ ^ (2 * h + 1) * cos θ ^ n = zmo h n / f29 := by
  have := f29_pos
  --> this : 0 < f29
  rw [integral_sin_pow_odd_mul_cos_pow, cos_pi, cos_zero]
  --> ⊢ ∫ (u : ℝ) in -1..1, u ^ n * (1 - u ^ 2) ^ h = zmo h n / f29
  have e : ∀ u : ℝ, u ^ n * (1 - u ^ 2) ^ h = ∑ t ∈ range (h + 1), (h.choose t * (-1) ^ t) * u ^ (n + 2 * t) := fun u => by
    --> u : ℝ  ⊢ u ^ n * (1 - u ^ 2) ^ h = ∑ t ∈ range (h + 1), ↑(h.choose t) * (-1) ^ t * u ^ (n + 2 * t)
    rw [sub_eq_neg_add, add_pow, mul_sum]; refine sum_congr rfl fun t _ => ?_
    --> t : ℕ;  x✝ : t ∈ range (h + 1)
    --> ⊢ u ^ n * ((-u ^ 2) ^ t * 1 ^ (h - t) * ↑(h.choose t)) = ↑(h.choose t) * (-1) ^ t * u ^ (n + 2 * t)
    rw [neg_pow]; /-> ⊢ u ^ n * ((-1) ^ t * (u ^ 2) ^ t * 1 ^ (h - t) * ↑(h.choose t)) = ↑(h.choose t) * (-1) ^ t * u ^ (n + 2 * t) -/ ring
  simp only [e]
  --> ⊢ ∫ (u : ℝ) in -1..1, ∑ t ∈ range (h + 1), ↑(h.choose t) * (-1) ^ t * u ^ (n + 2 * t) = zmo h n / f29
  rw [intervalIntegral.integral_finset_sum fun _ _ => (by fun_prop : Continuous _).intervalIntegrable _ _]
  --> ⊢ ∑ i ∈ range (h + 1), ∫ (x : ℝ) in -1..1, ↑(h.choose i) * (-1) ^ i * x ^ (n + 2 * i) = zmo h n / f29
  simp only [intervalIntegral.integral_const_mul, integral_pow, zmo]
  --> ⊢ ∑ x ∈ range (h + 1), ↑(h.choose x) * (-1) ^ x * ((1 ^ (n + 2 * x + 1) - (-1) ^ (n + 2 * x + 1)) / (↑(n + 2 * x) + 1)) = (if n % 2 = 0 then ∑ t ∈ range (h + 1), ↑(h.choose t) * (-1) ^ t * (2 * f29 / ↑(n + 2 * t + 1)) else 0) / f29
  split_ifs with c
  --> c : n % 2 = 0  ⊢ … = (∑ t ∈ range (h + 1), …) / f29
  · rw [sum_div]; refine sum_congr rfl fun t _ => ?_
    --> t : ℕ;  x✝ : t ∈ range (h + 1)
    --> ⊢ ↑(h.choose t) * (-1) ^ t * ((1 ^ (n + 2 * t + 1) - (-1) ^ (n + 2 * t + 1)) / (↑(n + 2 * t) + 1)) = … / f29
    rw [Odd.neg_one_pow (n := n + 2 * t + 1) (Nat.odd_iff.2 (by omega)), one_pow]; push_cast; field_simp; /-> ⊢ ↑(h.choose t) * (1 - -1) = ↑(h.choose t) * 2 -/ ring
  --> c : ¬n % 2 = 0  ⊢ … = 0 / f29
  · rw [zero_div]; refine sum_eq_zero fun t _ => ?_
    --> t : ℕ;  x✝ : t ∈ range (h + 1)
    --> ⊢ ↑(h.choose t) * (-1) ^ t * ((1 ^ (n + 2 * t + 1) - (-1) ^ (n + 2 * t + 1)) / (↑(n + 2 * t) + 1)) = 0
    rw [Even.neg_one_pow (n := n + 2 * t + 1) (Nat.even_iff.2 (by omega))]; /-> ⊢ ↑(h.choose t) * (-1) ^ t * ((1 ^ (n + 2 * t + 1) - 1) / (↑(n + 2 * t) + 1)) = 0 -/ simp

theorem gT_eq (m a n b o c : ℕ) (h : (m + n + o) % 2 = 0) :
    ∫ θ in 0..π, legendreFactor m (cos θ) 1 a * (legendreFactor n (cos θ) 1 b * (legendreFactor o (cos θ) 1 c * (sin θ ^ (m + n + o + 1) * cos θ ^ 0))) = gT m a n b o c / f29 := by
  have cl : ∀ m a, Continuous fun θ => legendreFactor m (cos θ) 1 a := fun m a => by
    --> h : (m✝ + n + o) % 2 = 0  ⊢ Continuous fun θ => legendreFactor m (cos θ) 1 a
    simp only [lfc_eq m a _ _ a.lt_succ_self]; /-> ⊢ Continuous fun θ => ∑ x ∈ range a.succ, lfc m a x * cos θ ^ x -/ fun_prop
  have k : ∀ m a x (F : ℝ → ℝ), Continuous F → ∫ θ in 0..π, legendreFactor m (cos θ) 1 a * F θ * cos θ ^ x = ∑ y ∈ range (a + 1), lfc m a y * ∫ θ in 0..π, F θ * cos θ ^ (x + y) := fun m a x F hF => by
    --> h : (m✝ + n + o) % 2 = 0;  x : ℕ;  F : ℝ → ℝ;  hF : Continuous F
    --> ⊢ ∫ (θ : ℝ) in 0..π, legendreFactor m (cos θ) 1 a * F θ * cos θ ^ x = ∑ y ∈ range (a + 1), lfc m a y * ∫ (θ : ℝ) in 0..π, F θ * cos θ ^ (x + y)
    simp only [← intervalIntegral.integral_const_mul]
    --> ⊢ … = ∑ x_1 ∈ range (a + 1), ∫ (x_2 : ℝ) in 0..π, lfc m a x_1 * (F x_2 * cos x_2 ^ (x + x_1))
    rw [← intervalIntegral.integral_finset_sum fun _ _ => (by fun_prop : Continuous _).intervalIntegrable _ _]
    --> ⊢ … = ∫ (x_1 : ℝ) in 0..π, ∑ i ∈ range (a + 1), lfc m a i * (F x_1 * cos x_1 ^ (x + i))
    congr 1; ext θ; rw [lfc_eq m a _ _ a.lt_succ_self, sum_mul, sum_mul]; /-> θ : ℝ  ⊢ ∑ i ∈ range a.succ, lfc m a i * cos θ ^ i * F θ * cos θ ^ x = ∑ i ∈ range (a + 1), lfc m a i * (F θ * cos θ ^ (x + i)) -/ exact sum_congr rfl fun _ _ => by ring
  have s : Continuous fun θ => sin θ ^ (2 * ((m + n + o) / 2) + 1) := by fun_prop
  have k3 := fun x => k o c x _ s
  --> k3 : ∀ (x : ℕ), ∫ (θ : ℝ) in 0..π, legendreFactor o (cos θ) 1 c * sin θ ^ (2 * ((m + n + o) / 2) + 1) * cos θ ^ x = ∑ y ∈ range (c + 1), lfc o c y * ∫ (θ : ℝ) in 0..π, sin θ ^ (2 * ((m + n + o) / 2) + 1) * cos θ ^ (x + y)
  have k2 := fun x => k n b x (fun θ => _ * _) ((cl o c).mul s)
  --> k2 : ∀ (x : ℕ), ∫ (θ : ℝ) in 0..π, legendreFactor n (cos θ) 1 b * (legendreFactor o (cos θ) 1 c * sin θ ^ (2 * ((m + n + o) / 2) + 1)) * cos θ ^ x = ∑ y ∈ range (b + 1), lfc n b y * ∫ (θ : ℝ) in 0..π, legendreFactor o (cos θ) 1 c * sin θ ^ (2 * ((m + n + o) / 2) + 1) * cos θ ^ (x + y)
  have k1 := k m a 0 (fun θ => _ * (_ * _)) ((cl n b).mul ((cl o c).mul s))
  --> k1 : ∫ (θ : ℝ) in 0..π, legendreFactor m (cos θ) 1 a * (legendreFactor n (cos θ) 1 b * (legendreFactor o (cos θ) 1 c * sin θ ^ (2 * ((m + n + o) / 2) + 1))) * cos θ ^ 0 = ∑ y ∈ range (a + 1), lfc m a y * ∫ (θ : ℝ) in 0..π, legendreFactor n (cos θ) 1 b * (legendreFactor o (cos θ) 1 c * sin θ ^ (2 * ((m + n + o) / 2) + 1)) * cos θ ^ (0 + y)
  simp only [k2, k3, zmo_eq, zero_add] at k1
  --> k1 : … = ∑ x ∈ range (a + 1), lfc m a x * ∑ x_1 ∈ range (b + 1), lfc n b x_1 * ∑ x_2 ∈ range (c + 1), lfc o c x_2 * (zmo ((m + n + o) / 2) (x + x_1 + x_2) / f29)
  simp only [gT, sum_div, mul_div_assoc]
  --> ⊢ … = ∑ x ∈ range (a + 1), lfc m a x * ∑ x_1 ∈ range (b + 1), lfc n b x_1 * ∑ x_2 ∈ range (c + 1), lfc o c x_2 * (zmo ((m + n + o) / 2) (x + x_1 + x_2) / f29)
  rw [← k1, show 2 * ((m + n + o) / 2) = m + n + o by omega]; /-> ⊢ … = ∫ (θ : ℝ) in 0..π, legendreFactor m (cos θ) 1 a * (legendreFactor n (cos θ) 1 b * (legendreFactor o (cos θ) 1 c * sin θ ^ (m + n + o + 1))) * cos θ ^ 0 -/ simp only [mul_assoc]

theorem int_cosz (n z : ℤ) (h : -1 ≤ z) (h' : z ≤ 3) : ∫ φ in -π..π, cos (n * φ - z * (π / 2)) = 2 * π * if z % 2 = 0 then (if n = 0 then 1 - (z : ℝ) else 0) else 0 := by
  by_cases c : n = 0
  --> c : n = 0
  · have : cos (3 * (π / 2)) = 0 := by rw [show 3 * (π / 2) = π / 2 + π by ring, cos_add_pi]; /-> ⊢ -cos (π / 2) = 0 -/ simp
    have e : 2 * (π / 2) = π := by ring
    subst c; /-> ⊢ ∫ (φ : ℝ) in -π..π, cos (↑0 * φ - ↑z * (π / 2)) = 2 * π * if z % 2 = 0 then if 0 = 0 then 1 - ↑z else 0 else 0 -/ interval_cases z <;> simp [this, e] <;> ring
  --> c : ¬n = 0
  · rw [intervalIntegral.integral_comp_mul_sub (fun x => cos x) (by exact_mod_cast c), integral_cos]
    --> ⊢ (↑n)⁻¹ • (sin (↑n * π - ↑z * (π / 2)) - sin (↑n * -π - ↑z * (π / 2))) = …
    simp [c, sin_sub]

theorem gP_eq (m n o : ℕ) {p q r : ℕ} (hp : p < 2) (hq : q < 2) (hr : r < 2) :
    ∫ φ in -π..π, cos (m * φ - p * (π / 2)) * cos (n * φ - q * (π / 2)) * cos (o * φ - r * (π / 2)) = π / 2 * if (p + q + r) % 2 = 0 then gP m p n q o r else 0 := by
  have t : ∀ A B C : ℝ, cos A * cos B * cos C = (cos (A + B + C) + cos (A + B - C) + cos (A + C - B) + cos (B + C - A)) / 4 := fun A B C => by
    --> A B C : ℝ
    --> ⊢ cos A * cos B * cos C = (cos (A + B + C) + cos (A + B - C) + cos (A + C - B) + cos (B + C - A)) / 4
    simp only [cos_add, cos_sub, sin_add]; /-> ⊢ cos A * cos B * cos C = ((cos A * cos B - sin A * sin B) * cos C - (sin A * cos B + cos A * sin B) * sin C + ((cos A * cos B - sin A * sin B) * cos C + (sin A * cos B + cos A * sin B) * sin C) + ((cos A * cos C - sin A * sin C) * cos B + (sin A * cos C + cos A * sin C) * sin B) + ((cos B * cos C - sin B * sin C) * cos A + (sin B * cos C + cos B * sin C) * sin A)) / 4 -/ ring
  have e : ∀ φ : ℝ, cos (m * φ - p * (π / 2)) * cos (n * φ - q * (π / 2)) * cos (o * φ - r * (π / 2)) =
      (cos ((m + n + o : ℤ) * φ - (p + q + r : ℤ) * (π / 2)) + cos ((m + n - o : ℤ) * φ - (p + q - r : ℤ) * (π / 2)) +
        cos ((m + o - n : ℤ) * φ - (p + r - q : ℤ) * (π / 2)) + cos ((n + o - m : ℤ) * φ - (q + r - p : ℤ) * (π / 2))) / 4 := fun φ => by
    --> φ : ℝ
    --> ⊢ … = (cos (↑(↑m + ↑n + ↑o) * φ - ↑(↑p + ↑q + ↑r) * (π / 2)) + cos (↑(↑m + ↑n - ↑o) * φ - ↑(↑p + ↑q - ↑r) * (π / 2)) + cos (↑(↑m + ↑o - ↑n) * φ - ↑(↑p + ↑r - ↑q) * (π / 2)) + cos (↑(↑n + ↑o - ↑m) * φ - ↑(↑q + ↑r - ↑p) * (π / 2))) / 4
    rw [t]; push_cast; ring_nf
  simp only [e]
  --> ⊢ ∫ (φ : ℝ) in -π..π, (cos (↑(↑m + ↑n + ↑o) * φ - ↑(↑p + ↑q + ↑r) * (π / 2)) + cos (↑(↑m + ↑n - ↑o) * φ - ↑(↑p + ↑q - ↑r) * (π / 2)) + cos (↑(↑m + ↑o - ↑n) * φ - ↑(↑p + ↑r - ↑q) * (π / 2)) + cos (↑(↑n + ↑o - ↑m) * φ - ↑(↑q + ↑r - ↑p) * (π / 2))) / 4 = …
  rw [intervalIntegral.integral_div, intervalIntegral.integral_add, intervalIntegral.integral_add, intervalIntegral.integral_add,
    int_cosz _ _ (by omega) (by omega), int_cosz _ _ (by omega) (by omega), int_cosz _ _ (by omega) (by omega), int_cosz _ _ (by omega) (by omega)]
  any_goals exact (by fun_prop : Continuous _).intervalIntegrable _ _
  --> ⊢ ((((2 * π * if (↑p + ↑q + ↑r) % 2 = 0 then if ↑m + ↑n + ↑o = 0 then 1 - ↑(↑p + ↑q + ↑r) else 0 else 0) + 2 * π * if (↑p + ↑q - ↑r) % 2 = 0 then if ↑m + ↑n - ↑o = 0 then 1 - ↑(↑p + ↑q - ↑r) else 0 else 0) + 2 * π * if (↑p + ↑r - ↑q) % 2 = 0 then if ↑m + ↑o - ↑n = 0 then 1 - ↑(↑p + ↑r - ↑q) else 0 else 0) + 2 * π * if (↑q + ↑r - ↑p) % 2 = 0 then if ↑n + ↑o - ↑m = 0 then 1 - ↑(↑q + ↑r - ↑p) else 0 else 0) / 4 = …
  have a : ∀ m n o : ℕ, (m + n - o : ℤ) = 0 ↔ m + n = o := by omega
  have b : (m + n + o : ℤ) = 0 ↔ m + n + o = 0 := by omega
  simp only [a, b, gP]; clear e t a b
  generalize m + n + o = w
  --> w : ℕ  ⊢ (long)
  interval_cases p <;> interval_cases q <;> interval_cases r <;> norm_num <;> split_ifs <;> ring

theorem cw_pos (l i) : 0 < cw l i := by unfold cw; /-> ⊢ 0 < (if i = 0 then 1 else 2) * ↑(l + mA i).factorial * ↑(l - mA i).factorial -/ split_ifs <;> positivity

theorem Y_dir {l i : ℕ} (θ φ : ℝ) : Y l i (direction θ φ) = gs l i * (legendreFactor (mA i) (cos θ) 1 (l - mA i) * sin θ ^ mA i) * cos (mA i * φ - (i % 2 : ℕ) * (π / 2)) := by
  have a : (mm i).natAbs = mA i := by unfold mm mA; split_ifs <;> omega
  have z : mm i = 0 ↔ i = 0 := by unfold mm; /-> ⊢ (if i % 2 = 0 then ↑((i + 1) / 2) else -↑((i + 1) / 2)) = 0 ↔ i = 0 -/ split_ifs <;> omega
  have t : trig (mm i) φ = cos (mA i * φ - (i % 2 : ℕ) * (π / 2)) := by
    unfold trig mm mA
    --> ⊢ cos (↑(if i % 2 = 0 then ↑((i + 1) / 2) else -↑((i + 1) / 2)) * φ + if 0 ≤ if i % 2 = 0 then ↑((i + 1) / 2) else -↑((i + 1) / 2) then 0 else π / 2) = cos (↑((i + 1) / 2) * φ - ↑(i % 2) * (π / 2))
    rcases Nat.mod_two_eq_zero_or_one i with h | h
    --> h : i % 2 = 0
    · rw [if_pos h, if_pos (by omega), h, Int.cast_natCast]; /-> ⊢ cos (↑((i + 1) / 2) * φ + 0) = cos (↑((i + 1) / 2) * φ - ↑0 * (π / 2)) -/ simp
    --> h : i % 2 = 1
    · rw [if_neg (show ¬ i % 2 = 0 by omega), if_neg (by omega), h, Int.cast_neg, Int.cast_natCast, ← cos_neg]; congr 1; push_cast; /-> ⊢ -(-↑((i + 1) / 2) * φ + π / 2) = ↑((i + 1) / 2) * φ - 1 * (π / 2) -/ ring
  have s : scale l (mm i) = gs l i := by
    have f : (0 : ℝ) < (l + mA i).factorial := by positivity
    unfold scale gs; simp only [a, z]
    --> ⊢ √((2 * ↑l + 1) * ↑(l - mA i).factorial / ((if i = 0 then 4 else 2) * π * ↑(l + mA i).factorial)) = √(cw l i) * √((2 * ↑l + 1) / (4 * π)) / ↑(l + mA i).factorial
    rw [← sqrt_mul (cw_pos _ _).le, eq_div_iff f.ne']
    --> ⊢ … * ↑(l + mA i).factorial = √(cw l i * ((2 * ↑l + 1) / (4 * π)))
    nth_rw 2 [← sqrt_sq f.le]
    --> ⊢ … * √(↑(l + mA i).factorial ^ 2) = …
    rw [← sqrt_mul' _ (sq_nonneg _)]; congr 1; unfold cw
    --> ⊢ … / … * ↑(l + mA i).factorial ^ 2 = (if i = 0 then 1 else 2) * ↑(l + mA i).factorial * ↑(l - mA i).factorial * ((2 * ↑l + 1) / (4 * π))
    split_ifs <;> push_cast <;> field_simp; /-> h✝ : ¬i = 0  ⊢ 4 = 2 ^ 2 -/ ring
  rw [Y, solid_eq]; simp only [raw]
  --> ⊢ scale l (mm i) * (legendreFactor (mm i).natAbs ((direction θ φ).ofLp 2) (‖direction θ φ‖ ^ 2) (l - (mm i).natAbs) * planar (phase (mm i)) (mm i).natAbs (direction θ φ)) = …
  rw [planar_direction, t, s, a, Sphere.norm_direction]; simp [direction]; /-> ⊢ gs l i * (… * (sin θ ^ mA i * …)) = gs l i * (legendreFactor (mA i) (cos θ) 1 (l - mA i) * sin θ ^ mA i) * cos (↑(mA i) * φ - ↑(i % 2) * (π / 2)) -/ ring

theorem Ga_eq {a i b j k u : ℕ} (hi : i < 2 * a + 1) (hj : j < 2 * b + 1) (hu : u < 2 * k + 1) : Ga a i b j k u = ga a i b j k u := by
  by_cases t : td a b k = 0
  swap
  --> t : ¬td a b k = 0
  · rw [ga, gI, if_neg (by unfold sel; omega)]; simp only [zero_mul]
    --> ⊢ Ga a i b j k u = 0
    unfold td at t
    --> t : ¬a - (b + k) + (b - (a + k)) + (k - (a + b)) = 0
    obtain h | h | h : a + b < k ∨ a + k < b ∨ b + k < a := by omega
    · exact Ga_zero hi hj hu h
    · rw [Ga_comm']; /-> ⊢ Ga a i k u b j = 0 -/ exact Ga_zero hi hu hj h
    · rw [Ga_comm, Ga_comm']; /-> ⊢ Ga b j k u a i = 0 -/ exact Ga_zero hj hu hi h
  --> t : td a b k = 0
  have e : Ga a i b j k u = gs a i * gs b j * gs k u * ((∫ θ in 0..π, legendreFactor (mA i) (cos θ) 1 (a - mA i) * (legendreFactor (mA j) (cos θ) 1 (b - mA j) * (legendreFactor (mA u) (cos θ) 1 (k - mA u) * (sin θ ^ (mA i + mA j + mA u + 1) * cos θ ^ 0)))) *
      (π / 2 * if (i % 2 + j % 2 + u % 2) % 2 = 0 then gP (mA i) (i % 2) (mA j) (j % 2) (mA u) (u % 2) else 0)) := by
    rw [← gP_eq _ _ _ (by omega) (by omega) (by omega), Ga, integral_solidAngle (f := fun ω => _ * _ * _) (((Y_cont a i).mul (Y_cont b j)).mul (Y_cont k u)),
      ← intervalIntegral.integral_mul_const]
    simp only [← intervalIntegral.integral_const_mul]
    congr 1; ext θ; congr 1; ext φ; simp only [Y_dir]; /-> θ φ : ℝ  ⊢ (long) -/ ring
  rw [e, ga, gI, gK]; clear e
  by_cases p : (i + j + u) % 2 = 0
  swap
  --> p : ¬(i + j + u) % 2 = 0  ⊢ (long)
  · rw [if_neg (by omega), if_neg (by tauto)]; /-> ⊢ gs a i * gs b j * gs k u * ((∫ (θ : ℝ) in 0..π, legendreFactor (mA i) (cos θ) 1 (a - mA i) * (legendreFactor (mA j) (cos θ) 1 (b - mA j) * (legendreFactor (mA u) (cos θ) 1 (k - mA u) * (sin θ ^ (mA i + mA j + mA u + 1) * cos θ ^ 0)))) * (π / 2 * 0)) = 0 * gs a i * gs b j * gs k u * (π / 2 / f29) -/ simp
  --> p : (i + j + u) % 2 = 0  ⊢ (long)
  rw [if_pos (by omega)]
  by_cases m : mA i + mA j = mA u ∨ mA i + mA u = mA j ∨ mA j + mA u = mA i
  swap
  --> m : ¬(mA i + mA j = mA u ∨ mA i + mA u = mA j ∨ mA j + mA u = mA i)  ⊢ (long)
  · rw [if_neg (by tauto), gP, if_neg (by omega), if_neg (by omega), if_neg (by omega), if_neg (by omega)]; /-> ⊢ gs a i * gs b j * gs k u * ((∫ (θ : ℝ) in 0..π, legendreFactor (mA i) (cos θ) 1 (a - mA i) * (legendreFactor (mA j) (cos θ) 1 (b - mA j) * (legendreFactor (mA u) (cos θ) 1 (k - mA u) * (sin θ ^ (mA i + mA j + mA u + 1) * cos θ ^ 0)))) * (π / 2 * (0 + 0 + 0 + 0))) = 0 * gs a i * gs b j * gs k u * (π / 2 / f29) -/ simp
  --> m : mA i + mA j = mA u ∨ mA i + mA u = mA j ∨ mA j + mA u = mA i  ⊢ (long)
  rw [gT_eq _ _ _ _ _ _ (by omega)]
  by_cases s : sel a b k = 0
  --> s : sel a b k = 0  ⊢ (long)
  · rw [if_pos (by tauto)]; /-> ⊢ gs a i * gs b j * gs k u * (gT (mA i) (a - mA i) (mA j) (b - mA j) (mA u) (k - mA u) / f29 * (π / 2 * gP (mA i) (i % 2) (mA j) (j % 2) (mA u) (u % 2))) = gP (mA i) (i % 2) (mA j) (j % 2) (mA u) (u % 2) * gT (mA i) (a - mA i) (mA j) (b - mA j) (mA u) (k - mA u) * gs a i * gs b j * gs k u * (π / 2 / f29) -/ ring
  --> s : ¬sel a b k = 0  ⊢ (long)
  · have : gT (mA i) (a - mA i) (mA j) (b - mA j) (mA u) (k - mA u) = 0 := by
      simp only [gT, mul_sum]
      --> ⊢ ∑ x ∈ range (a - mA i + 1), ∑ x_1 ∈ range (b - mA j + 1), ∑ i_1 ∈ range (k - mA u + 1), lfc (mA i) (a - mA i) x * (lfc (mA j) (b - mA j) x_1 * (lfc (mA u) (k - mA u) i_1 * zmo ((mA i + mA j + mA u) / 2) (x + x_1 + i_1))) = 0
      refine sum_eq_zero fun x _ => sum_eq_zero fun y _ => sum_eq_zero fun z _ => ?_
      --> x : ℕ;  x✝² : x ∈ range (a - mA i + 1);  y : ℕ;  x✝¹ : y ∈ range (b - mA j + 1);  z : ℕ
      --> x✝ : z ∈ range (k - mA u + 1)
      --> ⊢ lfc (mA i) (a - mA i) x * (lfc (mA j) (b - mA j) y * (lfc (mA u) (k - mA u) z * zmo ((mA i + mA j + mA u) / 2) (x + y + z))) = 0
      have : mA i ≤ a ∧ mA j ≤ b ∧ mA u ≤ k := by unfold mA; /-> ⊢ (i + 1) / 2 ≤ a ∧ (j + 1) / 2 ≤ b ∧ (u + 1) / 2 ≤ k -/ omega
      unfold sel at s
      --> s : ¬td a b k + (a + b + k) % 2 = 0
      obtain h | h | h | h : (a - mA i + x) % 2 = 1 ∨ (b - mA j + y) % 2 = 1 ∨ (k - mA u + z) % 2 = 1 ∨ ¬ (x + y + z) % 2 = 0 := by omega
      any_goals (rw [lfc_zero _ _ _ (.inr h)]; simp)
      rw [zmo, if_neg h]; /-> ⊢ lfc (mA i) (a - mA i) x * (lfc (mA j) (b - mA j) y * (lfc (mA u) (k - mA u) z * 0)) = 0 -/ simp
    rw [this]; /-> ⊢ gs a i * gs b j * gs k u * (0 / f29 * (π / 2 * gP (mA i) (i % 2) (mA j) (j % 2) (mA u) (u % 2))) = (if sel a b k = 0 ∧ (i + j + u) % 2 = 0 ∧ (mA i + mA j = mA u ∨ mA i + mA u = mA j ∨ mA j + mA u = mA i) then gP (mA i) (i % 2) (mA j) (j % 2) (mA u) (u % 2) * 0 else 0) * gs a i * gs b j * gs k u * (π / 2 / f29) -/ simp

def Pj (a b c d L i j k l : ℕ) : ℝ := if okk a b c d L = 0 then ∑ M ∈ range (2 * L + 1), cg a i b j L M * cg c k d l L M else 0

theorem Pj_tp (a b c d L i j k l) : Pj a b c d L i j k l = Pj c d a b L k l i j := by
  have : okk a b c d L = okk c d a b L := by unfold okk; /-> ⊢ td a b L + td c d L + (a + b + c + d) % 2 = td c d L + td a b L + (c + d + a + b) % 2 -/ omega
  simp only [Pj, this, mul_comm]

variable (G : Gau.Facts) {a b c d i j k l L K M N : ℕ}
include G

theorem cn_pos (ha : a < 8) (hb : b < 8) (hL : L < 15) : 0 < √(cn a b L) := sqrt_pos.2 (G.1 a ha b hb L hL).1

theorem cg_orth (ha : a < 8) (hb : b < 8) (hL : td a b L = 0) (hK : td a b K = 0) (hM : M < 2 * L + 1) (hN : N < 2 * K + 1) :
    ∑ i ∈ range (2 * a + 1), ∑ j ∈ range (2 * b + 1), cg a i b j L M * cg a i b j K N = if L = K ∧ M = N then 1 else 0 := by
  have l15 : L < 15 := by unfold td at hL; /-> hL : a - (b + L) + (b - (a + L)) + (L - (a + b)) = 0 -/ omega
  have h := (G.2.1 a ha b hb L l15 K (by unfold td at hK; omega)).resolve_left (by omega) M hM N hN
  --> h : (∑ i ∈ range (2 * a + 1), ∑ j ∈ range (2 * b + 1), cJ a i b j L M * cJ a i b j K N * cw a i * cw b j) * cw L M = if L = K ∧ M = N then cn a b L else 0
  rw [← eq_div_iff (cw_pos _ _).ne'] at h
  --> h : ∑ i ∈ range (2 * a + 1), … = (if L = K ∧ M = N then cn a b L else 0) / cw L M
  have e : ∀ i j, cg a i b j L M * cg a i b j K N = cJ a i b j L M * cJ a i b j K N * cw a i * cw b j * (√(cw L M) * √(cw K N) / (√(cn a b L) * √(cn a b K))) := fun i j => by
    --> i j : ℕ
    --> ⊢ cg a i b j L M * cg a i b j K N = cJ a i b j L M * cJ a i b j K N * cw a i * cw b j * (√(cw L M) * √(cw K N) / (√(cn a b L) * √(cn a b K)))
    conv_rhs => rw [← sq_sqrt (cw_pos a i).le, ← sq_sqrt (cw_pos b j).le]
    --> ⊢ cg a i b j L M * cg a i b j K N = cJ a i b j L M * cJ a i b j K N * √(cw a i) ^ 2 * √(cw b j) ^ 2 * …
    unfold cg; /-> ⊢ cJ a i b j L M * √(cw a i) * √(cw b j) * √(cw L M) / √(cn a b L) * (cJ a i b j K N * √(cw a i) * √(cw b j) * √(cw K N) / √(cn a b K)) = … -/ ring
  simp only [e, ← sum_mul, h]
  --> ⊢ (if L = K ∧ M = N then cn a b L else 0) / cw L M * (√(cw L M) * √(cw K N) / (√(cn a b L) * √(cn a b K))) = if L = K ∧ M = N then 1 else 0
  split_ifs with c
  --> c : L = K ∧ M = N  ⊢ cn a b L / cw L M * (√(cw L M) * √(cw K N) / (√(cn a b L) * √(cn a b K))) = 1
  · obtain ⟨rfl, rfl⟩ := c
    --> hK : td a b L = 0;  hN : M < 2 * L + 1
    --> h : ∑ i ∈ range (2 * a + 1), ∑ j ∈ range (2 * b + 1), cJ a i b j L M * cJ a i b j L M * cw a i * cw b j = (if L = L ∧ M = M then cn a b L else 0) / cw L M
    --> e : ∀ (i j : ℕ), cg a i b j L M * cg a i b j L M = cJ a i b j L M * cJ a i b j L M * cw a i * cw b j * (√(cw L M) * √(cw L M) / (√(cn a b L) * √(cn a b L)))
    --> ⊢ cn a b L / cw L M * (√(cw L M) * √(cw L M) / (√(cn a b L) * √(cn a b L))) = 1
    have p := (G.1 a ha b hb L l15).1; have q := cw_pos L M
    --> p : 0 < cn a b L;  q : 0 < cw L M
    rw [mul_self_sqrt p.le, mul_self_sqrt q.le]; /-> ⊢ cn a b L / cw L M * (cw L M / cn a b L) = 1 -/ field_simp
  --> c : ¬(L = K ∧ M = N)  ⊢ 0 / cw L M * (√(cw L M) * √(cw K N) / (√(cn a b L) * √(cn a b K))) = 0
  · simp

theorem Pj_sw (hc : c < 8) (hd : d < 8) (hL : L < 15) (hk : k < 2 * c + 1) (hl : l < 2 * d + 1) :
    Pj a b d c L i j l k = sg (c + d + L) * Pj a b c d L i j k l := by
  have : okk a b d c L = okk a b c d L := by unfold okk td; /-> ⊢ a - (b + L) + (b - (a + L)) + (L - (a + b)) + (d - (c + L) + (c - (d + L)) + (L - (d + c))) + (a + b + d + c) % 2 = a - (b + L) + (b - (a + L)) + (L - (a + b)) + (c - (d + L) + (d - (c + L)) + (L - (c + d))) + (a + b + c + d) % 2 -/ omega
  simp only [Pj, this, mul_ite, mul_zero, mul_sum]
  --> ⊢ (if okk a b c d L = 0 then ∑ M ∈ range (2 * L + 1), cg a i b j L M * cg d l c k L M else 0) = if okk a b c d L = 0 then ∑ i_1 ∈ range (2 * L + 1), sg (c + d + L) * (cg a i b j L i_1 * cg c k d l L i_1) else 0
  congr 1; refine sum_congr rfl fun M hM => ?_
  --> M : ℕ;  hM : M ∈ range (2 * L + 1)
  --> ⊢ cg a i b j L M * cg d l c k L M = sg (c + d + L) * (cg a i b j L M * cg c k d l L M)
  unfold cg; rw [G.2.2.1 c hc d hd L hL k hk l hl M (mem_range.1 hM), (G.1 c hc d hd L hL).2]; /-> ⊢ cJ a i b j L M * √(cw a i) * √(cw b j) * √(cw L M) / √(cn a b L) * (sg (c + d + L) * cJ c k d l L M * √(cw d l) * √(cw c k) * √(cw L M) / √(cn c d L)) = sg (c + d + L) * (cJ a i b j L M * √(cw a i) * √(cw b j) * √(cw L M) / √(cn a b L) * (cJ c k d l L M * √(cw c k) * √(cw d l) * √(cw L M) / √(cn c d L))) -/ ring

theorem cz_ne (ha : a < 8) : cz a ≠ 0 := (G.2.2.2.1 a ha).1

theorem cg_zero (ha : a < 8) (hi : i < 2 * a + 1) (hj : j < 2 * a + 1) : cg a i a j 0 0 = if i = j then cz a else 0 := by
  have h := (G.2.2.2.1 a ha).2 i hi j hj
  --> h : cJ a i a j 0 0 * cw a i = if i = j then cJ a 0 a 0 0 0 * cw a 0 else 0
  split_ifs at h ⊢ with c
  --> c : i = j;  h : cJ a i a j 0 0 * cw a i = cJ a 0 a 0 0 0 * cw a 0  ⊢ cg a i a j 0 0 = cz a
  · subst c; unfold cz cg
    --> hj : i < 2 * a + 1;  h : cJ a i a i 0 0 * cw a i = cJ a 0 a 0 0 0 * cw a 0
    --> ⊢ cJ a i a i 0 0 * √(cw a i) * √(cw a i) * √(cw 0 0) / √(cn a a 0) = cJ a 0 a 0 0 0 * √(cw a 0) * √(cw a 0) * √(cw 0 0) / √(cn a a 0)
    rw [mul_assoc (cJ _ _ _ _ _ _), mul_assoc (cJ a 0 _ _ _ _), mul_self_sqrt (cw_pos _ _).le, mul_self_sqrt (cw_pos _ _).le, h]
  --> c : ¬i = j;  h : cJ a i a j 0 0 * cw a i = 0  ⊢ cg a i a j 0 0 = 0
  · rw [cg, (mul_eq_zero.1 h).resolve_right (cw_pos _ _).ne']; /-> ⊢ 0 * √(cw a i) * √(cw a j) * √(cw 0 0) / √(cn a a 0) = 0 -/ simp

theorem Pj_cr (ha : a < 8) (hb : b < 8) (hc : c < 8) (hd : d < 8) (hL : L < 15) (hi : i < 2 * a + 1) (hj : j < 2 * b + 1) (hk : k < 2 * c + 1) (hl : l < 2 * d + 1) :
    Pj a b c d L i j k l = ∑ K ∈ range 15, (if okk a b c d L = 0 then rho a b c d L K else 0) * Pj a c b d K i k j l := by
  by_cases o : okk a b c d L = 0
  swap
  --> o : ¬okk a b c d L = 0
  · simp only [if_neg o, zero_mul, sum_const_zero]; /-> ⊢ Pj a b c d L i j k l = 0 -/ exact if_neg o
  --> o : okk a b c d L = 0
  have e : ∀ a b c d L i j k l, Pj a b c d L i j k l = cP a b c d L i j k l * (√(cw a i) * √(cw b j) * √(cw c k) * √(cw d l) / (√(cn a b L) * √(cn c d L))) := fun a b c d L i j k l => by
    --> ha : a✝ < 8;  hb : b✝ < 8;  hc : c✝ < 8;  hd : d✝ < 8;  hL : L✝ < 15;  hi : i✝ < 2 * a✝ + 1
    --> hj : j✝ < 2 * b✝ + 1;  hk : k✝ < 2 * c✝ + 1;  hl : l✝ < 2 * d✝ + 1;  o : okk a✝ b✝ c✝ d✝ L✝ = 0
    --> ⊢ Pj a b c d L i j k l = cP a b c d L i j k l * (√(cw a i) * √(cw b j) * √(cw c k) * √(cw d l) / (√(cn a b L) * √(cn c d L)))
    simp only [Pj, cP, ite_mul, zero_mul, sum_mul]; congr 1; refine sum_congr rfl fun M _ => ?_
    --> M : ℕ;  x✝ : M ∈ range (2 * L + 1)
    --> ⊢ cg a i b j L M * cg c k d l L M = cJ a i b j L M * cJ c k d l L M * cw L M * …
    conv_rhs => rw [← sq_sqrt (cw_pos L M).le]
    --> ⊢ cg a i b j L M * cg c k d l L M = cJ a i b j L M * cJ c k d l L M * √(cw L M) ^ 2 * …
    unfold cg; /-> ⊢ cJ a i b j L M * √(cw a i) * √(cw b j) * √(cw L M) / √(cn a b L) * (cJ c k d l L M * √(cw c k) * √(cw d l) * √(cw L M) / √(cn c d L)) = … -/ ring
  have h := (G.2.2.2.2.1 a ha b hb c hc d hd).resolve_left (by unfold okk at o; omega) i hi j hj k hk l hl
  --> h : cm4 i j k l = 0 ∧ cm4 i k j l = 0 ∨ cR a b c d i j k l = 0
  have z : ∀ {a b c d L i j k l}, a < 8 → b < 8 → c < 8 → d < 8 → L < 15 → i < 2 * a + 1 → j < 2 * b + 1 → k < 2 * c + 1 → l < 2 * d + 1 →
      (∀ M < 29, cmm i j M = 0 ∨ cmm k l M = 0) → cP a b c d L i j k l = 0 := by
    clear * - G
    intro a b c d L i j k l ha hb hc hd hL hi hj hk hl h
    --> h : ∀ M < 29, cmm i j M = 0 ∨ cmm k l M = 0
    unfold cP; split_ifs
    swap
    --> h✝ : ¬okk a b c d L = 0  ⊢ 0 = 0
    · rfl
    --> ⊢ ∑ M ∈ range (2 * L + 1), cJ a i b j L M * cJ c k d l L M * cw L M = 0
    refine sum_eq_zero fun M hM => ?_
    --> M : ℕ;  hM : M ∈ range (2 * L + 1)
    rw [mem_range] at hM
    --> hM : M < 2 * L + 1
    rcases h M (by omega) with h | h
    --> h : cmm i j M = 0
    · rw [(G.2.2.2.2.2.2.1 a ha b hb L hL i hi j hj M hM).resolve_left (not_not.2 h), zero_mul, zero_mul]
    --> h : cmm k l M = 0
    · rw [(G.2.2.2.2.2.2.1 c hc d hd L hL k hk l hl M hM).resolve_left (not_not.2 h), mul_zero, zero_mul]
  have y : ∀ {i j k l}, cm4 i j k l = 0 → ∀ M < 29, cmm i j M = 0 ∨ cmm k l M = 0 := by
    clear * -
    intro i j k l h M hM
    --> h : cm4 i j k l = 0;  M : ℕ;  hM : M < 29
    unfold cm4 at h
    --> h : ∑ M ∈ range 29, cmm i j M * cmm k l M = 0
    exact Nat.mul_eq_zero.1 (Finset.sum_eq_zero_iff.1 h M (mem_range.2 hM))
  replace h : cR a b c d i j k l = 0 := h.elim (fun h => by
    --> h : cm4 i j k l = 0 ∧ cm4 i k j l = 0  ⊢ cR a b c d i j k l = 0
    simp only [cR]
    --> ⊢ ∑ x ∈ range 15, |if okk a b c d x = 0 then cP a b c d x i j k l * f58 - ∑ x_1 ∈ range 15, cq a b c d x x_1 * cP a c b d x_1 i k j l else 0| = 0
    refine sum_eq_zero fun L hL => ?_
    --> hL✝ : L✝ < 15;  o : okk a b c d L✝ = 0;  hL : L ∈ range 15
    --> ⊢ |if okk a b c d L = 0 then cP a b c d L i j k l * f58 - ∑ x ∈ range 15, cq a b c d L x * cP a c b d x i k j l else 0| = 0
    rw [z ha hb hc hd (mem_range.1 hL) hi hj hk hl (y h.1), sum_eq_zero fun K hK => by rw [z ha hc hb hd (mem_range.1 hK) hi hk hj hl (y h.2), mul_zero]]
    --> ⊢ |if okk a b c d L = 0 then 0 * f58 - 0 else 0| = 0
    simp) id
  simp only [cR] at h
  --> h : ∑ x ∈ range 15, |if okk a b c d x = 0 then cP a b c d x i j k l * f58 - ∑ x_1 ∈ range 15, cq a b c d x x_1 * cP a c b d x_1 i k j l else 0| = 0
  have h := (sum_eq_zero_iff_of_nonneg fun _ _ => abs_nonneg _).1 h L (mem_range.2 hL)
  --> h : |if okk a b c d L = 0 then cP a b c d L i j k l * f58 - ∑ x ∈ range 15, cq a b c d L x * cP a c b d x i k j l else 0| = 0
  have f := f29_pos
  --> f : 0 < f29
  rw [if_pos o, abs_eq_zero, sub_eq_zero, f58, ← eq_div_iff (by positivity)] at h
  --> h : cP a b c d L i j k l = (∑ x ∈ range 15, cq a b c d L x * cP a c b d x i k j l) / f29 ^ 2
  rw [e, h, sum_div, sum_mul]; refine sum_congr rfl fun K hK => ?_
  --> K : ℕ;  hK : K ∈ range 15
  --> ⊢ cq a b c d L K * cP a c b d K i k j l / f29 ^ 2 * (√(cw a i) * √(cw b j) * √(cw c k) * √(cw d l) / (√(cn a b L) * √(cn c d L))) = …
  have := cn_pos G ha hc (mem_range.1 hK); have := cn_pos G hb hd (mem_range.1 hK)
  --> this✝ : 0 < √(cn a c K);  this : 0 < √(cn b d K)
  rw [if_pos o, e, rho, tr_eq]; /-> ⊢ … = cq a b c d L K / f29 ^ 2 * (√(cn a c K) * √(cn b d K)) / (√(cn a b L) * √(cn c d L)) * (cP a c b d K i k j l * (√(cw a i) * √(cw c k) * √(cw b j) * √(cw d l) / (√(cn a c K) * √(cn b d K)))) -/ field_simp

theorem Ga_cg {u} (ha : a < 8) (hb : b < 8) (hk : k < 15) (hi : i < 2 * a + 1) (hj : j < 2 * b + 1) (hu : u < 2 * k + 1) :
    Ga a i b j k u = gc a b k * cg a i b j k u := by
  rw [Ga_eq hi hj hu, gc]
  --> ⊢ ga a i b j k u = (if sel a b k = 0 then ga a 0 b 0 k 0 / cg a 0 b 0 k 0 else 0) * cg a i b j k u
  split_ifs with s
  swap
  --> s : ¬sel a b k = 0  ⊢ ga a i b j k u = 0 * cg a i b j k u
  · simp [ga, gI, s]
  --> s : sel a b k = 0  ⊢ ga a i b j k u = ga a 0 b 0 k 0 / cg a 0 b 0 k 0 * cg a i b j k u
  obtain ⟨z, h⟩ := (G.2.2.2.2.2.1 a ha b hb k hk).resolve_left (by omega)
  --> z : cJ a 0 b 0 k 0 ≠ 0
  --> h : ∀ i < 2 * a + 1, ∀ j < 2 * b + 1, ∀ u < 2 * k + 1, gI a i b j k u * (cJ a 0 b 0 k 0 * ft a * ft b * ft k) = gI a 0 b 0 k 0 * cJ a i b j k u * ft (a + mA i) * ft (b + mA j) * ft (k + mA u)
  have h := h i hi j hj u hu
  --> h : gI a i b j k u * (cJ a 0 b 0 k 0 * ft a * ft b * ft k) = gI a 0 b 0 k 0 * cJ a i b j k u * ft (a + mA i) * ft (b + mA j) * ft (k + mA u)
  simp only [ft] at h
  --> h : gI a i b j k u * (cJ a 0 b 0 k 0 * ↑a.factorial * ↑b.factorial * ↑k.factorial) = gI a 0 b 0 k 0 * cJ a i b j k u * ↑(a + mA i).factorial * ↑(b + mA j).factorial * ↑(k + mA u).factorial
  rw [← eq_div_iff (by positivity)] at h
  --> h : gI a i b j k u = … / (cJ a 0 b 0 k 0 * ↑a.factorial * ↑b.factorial * ↑k.factorial)
  have := cn_pos G ha hb hk
  --> this : 0 < √(cn a b k)
  have := sqrt_pos.2 (cw_pos a 0); have := sqrt_pos.2 (cw_pos b 0); have := sqrt_pos.2 (cw_pos k 0)
  --> this✝¹ : 0 < √(cw a 0);  this✝ : 0 < √(cw b 0);  this : 0 < √(cw k 0)
  unfold ga; rw [h]; simp only [cg, gs, show mA 0 = 0 from rfl, add_zero]
  field_simp

theorem Ang_Pj (ha : a < 8) (hb : b < 8) (hc : c < 8) (hd : d < 8) (hL : L < 15) (hi : i < 2 * a + 1) (hj : j < 2 * b + 1) (hk : k < 2 * c + 1) (hl : l < 2 * d + 1) :
    Ang (a, i) (c, k) (b, j) (d, l) L = (if sel a b L + sel c d L = 0 then 4 * π / (2 * L + 1) * gc a b L * gc c d L else 0) * Pj a b c d L i j k l := by
  have : Ang (a, i) (c, k) (b, j) (d, l) L = 4 * π / (2 * L + 1) * gc a b L * gc c d L * ∑ M ∈ range (2 * L + 1), cg a i b j L M * cg c k d l L M := by
    simp only [Ang, mul_sum]; refine sum_congr rfl fun u hu => ?_
    --> u : ℕ;  hu : u ∈ range (2 * L + 1)
    --> ⊢ 4 * π / (2 * ↑L + 1) * (Ga a i b j L u * Ga c k d l L u) = … * (cg a i b j L u * cg c k d l L u)
    rw [Ga_cg G ha hb hL hi hj (mem_range.1 hu), Ga_cg G hc hd hL hk hl (mem_range.1 hu)]; /-> ⊢ 4 * π / (2 * ↑L + 1) * (gc a b L * cg a i b j L u * (gc c d L * cg c k d l L u)) = … -/ ring
  rw [this]; split_ifs with s
  --> s : sel a b L + sel c d L = 0
  --> ⊢ … * ∑ M ∈ range (2 * L + 1), cg a i b j L M * cg c k d l L M = 4 * π / (2 * ↑L + 1) * gc a b L * gc c d L * Pj a b c d L i j k l
  · rw [Pj, if_pos (by unfold okk; unfold sel at s; /-> s : td a b L + (a + b + L) % 2 + (td c d L + (c + d + L) % 2) = 0  ⊢ td a b L + td c d L + (a + b + c + d) % 2 = 0 -/ omega)]
  --> s : ¬sel a b L + sel c d L = 0
  --> ⊢ … * ∑ M ∈ range (2 * L + 1), cg a i b j L M * cg c k d l L M = 0 * Pj a b c d L i j k l
  · obtain s | s : ¬ sel a b L = 0 ∨ ¬ sel c d L = 0 := by omega
    all_goals simp [gc, s]

end Ni
end
end

-- Module One
def One.Facts : Prop :=
  (∀ «g» : ℕ, «g» < (23 : ℕ) → (∀ «n» : ℕ, «n» < (16 : ℕ) → ((0 : ℝ) < (Numerics.«gn» «g» «n»)))) ∧
  ((5 : ℕ) ≤ (Numerics.«nS»)) ∧
  (∀ «s» : ℕ, «s» < (5 : ℕ) → ((Numerics.«sl» «s») = («s» / (3 : ℕ)))) ∧
  (∀ «s» : ℕ, «s» < (Numerics.«nS») → (((Numerics.«sl» «s») < (8 : ℕ)) … (the rest restates the numerics in Lean)
section
noncomputable section
namespace Ni
open QM Real Finset Filter Topology Numerics
open QM.Radial (Falls Good shifted)

variable {ι κ : Type*} {f g : ℝ → ℝ}

theorem ip_mo (a b : ℕ) : ip (mo a 45) (mo b 45) = gG (a + b + 2) := by
  rw [ip, int_mur, ← int_mo90]; congr 1; ext r
  --> r : ℝ  ⊢ r ^ 2 * (mo a 45 r * mo b 45 r) = mo (a + b + 2) 90 r
  rw [mo_mul, show (45 : ℝ) + 45 = 90 by norm_num, mo, mo]; /-> ⊢ r ^ 2 * (r ^ (a + b) * rexp (-90 * r)) = r ^ (a + b + 2) * rexp (-90 * r) -/ ring

theorem ip_lin (s t : Finset ℕ) (c d : ℕ → ℝ) {F G : ℕ → ℝ → ℝ} (hF : ∀ i, RF (F i)) (hG : ∀ i, RF (G i)) :
    ip (fun r => ∑ i ∈ s, c i * F i r) (fun r => ∑ i ∈ t, d i * G i r) = ∑ a ∈ s, c a * ∑ b ∈ t, ip (F a) (G b) * d b := by
  rw [ip_sum _ _ hF (RF.sum _ fun i => (hG i).cmul _).sl]
  --> ⊢ (∑ i ∈ s, c i * ip (F i) fun r => ∑ i ∈ t, d i * G i r) = ∑ a ∈ s, c a * ∑ b ∈ t, ip (F a) (G b) * d b
  refine sum_congr rfl fun a _ => ?_
  --> a : ℕ;  x✝ : a ∈ s
  --> ⊢ (c a * ip (F a) fun r => ∑ i ∈ t, d i * G i r) = c a * ∑ b ∈ t, ip (F a) (G b) * d b
  rw [ip_sum' _ _ hG (hF a).sl]; /-> ⊢ c a * ∑ i ∈ t, d i * ip (F a) (G i) = c a * ∑ b ∈ t, ip (F a) (G b) * d b -/ simp only [mul_comm]

def MF (g n : ℕ) := PE 64 (mcf g n) 45

theorem RF.MF (g n) : RF (MF g n) := RF.PE _ _ h45

theorem MF_orth (h : One.Facts) {g n m : ℕ} (hg : g < 23) (hn : n < 16) (hm : m < 16) :
    ip (MF g n) (MF g m) = if n = m then 1 else 0 := by
  let R n := PE 64 (rawm g n) 45
  have hR n : RF (R n) := RF.PE _ _ h45
  have eR n m : ip (R n) (R m) = gr g n m :=
    (ip_lin _ _ _ _ (fun i => RF.mo i h45) fun i => RF.mo i h45).trans (by simp only [ip_mo, gr])
  let F n r := ∑ m ∈ range 16, gx g n m * R m r
  have hF n : RF (F n) := RF.sum _ fun i => (hR i).cmul _
  have eF n : ip (F n) (F n) = gn g n := (ip_lin _ _ _ _ hR hR).trans (by simp only [eR, gn])
  have e2 n u : ip (R n) (F u) = ∑ b ∈ range 16, gr g n b * gx g u b :=
    (ip_sum' _ _ hR (hR n).sl).trans (by simp only [eR, mul_comm])
  have pos n (hn : n < 16) : 0 < gn g n := h.1 g hg n hn
  have O n : n < 16 → ∀ m < n, ip (F n) (F m) = 0 := by
    induction n using Nat.strong_induction_on with | _ n ih => ?_
    --> ih : ∀ m < n, m < 16 → ∀ m_1 < m, ip (F m) (F m_1) = 0
    intro hn m hm
    --> hm✝ : m✝ < 16;  hn : n < 16;  hm : m < n
    have : F n = fun r => R n r - ∑ u ∈ range n, ip (R n) (F u) / gn g u * F u r := by
      ext r
      --> r : ℝ  ⊢ F n r = R n r - ∑ u ∈ range n, ip (R n) (F u) / gn g u * F u r
      have e m : gx g n m = (if n = m then 1 else 0) - ∑ u ∈ range n, ip (R n) (F u) / gn g u * gx g u m := by
        rw [gx]; /-> ⊢ (if n = m then 1 else 0) - ∑ u ∈ range n, ((∑ b ∈ range 16, gr g n b * gx g u b) / ∑ a ∈ range 16, gx g u a * ∑ b ∈ range 16, gr g a b * gx g u b) * gx g u m = … -/ simp [e2, gn]
      show ∑ m ∈ range 16, gx g n m * R m r = _
      --> ⊢ ∑ m ∈ range 16, gx g n m * R m r = R n r - ∑ u ∈ range n, ip (R n) (F u) / gn g u * F u r
      simp only [e, sub_mul, sum_sub_distrib]
      --> ⊢ ∑ x ∈ range 16, (if n = x then 1 else 0) * R x r - ∑ x ∈ range 16, (∑ u ∈ range n, ip (R n) (F u) / gn g u * gx g u x) * R x r = …
      congr 1
      --> ⊢ ∑ x ∈ range 16, (if n = x then 1 else 0) * R x r = R n r
      · simp [hn]
      --> ⊢ ∑ x ∈ range 16, (∑ u ∈ range n, ip (R n) (F u) / gn g u * gx g u x) * R x r = ∑ u ∈ range n, ip (R n) (F u) / gn g u * F u r
      · simp only [sum_mul]; rw [sum_comm]; simp only [mul_assoc, ← mul_sum]; /-> ⊢ ∑ x ∈ range n, ip (R n) (F x) / gn g x * ∑ i ∈ range 16, gx g x i * R i r = … -/ rfl
    rw [this, ip_sub (hR n) (RF.sum _ fun i => (hF i).cmul _) (hF m).sl, ip_sum _ _ hF (hF m).sl,
      sum_eq_single_of_mem m (mem_range.2 hm), eF, div_mul_cancel₀ _ (pos m (by omega)).ne', sub_self]
    --> ⊢ ∀ b ∈ range n, b ≠ m → ip (R n) (F b) / gn g b * ip (F b) (F m) = 0
    intro u hu ne
    --> u : ℕ;  hu : u ∈ range n;  ne : u ≠ m  ⊢ ip (R n) (F u) / gn g u * ip (F u) (F m) = 0
    have hu := mem_range.1 hu
    --> hu : u < n
    rcases ne.lt_or_gt with h | h
    --> h : u < m
    · rw [ip_comm (F u), ih m hm (by omega) u h, mul_zero]
    --> h : m < u
    · rw [ih u hu (by omega) m h, mul_zero]
  have e n : MF g n = fun r => (√(gn g n))⁻¹ * F n r := by
    ext r; simp only [MF, F, R, PE, mcf, sum_div, sum_mul, mul_sum]; rw [sum_comm]
    --> r : ℝ
    --> ⊢ ∑ y ∈ range 16, ∑ x ∈ range 64, gx g n y * rawm g y x / √(gn g n) * mo x 45 r = ∑ x ∈ range 16, ∑ i ∈ range 64, (√(gn g n))⁻¹ * (gx g n x * (rawm g x i * mo i 45 r))
    exact sum_congr rfl fun _ _ => sum_congr rfl fun _ _ => by ring
  rw [e, e, ip_cmul, ip_cmul']
  --> ⊢ (√(gn g n))⁻¹ * ((√(gn g m))⁻¹ * ip (F n) (F m)) = if n = m then 1 else 0
  rcases lt_trichotomy n m with h | rfl | h
  --> h : n < m
  · rw [ip_comm, O m hm n h]; /-> ⊢ (√(gn g n))⁻¹ * ((√(gn g m))⁻¹ * 0) = if n = m then 1 else 0 -/ simp [h.ne]
  --> hm : n < 16  ⊢ (√(gn g n))⁻¹ * ((√(gn g n))⁻¹ * ip (F n) (F n)) = if n = n then 1 else 0
  · rw [eF, if_pos rfl, ← mul_assoc, ← mul_inv, mul_self_sqrt (pos n hn).le, inv_mul_cancel₀ (pos n hn).ne']
  --> h : m < n
  · rw [O n hn m h]; simp [h.ne']

theorem falls_rf (h : Falls f) : RF f := by
  refine ⟨h.continuous.measurable, fun n => ?_⟩
  --> n : ℕ  ⊢ ∃ C, ∀ r > 0, (1 + r) ^ n * |f r| ≤ C
  have : Falls fun r => (1 + r) ^ n * f r := by
    induction n with
    --> ⊢ Falls fun r => (1 + r) ^ 0 * f r
    | zero => simpa using h
    --> ih : Falls fun r => (1 + r) ^ n * f r  ⊢ Falls fun r => (1 + r) ^ (n + 1) * f r
    | succ n ih => exact (ih.add (ih.pow_mul 1)).congr fun r => by ring
  have t : Tendsto (fun r => |(1 + r) ^ n * f r|) atTop (𝓝 0) := by simpa using (this.decay 0).abs
  obtain ⟨a, ha⟩ := eventually_atTop.1 (t.eventually (gt_mem_nhds one_pos))
  --> a : ℝ;  ha : ∀ (b : ℝ), a ≤ b → |(1 + b) ^ n * f b| < 1
  obtain ⟨C, hC⟩ := (isCompact_Icc (a := 0) (b := a)).exists_bound_of_continuousOn this.continuous.continuousOn
  --> C : ℝ;  hC : ∀ x ∈ Set.Icc 0 a, ‖(1 + x) ^ n * f x‖ ≤ C
  refine ⟨max 1 C, fun r hr => ?_⟩
  --> r : ℝ;  hr : r > 0  ⊢ (1 + r) ^ n * |f r| ≤ max 1 C
  rw [← abs_of_pos (show 0 < (1 + r) ^ n by positivity), ← abs_mul]
  --> ⊢ |(1 + r) ^ n * f r| ≤ max 1 C
  rcases le_total a r with h | h
  --> h : a ≤ r
  · exact le_max_of_le_left (ha r h).le
  --> h : r ≤ a
  · exact le_max_of_le_right (hC r ⟨hr.le, h⟩)

theorem falls_mo (n : ℕ) {a : ℝ} (h : 0 < a) : Falls (mo n a) := (Radial.falls_exp h (.X ^ n)).congr (by simp [mo])

theorem falls_sub (hf : Falls f) (hg : Falls g) : Falls fun r => f r - g r := (hf.add (hg.const_mul (-1))).congr fun r => by ring

theorem falls_sum (s : Finset ι) (c : ι → ℝ) {F : ι → ℝ → ℝ} (h : ∀ i, Falls (F i)) : Falls fun r => ∑ i ∈ s, c i * F i r := by
  classical
  induction s using Finset.induction_on with
  --> ⊢ Falls fun r => ∑ i ∈ ∅, c i * F i r
  | empty => simpa using (falls_mo 0 h45).const_mul 0
  --> a : ι;  ha : a ∉ s;  ih : Falls fun r => ∑ i ∈ s, c i * F i r
  --> ⊢ Falls fun r => ∑ i ∈ insert a s, c i * F i r
  | insert a s ha ih => simpa only [sum_insert ha] using ((h a).const_mul _).add ih

theorem good_of (hf : Falls f) (hg : Falls g) (h : ∀ r, HasDerivAt f (g r) r) : Good f :=
  ⟨fun r => (h r).differentiableAt, hf, hg.congr fun r => (h r).deriv⟩

def II (f : ℝ → ℝ) (v : ℝ) : Prop := IntegrableOn f (Set.Ioi 0) ∧ ∫ r in Set.Ioi 0, f r = v

section
variable {v w : ℝ}
theorem II.add (h : II f v) (k : II g w) : II (fun r => f r + g r) (v + w) := ⟨h.1.add k.1, by rw [integral_add h.1 k.1, h.2, k.2]⟩
theorem II.sub (h : II f v) (k : II g w) : II (fun r => f r - g r) (v - w) := ⟨h.1.sub k.1, by rw [integral_sub h.1 k.1, h.2, k.2]⟩
theorem II.cmul (h : II f v) (c : ℝ) : II (fun r => c * f r) (c * v) := ⟨h.1.const_mul c, by rw [integral_const_mul, h.2]⟩
theorem II.congr (h : II f v) (e : ∀ r, g r = f r) (e' : w = v) : II g w := by rwa [funext e, e']
theorem II.sum (s : Finset ι) {F : ι → ℝ → ℝ} {V : ι → ℝ} (h : ∀ i ∈ s, II (F i) (V i)) :
    II (fun r => ∑ i ∈ s, F i r) (∑ i ∈ s, V i) :=
  ⟨integrable_finset_sum _ fun i hi => (h i hi).1, (integral_finset_sum _ fun i hi => (h i hi).1).trans (sum_congr rfl fun i hi => (h i hi).2)⟩
theorem II.le (h : II f v) (k : II g w) (e : ∀ r > 0, f r ≤ g r) : v ≤ w := by
  rw [← h.2, ← k.2]; exact setIntegral_mono_on h.1 k.1 measurableSet_Ioi e
theorem II.ip (hf : RF f) (hg : RF g) : II (fun r => r ^ 2 * (f r * g r)) (ip f g) :=
  ⟨integrable_mur.1 (hf.mul hg.sl).int, (int_mur _).symm⟩
theorem II.deriv (hf : Falls f) (hg : Falls g) (h0 : f 0 = 0) (h : ∀ r, HasDerivAt f (g r) r) : II g 0 :=
  ⟨hg.integrable, by simpa using hg.integral_eq (hg.const_mul 0) hf h0 (by simpa using h)⟩
theorem II.shifted (hf : Falls f) (hg : Falls g) (h : ∀ r, HasDerivAt f (g r) r) (l : ℕ) (c Z : ℝ) :
    II (fun r => r ^ 2 * g r ^ 2 / 2 + (l * (l + 1) / 2 + c * r ^ 2 - Z * r) * f r ^ 2) (shifted l c Z f f) := by
  have := Radial.shifted_eq l c Z (good_of hf hg h) (good_of hf hg h)
  --> this : Falls (Radial.density l c Z f f) ∧ Radial.shifted l c Z f f = ∫ (r : ℝ) in Set.Ioi 0, Radial.density l c Z f f r
  exact II.congr ⟨this.1.integrable, this.2.symm⟩ (fun r => by rw [Radial.density, (h r).deriv]; ring) rfl
end

theorem II.energy {R : ℝ → ℝ} (h : Good R) (l : ℕ) :
    II (fun r => r ^ 2 * _root_.deriv R r ^ 2 / 2 + (l * (l + 1) / 2 + 16.5 * r ^ 2 - 28 * r) * R r ^ 2) (radialEnergy 1 (fun r => 16.5 - 28 / r) l R) :=
  ⟨(II.shifted h.value h.slope (fun r => (h.differentiable r).hasDerivAt) l _ _).1,
    setIntegral_congr_fun measurableSet_Ioi fun r (hr : 0 < r) => by simp only [Pi.one_apply]; field_simp; /-> ⊢ r ^ 2 * _root_.deriv R r ^ 2 + (↑l * (↑l + 1) + r ^ 2 * 2 * 16.5 - r * 2 * 28) * R r ^ 2 = r ^ 2 * _root_.deriv R r ^ 2 + ↑l * (↑l + 1) * R r ^ 2 + r * 2 * R r ^ 2 * (r * 16.5 - 28) -/ ring⟩

def Wr (l : ℕ) (r : ℝ) : ℝ := 0.97 * oq l * (exp (-r) * 3293 - 990.125 * (exp (-r) * r)) + 299 / 24 * r - 28

theorem oq_le (l : ℕ) : 0 ≤ oq l ∧ oq l ≤ 1 :=
  ⟨sq_nonneg _, pow_le_one₀ (by positivity) ((div_le_one (by positivity)).2 (by norm_num))⟩

theorem Wr_ge (h : One.Facts) {l : ℕ} (hl : l < 15) {r : ℝ} (hr : 0 < r) : 1 ≤ Wr l r * (ow1 l + ow3 l * r ^ 2) := by
  obtain ⟨-, -, -, -, -, -, -, h1, h2, -⟩ := h
  --> h1 : ∀ l < 15, 0 < ow1 l ∧ 0 < ow3 l ∧ 1 ≤ 7000 * ow3 l
  --> h2 : ∀ l < 15, ∀ i < 10000, 1 ≤ (0.97 * oq l * (oex (i + 1) * 3293 - 990.125 * (oex i * ((↑i + 1) / 1000))) + 299 / 24 * (↑i / 1000) - 28) * (ow1 l + ow3 l * (↑i / 1000) ^ 2)
  obtain ⟨a, b, c⟩ := h1 l hl
  --> a : 0 < ow1 l;  b : 0 < ow3 l;  c : 1 ≤ 7000 * ow3 l
  obtain ⟨q0, q1⟩ := oq_le l
  --> q0 : 0 ≤ oq l;  q1 : oq l ≤ 1
  by_cases h10 : r < 10
  --> h10 : r < 10
  · have i1 : (⌊1000 * r⌋₊ : ℝ) / 1000 ≤ r := by linarith [Nat.floor_le (show 0 ≤ 1000 * r by positivity)]
    have i2 : r ≤ ((⌊1000 * r⌋₊ : ℝ) + 1) / 1000 := by linarith [Nat.lt_floor_add_one (1000 * r)]
    have := h2 l hl ⌊1000 * r⌋₊ ((Nat.floor_lt (by positivity)).2 (by push_cast; /-> ⊢ 1000 * r < 10000 -/ linarith))
    --> this : 1 ≤ (0.97 * oq l * (oex (⌊1000 * r⌋₊ + 1) * 3293 - 990.125 * (oex ⌊1000 * r⌋₊ * ((↑⌊1000 * r⌋₊ + 1) / 1000))) + 299 / 24 * (↑⌊1000 * r⌋₊ / 1000) - 28) * (ow1 l + ow3 l * (↑⌊1000 * r⌋₊ / 1000) ^ 2)
    generalize ⌊1000 * r⌋₊ = i at *
    --> i : ℕ;  i1 : ↑i / 1000 ≤ r;  i2 : r ≤ (↑i + 1) / 1000
    --> this : 1 ≤ (0.97 * oq l * (oex (i + 1) * 3293 - 990.125 * (oex i * ((↑i + 1) / 1000))) + 299 / 24 * (↑i / 1000) - 28) * (ow1 l + ow3 l * (↑i / 1000) ^ 2)
    have p := (pos_of_mul_pos_left (one_pos.trans_le this) (by positivity)).le
    --> p : 0 ≤ 0.97 * oq l * (oex (i + 1) * 3293 - 990.125 * (oex i * ((↑i + 1) / 1000))) + 299 / 24 * (↑i / 1000) - 28
    refine this.trans (mul_le_mul_of_nonneg ?_ (by gcongr) p (by positivity))
    --> ⊢ 0.97 * oq l * (oex (i + 1) * 3293 - 990.125 * (oex i * ((↑i + 1) / 1000))) + 299 / 24 * (↑i / 1000) - 28 ≤ Wr l r
    unfold Wr oex; push_cast; /-> ⊢ 0.97 * oq l * (rexp (-((↑i + 1) / 1000)) * 3293 - 990.125 * (rexp (-(↑i / 1000)) * ((↑i + 1) / 1000))) + 299 / 24 * (↑i / 1000) - 28 ≤ 0.97 * oq l * (rexp (-r) * 3293 - 990.125 * (rexp (-r) * r)) + 299 / 24 * r - 28 -/ gcongr
  --> h10 : ¬r < 10
  · have h10 := not_lt.1 h10
    --> h10 : 10 ≤ r
    have e : exp (-r) * r ≤ 0.024 := by
      rw [exp_neg, inv_mul_le_iff₀ (exp_pos r)]
      --> ⊢ r ≤ rexp r * 24e-3
      have := pow_div_factorial_le_exp r hr.le 4
      --> this : r ^ 4 / ↑(Nat.factorial 4) ≤ rexp r
      have h3 : (10 : ℝ) ^ 3 * r ≤ r ^ 3 * r := by gcongr
      norm_num [Nat.factorial] at this; /-> this : r ^ 4 / 24 ≤ rexp r -/ linarith
    have e2 := mul_le_mul q1 e (by positivity) zero_le_one
    --> e2 : oq l * (rexp (-r) * r) ≤ 1 * 24e-3
    have : 70 ≤ Wr l r := by unfold Wr; /-> ⊢ 70 ≤ 0.97 * oq l * (rexp (-r) * 3293 - 990.125 * (rexp (-r) * r)) + 299 / 24 * r - 28 -/ linarith [mul_nonneg q0 (exp_pos (-r)).le]
    calc 1 ≤ 70 * (0 + ow3 l * 10 ^ 2) := by linarith
      _ ≤ _ := by gcongr

theorem ip_sturm {v : ℝ → ℝ} (hv : RF v) {l j N : ℕ} (hj : j < N) (h : ∀ a < N, ip (mo (a + l) 45) v = 0) :
    Radial.moment 1 (radialSturmian 44.5 (l + 1) j) (fun r => exp (-0.5 * r) * v r) = 0 := by
  obtain ⟨c, hc⟩ : ∃ c : ℕ → ℝ, ∀ r, radialSturmian 44.5 (l + 1) j r = ∑ i ∈ range (j + 1), c i * (r ^ (i + l + 1) * exp (-44.5 * r)) := by
    generalize (44.5 : ℝ) = k
    --> k : ℝ
    --> ⊢ ∃ c, ∀ (r : ℝ), radialSturmian k (l + 1) j r = ∑ i ∈ range (j + 1), c i * (r ^ (i + l + 1) * rexp (-k * r))
    refine ⟨fun i => (2 * k) ^ (l + 1 + 1) * √(j.factorial / (j + 2 * (l + 1) + 1).factorial) *
      ((-1) ^ i * (j + (2 * (l + 1) + 1)).choose (i + (2 * (l + 1) + 1)) / i.factorial * (2 * k) ^ i), fun r => ?_⟩
    --> r : ℝ
    --> ⊢ radialSturmian k (l + 1) j r = ∑ i ∈ range (j + 1), (fun i => (2 * k) ^ (l + 1 + 1) * √(↑j.factorial / ↑(j + 2 * (l + 1) + 1).factorial) * ((-1) ^ i * ↑((j + (2 * (l + 1) + 1)).choose (i + (2 * (l + 1) + 1))) / ↑i.factorial * (2 * k) ^ i)) i * (r ^ (i + l + 1) * rexp (-k * r))
    simp only [radialSturmian, laguerre, mul_sum, sum_mul]
    --> ⊢ ∑ i ∈ range (j + 1), … * (r ^ (l + 1) * (… * (2 * k * r) ^ i) * rexp (-k * r)) = ∑ x ∈ range (j + 1), (2 * k) ^ (l + 1 + 1) * √(↑j.factorial / ↑(j + 2 * (l + 1) + 1).factorial) * ((-1) ^ x * ↑((j + (2 * (l + 1) + 1)).choose (x + (2 * (l + 1) + 1))) / ↑x.factorial * (2 * k) ^ x) * (r ^ (x + l + 1) * rexp (-k * r))
    exact sum_congr rfl fun i _ => by rw [mul_pow (2 * k)]; /-> i : ℕ;  x✝ : i ∈ range (j + 1)  ⊢ … * (r ^ (l + 1) * (… * ((2 * k) ^ i * r ^ i)) * rexp (-k * r)) = … * ((-1) ^ i * ↑((j + (2 * (l + 1) + 1)).choose (i + (2 * (l + 1) + 1))) / ↑i.factorial * (2 * k) ^ i) * (r ^ (i + l + 1) * rexp (-k * r)) -/ ring
  refine ((II.sum (range (j + 1)) fun i _ => (II.ip (RF.mo (i + l) h45) hv).cmul (c i)).congr (fun r => ?_) ?_).2
  --> r : ℝ
  --> ⊢ r ^ 1 * (radialSturmian 44.5 (l + 1) j r * (fun r => rexp (-0.5 * r) * v r) r) = ∑ i ∈ range (j + 1), c i * (r ^ 2 * (mo (i + l) 45 r * v r))
  · rw [hc, sum_mul, mul_sum]
    --> ⊢ ∑ i ∈ range (j + 1), r ^ 1 * (c i * (r ^ (i + l + 1) * rexp (-44.5 * r)) * (fun r => rexp (-0.5 * r) * v r) r) = …
    refine sum_congr rfl fun i _ => ?_
    --> i : ℕ;  x✝ : i ∈ range (j + 1)
    --> ⊢ r ^ 1 * (c i * (r ^ (i + l + 1) * rexp (-44.5 * r)) * (fun r => rexp (-0.5 * r) * v r) r) = c i * (r ^ 2 * (mo (i + l) 45 r * v r))
    rw [mo, show -45 * r = -44.5 * r + -0.5 * r by ring, exp_add]; /-> ⊢ … = c i * (r ^ 2 * (r ^ (i + l) * (rexp (-44.5 * r) * rexp (-0.5 * r)) * v r)) -/ ring
  --> ⊢ 0 = ∑ i ∈ range (j + 1), c i * ip (mo (i + l) 45) v
  · exact (sum_eq_zero fun i hi => by rw [h i (by simp at hi; omega), mul_zero]).symm

theorem perp_le (h : One.Facts) {l : ℕ} (hl : l < 15) {v v' : ℝ → ℝ} (hv : Falls v) (hv' : Falls v') (d : ∀ r, HasDerivAt v (v' r) r)
    (o : ∀ a < 72 - l, ip (mo (a + l) 45) v = 0) {x : ℝ} (g : ℝ → ℝ) (hx : II (fun r => r * (2 * g r * v r - (ow1 l + ow3 l * r ^ 2) * g r ^ 2)) x) :
    x ≤ shifted l 16.5 28 v v := by
  have fe : Falls fun r => exp (-0.5 * r) := (falls_mo 0 (a := 0.5) (by norm_num)).congr (by simp [mo])
  have w := fe.mul hv
  --> w : Falls fun r => rexp (-0.5 * r) * v r
  have w' := fe.mul (falls_sub hv' (hv.const_mul 0.5))
  --> w' : Falls fun r => rexp (-0.5 * r) * (v' r - 0.5 * v r)
  have dw r : HasDerivAt (fun r => exp (-0.5 * r) * v r) (exp (-0.5 * r) * (v' r - 0.5 * v r)) r :=
    ((d_exp (-0.5) r).fun_mul (d r)).congr_deriv (by ring)
  have S := Radial.sturmian_le (κ := 44.5) (by norm_num) (l + 1) (72 - l) (good_of w w' dw)
  --> S : -∑ j ∈ range (72 - l), 44.5 * (↑(72 - l) - ↑j) * (Radial.moment 1 (radialSturmian 44.5 (l + 1) j) fun r => rexp (-0.5 * r) * v r) ^ 2 ≤ shifted (l + 1) (44.5 ^ 2 / 2) (44.5 * (↑(72 - l) + ↑(l + 1) + 1)) (fun r => rexp (-0.5 * r) * v r) fun r => rexp (-0.5 * r) * v r
  rw [sum_eq_zero fun j hj => by rw [ip_sturm (falls_rf hv) (mem_range.1 hj) o]; simp, neg_zero,
    show (44.5 : ℝ) * ((72 - l : ℕ) + (l + 1 : ℕ) + 1) = 3293 by rw [Nat.cast_sub (by omega)]; push_cast; ring] at S
  --> S : 0 ≤ shifted (l + 1) (44.5 ^ 2 / 2) 3293 (fun r => rexp (-0.5 * r) * v r) fun r => rexp (-0.5 * r) * v r
  have H := II.deriv ((w.mul w).pow_mul 1) ((w.mul w).add (((w.mul w').pow_mul 1).const_mul 2)) (by simp)
    fun r => ((hasDerivAt_pow 1 r).fun_mul ((dw r).fun_mul (dw r))).congr_deriv (by simp only [Nat.cast_one, Nat.sub_self]; /-> r : ℝ  ⊢ 1 * r ^ 0 * (rexp (-0.5 * r) * v r * (rexp (-0.5 * r) * v r)) + r ^ 1 * (rexp (-0.5 * r) * (v' r - 0.5 * v r) * (rexp (-0.5 * r) * v r) + rexp (-0.5 * r) * v r * (rexp (-0.5 * r) * (v' r - 0.5 * v r))) = rexp (-0.5 * r) * v r * (rexp (-0.5 * r) * v r) + 2 * (r ^ 1 * (rexp (-0.5 * r) * v r * (rexp (-0.5 * r) * (v' r - 0.5 * v r)))) -/ ring)
  --> H : II (fun r => rexp (-0.5 * r) * v r * (rexp (-0.5 * r) * v r) + 2 * (r ^ 1 * (rexp (-0.5 * r) * v r * (rexp (-0.5 * r) * (v' r - 0.5 * v r))))) 0
  obtain ⟨q0, q1⟩ := oq_le l
  --> q0 : 0 ≤ oq l;  q1 : oq l ≤ 1
  refine le_trans ?_ (((hx.add ((II.shifted w w' dw (l + 1) (44.5 ^ 2 / 2) 3293).cmul (0.97 * oq l))).sub (H.cmul (0.97 * (1 - oq l) / 4))).le
    (II.shifted hv hv' d l 16.5 28) fun r hr => ?_)
  --> ⊢ x ≤ (x + 0.97 * oq l * shifted (l + 1) (44.5 ^ 2 / 2) 3293 (fun r => rexp (-0.5 * r) * v r) fun r => rexp (-0.5 * r) * v r) - 0.97 * (1 - oq l) / 4 * 0
  · linarith [mul_nonneg q0 S]
  --> r : ℝ;  hr : r > 0  ⊢ (long)
  have W := Wr_ge h hl hr
  --> W : 1 ≤ Wr l r * (ow1 l + ow3 l * r ^ 2)  ⊢ (long)
  have p : 0 < ow1 l + ow3 l * r ^ 2 := by
    obtain ⟨a, b, -⟩ := h.2.2.2.2.2.2.2.1 l hl
    --> a : 0 < ow1 l;  b : 0 < ow3 l
    positivity
  have e1 : 2 * g r * v r - (ow1 l + ow3 l * r ^ 2) * g r ^ 2 ≤ Wr l r * v r ^ 2 := by
    generalize ow1 l + ow3 l * r ^ 2 = z at W p
    --> z : ℝ;  W : 1 ≤ Wr l r * z;  p : 0 < z  ⊢ 2 * g r * v r - z * g r ^ 2 ≤ Wr l r * v r ^ 2
    refine le_of_mul_le_mul_right ?_ p
    --> ⊢ (2 * g r * v r - z * g r ^ 2) * z ≤ Wr l r * v r ^ 2 * z
    linarith [mul_le_mul_of_nonneg_right W (sq_nonneg (v r)), sq_nonneg (v r - z * g r)]
  have e2 := mul_le_mul_of_nonneg_left e1 hr.le
  --> e2 : r * (2 * g r * v r - (ow1 l + ow3 l * r ^ 2) * g r ^ 2) ≤ r * (Wr l r * v r ^ 2)  ⊢ (long)
  have e3 : exp (-r) = exp (-0.5 * r) ^ 2 := by rw [← exp_nat_mul]; congr 1; push_cast; /-> ⊢ -r = 2 * (-0.5 * r) -/ ring
  have e4 : 0 ≤ 1 - exp (-0.5 * r) ^ 2 := by rw [← e3]; /-> ⊢ 0 ≤ 1 - rexp (-r) -/ simpa using hr.le
  have e5 : oq l * (l + 1.5) ^ 2 = (l + 0.5) ^ 2 := by rw [oq]; /-> ⊢ ((↑l + 0.5) / (↑l + 1.5)) ^ 2 * (↑l + 1.5) ^ 2 = (↑l + 0.5) ^ 2 -/ field_simp
  rw [Wr, e3] at e2
  --> e2 : … ≤ r * ((0.97 * oq l * (rexp (-0.5 * r) ^ 2 * 3293 - 990.125 * (rexp (-0.5 * r) ^ 2 * r)) + 299 / 24 * r - 28) * v r ^ 2)
  --> ⊢ (long)
  beta_reduce
  generalize exp (-0.5 * r) = E at e2 e4 ⊢
  --> E : ℝ
  --> e2 : … ≤ r * ((0.97 * oq l * (E ^ 2 * 3293 - 990.125 * (E ^ 2 * r)) + 299 / 24 * r - 28) * v r ^ 2)
  --> e4 : 0 ≤ 1 - E ^ 2
  --> ⊢ r * (2 * g r * v r - (ow1 l + ow3 l * r ^ 2) * g r ^ 2) + 0.97 * oq l * (r ^ 2 * (E * (v' r - 0.5 * v r)) ^ 2 / 2 + (↑(l + 1) * (↑(l + 1) + 1) / 2 + 44.5 ^ 2 / 2 * r ^ 2 - 3293 * r) * (E * v r) ^ 2) - 0.97 * (1 - oq l) / 4 * (E * v r * (E * v r) + 2 * (r ^ 1 * (E * v r * (E * (v' r - 0.5 * v r))))) ≤ r ^ 2 * v' r ^ 2 / 2 + (↑l * (↑l + 1) / 2 + 16.5 * r ^ 2 - 28 * r) * v r ^ 2
  have q2 : 0 ≤ 1 - oq l := by linarith
  have e6 : 0 ≤ 0.97 * (1 - E ^ 2) * (r ^ 2 * (v' r - 0.5 * v r) ^ 2 + l * (l + 1) * v r ^ 2) / 2 + 0.03 * (l * (l + 1) * v r ^ 2) / 2 +
    0.97 * (1 - oq l) / 2 * E ^ 2 * (r * (v' r - 0.5 * v r) + v r / 2) ^ 2 + 0.015 * r ^ 2 * (v' r + 97 / 6 * v r) ^ 2 := by positivity
  push_cast
  --> ⊢ … + 0.97 * oq l * (… + ((↑l + 1) * (↑l + 1 + 1) / 2 + 44.5 ^ 2 / 2 * r ^ 2 - 3293 * r) * (E * v r) ^ 2) - … ≤ …
  linear_combination e2 + e6 + 0.97 / 2 * E ^ 2 * v r ^ 2 * e5

def PB (l n : ℕ) (c : ℕ → ℝ) (r : ℝ) : ℝ := ∑ a ∈ range n, c a * mo (a + l) 45 r
def BL (n m : ℕ) (W : ℕ → ℕ → ℝ) (x y : ℕ → ℝ) : ℝ := ∑ a ∈ range n, ∑ b ∈ range m, W a b * (x a * y b)

theorem falls_PB (l n c) : Falls (PB l n c) := falls_sum _ _ fun _ => falls_mo _ h45
theorem RF.PB (l n c) : RF (PB l n c) := falls_rf (falls_PB l n c)
theorem ip_PB (l n c) (hf : RF f) : ip f (PB l n c) = ∑ a ∈ range n, c a * ip f (mo (a + l) 45) :=
  ip_sum' _ _ (fun _ => RF.mo _ h45) hf.sl

theorem II.BB (l n m x y) (d : ℕ) : II (fun r => r ^ d * (PB l n x r * PB l m y r)) (BL n m (fun a b => gG (a + b + 2 * l + d)) x y) := by
  simp only [PB, sum_mul_sum]; simp only [mul_sum]
  --> ⊢ II (fun r => ∑ x_1 ∈ range n, ∑ i ∈ range m, r ^ d * (x x_1 * mo (x_1 + l) 45 r * (y i * mo (i + l) 45 r))) …
  refine II.sum _ fun a _ => II.sum _ fun b _ => (II.cmul ⟨(RF.mo (a + b + 2 * l + d) h90).intOn, int_mo90 _⟩ (x a * y b)).congr (fun r => ?_) (mul_comm _ _)
  --> a : ℕ;  x✝¹ : a ∈ range n;  b : ℕ;  x✝ : b ∈ range m;  r : ℝ
  --> ⊢ r ^ d * (x a * mo (a + l) 45 r * (y b * mo (b + l) 45 r)) = x a * y b * mo (a + b + 2 * l + d) 90 r
  simp only [mo]; rw [show -90 * r = -45 * r + -45 * r by ring, exp_add]; /-> ⊢ r ^ d * (x a * (r ^ (a + l) * rexp (-45 * r)) * (y b * (r ^ (b + l) * rexp (-45 * r)))) = x a * y b * (r ^ (a + b + 2 * l + d) * (rexp (-45 * r) * rexp (-45 * r))) -/ ring

theorem d_mo (j : ℕ) (r : ℝ) : HasDerivAt (mo j 45) (j * mo (j - 1) 45 r - 45 * mo j 45 r) r :=
  ((hasDerivAt_pow j r).fun_mul (d_exp (-45) r)).congr_deriv (by simp only [mo]; /-> ⊢ ↑j * r ^ (j - 1) * rexp (-45 * r) + r ^ j * (-45 * rexp (-45 * r)) = ↑j * (r ^ (j - 1) * rexp (-45 * r)) - 45 * (r ^ j * rexp (-45 * r)) -/ ring)

theorem dd_mo (l a n : ℕ) (h : a + 1 < n) (r : ℝ) : HasDerivAt (fun r => r ^ 2 * (((a + l : ℕ) : ℝ) * mo (a + l - 1) 45 r - 45 * mo (a + l) 45 r))
    ((l * (l + 1) + 33 * r ^ 2 - 56 * r) * mo (a + l) 45 r - 2 * r * PB l n (am l a) r) r := by
  have e (j k : ℕ) (r : ℝ) : r * (j * mo (j - 1 + k) 45 r) = j * mo (j + k) 45 r := by
    cases j
    --> ⊢ r * (↑0 * mo (0 - 1 + k) 45 r) = ↑0 * mo (0 + k) 45 r
    · simp
    --> ⊢ r * (↑(n✝ + 1) * mo (n✝ + 1 - 1 + k) 45 r) = ↑(n✝ + 1) * mo (n✝ + 1 + k) 45 r
    · simp only [mo, Nat.add_sub_cancel]; /-> ⊢ r * (↑(n✝ + 1) * (r ^ (n✝ + k) * rexp (-45 * r))) = ↑(n✝ + 1) * (r ^ (n✝ + 1 + k) * rexp (-45 * r)) -/ ring
  have : (fun r => r ^ 2 * (((a + l : ℕ) : ℝ) * mo (a + l - 1) 45 r - 45 * mo (a + l) 45 r)) = fun r => (a + l : ℕ) * mo (a + l + 1) 45 r - 45 * mo (a + l + 1 + 1) 45 r := by
    ext r; have := e (a + l) 0 r; simp only [mo, add_zero] at this ⊢; /-> this : r * (↑(a + l) * (r ^ (a + l - 1) * rexp (-45 * r))) = ↑(a + l) * (r ^ (a + l) * rexp (-45 * r))  ⊢ r ^ 2 * (↑(a + l) * (r ^ (a + l - 1) * rexp (-45 * r)) - 45 * (r ^ (a + l) * rexp (-45 * r))) = ↑(a + l) * (r ^ (a + l + 1) * rexp (-45 * r)) - 45 * (r ^ (a + l + 1 + 1) * rexp (-45 * r)) -/ linear_combination r * this
  rw [this]
  --> ⊢ HasDerivAt (fun r => ↑(a + l) * mo (a + l + 1) 45 r - 45 * mo (a + l + 1 + 1) 45 r) … r
  refine (((d_mo _ r).const_mul _).fun_sub ((d_mo _ r).const_mul _)).congr_deriv ?_
  --> ⊢ ↑(a + l) * (↑(a + l + 1) * mo (a + l + 1 - 1) 45 r - 45 * mo (a + l + 1) 45 r) - 45 * (↑(a + l + 1 + 1) * mo (a + l + 1 + 1 - 1) 45 r - 45 * mo (a + l + 1 + 1) 45 r) = … - 2 * r * PB l n (am l a) r
  simp only [PB, am, add_mul _ _ (mo _ _ _), sum_add_distrib, ite_mul, zero_mul, sum_ite_eq', mem_range, if_pos h,
    if_pos (show a < n by omega), if_pos (show a - 1 < n by omega), Nat.add_sub_cancel]
  --> ⊢ ↑(a + l) * (↑(a + l + 1) * mo (a + l) 45 r - 45 * mo (a + l + 1) 45 r) - 45 * (↑(a + l + 1 + 1) * mo (a + l + 1) 45 r - 45 * mo (a + l + 1 + 1) 45 r) = … - 2 * r * (-(↑a * (↑a + 2 * ↑l + 1)) / 2 * mo (a - 1 + l) 45 r + (45 * (↑a + ↑l) * mo (a + l) 45 r + 17 * mo (a + l) 45 r) + -996 * mo (a + 1 + l) 45 r)
  have := e a l r
  --> this : r * (↑a * mo (a - 1 + l) 45 r) = ↑a * mo (a + l) 45 r
  simp only [mo] at this ⊢; push_cast
  --> this : r * (↑a * (r ^ (a - 1 + l) * rexp (-45 * r))) = ↑a * (r ^ (a + l) * rexp (-45 * r))  ⊢ (long)
  linear_combination (-(a + 2 * l + 1 : ℝ)) * this

theorem one_main (h : One.Facts) {l : ℕ} (hl : l < 15) {R : ℝ → ℝ} (hR : Good R) (hf : RF f) (c e : ℕ → ℝ)
    (o : ∀ a < 72 - l, ∑ b ∈ range (84 - l), c b * gG (b + l + (a + l) + 2) = ip (mo (a + l) 45) R)
    (he : ∀ b, ¬(1 ≤ b ∧ b ≤ 72 - l) → e b = ∑ a ∈ range (84 - l), c a * am l a b) :
    (∀ a < 72 - l, ip (mo (a + l) 45) R = ip (mo (a + l) 45) (PB l (84 - l) c)) ∧
    BL (85 - l) (84 - l) (fun a b => gG (a + b + 2 * l + 1)) (fun b => ∑ a ∈ range (84 - l), c a * am l a b) c
      + 2 * (ip f R - ip f (PB l (84 - l) c)) - ip (fun r => (ow1 l * r + ow3 l * r ^ 3) * f r) f
      + 2 * ∑ a ∈ range (85 - l), e a * (ow1 l * ip f (mo (a + l) 45) + ow3 l * ip f (mo (a + 2 + l) 45))
      - ow1 l * BL (85 - l) (85 - l) (fun a b => gG (a + b + 2 * l + 1)) e e
      - ow3 l * BL (85 - l) (85 - l) (fun a b => gG (a + b + 2 * l + 3)) e e ≤ radialEnergy 1 (fun r => 16.5 - 28 / r) l R := by
  have o' : ∀ a < 72 - l, ip (mo (a + l) 45) R = ip (mo (a + l) 45) (PB l (84 - l) c) := fun a ha => by
    --> a : ℕ;  ha : a < 72 - l  ⊢ ip (mo (a + l) 45) R = ip (mo (a + l) 45) (PB l (84 - l) c)
    rw [← o a ha, ip_PB _ _ _ (RF.mo _ h45)]
    --> ⊢ ∑ b ∈ range (84 - l), c b * gG (b + l + (a + l) + 2) = ∑ a_1 ∈ range (84 - l), c a_1 * ip (mo (a + l) 45) (mo (a_1 + l) 45)
    exact sum_congr rfl fun b _ => by rw [ip_comm, ip_mo]
  refine ⟨o', ?_⟩
  set q := fun b => ∑ a ∈ range (84 - l), c a * am l a b
  --> ⊢ BL (85 - l) (84 - l) (fun a b => gG (a + b + 2 * l + 1)) q c + … - … + … - … - … ≤ …
  have B1 := II.BB l (85 - l) (84 - l) q c 1
  --> B1 : II (fun r => r ^ 1 * (PB l (85 - l) q r * PB l (84 - l) c r)) (BL (85 - l) (84 - l) (fun a b => gG (a + b + 2 * l + 1)) q c)
  have fp := falls_PB l (84 - l) c
  --> fp : Falls (PB l (84 - l) c)
  have fq := falls_PB l (85 - l) q
  --> fq : Falls (PB l (85 - l) q)
  obtain ⟨p', fp', dp, ddp⟩ : ∃ p', Falls p' ∧ (∀ r, HasDerivAt (PB l (84 - l) c) (p' r) r) ∧ ∀ r, HasDerivAt (fun r => r ^ 2 * p' r)
      ((l * (l + 1) + 33 * r ^ 2 - 56 * r) * PB l (84 - l) c r - 2 * r * PB l (85 - l) q r) r := by
    refine ⟨_, ?_, fun r => HasDerivAt.fun_sum fun a _ => (d_mo (a + l) r).const_mul (c a), fun r => ?_⟩
    --> ⊢ Falls fun r => ∑ i ∈ range (84 - l), c i * (↑(i + l) * mo (i + l - 1) 45 r - 45 * mo (i + l) 45 r)
    · exact falls_sum _ _ fun a => falls_sub ((falls_mo _ h45).const_mul _) ((falls_mo _ h45).const_mul _)
    --> r : ℝ
    --> ⊢ HasDerivAt (fun r => r ^ 2 * ∑ i ∈ range (84 - l), c i * (↑(i + l) * mo (i + l - 1) 45 r - 45 * mo (i + l) 45 r)) … r
    simp only [mul_sum, mul_left_comm _ (c _)]
    --> ⊢ HasDerivAt (fun r => ∑ x ∈ range (84 - l), c x * (r ^ 2 * (↑(x + l) * mo (x + l - 1) 45 r - 45 * mo (x + l) 45 r))) … r
    refine (HasDerivAt.fun_sum fun a ha => (dd_mo l a (85 - l) (by simp at ha; omega) r).const_mul (c a)).congr_deriv ?_
    --> ⊢ ∑ i ∈ range (84 - l), c i * (… * mo (i + l) 45 r - 2 * r * PB l (85 - l) (am l i) r) = (↑l * (↑l + 1) + 33 * r ^ 2 - 56 * r) * PB l (84 - l) c r - 2 * r * PB l (85 - l) q r
    simp only [mul_sub (c _), sum_sub_distrib, mul_left_comm (c _), ← mul_sum]
    --> ⊢ … * ∑ i ∈ range (84 - l), c i * mo (i + l) 45 r - 2 * r * ∑ i ∈ range (84 - l), c i * PB l (85 - l) (am l i) r = …
    congr 2
    --> ⊢ ∑ i ∈ range (84 - l), c i * PB l (85 - l) (am l i) r = PB l (85 - l) q r
    simp only [PB, q, mul_sum, sum_mul, mul_assoc]; /-> ⊢ ∑ i ∈ range (84 - l), ∑ i_1 ∈ range (85 - l), c i * (am l i i_1 * mo (i_1 + l) 45 r) = ∑ x ∈ range (85 - l), ∑ x_1 ∈ range (84 - l), c x_1 * (am l x_1 x * mo (x + l) 45 r) -/ exact sum_comm
  generalize PB l (84 - l) c = p at *
  --> p : ℝ → ℝ;  o' : ∀ a < 72 - l, ip (mo (a + l) 45) R = ip (mo (a + l) 45) p
  --> B1 : II (fun r => r ^ 1 * (PB l (85 - l) q r * p r)) (BL (85 - l) (84 - l) (fun a b => gG (a + b + 2 * l + 1)) q c)
  --> fp : Falls p;  dp : ∀ (r : ℝ), HasDerivAt p (p' r) r
  --> ddp : ∀ (r : ℝ), HasDerivAt (fun r => r ^ 2 * p' r) (… * p r - 2 * r * PB l (85 - l) q r) r
  --> ⊢ … + 2 * (ip f R - ip f p) - … + … - … - … ≤ …
  have dR r := (hR.differentiable r).hasDerivAt
  --> dR : ∀ (r : ℝ), HasDerivAt R (deriv R r) r
  have fv := falls_sub hR.value fp
  --> fv : Falls fun r => R r - p r
  have fv' := falls_sub hR.slope fp'
  --> fv' : Falls fun r => deriv R r - p' r
  have dv r := (dR r).fun_sub (dp r)
  --> dv : ∀ (r : ℝ), HasDerivAt (fun i => R i - p i) (deriv R r - p' r) r
  have rR := falls_rf hR.value
  --> rR : RF R
  have rp := falls_rf fp
  --> rp : RF p
  have ov : ∀ a < 72 - l, ip (mo (a + l) 45) (fun r => R r - p r) = 0 := fun a ha => by
    --> a : ℕ;  ha : a < 72 - l  ⊢ (ip (mo (a + l) 45) fun r => R r - p r) = 0
    rw [ip_sub' rR rp (RF.mo _ h45).sl, o' a ha, sub_self]
  have fs := hR.value.add fv
  --> fs : Falls fun r => R r + (R r - p r)
  have D := II.deriv ((fp'.pow_mul 2).mul fs) (((falls_sub (falls_sub ((fp.const_mul (l * (l + 1))).add ((fp.pow_mul 2).const_mul 33))
    ((fp.pow_mul 1).const_mul 56)) ((fq.pow_mul 1).const_mul 2)).mul fs).add ((fp'.pow_mul 2).mul (hR.slope.add fv'))) (by simp)
    fun r => ((ddp r).fun_mul ((dR r).fun_add (dv r))).congr_deriv (by ring)
  --> D : II (fun r => (↑l * (↑l + 1) * p r + 33 * (r ^ 2 * p r) - 56 * (r ^ 1 * p r) - 2 * (r ^ 1 * PB l (85 - l) q r)) * (R r + (R r - p r)) + r ^ 2 * p' r * (deriv R r + (deriv R r - p' r))) 0
  have Z : II (fun r => r * ((PB l (85 - l) q r - PB l (85 - l) e r) * (R r - p r))) 0 := by
    simp only [PB, ← sum_sub_distrib, sum_mul, mul_sum]
    --> ⊢ II (fun r => ∑ i ∈ range (85 - l), r * ((q i * mo (i + l) 45 r - e i * mo (i + l) 45 r) * (R r - p r))) 0
    refine (II.sum (V := fun _ => 0) _ fun b _ => ?_).congr (fun _ => rfl) (by simp)
    --> b : ℕ;  x✝ : b ∈ range (85 - l)
    --> ⊢ II (fun x => x * ((q b * mo (b + l) 45 x - e b * mo (b + l) 45 x) * (R x - p x))) 0
    by_cases hb : 1 ≤ b ∧ b ≤ 72 - l
    --> hb : 1 ≤ b ∧ b ≤ 72 - l
    · obtain ⟨a, rfl⟩ : ∃ a, b = a + 1 := ⟨b - 1, by omega⟩
      --> ⊢ II (fun x => x * ((q (a + 1) * mo (a + 1 + l) 45 x - e (a + 1) * mo (a + 1 + l) 45 x) * (R x - p x))) 0
      exact ((II.ip (RF.mo (a + l) h45) (falls_rf fv)).cmul (q (a + 1) - e (a + 1))).congr (fun r => by simp only [mo]; ring) (by rw [ov a (by omega), mul_zero])
    --> hb : ¬(1 ≤ b ∧ b ≤ 72 - l)
    · rw [show e b = q b from he b hb]; /-> ⊢ II (fun x => x * ((q b * mo (b + l) 45 x - q b * mo (b + l) 45 x) * (R x - p x))) 0 -/ simp [II]
  have rw' : RF fun r => (ow1 l * r + ow3 l * r ^ 3) * f r := RF.mul' (((SL.const _).mul SL.id).add ((SL.const _).mul (SL.id.pow 3))) hf
  have E : II (fun r => r ^ 2 * f r * (ow1 l + ow3 l * r ^ 2) * PB l (85 - l) e r)
      (∑ a ∈ range (85 - l), e a * (ow1 l * ip f (mo (a + l) 45) + ow3 l * ip f (mo (a + 2 + l) 45))) := by
    simp only [PB, mul_sum]
    --> ⊢ II (fun r => ∑ i ∈ range (85 - l), … * (e i * mo (i + l) 45 r)) …
    exact II.sum _ fun a _ => ((((II.ip hf (RF.mo (a + l) h45)).cmul (ow1 l)).add ((II.ip hf (RF.mo (a + 2 + l) h45)).cmul (ow3 l))).cmul (e a)).congr
      (fun r => by simp only [mo]; ring) rfl
  have Q := (show II _ _ from ⟨((fq.mul fv).pow_mul 1).integrable, rfl⟩)
  --> Q : II (fun r => r ^ 1 * (PB l (85 - l) q r * (R r - p r))) (∫ (r : ℝ) in Set.Ioi 0, r ^ 1 * (PB l (85 - l) q r * (R r - p r)))
  have L1 := perp_le h hl fv fv' dv ov (fun r => r * f r - PB l (85 - l) e r) ((((((((((II.ip hf rR).sub (II.ip hf rp)).add Z).sub Q).add E).cmul 2).sub (II.ip rw' hf)).sub
    ((II.BB l (85 - l) (85 - l) e e 1).cmul (ow1 l))).sub ((II.BB l (85 - l) (85 - l) e e 3).cmul (ow3 l))).congr (fun r => by ring) rfl)
  have L2 := ((((II.shifted fv fv' dv l 16.5 28).add (D.cmul (1 / 2))).add (Q.cmul 2)).add B1).le (II.energy hR l) fun r _ => le_of_eq (by ring)
  --> L2 : ((shifted l 16.5 28 (fun r => R r - p r) fun r => R r - p r) + 1 / 2 * 0 + 2 * ∫ (r : ℝ) in Set.Ioi 0, r ^ 1 * (PB l (85 - l) q r * (R r - p r))) + BL (85 - l) (84 - l) (fun a b => gG (a + b + 2 * l + 1)) q c ≤ radialEnergy 1 (fun r => 16.5 - 28 / r) l R
  linarith

theorem qf_lin (s : Finset ι) (t : Finset κ) (X Y : ι → κ → ℝ) (y : ι → ℝ) :
    ∑ i ∈ s, ∑ j ∈ s, y i * (∑ a ∈ t, X i a * Y j a) * y j = ∑ a ∈ t, (∑ i ∈ s, y i * X i a) * ∑ j ∈ s, y j * Y j a := by
  simp only [sum_mul_sum]; rw [sum_comm (s := t)]
  --> ⊢ … = ∑ y_1 ∈ s, ∑ x ∈ t, ∑ j ∈ s, y y_1 * X y_1 x * (y j * Y j x)
  refine sum_congr rfl fun i _ => ?_
  --> i : ι;  x✝ : i ∈ s
  --> ⊢ ∑ j ∈ s, (y i * ∑ a ∈ t, X i a * Y j a) * y j = ∑ x ∈ t, ∑ j ∈ s, y i * X i x * (y j * Y j x)
  rw [sum_comm]; refine sum_congr rfl fun j _ => ?_
  --> j : ι;  x✝ : j ∈ s  ⊢ (y i * ∑ a ∈ t, X i a * Y j a) * y j = ∑ x ∈ t, y i * X i x * (y j * Y j x)
  rw [mul_sum, sum_mul]; /-> ⊢ ∑ i_1 ∈ t, y i * (X i i_1 * Y j i_1) * y j = ∑ x ∈ t, y i * X i x * (y j * Y j x) -/ exact sum_congr rfl fun _ _ => by ring

theorem lin_mul (s : Finset ι) (t : Finset κ) (X : ι → κ → ℝ) (W : κ → ℝ) (y : ι → ℝ) :
    ∑ i ∈ s, y i * ∑ a ∈ t, X i a * W a = ∑ a ∈ t, (∑ i ∈ s, y i * X i a) * W a := by
  simp only [mul_sum, sum_mul, mul_assoc]; /-> ⊢ ∑ x ∈ s, ∑ i ∈ t, y x * (X x i * W i) = ∑ x ∈ t, ∑ x_1 ∈ s, y x_1 * (X x_1 x * W x) -/ exact sum_comm

theorem psd_surj {n : ℕ} {W X : ℕ → ℕ → ℝ} (h : psd n fun i j => ∑ a ∈ range n, W i a * X j a - if i = j then 0.5 else 0) (t : ℕ → ℝ) :
    ∃ y : ℕ → ℝ, ∀ a < n, ∑ i ∈ range n, y i * W i a = t a := by
  let A : Matrix (Fin n) (Fin n) ℝ := fun a i => W i a
  let ex (x : Fin n → ℝ) (i : ℕ) : ℝ := if h : i < n then x ⟨i, h⟩ else 0
  have e x a (ha : a < n) : ∑ i ∈ range n, ex x i * W i a = A.mulVecLin x ⟨a, ha⟩ := by
    rw [sum_range]; /-> ⊢ ∑ i, ex x ↑i * W (↑i) a = A.mulVecLin x ⟨a, ha⟩ -/ exact sum_congr rfl fun i _ => by simp [ex, A, mul_comm]
  have : Function.Injective A.mulVecLin := by
    rw [injective_iff_map_eq_zero]; intro x hx
    --> x : Fin n → ℝ;  hx : A.mulVecLin x = 0  ⊢ x = 0
    have := h (ex x)
    simp only [mul_sub, sub_mul, sum_sub_distrib] at this
    --> this : 0 ≤ ∑ x_1 ∈ range n, ∑ x_2 ∈ range n, (ex x x_1 * ∑ a ∈ range n, W x_1 a * X x_2 a) * ex x x_2 - ∑ x_1 ∈ range n, ∑ x_2 ∈ range n, (ex x x_1 * if x_1 = x_2 then 0.5 else 0) * ex x x_2
    rw [qf_lin, sum_eq_zero fun a ha => by rw [e x a (mem_range.1 ha), hx]; simp] at this
    --> this : 0 ≤ 0 - ∑ x_1 ∈ range n, ∑ x_2 ∈ range n, (ex x x_1 * if x_1 = x_2 then 0.5 else 0) * ex x x_2
    have h2 : ∑ i ∈ range n, ∑ j ∈ range n, (ex x i * if i = j then 0.5 else 0) * ex x j = 0.5 * ∑ i, x i ^ 2 := by
      rw [sum_range, mul_sum]; refine sum_congr rfl fun i _ => ?_
      --> i : Fin n;  x✝ : i ∈ univ
      --> ⊢ ∑ j ∈ range n, (ex x ↑i * if ↑i = j then 0.5 else 0) * ex x j = 0.5 * x i ^ 2
      rw [sum_eq_single_of_mem i.1 (by simp) fun j _ h => by simp [h.symm]]; simp [ex]; /-> ⊢ x i * 0.5 * x i = 0.5 * x i ^ 2 -/ ring
    ext i
    --> i : Fin n  ⊢ x i = 0 i
    have h3 := single_le_sum (f := fun i => x i ^ 2) (fun _ _ => sq_nonneg _) (mem_univ i)
    --> h3 : x i ^ 2 ≤ ∑ x_1, x x_1 ^ 2
    exact pow_eq_zero_iff two_ne_zero |>.1 (le_antisymm (by linarith) (sq_nonneg _))
  obtain ⟨x, hx⟩ := LinearMap.injective_iff_surjective.1 this fun a => t a
  --> x : Fin n → ℝ;  hx : A.mulVecLin x = fun a => t ↑a
  exact ⟨ex x, fun a ha => by rw [e x a ha, hx]⟩

theorem mcf_low {g n a : ℕ} (h : a < gl g) : mcf g n a = 0 := by simp [mcf, rawm, h]

theorem qf_blocks (s : Finset ι) (d : ℕ → ℕ) (X : ℕ → ι → ℕ → ℝ) (W : ℕ → ℕ → ℕ → ℕ → ℝ) (y : ι → ℝ) (n : ℕ) :
    ∑ i ∈ s, ∑ j ∈ s, y i * (∑ v ∈ range n, ∑ b ∈ range (d v), (∑ u ∈ range n, ∑ a ∈ range (d u), X u i a * W u v a b) * X v j b) * y j =
      ∑ v ∈ range n, ∑ u ∈ range n, BL (d u) (d v) (W u v) (fun a => ∑ i ∈ s, y i * X u i a) fun a => ∑ i ∈ s, y i * X v i a := by
  have := qf_lin s ((range n).sigma fun v => range (d v)) (fun i v => ∑ u ∈ (range n).sigma fun v => range (d v), X u.1 i u.2 * W u.1 v.1 u.2 v.2) (fun j v => X v.1 j v.2) y
  --> this : ∑ i ∈ s, ∑ j ∈ s, (y i * ∑ a ∈ (range n).sigma fun v => range (d v), (∑ u ∈ (range n).sigma fun v => range (d v), X u.fst i u.snd * W u.fst a.fst u.snd a.snd) * X a.fst j a.snd) * y j = ∑ a ∈ (range n).sigma fun v => range (d v), (∑ i ∈ s, y i * ∑ u ∈ (range n).sigma fun v => range (d v), X u.fst i u.snd * W u.fst a.fst u.snd a.snd) * ∑ j ∈ s, y j * X a.fst j a.snd
  simp only [lin_mul] at this
  --> this : … = ∑ x ∈ …, (∑ a ∈ …, (∑ i ∈ s, y i * X a.fst i a.snd) * W a.fst x.fst a.snd x.snd) * ∑ j ∈ s, y j * X x.fst j x.snd
  simp only [sum_sigma] at this
  --> this : ∑ x ∈ s, ∑ x_1 ∈ s, (y x * ∑ x_2 ∈ range n, ∑ x_3 ∈ range (d x_2), (∑ x_4 ∈ range n, ∑ x_5 ∈ range (d x_4), X x_4 x x_5 * W x_4 x_2 x_5 x_3) * X x_2 x_1 x_3) * y x_1 = ∑ x ∈ range n, ∑ x_1 ∈ range (d x), (∑ x_2 ∈ range n, ∑ x_3 ∈ range (d x_2), (∑ x ∈ s, y x * X x_2 x x_3) * W x_2 x x_3 x_1) * ∑ x_2 ∈ s, y x_2 * X x x_2 x_1
  rw [this]; refine sum_congr rfl fun v _ => ?_
  --> v : ℕ;  x✝ : v ∈ range n
  --> ⊢ ∑ x ∈ range (d v), (∑ x_1 ∈ range n, ∑ x_2 ∈ range (d x_1), (∑ x ∈ s, y x * X x_1 x x_2) * W x_1 v x_2 x) * ∑ x_1 ∈ s, y x_1 * X v x_1 x = …
  simp only [sum_mul (range n)]; rw [sum_comm]; refine sum_congr rfl fun u _ => ?_
  --> u : ℕ;  x✝ : u ∈ range n
  --> ⊢ ∑ x ∈ range (d v), (∑ x_1 ∈ range (d u), (∑ x ∈ s, y x * X u x x_1) * W u v x_1 x) * ∑ x_1 ∈ s, y x_1 * X v x_1 x = …
  rw [BL, sum_comm]; refine sum_congr rfl fun b _ => ?_
  --> b : ℕ;  x✝ : b ∈ range (d v)
  --> ⊢ (∑ x ∈ range (d u), (∑ x_1 ∈ s, y x_1 * X u x_1 x) * W u v x b) * ∑ x ∈ s, y x * X v x b = ∑ x ∈ range (d u), W u v x b * ((∑ i ∈ s, y i * X u i x) * ∑ i ∈ s, y i * X v i b)
  rw [sum_mul]; /-> ⊢ ∑ i ∈ range (d u), (∑ x ∈ s, y x * X u x i) * W u v i b * ∑ x ∈ s, y x * X v x b = … -/ exact sum_congr rfl fun a _ => by ring

section
variable (n m : ℕ) (W V : ℕ → ℕ → ℝ) (x y : ℕ → ℝ)
theorem BL_sub : BL n m (fun a b => W a b - V a b) x y = BL n m W x y - BL n m V x y := by simp [BL, sub_mul]
theorem BL_cmul (c : ℝ) : BL n m (fun a b => c * W a b) x y = c * BL n m W x y := by simp [BL, mul_sum, mul_assoc]
theorem BL_zero : BL n m (fun _ _ => 0) x y = 0 := by simp [BL]
theorem BL_sum (s : Finset ι) (W : ι → ℕ → ℕ → ℝ) : BL n m (fun a b => ∑ i ∈ s, W i a b) x y = ∑ i ∈ s, BL n m (W i) x y := by
  simp only [BL, sum_mul]; rw [sum_comm (s := s)]; /-> ⊢ ∑ x_1 ∈ range n, ∑ x_2 ∈ range m, ∑ i ∈ s, W i x_1 x_2 * (x x_1 * y x_2) = ∑ y_1 ∈ range n, ∑ x_1 ∈ s, ∑ b ∈ range m, W x_1 y_1 b * (x y_1 * y b) -/ exact sum_congr rfl fun _ _ => sum_comm
theorem BL_prod (u v : ℕ → ℝ) : BL n m (fun a b => u a * v b) x y = (∑ a ∈ range n, x a * u a) * ∑ b ∈ range m, y b * v b := by
  rw [sum_mul_sum]; /-> ⊢ BL n m (fun a b => u a * v b) x y = ∑ i ∈ range n, ∑ j ∈ range m, x i * u i * (y j * v j) -/ exact sum_congr rfl fun _ _ => sum_congr rfl fun _ _ => by ring
end

def MS (s : ℕ) := MF (sl s) (sn s)
def US (s : ℕ) := PB (sl s) (87 - sl s) (um s)

theorem one_low (h : One.Facts) {l : ℕ} (hl : l < 15) {R : ℝ → ℝ} (hR : Good R) (hf : RF f) :
    2 * (ip f R - ∑ s ∈ range nS with sl s = l, ip f (US s) * ip (MS s) R) - (ip (fun r => (ow1 l * r + ow3 l * r ^ 3) * f r) f +
      ∑ n ∈ range (87 - l), ∑ m ∈ range (87 - l), ym l n m * (ip f (mo (n + l) 45) * ip f (mo (m + l) 45))) +
      ∑ s ∈ range nS with sl s = l, ∑ t ∈ range nS with sl t = l, oAe s t * (ip (MS s) R * ip (MS t) R) ≤ radialEnergy 1 (fun r => 16.5 - 28 / r) l R := by
  obtain ⟨-, -, -, h8, -, h1, h2, -⟩ := id h
  --> h8 : ∀ s < nS, sl s < 8 ∧ sn s < 16
  --> h1 : ∀ l < 15, psd (159 - 2 * l) fun i j => ∑ a ∈ range (159 - 2 * l), oS l i a * oSi l j a - if i = j then 0.5 else 0
  --> h2 : ∀ l < 15, psd (159 - 2 * l) fun i j => ∑ v ∈ range 3, ∑ b ∈ range (od l v), oXW l v i b * oX l v j b
  obtain ⟨y, hy⟩ := psd_surj (h1 l hl) fun a => if a < 72 - l then ip (mo (a + l) 45) R else ip f (mo (a - (72 - l) + l) 45)
  --> y : ℕ → ℝ
  --> hy : ∀ a < 159 - 2 * l, ∑ i ∈ range (159 - 2 * l), y i * oS l i a = if a < 72 - l then ip (mo (a + l) 45) R else ip f (mo (a - (72 - l) + l) 45)
  have Q := (h2 l hl y).trans_eq (qf_blocks _ (od l) (oX l) (oW l) y 3)
  --> Q : 0 ≤ ∑ v ∈ range 3, ∑ u ∈ range 3, BL (od l u) (od l v) (oW l u v) (fun a => ∑ i ∈ range (159 - 2 * l), y i * oX l u i a) fun a => ∑ i ∈ range (159 - 2 * l), y i * oX l v i a
  obtain ⟨z, hz⟩ : ∃ z : ℕ → ℕ → ℝ, ∀ u a, ∑ i ∈ range (159 - 2 * l), y i * oX l u i a = z u a := ⟨_, fun _ _ => rfl⟩
  have z0 a : ∑ i ∈ range (159 - 2 * l), y i * opc l i a = z 0 a := by simp [← hz, oX]
  have z2 a (ha : a < 87 - l) : z 2 a = ip f (mo (a + l) 45) := by
    have := hy (72 - l + a) (by omega)
    --> this : ∑ i ∈ range (159 - 2 * l), y i * oS l i (72 - l + a) = if 72 - l + a < 72 - l then ip (mo (72 - l + a + l) 45) R else ip f (mo (72 - l + a - (72 - l) + l) 45)
    simp only [oS, if_neg (show ¬72 - l + a < 72 - l by omega), Nat.add_sub_cancel_left, if_pos ha] at this
    --> this : ∑ x ∈ range (159 - 2 * l), y x * otc l x a = ip f (mo (a + l) 45)
    simp [← hz, ← this, oX]
  obtain ⟨o, L⟩ := one_main h hl hR hf (z 0) (z 1) (fun a ha => by
    --> a : ℕ;  ha : a < 72 - l
    --> ⊢ ∑ b ∈ range (84 - l), z 0 b * gG (b + l + (a + l) + 2) = ip (mo (a + l) 45) R
    simpa only [oS, if_pos ha, lin_mul, z0] using hy a (by omega)) fun b hb => by
    --> b : ℕ;  hb : ¬(1 ≤ b ∧ b ≤ 72 - l)  ⊢ z 1 b = ∑ a ∈ range (84 - l), z 0 a * am l a b
    rw [← hz]; /-> ⊢ ∑ i ∈ range (159 - 2 * l), y i * oX l 1 i b = ∑ a ∈ range (84 - l), z 0 a * am l a b -/ simp only [oX, if_neg hb, one_ne_zero, if_false, if_true, add_zero, oap, lin_mul, z0]
  --> o : ∀ a < 72 - l, ip (mo (a + l) 45) R = ip (mo (a + l) 45) (PB l (84 - l) (z 0))
  set T := (range nS).filter fun s => sl s = l with hT
  --> ⊢ 2 * (ip f R - ∑ s ∈ T, ip f (US s) * ip (MS s) R) - … + ∑ s ∈ T, ∑ t ∈ T, … ≤ …
  have m s (hs : s ∈ T) : ∑ a ∈ range (84 - l), z 0 a * omm s a = ip (MS s) R := by
    obtain ⟨hs', rfl⟩ := mem_filter.1 hs
    --> hs' : s ∈ range nS;  hl : sl s < 15
    --> hy : ∀ a < 159 - 2 * sl s, ∑ i ∈ range (159 - 2 * sl s), y i * oS (sl s) i a = if a < 72 - sl s then ip (mo (a + sl s) 45) R else ip f (mo (a - (72 - sl s) + sl s) 45)
    --> Q : 0 ≤ ∑ v ∈ range 3, ∑ u ∈ range 3, BL (od (sl s) u) (od (sl s) v) (oW (sl s) u v) (fun a => ∑ i ∈ range (159 - 2 * sl s), y i * oX (sl s) u i a) fun a => ∑ i ∈ range (159 - 2 * sl s), y i * oX (sl s) v i a
    --> hz : ∀ (u a : ℕ), ∑ i ∈ range (159 - 2 * sl s), y i * oX (sl s) u i a = z u a
    --> z0 : ∀ (a : ℕ), ∑ i ∈ range (159 - 2 * sl s), y i * opc (sl s) i a = z 0 a
    --> z2 : ∀ a < 87 - sl s, z 2 a = ip f (mo (a + sl s) 45)
    --> o : ∀ a < 72 - sl s, ip (mo (a + sl s) 45) R = ip (mo (a + sl s) 45) (PB (sl s) (84 - sl s) (z 0))
    --> hT : T = {s_1 ∈ range nS | sl s_1 = sl s}  ⊢ ∑ a ∈ range (84 - sl s), z 0 a * omm s a = ip (MS s) R
    have l8 := (h8 s (mem_range.1 hs')).1
    --> l8 : sl s < 8
    refine Eq.trans ?_ (ip_sum (range 64) (mcf (sl s) (sn s)) (fun i => RF.mo i h45) (falls_rf hR.value).sl).symm
    --> ⊢ ∑ a ∈ range (84 - sl s), z 0 a * omm s a = ∑ i ∈ range 64, mcf (sl s) (sn s) i * ip (mo i 45) R
    simp only [omm, mul_sum]; rw [sum_comm]; refine sum_congr rfl fun b hb => ?_
    --> b : ℕ;  hb : b ∈ range 64
    --> ⊢ ∑ x ∈ range (84 - sl s), z 0 x * (mcf (sl s) (sn s) b * gG (b + (x + sl s) + 2)) = mcf (sl s) (sn s) b * ip (mo b 45) R
    by_cases h3 : b < sl s
    --> h3 : b < sl s
    · rw [mcf_low (by simpa [gl, l8])]; /-> ⊢ ∑ x ∈ range (84 - sl s), z 0 x * (0 * gG (b + (x + sl s) + 2)) = 0 * ip (mo b 45) R -/ simp
    --> h3 : ¬b < sl s
    have := o (b - sl s) (by simp at hb; /-> hb : b < 64  ⊢ b - sl s < 72 - sl s -/ omega)
    --> this : ip (mo (b - sl s + sl s) 45) R = ip (mo (b - sl s + sl s) 45) (PB (sl s) (84 - sl s) (z 0))
    rw [Nat.sub_add_cancel (by omega)] at this
    --> this : ip (mo b 45) R = ip (mo b 45) (PB (sl s) (84 - sl s) (z 0))
    rw [this, ip_PB _ _ _ (RF.mo _ h45), mul_sum]; /-> ⊢ … = ∑ i ∈ range (84 - sl s), mcf (sl s) (sn s) b * (z 0 i * ip (mo b 45) (mo (i + sl s) 45)) -/ exact sum_congr rfl fun a _ => by rw [ip_mo]; /-> a : ℕ;  x✝ : a ∈ range (84 - sl s)  ⊢ z 0 a * (mcf (sl s) (sn s) b * gG (b + (a + sl s) + 2)) = mcf (sl s) (sn s) b * (z 0 a * gG (b + (a + sl s) + 2)) -/ ring
  have e1 : BL (84 - l) (84 - l) (oWcc l) (z 0) (z 0) = BL (85 - l) (84 - l) (fun a b => gG (a + b + 2 * l + 1)) (fun b => ∑ a ∈ range (84 - l), z 0 a * am l a b) (z 0)
      - ∑ s ∈ T, ∑ t ∈ T, oAe s t * (ip (MS s) R * ip (MS t) R) := by
    unfold oWcc; simp only [← sum_filter, BL_sub, BL_sum, BL_cmul, BL_prod]
    --> ⊢ ∑ x ∈ range (85 - l), (∑ a ∈ range (84 - l), z 0 a * am l a x) * ∑ b ∈ range (84 - l), z 0 b * gG (x + b + 2 * l + 1) - ∑ x ∈ range nS with sl x = l, ∑ x_1 ∈ range nS with sl x_1 = l, oAe x x_1 * ((∑ a ∈ range (84 - l), z 0 a * omm x a) * ∑ b ∈ range (84 - l), z 0 b * omm x_1 b) = …
    congr 1
    --> ⊢ ∑ x ∈ range (85 - l), (∑ a ∈ range (84 - l), z 0 a * am l a x) * ∑ b ∈ range (84 - l), z 0 b * gG (x + b + 2 * l + 1) = BL (85 - l) (84 - l) (fun a b => gG (a + b + 2 * l + 1)) (fun b => ∑ a ∈ range (84 - l), z 0 a * am l a b) (z 0)
    · refine sum_congr rfl fun a _ => ?_
      --> a : ℕ;  x✝ : a ∈ range (85 - l)
      --> ⊢ (∑ a_1 ∈ range (84 - l), z 0 a_1 * am l a_1 a) * ∑ b ∈ range (84 - l), z 0 b * gG (a + b + 2 * l + 1) = ∑ b ∈ range (84 - l), (fun a b => gG (a + b + 2 * l + 1)) a b * (… a * z 0 b)
      rw [mul_sum]; /-> ⊢ ∑ i ∈ range (84 - l), … * (z 0 i * gG (a + i + 2 * l + 1)) = … -/ exact sum_congr rfl fun _ _ => by ring
    --> ⊢ ∑ x ∈ range nS with sl x = l, ∑ x_1 ∈ range nS with sl x_1 = l, oAe x x_1 * ((∑ a ∈ range (84 - l), z 0 a * omm x a) * ∑ b ∈ range (84 - l), z 0 b * omm x_1 b) = ∑ s ∈ T, ∑ t ∈ T, oAe s t * (ip (MS s) R * ip (MS t) R)
    · exact sum_congr rfl fun s hs => sum_congr rfl fun t ht => by rw [m s hs, m t ht]
  have e2 : BL (84 - l) (87 - l) (oWct l) (z 0) (z 2) = 2 * (∑ s ∈ T, ip f (US s) * ip (MS s) R - ip f (PB l (84 - l) (z 0))) := by
    unfold oWct; simp only [← sum_filter, BL_sub, BL_sum, BL_cmul, BL_prod]
    --> ⊢ 2 * (∑ x ∈ range nS with sl x = l, (∑ a ∈ range (84 - l), z 0 a * omm x a) * ∑ b ∈ range (87 - l), z 2 b * um x b - BL (84 - l) (87 - l) (fun a b => if b = a then 1 else 0) (z 0) (z 2)) = …
    congr 2
    --> ⊢ … = ∑ s ∈ T, ip f (US s) * ip (MS s) R
    · refine sum_congr rfl fun s hs => ?_
      --> s : ℕ;  hs : s ∈ T
      --> ⊢ (∑ a ∈ range (84 - l), z 0 a * omm s a) * ∑ b ∈ range (87 - l), z 2 b * um s b = ip f (US s) * ip (MS s) R
      rw [m s hs, mul_comm, US, (mem_filter.1 hs).2, ip_PB _ _ _ hf]
      --> ⊢ (∑ b ∈ range (87 - l), z 2 b * um s b) * ip (MS s) R = (∑ a ∈ range (87 - l), um s a * ip f (mo (a + l) 45)) * ip (MS s) R
      congr 1; /-> ⊢ ∑ b ∈ range (87 - l), z 2 b * um s b = ∑ a ∈ range (87 - l), um s a * ip f (mo (a + l) 45) -/ exact sum_congr rfl fun a ha => by rw [z2 a (mem_range.1 ha), mul_comm]
    --> ⊢ BL (84 - l) (87 - l) (fun a b => if b = a then 1 else 0) (z 0) (z 2) = ip f (PB l (84 - l) (z 0))
    · rw [ip_PB _ _ _ hf]; refine sum_congr rfl fun a ha => ?_
      --> a : ℕ;  ha : a ∈ range (84 - l)
      --> ⊢ ∑ b ∈ range (87 - l), (fun a b => if b = a then 1 else 0) a b * (z 0 a * z 2 b) = z 0 a * ip f (mo (a + l) 45)
      have ha : a < 87 - l := by simp at ha; /-> ha : a < 84 - l -/ omega
      simp [ha, z2]
  have e3 : BL (85 - l) (87 - l) (oWet l) (z 1) (z 2) = 2 * ∑ a ∈ range (85 - l), z 1 a * (ow1 l * ip f (mo (a + l) 45) + ow3 l * ip f (mo (a + 2 + l) 45)) := by
    unfold oWet; rw [BL_cmul]; congr 1; refine sum_congr rfl fun a ha => ?_
    --> a : ℕ;  ha : a ∈ range (85 - l)
    --> ⊢ ∑ b ∈ range (87 - l), (fun a b => (if b = a then ow1 l else 0) + if b = a + 2 then ow3 l else 0) a b * (z 1 a * z 2 b) = …
    have ha : a + 2 < 87 - l := by simp at ha; /-> ha : a < 85 - l -/ omega
    have hb : a < 87 - l := by omega
    simp [add_mul, sum_add_distrib, ha, hb, z2]; /-> ⊢ ow1 l * (z 1 a * ip f (mo (a + l) 45)) + ow3 l * (z 1 a * ip f (mo (a + 2 + l) 45)) = … -/ ring
  have e4 : BL (87 - l) (87 - l) (ym l) (z 2) (z 2) = ∑ n ∈ range (87 - l), ∑ m ∈ range (87 - l), ym l n m * (ip f (mo (n + l) 45) * ip f (mo (m + l) 45)) :=
    sum_congr rfl fun a ha => sum_congr rfl fun b hb => by rw [z2 a (mem_range.1 ha), z2 b (mem_range.1 hb)]
  have e5 : BL (85 - l) (85 - l) (oWee l) (z 1) (z 1) = -ow1 l * BL (85 - l) (85 - l) (fun a b => gG (a + b + 2 * l + 1)) (z 1) (z 1)
      - ow3 l * BL (85 - l) (85 - l) (fun a b => gG (a + b + 2 * l + 3)) (z 1) (z 1) := by
    unfold oWee; /-> ⊢ BL (85 - l) (85 - l) (fun a b => -ow1 l * gG (a + b + 2 * l + 1) - ow3 l * gG (a + b + 2 * l + 3)) (z 1) (z 1) = … -/ simp only [BL_sub, BL_cmul]
  simp only [hz] at Q
  --> Q : 0 ≤ ∑ x ∈ range 3, ∑ x_1 ∈ range 3, BL (od l x_1) (od l x) (oW l x_1 x) (fun a => z x_1 a) fun a => z x a
  unfold oW at Q
  --> Q : 0 ≤ ∑ x ∈ range 3, ∑ x_1 ∈ range 3, BL (od l x_1) (od l x) (fun a b => if x = 2 then if x_1 = 0 then oWct l a b else if x_1 = 1 then oWet l a b else ym l a b else if x_1 = x then if x_1 = 0 then oWcc l a b else oWee l a b else 0) (fun a => z x_1 a) fun a => z x a
  simp only [sum_range_succ _ 2, sum_range_succ _ 1, sum_range_one, od, reduceIte, Nat.reduceEqDiff, one_ne_zero, zero_ne_one, OfNat.zero_ne_ofNat, OfNat.ofNat_ne_zero, BL_zero] at Q
  linarith

theorem one_high {l : ℕ} (hl : 15 ≤ l) {R : ℝ → ℝ} (hR : Good R) (hf : RF f) :
    2 * ip f R - ip (fun r => 1 / (l * (l + 1) / 2 - 11.9) * r ^ 2 * f r) f ≤ radialEnergy 1 (fun r => 16.5 - 28 / r) l R := by
  refine (((II.ip hf (falls_rf hR.value)).cmul 2).sub (II.ip (RF.mul' ((SL.const _).mul (SL.id.pow 2)) hf) hf)).le (II.energy hR l) fun r _ => ?_
  --> r : ℝ;  x✝ : r > 0
  --> ⊢ 2 * (r ^ 2 * (f r * R r)) - r ^ 2 * (… * f r) ≤ r ^ 2 * deriv R r ^ 2 / 2 + (↑l * (↑l + 1) / 2 + 16.5 * r ^ 2 - 28 * r) * R r ^ 2
  have : (15 : ℝ) ≤ l := by exact_mod_cast hl
  obtain ⟨c, hc, e⟩ : ∃ c > 0, (l * (l + 1) / 2 : ℝ) = c + 11.9 := ⟨l * (l + 1) / 2 - 11.9, by nlinarith, by ring⟩
  simp only [e, add_sub_cancel_right]
  --> ⊢ 2 * (r ^ 2 * (f r * R r)) - r ^ 2 * (1 / c * r ^ 2 * f r * f r) ≤ r ^ 2 * deriv R r ^ 2 / 2 + (c + 11.9 + 16.5 * r ^ 2 - 28 * r) * R r ^ 2
  have h1 : 0 ≤ 1 / c * (c * R r - r ^ 2 * f r) ^ 2 + r ^ 2 * deriv R r ^ 2 / 2 + (16.5 * (r - 28 / 33) ^ 2 + 7 / 330) * R r ^ 2 := by positivity
  have h2 : 1 / c * c = 1 := by field_simp
  linear_combination h1 + (c * R r ^ 2 - 2 * r ^ 2 * f r * R r) * h2

end Ni
end
end

-- Module Fk
section
noncomputable section
namespace Ni
open QM Real Finset
open QM.Fock (create destroy embed number inner_create destroy_destroy create_create destroy_create destroy_sum create_sum)
open scoped RealInnerProductSpace
variable {ι κ : Type*}

def PSD (s : Finset ι) (A : ι → ι → ℝ) : Prop := ∀ x : ι → ℝ, 0 ≤ ∑ i ∈ s, ∑ j ∈ s, x i * A i j * x j
def dot (s : Finset ι) (A B : ι → ι → ℝ) : ℝ := ∑ i ∈ s, ∑ j ∈ s, A i j * B i j
lemma dot_comm (s : Finset ι) (A B) : dot s A B = dot s B A := by simp only [dot, mul_comm]
lemma sum3 {α β γ M : Type*} [AddCommMonoid M] (a : Finset α) (b : Finset β) (c : Finset γ) (F : α → β → γ → M) :
    ∑ i ∈ a, ∑ j ∈ b, ∑ k ∈ c, F i j k = ∑ k ∈ c, ∑ i ∈ a, ∑ j ∈ b, F i j k := by
  rw [sum_comm (s := c)]; exact sum_congr rfl fun _ _ => sum_comm
lemma sum4 {α β γ δ M : Type*} [AddCommMonoid M] (a : Finset α) (b : Finset β) (c : Finset γ) (d : Finset δ) (F : α → β → γ → δ → M) :
    ∑ i ∈ a, ∑ j ∈ b, ∑ k ∈ c, ∑ l ∈ d, F i j k l = ∑ k ∈ c, ∑ l ∈ d, ∑ i ∈ a, ∑ j ∈ b, F i j k l := by
  rw [sum3]; exact sum_congr rfl fun _ _ => sum3 _ _ _ _
lemma dot_sum (s : Finset ι) (t : Finset κ) (A) (B : κ → ι → ι → ℝ) :
    dot s A (fun i j => ∑ k ∈ t, B k i j) = ∑ k ∈ t, dot s A (B k) := by simp only [dot, mul_sum]; exact sum3 _ _ _ _
open MatrixOrder in
lemma PSD.factor {s : Finset ι} {A} (h : PSD s A) (hA : ∀ i j, A i j = A j i) :
    ∃ L : s → ι → ℝ, ∀ B, dot s A B = ∑ a, ∑ i ∈ s, ∑ j ∈ s, L a i * B i j * L a j := by
  classical
  have : (Matrix.of fun i j : s => A i j).PosSemidef := by
    refine Matrix.posSemidef_iff_dotProduct_mulVec.2 ⟨by ext i j; simpa using hA j i, fun x => ?_⟩
    --> x : ↥s → ℝ  ⊢ 0 ≤ star x ⬝ᵥ (Matrix.of fun i j => A ↑i ↑j).mulVec x
    have := h fun i => if hi : i ∈ s then x ⟨i, hi⟩ else 0
    --> this : 0 ≤ ∑ i ∈ s, ∑ j ∈ s, (if hi : i ∈ s then x ⟨i, hi⟩ else 0) * A i j * if hi : j ∈ s then x ⟨j, hi⟩ else 0
    simp only [← sum_coe_sort s] at this
    --> this : 0 ≤ ∑ i, ∑ i_1, (if hi : ↑i ∈ s then x ⟨↑i, hi⟩ else 0) * A ↑i ↑i_1 * if hi : ↑i_1 ∈ s then x ⟨↑i_1, hi⟩ else 0
    simpa [dotProduct, Matrix.mulVec, mul_sum, mul_assoc] using this
  obtain ⟨R, hR⟩ := CStarAlgebra.nonneg_iff_eq_star_mul_self.1 this.nonneg
  --> R : Matrix ↥s ↥s ℝ;  hR : (Matrix.of fun i j => A ↑i ↑j) = star R * R
  refine ⟨fun a i => if hi : i ∈ s then R a ⟨i, hi⟩ else 0, fun B => ?_⟩
  --> B : ι → ι → ℝ
  --> ⊢ dot s A B = ∑ a, ∑ i ∈ s, ∑ j ∈ s, (fun a i => if hi : i ∈ s then R a ⟨i, hi⟩ else 0) a i * B i j * (fun a i => if hi : i ∈ s then R a ⟨i, hi⟩ else 0) a j
  rw [← sum3]
  --> ⊢ dot s A B = ∑ i ∈ s, ∑ j ∈ s, ∑ k, … k i * B i j * … k j
  refine sum_congr rfl fun i hi => sum_congr rfl fun j hj => ?_
  --> i : ι;  hi : i ∈ s;  j : ι;  hj : j ∈ s  ⊢ A i j * B i j = …
  have := congrFun₂ hR ⟨i, hi⟩ ⟨j, hj⟩
  --> this : Matrix.of (fun i j => A ↑i ↑j) ⟨i, hi⟩ ⟨j, hj⟩ = (star R * R) ⟨i, hi⟩ ⟨j, hj⟩
  simp only [Matrix.of_apply, Matrix.mul_apply] at this
  --> this : A i j = ∑ j_1, star R ⟨i, hi⟩ j_1 * R j_1 ⟨j, hj⟩
  rw [this, sum_mul]; refine sum_congr rfl fun a _ => ?_
  --> a : ↥s;  x✝ : a ∈ univ  ⊢ star R ⟨i, hi⟩ a * R a ⟨j, hj⟩ * B i j = … a i * B i j * … a j
  simp [hi, hj]; /-> ⊢ R a ⟨i, hi⟩ * R a ⟨j, hj⟩ * B i j = R a ⟨i, ⋯⟩ * B i j * R a ⟨j, ⋯⟩ -/ ring
lemma PSD.trace {s : Finset ι} {A B} (h : PSD s A) (hA : ∀ i j, A i j = A j i) (hB : PSD s B) : 0 ≤ dot s A B := by
  obtain ⟨L, hL⟩ := h.factor hA
  --> L : ↥s → ι → ℝ;  hL : ∀ (B : ι → ι → ℝ), dot s A B = ∑ a, ∑ i ∈ s, ∑ j ∈ s, L a i * B i j * L a j
  rw [hL]; /-> ⊢ 0 ≤ ∑ a, ∑ i ∈ s, ∑ j ∈ s, L a i * B i j * L a j -/ exact sum_nonneg fun a _ => hB _
lemma PSD.mono {s : Finset ι} {A B C : ι → ι → ℝ} (h : PSD s A) (hA : ∀ i j, A i j = A j i)
    (hB : ∀ x : ι → ℝ, ∑ i ∈ s, ∑ j ∈ s, x i * B i j * x j ≤ ∑ i ∈ s, ∑ j ∈ s, x i * C i j * x j) : dot s A B ≤ dot s A C := by
  obtain ⟨L, hL⟩ := h.factor hA
  --> L : ↥s → ι → ℝ;  hL : ∀ (B : ι → ι → ℝ), dot s A B = ∑ a, ∑ i ∈ s, ∑ j ∈ s, L a i * B i j * L a j
  rw [hL, hL]; /-> ⊢ ∑ a, ∑ i ∈ s, ∑ j ∈ s, L a i * B i j * L a j ≤ ∑ a, ∑ i ∈ s, ∑ j ∈ s, L a i * C i j * L a j -/ exact sum_le_sum fun a _ => hB _
lemma inner_ss (s : Finset ι) (t : Finset κ) (c : ι → ℝ) (d : κ → ℝ) (x : ι → Fock) (y : κ → Fock) :
    ⟪∑ i ∈ s, c i • x i, ∑ j ∈ t, d j • y j⟫ = ∑ i ∈ s, ∑ j ∈ t, c i * ⟪x i, y j⟫ * d j := by
  rw [sum_inner]; simp only [inner_sum, real_inner_smul_left, real_inner_smul_right]; congr! 2; /-> x✝¹ : ι;  a✝¹ : x✝¹ ∈ s;  x✝ : κ;  a✝ : x✝ ∈ t  ⊢ d x✝ * (c x✝¹ * ⟪x x✝¹, y x✝⟫) = c x✝¹ * ⟪x x✝¹, y x✝⟫ * d x✝ -/ ring
lemma PSD.gram (s : Finset ι) (x : ι → Fock) : PSD s fun i j => ⟪x i, x j⟫ := fun c => by
  --> ⊢ 0 ≤ ∑ i ∈ s, ∑ j ∈ s, c i * (fun i j => ⟪x i, x j⟫) i j * c j
  rw [← inner_ss]; /-> ⊢ 0 ≤ ⟪∑ i ∈ s, c i • x i, ∑ j ∈ s, c j • x j⟫ -/ exact real_inner_self_nonneg
lemma PSD.sum {s : Finset ι} (t : Finset κ) {A : κ → ι → ι → ℝ} (h : ∀ k ∈ t, PSD s (A k)) : PSD s fun i j => ∑ k ∈ t, A k i j := fun x => by
  simp only [mul_sum, sum_mul]; rw [sum3]; exact sum_nonneg fun k hk => h k hk x

structure St (ψ : Config 12 → ℝ) : Prop where
  test : Test ψ
  pauli : Pauli 6 ψ
  norm : ∫ x, ψ x ^ 2 = 1
def g1 (Ψ : Fock) (f g : Space → ℝ) : ℝ := ∑ s ∈ range 2, ⟪destroy s f Ψ, destroy s g Ψ⟫
def DD (Ψ : Fock) (f f' g g' : Space → ℝ) : ℝ :=
  ∑ s ∈ range 2, ∑ t ∈ range 2, ⟪destroy t f' (destroy s f Ψ), destroy t g' (destroy s g Ψ)⟫
variable {Ψ Φ : Fock} {f g f' g' u : Space → ℝ}
lemma g1_comm (Ψ f g) : g1 Ψ f g = g1 Ψ g f := by simp only [g1, real_inner_comm]
lemma g1_nonneg (Ψ f) : 0 ≤ g1 Ψ f f := sum_nonneg fun _ _ => real_inner_self_nonneg
lemma DD_comm (Ψ f f' g g') : DD Ψ f f' g g' = DD Ψ g g' f f' := by simp only [DD, real_inner_comm]
lemma DD_swap (Ψ f f' g g') : DD Ψ f f' g g' = DD Ψ f' f g' g := by
  rw [DD, sum_comm, DD]; congr! 2 with s _ t _
  rw [destroy_destroy (f := f'), destroy_destroy (f := g'), inner_neg_neg]
lemma DD_psd (Ψ) (s : Finset ι) (f g : ι → Space → ℝ) : PSD s fun i j => DD Ψ (f i) (g i) (f j) (g j) :=
  PSD.sum _ fun _ _ => PSD.sum _ fun _ _ => PSD.gram _ _
lemma destroy_sub (hf : Rapid f) (hg : Rapid g) (s Φ) : destroy s (fun y => f y - g y) Φ = destroy s f Φ - destroy s g Φ := by
  have := destroy_sum s Φ (I := univ) (F := ![f, g]) (by simp [hf, hg]) ![1, -1]
  --> this : (destroy s fun y => ∑ a, ![1, -1] a * ![f, g] a y) Φ = ∑ a, ![1, -1] a • (destroy s (![f, g] a)) Φ
  simpa [sub_eq_add_neg] using this

structure Bes (Q : Finset ι) (b : ι → Space → ℝ) : Prop where
  rapid : ∀ q, Rapid (b q)
  le : ∀ u, Rapid u → ∑ q ∈ Q, ov (b q) u ^ 2 ≤ ov u u
variable {Q : Finset ι} {b : ι → Space → ℝ}
lemma rapid_lc (Q : Finset ι) (c : ι → ℝ) (h : ∀ q, Rapid (b q)) : Rapid fun x => ∑ q ∈ Q, c q * b q x := by fun_prop
lemma ov_ss (s : Finset ι) (c d : ι → ℝ) (h : ∀ q, Rapid (b q)) :
    ov (fun x => ∑ q ∈ s, c q * b q x) (fun x => ∑ q ∈ s, d q * b q x) = ∑ i ∈ s, ∑ j ∈ s, c i * ov (b i) (b j) * d j := by
  rw [ov_sum _ _ h (rapid_lc _ _ h)]
  --> ⊢ (∑ i ∈ s, c i * ov (b i) fun x => ∑ q ∈ s, d q * b q x) = ∑ i ∈ s, ∑ j ∈ s, c i * ov (b i) (b j) * d j
  refine sum_congr rfl fun i _ => ?_
  --> i : ι;  x✝ : i ∈ s
  --> ⊢ (c i * ov (b i) fun x => ∑ q ∈ s, d q * b q x) = ∑ j ∈ s, c i * ov (b i) (b j) * d j
  rw [ov_comm, ov_sum _ _ h (h i), mul_sum]; congr! 1; rw [ov_comm]; /-> a✝ : x✝ ∈ s  ⊢ c i * (d x✝ * ov (b i) (b x✝)) = c i * ov (b i) (b x✝) * d x✝ -/ ring
lemma Bes.dual (h : Bes Q b) (c : ι → ℝ) : ov (fun x => ∑ q ∈ Q, c q * b q x) (fun x => ∑ q ∈ Q, c q * b q x) ≤ ∑ q ∈ Q, c q ^ 2 := by
  have r := rapid_lc Q c h.1
  --> r : Rapid fun x => ∑ q ∈ Q, c q * b q x
  have h1 := h.2 _ r
  --> h1 : ∑ q ∈ Q, (ov (b q) fun x => ∑ q ∈ Q, c q * b q x) ^ 2 ≤ ov (fun x => ∑ q ∈ Q, c q * b q x) fun x => ∑ q ∈ Q, c q * b q x
  have h2 := ov_sum Q c h.1 r
  --> h2 : (ov (fun r => ∑ i ∈ Q, c i * b i r) fun x => ∑ q ∈ Q, c q * b q x) = ∑ i ∈ Q, c i * ov (b i) fun x => ∑ q ∈ Q, c q * b q x
  have h3 := sum_le_sum (s := Q) fun q _ => two_mul_le_add_sq (c q) (ov (b q) fun x => ∑ q ∈ Q, c q * b q x)
  --> h3 : (∑ i ∈ Q, 2 * c i * ov (b i) fun x => ∑ q ∈ Q, c q * b q x) ≤ ∑ i ∈ Q, (c i ^ 2 + (ov (b i) fun x => ∑ q ∈ Q, c q * b q x) ^ 2)
  simp only [mul_assoc, ← mul_sum, sum_add_distrib] at h3
  --> h3 : (2 * ∑ i ∈ Q, c i * …) ≤ ∑ x ∈ Q, c x ^ 2 + ∑ x ∈ Q, (ov (b x) fun x => ∑ q ∈ Q, c q * b q x) ^ 2
  linarith
lemma Bes.l2 (h : Bes Q b) (hu : MemLp u 2) : ∑ q ∈ Q, ov (b q) u ^ 2 ≤ ∫ x, u x ^ 2 :=
  bessel_of_gram_le Q (fun q _ => (h.1 q).memLp) (fun c => by have := h.dual c; rwa [ov_ss _ _ _ h.1] at this) hu
lemma Bes.of_orth [DecidableEq ι] (h : ∀ q, Rapid (b q)) (o : ∀ p ∈ Q, ∀ q ∈ Q, ov (b p) (b q) = if p = q then 1 else 0) : Bes Q b :=
  ⟨h, fun u hu => by simpa only [ov, sq] using bessel Q (fun q _ => (h q).memLp) o hu.memLp⟩

def HasN (Φ : Fock) (n : ℝ) : Prop := ∑ s ∈ range 2, number s (fun _ => 1) Φ = n • Φ
lemma St.hasN {ψ} (h : St ψ) : HasN (embed 6 ψ) 12 := by
  simp [HasN, sum_range_succ, Fock.number_embed _ h.1.rapid measurable_const fun _ => le_refl |(1 : ℝ)|, card_spin, spinCount, Fock.embed_smul h.1.rapid]
  --> ⊢ 6 • embed 6 ψ + 6 • embed 6 ψ = 12 • embed 6 ψ
  module
lemma St.one {ψ} (h : St ψ) : ⟪embed 6 ψ, embed 6 ψ⟫ = 1 := by
  simpa only [Fock.inner_embed h.2 h.1.rapid h.1.rapid, sq] using h.3
lemma HasN.des {n} (h : HasN Φ n) {t : ℕ} (ht : t ∈ range 2) (hf : Rapid f) : HasN (destroy t f Φ) (n - 1) := by
  simp only [HasN, Fock.number_destroy _ _ _ hf measurable_const fun _ => le_refl |(1 : ℝ)|, sum_sub_distrib, ← map_sum] at h ⊢
  --> h : ∑ s ∈ range 2, (number s fun x => 1) Φ = n • Φ
  --> ⊢ ((destroy t f) (∑ x ∈ range 2, (number x fun x => 1) Φ) - ∑ x ∈ range 2, if t = x then (destroy t fun y => 1 * f y) Φ else 0) = (n - 1) • (destroy t f) Φ
  simp [h, ht, sub_smul, -mem_range]
lemma HasN.cre {n} (h : HasN Φ n) {t : ℕ} (ht : t ∈ range 2) (hf : Rapid f) : HasN (create t f Φ) (n + 1) := by
  simp only [HasN, Fock.number_create _ _ _ hf measurable_const fun _ => le_refl |(1 : ℝ)|, sum_add_distrib, ← map_sum] at h ⊢
  --> h : ∑ s ∈ range 2, (number s fun x => 1) Φ = n • Φ
  --> ⊢ ((create t f) (∑ x ∈ range 2, (number x fun x => 1) Φ) + ∑ x ∈ range 2, if t = x then (create t fun y => 1 * f y) Φ else 0) = (n + 1) • (create t f) Φ
  simp [h, ht, add_smul, -mem_range]
open FockSpace Fock in
lemma Bes.num (h : Bes Q b) {n} (hN : HasN Φ n) : ∑ q ∈ Q, g1 Φ (b q) (b q) ≤ n * ⟪Φ, Φ⟫ := by
  rw [← real_inner_smul_right, ← hN, inner_sum]; unfold g1; rw [sum_comm]
  --> ⊢ ∑ y ∈ range 2, ∑ x ∈ Q, ⟪(destroy y (b x)) Φ, (destroy y (b x)) Φ⟫ ≤ ∑ i ∈ range 2, ⟪Φ, (number i fun x => 1) Φ⟫
  refine sum_le_sum fun s _ => ?_
  --> s : ℕ;  x✝ : s ∈ range 2
  --> ⊢ ∑ x ∈ Q, ⟪(destroy s (b x)) Φ, (destroy s (b x)) Φ⟫ ≤ ⟪Φ, (number s fun x => 1) Φ⟫
  have bd := (Bounded.const (X := Space) 1).onSpin s
  --> bd : Bounded (onSpin s fun x => 1)
  have tm (q) := tame_orbital ⟨s, 0⟩ (h.1 q)
  --> tm : ∀ (q : ι), Tame (tag { spin := s, copy := 0 } (b q))
  refine sum_remove_le Φ (fun q _ => tm q) bd fun w hw => ?_
  --> w : Label × Space → ℝ;  hw : Tame w
  --> ⊢ ∑ i ∈ Q, (∫ (y : Label × Space), tag { spin := s, copy := 0 } (b i) y * w y) ^ 2 ≤ ∫ (y : Label × Space), onSpin s (fun x => 1) y * w y * w y
  refine le_of_eq_of_le (sum_congr rfl fun p hp => ?_) ((bessel_of_gram_le Q (fun q _ => Tame.memLp (tm q)) (fun c => ?_) (Tame.memLp (bd.mul_tame hw))).trans_eq ?_)
  --> p : ι;  hp : p ∈ Q
  --> ⊢ (∫ (y : Label × Space), tag { spin := s, copy := 0 } (b p) y * w y) ^ 2 = (∫ (x : Label × Space), tag { spin := s, copy := 0 } (b p) x * (onSpin s (fun x => 1) x * w x)) ^ 2
  · congr 2; ext z
    --> z : Label × Space
    --> ⊢ tag { spin := s, copy := 0 } (b p) z * w z = tag { spin := s, copy := 0 } (b p) z * (onSpin s (fun x => 1) z * w z)
    by_cases e : z.1 = ⟨s, 0⟩ <;> simp [tag, onSpin, e]
  --> c : ι → ℝ
  --> ⊢ ∑ i ∈ Q, ∑ j ∈ Q, (c i * ∫ (x : Label × Space), tag { spin := s, copy := 0 } (b i) x * tag { spin := s, copy := 0 } (b j) x) * c j ≤ ∑ i ∈ Q, c i ^ 2
  · have := h.dual c
    --> this : (ov (fun x => ∑ q ∈ Q, c q * b q x) fun x => ∑ q ∈ Q, c q * b q x) ≤ ∑ q ∈ Q, c q ^ 2
    rw [ov_ss _ _ _ h.1] at this
    --> this : ∑ i ∈ Q, ∑ j ∈ Q, c i * ov (b i) (b j) * c j ≤ ∑ q ∈ Q, c q ^ 2
    simp only [integral_tag (volume_label _)]
    --> ⊢ ∑ x ∈ Q, ∑ x_1 ∈ Q, (c x * ∫ (y : Space), b x y * tag { spin := s, copy := 0 } (b x_1) ({ spin := s, copy := 0 }, y)) * c x_1 ≤ ∑ i ∈ Q, c i ^ 2
    simpa [tag, ov] using this
  --> ⊢ ∫ (x : Label × Space), (onSpin s (fun x => 1) x * w x) ^ 2 = …
  · simp +contextual [onSpin, sq]
lemma Bes.num1 (h : Bes Q b) {n} (hN : HasN Φ n) (hf : Rapid f) : ∑ q ∈ Q, DD Φ f (b q) f (b q) ≤ (n - 1) * g1 Φ f f := by
  unfold DD; rw [sum_comm, g1, mul_sum]
  --> ⊢ ∑ y ∈ range 2, ∑ x ∈ Q, ∑ t ∈ range 2, ⟪(destroy t (b x)) ((destroy y f) Φ), (destroy t (b x)) ((destroy y f) Φ)⟫ ≤ ∑ i ∈ range 2, (n - 1) * ⟪(destroy i f) Φ, (destroy i f) Φ⟫
  exact sum_le_sum fun s hs => h.num (hN.des hs hf)
lemma Bes.num2 (h : Bes Q b) (hN : HasN Φ 11) : ∑ a ∈ Q ×ˢ Q, DD Φ (b a.1) (b a.2) (b a.1) (b a.2) ≤ 110 * ⟪Φ, Φ⟫ := by
  rw [sum_product]
  --> ⊢ ∑ x ∈ Q, ∑ y ∈ Q, DD Φ (b (x, y).1) (b (x, y).2) (b (x, y).1) (b (x, y).2) ≤ 110 * ⟪Φ, Φ⟫
  refine (sum_le_sum fun p _ => h.num1 hN (h.1 p)).trans ?_
  --> ⊢ ∑ i ∈ Q, (11 - 1) * g1 Φ (b i) (b i) ≤ 110 * ⟪Φ, Φ⟫
  rw [← mul_sum]; /-> ⊢ (11 - 1) * ∑ i ∈ Q, g1 Φ (b i) (b i) ≤ 110 * ⟪Φ, Φ⟫ -/ linarith [h.num hN]
lemma inner_des (s f Φ Φ') : ⟪Φ, create s f Φ'⟫ = ⟪destroy s f Φ, Φ'⟫ := by
  rw [real_inner_comm, inner_create, real_inner_comm]
lemma inner_cc (hf : Rapid f) (hg : Rapid g) (s t Φ Φ') :
    ⟪create s f Φ, create t g Φ'⟫ = (if s = t then ov f g else 0) * ⟪Φ, Φ'⟫ - ⟪destroy t g Φ, destroy s f Φ'⟫ := by
  rw [inner_create, destroy_create _ _ _ hf hg, inner_sub_right, real_inner_smul_right, inner_des, ov]

lemma create_le (A : Finset κ) (W : κ → Space → ℝ) (hW : ∀ a, Rapid (W a)) (X : κ → ℕ → Fock) :
    ⟪∑ a ∈ A, ∑ t ∈ range 2, create t (W a) (X a t), ∑ a ∈ A, ∑ t ∈ range 2, create t (W a) (X a t)⟫ ≤
    ∑ a ∈ A, ∑ a' ∈ A, ov (W a) (W a') * ∑ t ∈ range 2, ⟪X a t, X a' t⟫ +
    ∑ p ∈ A ×ˢ range 2, ∑ a ∈ A, ∑ t ∈ range 2, ⟪destroy p.2 (W p.1) (X a t), destroy p.2 (W p.1) (X a t)⟫ := by
  have h1 : ∑ a ∈ A, ∑ a' ∈ A, ov (W a) (W a') * ∑ t ∈ range 2, ⟪X a t, X a' t⟫ =
      ∑ p ∈ A ×ˢ range 2, ∑ q ∈ A ×ˢ range 2, (if p.2 = q.2 then ov (W p.1) (W q.1) else 0) * ⟪X p.1 p.2, X q.1 q.2⟫ := by
    simp [sum_product, sum_range_succ, mul_add, sum_add_distrib]
  rw [h1]; simp only [← sum_product' A (range 2)]
  --> ⊢ ⟪∑ x ∈ A ×ˢ range 2, (create x.2 (W x.1)) (X x.1 x.2), ∑ x ∈ A ×ˢ range 2, (create x.2 (W x.1)) (X x.1 x.2)⟫ ≤ ∑ p ∈ A ×ˢ range 2, ∑ q ∈ A ×ˢ range 2, (if p.2 = q.2 then ov (W p.1) (W q.1) else 0) * ⟪X p.1 p.2, X q.1 q.2⟫ + ∑ x ∈ A ×ˢ range 2, ∑ x_1 ∈ A ×ˢ range 2, ⟪(destroy x.2 (W x.1)) (X x_1.1 x_1.2), (destroy x.2 (W x.1)) (X x_1.1 x_1.2)⟫
  generalize A ×ˢ range 2 = P
  --> P : Finset (κ × ℕ)
  --> ⊢ ⟪∑ x ∈ P, (create x.2 (W x.1)) (X x.1 x.2), ∑ x ∈ P, (create x.2 (W x.1)) (X x.1 x.2)⟫ ≤ ∑ p ∈ P, ∑ q ∈ P, … + ∑ x ∈ P, ∑ x_1 ∈ P, …
  rw [sum_inner]; simp only [inner_sum, inner_cc (hW _) (hW _), sum_sub_distrib]
  --> ⊢ ∑ x ∈ P, ∑ x_1 ∈ P, (if x.2 = x_1.2 then ov (W x.1) (W x_1.1) else 0) * ⟪X x.1 x.2, X x_1.1 x_1.2⟫ - ∑ x ∈ P, ∑ x_1 ∈ P, ⟪(destroy x_1.2 (W x_1.1)) (X x.1 x.2), …⟫ ≤ ∑ p ∈ P, ∑ q ∈ P, (if p.2 = q.2 then ov (W p.1) (W q.1) else 0) * ⟪X p.1 p.2, X q.1 q.2⟫ + ∑ x ∈ P, ∑ x_1 ∈ P, ⟪…, (destroy x.2 (W x.1)) (X x_1.1 x_1.2)⟫
  let y (p q : κ × ℕ) := destroy p.2 (W p.1) (X q.1 q.2)
  have : 0 ≤ ∑ p ∈ P, ∑ q ∈ P, ⟪y q p + y p q, y q p + y p q⟫ := sum_nonneg fun _ _ => sum_nonneg fun _ _ => real_inner_self_nonneg
  simp only [real_inner_add_add_self, sum_add_distrib, ← mul_sum] at this
  --> this : 0 ≤ ∑ x ∈ P, ∑ x_1 ∈ P, ⟪y x_1 x, y x_1 x⟫ + 2 * ∑ i ∈ P, ∑ i_1 ∈ P, ⟪y i_1 i, y i i_1⟫ + ∑ x ∈ P, ∑ x_1 ∈ P, ⟪y x x_1, y x x_1⟫
  rw [sum_comm (f := fun p q => ⟪y q p, y q p⟫)] at this
  --> this : 0 ≤ ∑ y_1 ∈ P, ∑ x ∈ P, ⟪y y_1 x, y y_1 x⟫ + … + …
  simp only [y] at this; /-> this : 0 ≤ ∑ x ∈ P, ∑ x_1 ∈ P, ⟪(destroy x.2 (W x.1)) (X x_1.1 x_1.2), (destroy x.2 (W x.1)) (X x_1.1 x_1.2)⟫ + 2 * ∑ x ∈ P, ∑ x_1 ∈ P, ⟪(destroy x_1.2 (W x_1.1)) (X x.1 x.2), (destroy x.2 (W x.1)) (X x_1.1 x_1.2)⟫ + ∑ x ∈ P, ∑ x_1 ∈ P, ⟪(destroy x.2 (W x.1)) (X x_1.1 x_1.2), (destroy x.2 (W x.1)) (X x_1.1 x_1.2)⟫ -/ linarith

def xv (Ψ : Fock) (s : ℕ) (f f' b : Space → ℝ) : Fock := ∑ t ∈ range 2, create t b (destroy t f' (destroy s f Ψ))
def Dm (Ψ : Fock) (χ : κ → Space → ℝ) (a b : κ × κ) : ℝ := DD Ψ (χ a.1) (χ a.2) (χ b.1) (χ b.2)
lemma Dm_psd (Ψ) (χ : κ → Space → ℝ) (A) : PSD A (Dm Ψ χ) := DD_psd _ _ _ _
lemma Dm_comm (Ψ) (χ : κ → Space → ℝ) (a b) : Dm Ψ χ a b = Dm Ψ χ b a := DD_comm _ _ _ _ _

lemma fock_le {O : Finset κ} {χ : κ → Space → ℝ} (hχ : Bes O χ) (hb : Bes Q b) (hN : HasN Ψ 12) {ρ : ι → ℝ} (hρ : ∀ q, 0 < ρ q)
    {N : ℝ} (h : ∑ q ∈ Q, ρ q * g1 Ψ (b q) (b q) ≤ N) (w : κ × κ → ι → ℝ) :
    ∑ s ∈ range 2, ⟪∑ a ∈ O ×ˢ O, ∑ q ∈ Q, w a q • xv Ψ s (χ a.1) (χ a.2) (b q), ∑ a ∈ O ×ˢ O, ∑ q ∈ Q, w a q • xv Ψ s (χ a.1) (χ a.2) (b q)⟫ ≤
    dot (O ×ˢ O) (Dm Ψ χ) (fun a a' => ∑ q ∈ Q, w a q * w a' q) + ∑ a ∈ O ×ˢ O, 110 * ((∑ q ∈ Q, w a q ^ 2 / ρ q) * N) := by
  let W (a) (x) := ∑ q ∈ Q, w a q * b q x
  have hW (a) : Rapid (W a) := rapid_lc _ _ hb.1
  have e (s a) : ∑ q ∈ Q, w a q • xv Ψ s (χ a.1) (χ a.2) (b q) = ∑ t ∈ range 2, create t (W a) (destroy t (χ a.2) (destroy s (χ a.1) Ψ)) := by
    simp only [W, create_sum _ _ (fun q _ => hb.1 q), xv, smul_sum]; /-> ⊢ ∑ q ∈ Q, ∑ x ∈ range 2, w a q • (create x (b q)) ((destroy x (χ a.2)) ((destroy s (χ a.1)) Ψ)) = ∑ x ∈ range 2, ∑ a_1 ∈ Q, w a a_1 • (create x (b a_1)) ((destroy x (χ a.2)) ((destroy s (χ a.1)) Ψ)) -/ exact sum_comm
  simp only [e]
  --> ⊢ ∑ x ∈ range 2, ⟪∑ x_1 ∈ O ×ˢ O, ∑ t ∈ range 2, (create t (W x_1)) ((destroy t (χ x_1.2)) ((destroy x (χ x_1.1)) Ψ)), ∑ x_1 ∈ O ×ˢ O, ∑ t ∈ range 2, (create t (W x_1)) ((destroy t (χ x_1.2)) ((destroy x (χ x_1.1)) Ψ))⟫ ≤ …
  refine (sum_le_sum fun s _ => create_le _ W hW _).trans ?_
  --> ⊢ ∑ i ∈ range 2, (∑ a ∈ O ×ˢ O, ∑ a' ∈ O ×ˢ O, ov (W a) (W a') * ∑ t ∈ range 2, ⟪(destroy t (χ a.2)) ((destroy i (χ a.1)) Ψ), (destroy t (χ a'.2)) ((destroy i (χ a'.1)) Ψ)⟫ + ∑ p ∈ (O ×ˢ O) ×ˢ range 2, ∑ a ∈ O ×ˢ O, ∑ t ∈ range 2, ⟪(destroy p.2 (W p.1)) ((destroy t (χ a.2)) ((destroy i (χ a.1)) Ψ)), (destroy p.2 (W p.1)) ((destroy t (χ a.2)) ((destroy i (χ a.1)) Ψ))⟫) ≤ …
  rw [sum_add_distrib]; apply add_le_add
  --> ⊢ ∑ x ∈ range 2, ∑ a ∈ O ×ˢ O, ∑ a' ∈ O ×ˢ O, ov (W a) (W a') * ∑ t ∈ range 2, ⟪(destroy t (χ a.2)) ((destroy x (χ a.1)) Ψ), (destroy t (χ a'.2)) ((destroy x (χ a'.1)) Ψ)⟫ ≤ dot (O ×ˢ O) (Dm Ψ χ) fun a a' => ∑ q ∈ Q, w a q * w a' q
  · refine le_trans (le_of_eq ?_) ((Dm_psd Ψ χ _).mono (B := fun a a' => ov (W a) (W a')) (Dm_comm _ _) fun x => ?_)
    --> ⊢ … = dot (O ×ˢ O) (Dm Ψ χ) fun a a' => ov (W a) (W a')
    · rw [← sum3, dot_comm]; simp only [← mul_sum]; /-> ⊢ ∑ x ∈ O ×ˢ O, ∑ x_1 ∈ O ×ˢ O, ov (W x) (W x_1) * ∑ i ∈ range 2, ∑ t ∈ range 2, ⟪(destroy t (χ x.2)) ((destroy i (χ x.1)) Ψ), (destroy t (χ x_1.2)) ((destroy i (χ x_1.1)) Ψ)⟫ = dot (O ×ˢ O) (fun a a' => ov (W a) (W a')) (Dm Ψ χ) -/ rfl
    --> x : κ × κ → ℝ
    --> ⊢ ∑ i ∈ O ×ˢ O, ∑ j ∈ O ×ˢ O, x i * ov (W i) (W j) * x j ≤ ∑ i ∈ O ×ˢ O, ∑ j ∈ O ×ˢ O, (x i * ∑ q ∈ Q, w i q * w j q) * x j
    · rw [← ov_ss _ _ _ hW]
      --> ⊢ (ov (fun x_1 => ∑ q ∈ O ×ˢ O, x q * W q x_1) fun x_1 => ∑ q ∈ O ×ˢ O, x q * W q x_1) ≤ …
      convert hb.dual fun q => ∑ a ∈ O ×ˢ O, x a * w a q using 1
      --> ⊢ … = ov (fun x_1 => ∑ q ∈ Q, (∑ a ∈ O ×ˢ O, x a * w a q) * b q x_1) fun x_1 => ∑ q ∈ Q, (∑ a ∈ O ×ˢ O, x a * w a q) * b q x_1
      · simp only [W, mul_sum, sum_mul, mul_assoc, sum_comm (s := Q)]
      --> ⊢ ∑ i ∈ O ×ˢ O, ∑ j ∈ O ×ˢ O, (x i * ∑ q ∈ Q, w i q * w j q) * x j = ∑ q ∈ Q, (∑ a ∈ O ×ˢ O, x a * w a q) ^ 2
      · simp only [sq, sum_mul_sum]; simp only [mul_sum, sum_mul]; rw [sum3]; congr! 3; /-> x✝² : ι;  a✝² : x✝² ∈ Q;  x✝¹ : κ × κ;  a✝¹ : x✝¹ ∈ O ×ˢ O;  x✝ : κ × κ;  a✝ : x✝ ∈ O ×ˢ O  ⊢ x x✝¹ * (w x✝¹ x✝² * w x✝ x✝²) * x x✝ = x x✝¹ * w x✝¹ x✝² * (x x✝ * w x✝ x✝²) -/ ring
  --> ⊢ ∑ x ∈ range 2, ∑ p ∈ (O ×ˢ O) ×ˢ range 2, ∑ a ∈ O ×ˢ O, ∑ t ∈ range 2, ⟪(destroy p.2 (W p.1)) ((destroy t (χ a.2)) ((destroy x (χ a.1)) Ψ)), (destroy p.2 (W p.1)) ((destroy t (χ a.2)) ((destroy x (χ a.1)) Ψ))⟫ ≤ …
  · rw [sum_comm, sum_product]
    --> ⊢ ∑ x ∈ O ×ˢ O, ∑ y ∈ range 2, ∑ x_1 ∈ range 2, ∑ a ∈ O ×ˢ O, ∑ t ∈ range 2, ⟪(destroy (x, y).2 (W (x, y).1)) ((destroy t (χ a.2)) ((destroy x_1 (χ a.1)) Ψ)), (destroy (x, y).2 (W (x, y).1)) ((destroy t (χ a.2)) ((destroy x_1 (χ a.1)) Ψ))⟫ ≤ …
    refine sum_le_sum fun a _ => le_trans (b := ∑ t ∈ range 2, 110 * ⟪destroy t (W a) Ψ, destroy t (W a) Ψ⟫) (sum_le_sum fun t ht => ?_) ?_
    --> a : κ × κ;  x✝ : a ∈ O ×ˢ O;  t : ℕ;  ht : t ∈ range 2
    --> ⊢ ∑ x ∈ range 2, ∑ a_1 ∈ O ×ˢ O, ∑ t_1 ∈ range 2, ⟪(destroy (a, t).2 (W (a, t).1)) ((destroy t_1 (χ a_1.2)) ((destroy x (χ a_1.1)) Ψ)), (destroy (a, t).2 (W (a, t).1)) ((destroy t_1 (χ a_1.2)) ((destroy x (χ a_1.1)) Ψ))⟫ ≤ 110 * ⟪(destroy t (W a)) Ψ, (destroy t (W a)) Ψ⟫
    · refine le_trans (le_of_eq ?_) (hχ.num2 (by convert hN.des ht (hW a); /-> ⊢ 11 = 12 - 1 -/ norm_num))
      --> ⊢ … = ∑ a_1 ∈ O ×ˢ O, DD ((destroy t (W a)) Ψ) (χ a_1.1) (χ a_1.2) (χ a_1.1) (χ a_1.2)
      rw [sum_comm]; unfold DD; congr! 3 with c _ s _ u _
      --> c : κ × κ;  a✝² : c ∈ O ×ˢ O;  s : ℕ;  a✝¹ : s ∈ range 2;  u : ℕ;  a✝ : u ∈ range 2
      --> ⊢ ⟪(destroy (a, t).2 (W (a, t).1)) ((destroy u (χ c.2)) ((destroy s (χ c.1)) Ψ)), (destroy (a, t).2 (W (a, t).1)) ((destroy u (χ c.2)) ((destroy s (χ c.1)) Ψ))⟫ = ⟪(destroy u (χ c.2)) ((destroy s (χ c.1)) ((destroy t (W a)) Ψ)), (destroy u (χ c.2)) ((destroy s (χ c.1)) ((destroy t (W a)) Ψ))⟫
      simp only [destroy_destroy (f := W a) (g := χ _), map_neg, neg_neg]
    --> a : κ × κ;  x✝ : a ∈ O ×ˢ O
    --> ⊢ ∑ t ∈ range 2, 110 * ⟪(destroy t (W a)) Ψ, (destroy t (W a)) Ψ⟫ ≤ 110 * ((∑ q ∈ Q, w a q ^ 2 / ρ q) * N)
    · rw [← mul_sum]; gcongr
      --> ⊢ ∑ i ∈ range 2, ⟪(destroy i (W a)) Ψ, (destroy i (W a)) Ψ⟫ ≤ (∑ q ∈ Q, w a q ^ 2 / ρ q) * N
      have p : 0 ≤ ∑ q ∈ Q, w a q ^ 2 / ρ q := sum_nonneg fun q _ => by have := hρ q; /-> q : ι;  x✝ : q ∈ Q;  this : 0 < ρ q  ⊢ 0 ≤ w a q ^ 2 / ρ q -/ positivity
      grw [← h]
      --> ⊢ … ≤ (∑ q ∈ Q, w a q ^ 2 / ρ q) * ∑ q ∈ Q, ρ q * g1 Ψ (b q) (b q)
      simp only [g1, mul_sum (range 2)]; rw [sum_comm (s := Q), mul_sum]
      --> ⊢ … ≤ ∑ i ∈ range 2, (∑ q ∈ Q, w a q ^ 2 / ρ q) * ∑ x ∈ Q, ρ x * ⟪(destroy i (b x)) Ψ, (destroy i (b x)) Ψ⟫
      refine sum_le_sum fun t _ => ?_
      --> t : ℕ;  x✝ : t ∈ range 2
      --> ⊢ ⟪(destroy t (W a)) Ψ, (destroy t (W a)) Ψ⟫ ≤ (∑ q ∈ Q, w a q ^ 2 / ρ q) * ∑ x ∈ Q, ρ x * ⟪(destroy t (b x)) Ψ, (destroy t (b x)) Ψ⟫
      simp only [real_inner_self_eq_norm_sq, W, destroy_sum _ _ (fun q _ => hb.1 q)]
      --> ⊢ ‖∑ a_1 ∈ Q, w a a_1 • (destroy t (b a_1)) Ψ‖ ^ 2 ≤ (∑ q ∈ Q, w a q ^ 2 / ρ q) * ∑ x ∈ Q, ρ x * ‖(destroy t (b x)) Ψ‖ ^ 2
      grw [norm_sum_le]
      --> ⊢ (∑ i ∈ Q, ‖w a i • (destroy t (b i)) Ψ‖) ^ 2 ≤ …
      refine sum_sq_le_sum_mul_sum_of_sq_le_mul _ (fun q _ => by have := hρ q; positivity) (fun q _ => by have := hρ q; positivity) fun q _ => le_of_eq ?_
      --> q : ι;  x✝ : q ∈ Q
      --> ⊢ ‖w a q • (destroy t (b q)) Ψ‖ ^ 2 = w a q ^ 2 / ρ q * (ρ q * ‖(destroy t (b q)) Ψ‖ ^ 2)
      have := hρ q
      --> this : 0 < ρ q
      rw [norm_smul, mul_pow, norm_eq_abs, sq_abs]; /-> ⊢ w a q ^ 2 * ‖(destroy t (b q)) Ψ‖ ^ 2 = w a q ^ 2 / ρ q * (ρ q * ‖(destroy t (b q)) Ψ‖ ^ 2) -/ field_simp

lemma fock_dot {O : Finset κ} {χ : κ → Space → ℝ} (hχ : Bes O χ) (hb : Bes Q b) (hN : HasN Ψ 12) {ρ : ι → ℝ} (hρ : ∀ q, 0 < ρ q)
    {N : ℝ} (h : ∑ q ∈ Q, ρ q * g1 Ψ (b q) (b q) ≤ N) {Z} (hZ : PSD ((O ×ˢ O) ×ˢ Q) Z) (hs : ∀ i j, Z i j = Z j i) :
    dot ((O ×ˢ O) ×ˢ Q) Z (fun p q => ∑ s ∈ range 2, ⟪xv Ψ s (χ p.1.1) (χ p.1.2) (b p.2), xv Ψ s (χ q.1.1) (χ q.1.2) (b q.2)⟫) ≤
    ∑ q ∈ Q, (dot (O ×ˢ O) (Dm Ψ χ) (fun a a' => Z (a, q) (a', q)) + 110 * N / ρ q * ∑ a ∈ O ×ˢ O, Z (a, q) (a, q)) := by
  classical
  have k := fock_le hχ hb hN hρ h
  --> k : ∀ (w : κ × κ → ι → ℝ), ∑ s ∈ range 2, ⟪∑ a ∈ O ×ˢ O, ∑ q ∈ Q, w a q • xv Ψ s (χ a.1) (χ a.2) (b q), ∑ a ∈ O ×ˢ O, ∑ q ∈ Q, w a q • xv Ψ s (χ a.1) (χ a.2) (b q)⟫ ≤ (dot (O ×ˢ O) (Dm Ψ χ) fun a a' => ∑ q ∈ Q, w a q * w a' q) + ∑ a ∈ O ×ˢ O, 110 * ((∑ q ∈ Q, w a q ^ 2 / ρ q) * N)
  generalize O ×ˢ O = A at *
  --> A : Finset (κ × κ);  hZ : PSD (A ×ˢ Q) Z
  --> k : ∀ (w : κ × κ → ι → ℝ), ∑ s ∈ range 2, ⟪∑ a ∈ A, …, ∑ a ∈ A, …⟫ ≤ (dot A (Dm Ψ χ) fun a a' => ∑ q ∈ Q, w a q * w a' q) + ∑ a ∈ A, …
  --> ⊢ (dot (A ×ˢ Q) Z …) ≤ ∑ q ∈ Q, ((dot A (Dm Ψ χ) fun a a' => Z (a, q) (a', q)) + 110 * N / ρ q * ∑ a ∈ A, Z (a, q) (a, q))
  have e (Z) : dot (A ×ˢ Q) Z (fun p q => if p.2 = q.2 then Dm Ψ χ p.1 q.1 + if p.1 = q.1 then 110 * N / ρ p.2 else 0 else 0) =
      ∑ q ∈ Q, (dot A (Dm Ψ χ) (fun a a' => Z (a, q) (a', q)) + 110 * N / ρ q * ∑ a ∈ A, Z (a, q) (a, q)) := by
    simp only [dot, sum_product, mul_sum, ← sum_add_distrib]; rw [sum_comm]
    --> ⊢ (∑ y ∈ Q, ∑ x ∈ A, ∑ x_1 ∈ A, ∑ x_2 ∈ Q, Z (x, y) (x_1, x_2) * if y = x_2 then Dm Ψ χ x x_1 + if x = x_1 then 110 * N / ρ y else 0 else 0) = ∑ x ∈ Q, ∑ x_1 ∈ A, (∑ x_2 ∈ A, Dm Ψ χ x_1 x_2 * Z (x_1, x) (x_2, x) + 110 * N / ρ x * Z (x_1, x) (x_1, x))
    refine sum_congr rfl fun q hq => sum_congr rfl fun a ha => ?_
    --> q : ι;  hq : q ∈ Q;  a : κ × κ;  ha : a ∈ A
    --> ⊢ (∑ x ∈ A, ∑ x_1 ∈ Q, Z (a, q) (x, x_1) * if q = x_1 then Dm Ψ χ a x + if a = x then 110 * N / ρ q else 0 else 0) = ∑ x ∈ A, Dm Ψ χ a x * Z (a, q) (x, q) + 110 * N / ρ q * Z (a, q) (a, q)
    simp [hq, ha, mul_add, add_mul, sum_add_distrib, mul_comm]
  rw [← e]
  --> ⊢ … ≤ dot (A ×ˢ Q) Z fun p q => if p.2 = q.2 then Dm Ψ χ p.1 q.1 + if p.1 = q.1 then 110 * N / ρ p.2 else 0 else 0
  refine hZ.mono hs fun x => ?_
  --> x : (κ × κ) × ι → ℝ
  --> ⊢ ∑ i ∈ A ×ˢ Q, ∑ j ∈ A ×ˢ Q, (x i * ∑ s ∈ range 2, ⟪xv Ψ s (χ i.1.1) (χ i.1.2) (b i.2), xv Ψ s (χ j.1.1) (χ j.1.2) (b j.2)⟫) * x j ≤ ∑ i ∈ A ×ˢ Q, ∑ j ∈ A ×ˢ Q, (x i * if i.2 = j.2 then Dm Ψ χ i.1 j.1 + if i.1 = j.1 then 110 * N / ρ i.2 else 0 else 0) * x j
  convert k fun a q => x (a, q) using 1
  --> ⊢ … = ∑ s ∈ range 2, ⟪∑ a ∈ A, ∑ q ∈ Q, x (a, q) • xv Ψ s (χ a.1) (χ a.2) (b q), ∑ a ∈ A, ∑ q ∈ Q, x (a, q) • xv Ψ s (χ a.1) (χ a.2) (b q)⟫
  · simp only [← sum_product' A Q, inner_ss, mul_sum, sum_mul]; /-> ⊢ ∑ x_1 ∈ A ×ˢ Q, ∑ x_2 ∈ A ×ˢ Q, ∑ i ∈ range 2, x x_1 * ⟪xv Ψ i (χ x_1.1.1) (χ x_1.1.2) (b x_1.2), xv Ψ i (χ x_2.1.1) (χ x_2.1.2) (b x_2.2)⟫ * x x_2 = ∑ x_1 ∈ range 2, ∑ i ∈ A ×ˢ Q, ∑ j ∈ A ×ˢ Q, x (i.1, i.2) * ⟪xv Ψ x_1 (χ i.1.1) (χ i.1.2) (b i.2), xv Ψ x_1 (χ j.1.1) (χ j.1.2) (b j.2)⟫ * x (j.1, j.2) -/ exact sum3 _ _ _ _
  --> ⊢ … = (dot A (Dm Ψ χ) fun a a' => ∑ q ∈ Q, x (a, q) * x (a', q)) + ∑ a ∈ A, 110 * ((∑ q ∈ Q, x (a, q) ^ 2 / ρ q) * N)
  · refine Eq.trans (by unfold dot; congr! 2; ring) ((e fun p q => x p * x q).trans ?_)
    --> ⊢ ∑ q ∈ Q, ((dot A (Dm Ψ χ) fun a a' => x (a, q) * x (a', q)) + 110 * N / ρ q * ∑ a ∈ A, x (a, q) * x (a, q)) = …
    rw [sum_add_distrib, dot_sum]; congr 1
    --> ⊢ ∑ x_1 ∈ Q, 110 * N / ρ x_1 * ∑ a ∈ A, x (a, x_1) * x (a, x_1) = …
    simp only [mul_sum, sum_mul]; rw [sum_comm]; congr! 2; /-> x✝¹ : κ × κ;  a✝¹ : x✝¹ ∈ A;  x✝ : ι;  a✝ : x✝ ∈ Q  ⊢ 110 * N / ρ x✝ * (x (x✝¹, x✝) * x (x✝¹, x✝)) = 110 * (x (x✝¹, x✝) ^ 2 / ρ x✝ * N) -/ ring

lemma project (I : Finset ι) (x : ι → Fock) (y : Fock) : ∃ T : ι → ℝ, ∀ d ∈ I, ⟪y - ∑ i ∈ I, T i • x i, x d⟫ = 0 := by
  classical
  induction I using Finset.induction generalizing y with
  --> ⊢ ∃ T, ∀ d ∈ ∅, ⟪y - ∑ i ∈ ∅, T i • x i, x d⟫ = 0
  | empty => simp
  | insert a I ha ih =>
    --> a : ι;  ha : a ∉ I;  ih : ∀ (y : Fock), ∃ T, ∀ d ∈ I, ⟪y - ∑ i ∈ I, T i • x i, x d⟫ = 0
    --> ⊢ ∃ T, ∀ d ∈ insert a I, ⟪y - ∑ i ∈ insert a I, T i • x i, x d⟫ = 0
    obtain ⟨T, hT⟩ := ih y
    --> T : ι → ℝ;  hT : ∀ d ∈ I, ⟪y - ∑ i ∈ I, T i • x i, x d⟫ = 0
    obtain ⟨S, hS⟩ := ih (x a)
    --> S : ι → ℝ;  hS : ∀ d ∈ I, ⟪x a - ∑ i ∈ I, S i • x i, x d⟫ = 0
    set v := y - ∑ i ∈ I, T i • x i with hv
    set w := x a - ∑ i ∈ I, S i • x i with hw
    obtain ⟨c, hc⟩ : ∃ c, ⟪v, w⟫ = c * ⟪w, w⟫ := by
      by_cases h : ⟪w, w⟫ = 0
      --> h : ⟪w, w⟫ = 0
      · have := real_inner_mul_inner_self_le v w
        --> this : ⟪v, w⟫ * ⟪v, w⟫ ≤ ⟪v, v⟫ * ⟪w, w⟫
        rw [h] at this ⊢; /-> this : ⟪v, w⟫ * ⟪v, w⟫ ≤ ⟪v, v⟫ * 0  ⊢ ∃ c, ⟪v, w⟫ = c * 0 -/ exact ⟨0, by nlinarith⟩
      --> h : ¬⟪w, w⟫ = 0
      · exact ⟨_, (div_mul_cancel₀ _ h).symm⟩
    refine ⟨fun i => if i = a then c else T i - c * S i, ?_⟩
    --> ⊢ ∀ d ∈ insert a I, ⟪y - ∑ i ∈ insert a I, (fun i => if i = a then c else T i - c * S i) i • x i, x d⟫ = 0
    have e : y - ∑ i ∈ insert a I, (if i = a then c else T i - c * S i) • x i = v - c • w := by
      rw [sum_insert ha, if_pos rfl, sum_congr rfl fun i hi => by rw [if_neg (ne_of_mem_of_not_mem hi ha)]]
      --> ⊢ y - (c • x a + ∑ i ∈ I, (T i - c * S i) • x i) = v - c • w
      simp only [hv, hw, sub_smul, mul_smul, sum_sub_distrib, ← smul_sum]; /-> ⊢ y - (c • x a + (∑ x_1 ∈ I, T x_1 • x x_1 - c • ∑ x_1 ∈ I, S x_1 • x x_1)) = y - ∑ i ∈ I, T i • x i - c • (x a - ∑ i ∈ I, S i • x i) -/ module
    have o : ∀ d ∈ I, ⟪v - c • w, x d⟫ = 0 := fun d hd => by rw [inner_sub_left, real_inner_smul_left, hT d hd, hS d hd]; /-> d : ι;  hd : d ∈ I  ⊢ 0 - c * 0 = 0 -/ ring
    rw [e, forall_mem_insert]; refine ⟨?_, o⟩
    --> ⊢ ⟪v - c • w, x a⟫ = 0
    rw [show x a = w + ∑ i ∈ I, S i • x i by simp [hw], inner_add_right, inner_sum,
      sum_eq_zero fun i hi => by rw [real_inner_smul_right, o i hi, mul_zero], inner_sub_left, real_inner_smul_left, hc]; /-> ⊢ c * ⟪w, w⟫ - c * ⟪w, w⟫ + 0 = 0 -/ ring

variable {ψ : Config 12 → ℝ} {v : Space → ℝ}
def E1 (v : Space → ℝ) (ψ : Config 12 → ℝ) (i : Fin 12) : ℝ := (∫ x, gradSqOf i ψ x) / 2 + ∫ x, v (x i) * ψ x ^ 2
lemma lift_dual (H : St ψ) (hv : Weight v) {I : Finset ι} {f : ι → Space → ℝ} (hf : ∀ i, Rapid (f i)) {Z} (hZ : PSD I Z)
    {J : Finset κ} {m : κ → Space → ℝ} (hm : ∀ i, Rapid (m i)) {c : κ → κ → ℝ}
    (h : ∀ u, Test u → ∀ y : ι → ℝ, 2 * ∑ i ∈ I, y i * ov (f i) u - ∑ i ∈ I, ∑ j ∈ I, Z i j * (y i * y j) +
      ∑ i ∈ J, ∑ j ∈ J, c i j * (ov (m i) u * ov (m j) u) ≤ form₁ v u u) (s : ℕ) (y : ι → Fock) :
    2 * ∑ i ∈ I, ⟪y i, destroy s (f i) (embed 6 ψ)⟫ - dot I Z (fun i j => ⟪y i, y j⟫) +
      dot J c (fun i j => ⟪destroy s (m i) (embed 6 ψ), destroy s (m j) (embed 6 ψ)⟫) ≤ ∑ i with spin 6 i = s, E1 v ψ i := by
  choose T hT using fun i => project I (fun i => destroy s (f i) (embed 6 ψ)) (y i)
  --> T : ι → ι → ℝ
  --> hT : ∀ (i d : ι), d ∈ I → ⟪y i - ∑ i_1 ∈ I, T i i_1 • (destroy s (f i_1)) (embed 6 ψ), (destroy s (f d)) (embed 6 ψ)⟫ = 0
  let g (i) (x) := ∑ j ∈ I, T i j * f j x
  have hg (i) : Rapid (g i) := rapid_lc _ _ hf
  have eg (i) : destroy s (g i) (embed 6 ψ) = _ := destroy_sum s (embed 6 ψ) (I := I) (fun j _ => hf j) (T i)
  --> eg : ∀ (i : ι), (destroy s (g i)) (embed 6 ψ) = ∑ a ∈ I, T i a • (destroy s (f a)) (embed 6 ψ)
  simp only [← eg] at hT
  --> hT : ∀ (i d : ι), d ∈ I → ⟪y i - (destroy s (g i)) (embed 6 ψ), (destroy s (f d)) (embed 6 ψ)⟫ = 0
  have o (i j) : ⟪y i - destroy s (g i) (embed 6 ψ), destroy s (g j) (embed 6 ψ)⟫ = 0 := by
    rw [eg j, inner_sum]; /-> ⊢ ∑ i_1 ∈ I, ⟪y i - (destroy s (g i)) (embed 6 ψ), T j i_1 • (destroy s (f i_1)) (embed 6 ψ)⟫ = 0 -/ exact sum_eq_zero fun d hd => by rw [real_inner_smul_right, hT i d hd, mul_zero]
  have p := (PSD.gram I fun i => y i - destroy s (g i) (embed 6 ψ)).trace (fun _ _ => real_inner_comm _ _) hZ
  --> p : 0 ≤ dot I (fun i j => ⟪y i - (destroy s (g i)) (embed 6 ψ), y j - (destroy s (g j)) (embed 6 ψ)⟫) Z
  have e (i j) : ⟪y i - destroy s (g i) (embed 6 ψ), y j - destroy s (g j) (embed 6 ψ)⟫ =
      ⟪y i, y j⟫ - ⟪destroy s (g i) (embed 6 ψ), destroy s (g j) (embed 6 ψ)⟫ := by
    have a := o i j; have b := o j i
    --> a : ⟪y i - (destroy s (g i)) (embed 6 ψ), (destroy s (g j)) (embed 6 ψ)⟫ = 0
    --> b : ⟪y j - (destroy s (g j)) (embed 6 ψ), (destroy s (g i)) (embed 6 ψ)⟫ = 0
    rw [real_inner_comm] at b
    --> b : ⟪(destroy s (g i)) (embed 6 ψ), y j - (destroy s (g j)) (embed 6 ψ)⟫ = 0
    simp only [inner_sub_left, inner_sub_right] at a b ⊢; /-> a : ⟪y i, (destroy s (g j)) (embed 6 ψ)⟫ - ⟪(destroy s (g i)) (embed 6 ψ), (destroy s (g j)) (embed 6 ψ)⟫ = 0;  b : ⟪(destroy s (g i)) (embed 6 ψ), y j⟫ - ⟪(destroy s (g i)) (embed 6 ψ), (destroy s (g j)) (embed 6 ψ)⟫ = 0  ⊢ ⟪y i, y j⟫ - ⟪(destroy s (g i)) (embed 6 ψ), y j⟫ - (⟪y i, (destroy s (g j)) (embed 6 ψ)⟫ - …) = ⟪y i, y j⟫ - ⟪(destroy s (g i)) (embed 6 ψ), (destroy s (g j)) (embed 6 ψ)⟫ -/ linarith
  rw [dot_comm] at p
  --> p : 0 ≤ dot I Z fun i j => ⟪y i - (destroy s (g i)) (embed 6 ψ), y j - (destroy s (g j)) (embed 6 ψ)⟫
  simp only [e, dot, mul_sub, sum_sub_distrib] at p
  --> p : 0 ≤ ∑ x ∈ I, ∑ x_1 ∈ I, Z x x_1 * ⟪y x, y x_1⟫ - ∑ x ∈ I, ∑ x_1 ∈ I, Z x x_1 * ⟪(destroy s (g x)) (embed 6 ψ), (destroy s (g x_1)) (embed 6 ψ)⟫
  simp only [inner_sub_left, sub_eq_zero] at hT
  --> hT : ∀ (i d : ι), d ∈ I → ⟪y i, (destroy s (f d)) (embed 6 ψ)⟫ = ⟪(destroy s (g i)) (embed 6 ψ), (destroy s (f d)) (embed 6 ψ)⟫
  rw [sum_congr rfl fun i hi => hT i i hi]
  --> ⊢ ((2 * ∑ i ∈ I, ⟪(destroy s (g i)) (embed 6 ψ), (destroy s (f i)) (embed 6 ψ)⟫ - dot I Z fun i j => ⟪y i, y j⟫) + …) ≤ ∑ i with spin 6 i = s, E1 v ψ i
  have R := H.1.rapid
  --> R : Rapid ψ
  have k (n : Fin 12) := by
    have L {f g : Space → ℝ} (hf : Rapid f) (hg : Rapid g) := (Slice.one n).lifts_overlaps R hf.weight hg.weight
    --> L : ∀ {f g : Space → ℝ}, Rapid f → Rapid g → (Slice.one n).Lifts ψ (fun u => (∫ (y : Space), f y * u y) * ∫ (y : Space), g y * u y) ((Slice.one n).rdm ψ f g)
    refine Slice.Lifts.le (((((Slice.Lifts.sum I fun i _ => L (hg i) (hf i)).const_mul 2).sub
      (Slice.Lifts.sum I fun i _ => Slice.Lifts.sum I fun j _ => (L (hg i) (hg j)).const_mul (Z i j))).add
      (Slice.Lifts.sum J fun i _ => Slice.Lifts.sum J fun j _ => (L (hm i) (hm j)).const_mul (c i j))))
      (((lifts_gradSq H.1 n (Weight.const 1)).div_const 2).add ((Slice.one n).lifts_mean R hv)) fun x => ?_
    --> x : Config 12  ⊢ (long)
    have t := (Slice.one n).test H.1 x
    --> t : Test fun y => ψ ((Slice.one n).put x y)  ⊢ (long)
    have := h _ t fun i => ov (g i) fun y => ψ ((Slice.one n).put x y)
    rw [form₁_self hv t.trial] at this
    simpa only [one_mul, ov] using this
  --> k : ∀ (n : Fin 12), 2 * ∑ a ∈ I, (Slice.one n).rdm ψ (g a) (f a) - ∑ a ∈ I, ∑ a_1 ∈ I, Z a a_1 * (Slice.one n).rdm ψ (g a) (g a_1) + ∑ a ∈ J, ∑ a_1 ∈ J, c a a_1 * (Slice.one n).rdm ψ (m a) (m a_1) ≤ (∫ (x : Config 12), 1 * gradSqOf n ψ x) / 2 + ∫ (x : Config 12), v ((Slice.one n).get x) * ψ x ^ 2
  have k2 := sum_le_sum (s := {i | spin 6 i = s}) fun n _ => k n
  --> k2 : ∑ i with spin 6 i = s, (2 * ∑ a ∈ I, (Slice.one i).rdm ψ (g a) (f a) - ∑ a ∈ I, ∑ a_1 ∈ I, Z a a_1 * (Slice.one i).rdm ψ (g a) (g a_1) + ∑ a ∈ J, ∑ a_1 ∈ J, c a a_1 * (Slice.one i).rdm ψ (m a) (m a_1)) ≤ ∑ i with spin 6 i = s, ((∫ (x : Config 12), 1 * gradSqOf i ψ x) / 2 + ∫ (x : Config 12), v ((Slice.one i).get x) * ψ x ^ 2)
  simp only [dot, Fock.inner_destroy₁ s H.2 R, hf, hg, hm, spinRdm₁, mul_sum (filter _ _)] at p ⊢
  --> p : 0 ≤ … - ∑ x ∈ I, ∑ x_1 ∈ I, ∑ i with spin 6 i = s, Z x x_1 * rdm₁ ψ i (g x) (g x_1)
  --> ⊢ 2 * ∑ i ∈ I, ∑ i_1 with spin 6 i_1 = s, rdm₁ ψ i_1 (g i) (f i) - ∑ x ∈ I, ∑ x_1 ∈ I, Z x x_1 * ⟪y x, y x_1⟫ + ∑ x ∈ J, ∑ x_1 ∈ J, ∑ i with spin 6 i = s, c x x_1 * rdm₁ ψ i (m x) (m x_1) ≤ ∑ i with spin 6 i = s, E1 v ψ i
  simp only [sum_add_distrib (f := fun _ => _ - _), sum_sub_distrib, ← mul_sum] at k2
  --> k2 : 2 * ∑ i with spin 6 i = s, … - ∑ x with spin 6 x = s, ∑ a ∈ I, ∑ a_1 ∈ I, Z a a_1 * (Slice.one x).rdm ψ (g a) (g a_1) + ∑ x with spin 6 x = s, ∑ a ∈ J, ∑ a_1 ∈ J, c a a_1 * (Slice.one x).rdm ψ (m a) (m a_1) ≤ …
  rw [sum_comm (t := I), ← sum3 I I, ← sum3 J J] at k2
  --> k2 : 2 * ∑ y ∈ I, ∑ x with spin 6 x = s, (Slice.one x).rdm ψ (g y) (f y) - ∑ i ∈ I, ∑ j ∈ I, ∑ k with spin 6 k = s, Z i j * (Slice.one k).rdm ψ (g i) (g j) + ∑ i ∈ J, ∑ j ∈ J, ∑ k with spin 6 k = s, c i j * (Slice.one k).rdm ψ (m i) (m j) ≤ …
  simp only [Slice.one_rdm, one_mul, Slice.one_get] at k2
  --> k2 : 2 * ∑ x ∈ I, ∑ x_1 with spin 6 x_1 = s, rdm₁ ψ x_1 (g x) (f x) - ∑ x ∈ I, ∑ x_1 ∈ I, ∑ x_2 with spin 6 x_2 = s, Z x x_1 * rdm₁ ψ x_2 (g x) (g x_1) + ∑ x ∈ J, ∑ x_1 ∈ J, ∑ x_2 with spin 6 x_2 = s, c x x_1 * rdm₁ ψ x_2 (m x) (m x_1) ≤ ∑ i with spin 6 i = s, ((∫ (x : Config 12), gradSqOf i ψ x) / 2 + ∫ (x : Config 12), v (x i) * ψ x ^ 2)
  unfold E1; /-> ⊢ … ≤ ∑ i with spin 6 i = s, ((∫ (x : Config 12), gradSqOf i ψ x) / 2 + ∫ (x : Config 12), v (x i) * ψ x ^ 2) -/ linarith

lemma tail_abs (H : St ψ) (hv : Weight v) {O J : Finset κ} {χ : κ → Space → ℝ} (hχ : Bes O χ) (hb : Bes Q b)
    {α : Type*} {A : Finset α} {ρ : α → ι → ℝ} (hρ : ∀ a q, 0 < ρ a q) {N : α → ℝ}
    (hN : ∀ a, ∑ q ∈ Q, ρ a q * g1 (embed 6 ψ) (b q) (b q) ≤ N a) {Z : α → (κ × κ) × ι → (κ × κ) × ι → ℝ}
    (hZ : ∀ a, PSD ((O ×ˢ O) ×ˢ Q) (Z a)) (hs : ∀ a i j, Z a i j = Z a j i) {f : (κ × κ) × ι → Space → ℝ} (hf : ∀ i, Rapid (f i)) {c : κ → κ → ℝ}
    (h : ∀ u, Test u → ∀ y : (κ × κ) × ι → ℝ, 2 * ∑ i ∈ (O ×ˢ O) ×ˢ Q, y i * ov (f i) u -
      ∑ i ∈ (O ×ˢ O) ×ˢ Q, ∑ j ∈ (O ×ˢ O) ×ˢ Q, (∑ a ∈ A, Z a i j) * (y i * y j) +
      ∑ i ∈ J, ∑ j ∈ J, c i j * (ov (χ i) u * ov (χ j) u) ≤ form₁ v u u) :
    dot J c (fun i j => g1 (embed 6 ψ) (χ i) (χ j)) - (∑ a ∈ A, ∑ q ∈ Q, (dot (O ×ˢ O) (Dm (embed 6 ψ) χ) (fun p p' => Z a (p, q) (p', q)) +
      110 * N a / ρ a q * ∑ p ∈ O ×ˢ O, Z a (p, q) (p, q))) / 4 ≤
    ∑ i, E1 v ψ i + ∑ i ∈ (O ×ˢ O) ×ˢ Q, DD (embed 6 ψ) (χ i.1.1) (χ i.1.2) (f i) (b i.2) := by
  have k := sum_le_sum (s := range 2) fun s _ => lift_dual H hv hf (PSD.sum A fun a _ => hZ a) hχ.1 h s
    fun p => (-1 / 2 : ℝ) • xv (embed 6 ψ) s (χ p.1.1) (χ p.1.2) (b p.2)
  have k2 := sum_le_sum (s := A) fun a _ => fock_dot hχ hb H.hasN (hρ a) (hN a) (hZ a) (hs a)
  --> k2 : (∑ i ∈ A, dot ((O ×ˢ O) ×ˢ Q) (Z i) fun p q => ∑ s ∈ range 2, ⟪xv (embed 6 ψ) s (χ p.1.1) (χ p.1.2) (b p.2), xv (embed 6 ψ) s (χ q.1.1) (χ q.1.2) (b q.2)⟫) ≤ ∑ i ∈ A, ∑ q ∈ Q, ((dot (O ×ˢ O) (Dm (embed 6 ψ) χ) fun a a' => Z i (a, q) (a', q)) + 110 * N i / ρ i q * ∑ a ∈ O ×ˢ O, Z i (a, q) (a, q))
  rw [← sum_by_spin, sum_add_distrib, sum_sub_distrib, ← dot_sum, ← dot_sum, ← mul_sum, sum_comm] at k
  generalize (O ×ˢ O) ×ˢ Q = I at *
  --> I : Finset ((κ × κ) × ι);  hZ : ∀ (a : α), PSD I (Z a)
  --> h : ∀ (u : Space → ℝ), Test u → ∀ (y : (κ × κ) × ι → ℝ), 2 * ∑ i ∈ I, y i * ov (f i) u - ∑ i ∈ I, ∑ j ∈ I, (∑ a ∈ A, Z a i j) * (y i * y j) + … ≤ form₁ v u u
  --> k : ((2 * ∑ y ∈ I, ∑ x ∈ range 2, ⟪(-1 / 2) • xv (embed 6 ψ) x (χ y.1.1) (χ y.1.2) (b y.2), (destroy x (f y)) (embed 6 ψ)⟫ - dot I (fun i j => ∑ k ∈ A, Z k i j) fun i j => ∑ k ∈ range 2, ⟪(-1 / 2) • xv (embed 6 ψ) k (χ i.1.1) (χ i.1.2) (b i.2), (-1 / 2) • xv (embed 6 ψ) k (χ j.1.1) (χ j.1.2) (b j.2)⟫) + dot J c fun i j => ∑ k ∈ range 2, ⟪(destroy k (χ i)) (embed 6 ψ), (destroy k (χ j)) (embed 6 ψ)⟫) ≤ ∑ i, E1 v ψ i
  --> k2 : (∑ i ∈ A, dot I (Z i) …) ≤ …  ⊢ … ≤ ∑ i, E1 v ψ i + ∑ i ∈ I, …
  simp only [dot_comm I (Z _)] at k2
  --> k2 : ∑ x ∈ A, dot I (fun p q => …) (Z x) ≤ …
  rw [← dot_sum, dot_comm I] at k2
  --> k2 : (dot I (fun i j => ∑ k ∈ A, Z k i j) fun p q => …) ≤ …
  have e (i : (κ × κ) × ι) : ∑ s ∈ range 2, ⟪xv (embed 6 ψ) s (χ i.1.1) (χ i.1.2) (b i.2), destroy s (f i) (embed 6 ψ)⟫ =
    DD (embed 6 ψ) (χ i.1.1) (χ i.1.2) (f i) (b i.2) := by simp only [xv, sum_inner, inner_create, DD]
  have e2 (B C) (x : ℝ) : dot I B (fun i j => x * C i j) = x * dot I B C := by simp only [dot, mul_sum, mul_left_comm]
  simp only [real_inner_smul_left, real_inner_smul_right, ← mul_sum, e, e2] at k
  --> k : (2 * (-1 / 2 * ∑ i ∈ I, DD (embed 6 ψ) (χ i.1.1) (χ i.1.2) (f i) (b i.2)) - -1 / 2 * (-1 / 2 * dot I (fun i j => ∑ k ∈ A, Z k i j) fun i j => ∑ i_1 ∈ range 2, ⟪xv (embed 6 ψ) i_1 (χ i.1.1) (χ i.1.2) (b i.2), xv (embed 6 ψ) i_1 (χ j.1.1) (χ j.1.2) (b j.2)⟫) + …) ≤ ∑ i, E1 v ψ i
  unfold g1; /-> ⊢ (dot J c fun i j => ∑ s ∈ range 2, ⟪(destroy s (χ i)) (embed 6 ψ), (destroy s (χ j)) (embed 6 ψ)⟫) - … ≤ … -/ linarith
end Ni
end
end

-- Module Car
section
noncomputable section
namespace Ni
open QM QM.Fock Finset
open scoped RealInnerProductSpace

section
variable {α β γ δ ε ζ : Type*} {a : Finset α} {b : Finset β} {c : Finset γ} {d : Finset δ} {e : Finset ε} {z : Finset ζ} {G : ζ → ℝ}
theorem sp1 {F : ζ → ℝ} (h : ∀ k ∈ z, G k = F k) : ∑ k ∈ z, G k = ∑ k ∈ z, F k := sum_congr rfl h
theorem sp2 {F : α → ζ → ℝ} (h : ∀ k ∈ z, G k = ∑ i ∈ a, F i k) : ∑ k ∈ z, G k = ∑ i ∈ a, ∑ k ∈ z, F i k := (sum_congr rfl h).trans sum_comm
theorem sp3 {F : α → β → ζ → ℝ} (h : ∀ k ∈ z, G k = ∑ i ∈ a, ∑ j ∈ b, F i j k) : ∑ k ∈ z, G k = ∑ i ∈ a, ∑ j ∈ b, ∑ k ∈ z, F i j k :=
  (sp2 h).trans (sp1 fun _ _ => sum_comm)
theorem sp4 {F : α → β → γ → ζ → ℝ} (h : ∀ k ∈ z, G k = ∑ i ∈ a, ∑ j ∈ b, ∑ l ∈ c, F i j l k) : ∑ k ∈ z, G k = ∑ i ∈ a, ∑ j ∈ b, ∑ l ∈ c, ∑ k ∈ z, F i j l k :=
  (sp2 h).trans (sp1 fun _ _ => sp3 fun _ _ => rfl)
theorem sp5 {F : α → β → γ → δ → ζ → ℝ} (h : ∀ k ∈ z, G k = ∑ i ∈ a, ∑ j ∈ b, ∑ l ∈ c, ∑ m ∈ d, F i j l m k) : ∑ k ∈ z, G k = ∑ i ∈ a, ∑ j ∈ b, ∑ l ∈ c, ∑ m ∈ d, ∑ k ∈ z, F i j l m k :=
  (sp2 h).trans (sp1 fun _ _ => sp4 fun _ _ => rfl)
theorem sp6 {F : α → β → γ → δ → ε → ζ → ℝ} (h : ∀ k ∈ z, G k = ∑ i ∈ a, ∑ j ∈ b, ∑ l ∈ c, ∑ m ∈ d, ∑ n ∈ e, F i j l m n k) : ∑ k ∈ z, G k = ∑ i ∈ a, ∑ j ∈ b, ∑ l ∈ c, ∑ m ∈ d, ∑ n ∈ e, ∑ k ∈ z, F i j l m n k :=
  (sp2 h).trans (sp1 fun _ _ => sp5 fun _ _ => rfl)
end

/-- Proves two nested sums equal, by searching for the order of the binders. -/
syntax "sumperm" : tactic
macro_rules | `(tactic| sumperm) => `(tactic| first
  | (with_reducible refine sp1 fun _ _ => ?_) <;> sumperm
  | (with_reducible refine sp2 fun _ _ => ?_) <;> sumperm
  | (with_reducible refine sp3 fun _ _ => ?_) <;> sumperm
  | (with_reducible refine sp4 fun _ _ => ?_) <;> sumperm
  | (with_reducible refine sp5 fun _ _ => ?_) <;> sumperm
  | (with_reducible refine sp6 fun _ _ => ?_) <;> sumperm
  | ring1)

variable {ι κ : Type*}

/-- The pairing of two tensors with four indices. -/
def dt4 (J : Finset ι) (X D : ι → ι → ι → ι → ℝ) : ℝ := ∑ p ∈ J, ∑ q ∈ J, ∑ r ∈ J, ∑ s ∈ J, X p q r s * D p q r s
def P4 (J : Finset ι) (X : ι → ι → ι → ι → ℝ) : Prop := PSD (J ×ˢ J) (fun a b => X a.1 a.2 b.1 b.2) ∧ ∀ p q r s, X p q r s = X r s p q

theorem dt4_dot (J : Finset ι) (X D : ι × ι → ι × ι → ℝ) : dot (J ×ˢ J) X D = dt4 J (fun p q r s => X (p, q) (r, s)) fun p q r s => D (p, q) (r, s) := by
  simp only [dot, dt4, sum_product]

theorem P4.gram {J : Finset ι} {X D} (h : P4 J X) (T : Finset κ) (v : κ → ι → ι → Fock) (e : ∀ p ∈ J, ∀ q ∈ J, ∀ r ∈ J, ∀ s ∈ J, ∑ t ∈ T, ⟪v t p q, v t r s⟫ = D p q r s) : 0 ≤ dt4 J X D := by
  have := h.1.trace (fun _ _ => h.2 ..) (PSD.sum T fun t _ => PSD.gram (J ×ˢ J) fun a => v t a.1 a.2)
  --> this : 0 ≤ dot (J ×ˢ J) (fun a b => X a.1 a.2 b.1 b.2) fun i j => ∑ k ∈ T, ⟪v k i.1 i.2, v k j.1 j.2⟫
  rw [dt4_dot] at this
  --> this : 0 ≤ dt4 J (fun p q r s => X (p, q).1 (p, q).2 (r, s).1 (r, s).2) fun p q r s => ∑ k ∈ T, ⟪v k (p, q).1 (p, q).2, v k (r, s).1 (r, s).2⟫
  exact this.trans_eq (sp1 fun p hp => sp1 fun q hq => sp1 fun r hr => sp1 fun s hs => by rw [← e p hp q hq r hr s hs])

section
variable (Ψ : Fock) {b c d b' c' d' : Space → ℝ}

theorem dc (hf : Rapid b) (hg : Rapid c) (s t Φ) : destroy s b (create t c Φ) = (if s = t then ov b c else 0) • Φ - create t c (destroy s b Φ) := by apply destroy_create <;> assumption
theorem dsw (b c : Space → ℝ) (s t Φ) : destroy s b (destroy t c Φ) = -destroy t c (destroy s b Φ) := destroy_destroy ..

def oO (s : ℕ) (b c d : Space → ℝ) : Fock := ∑ t ∈ range 2, create t b (destroy t d (destroy s c Ψ))
def oD (s : ℕ) (b c d : Space → ℝ) : Fock := ∑ t ∈ range 2, create s c (create t d (destroy t b Ψ))

macro "wick" "[" ts:Lean.Parser.Tactic.simpLemma,* "]" : tactic => `(tactic| (
  simp only [oO, oD, g1, DD, sum_range_succ, sum_range_zero, zero_add, inner_add_left, inner_sub_left, real_inner_smul_left, inner_create]
  simp only [map_add, map_sub, map_smul, map_neg, map_zero, inner_add_right, inner_sub_right, real_inner_smul_right, inner_des, inner_neg_left, inner_neg_right,
    inner_zero_right, if_true, zero_ne_one, one_ne_zero, if_false, $ts,*]))

variable (hb : Rapid b) (hc : Rapid c) (hd : Rapid d) (hb' : Rapid b') (hc' : Rapid c') (hd' : Rapid d')

include hb hc hd hb' hc' hd' in
theorem car3 : ∑ s ∈ range 2, (⟪oO Ψ s b c d, oO Ψ s b' c' d'⟫ + ⟪oD Ψ s b' c' d', oD Ψ s b c d⟫) =
    ov b b' * DD Ψ c d c' d' + ov c' c * (2 * DD Ψ d b' b d') - ov c' d * DD Ψ c b' b d' - ov d' c * DD Ψ d b' b c' - ov d' d * DD Ψ b' c b c'
      + ov c' c * (ov d' d * (2 * g1 Ψ b' b)) - ov c' d * (ov d' c * g1 Ψ b' b) := by
  wick [dc hb hb', dc hc' hc, dc hc' hd, dc hd' hc, dc hd' hd, dsw c d, dsw c b', dsw d b', dsw c' d', dsw c' b, dsw d' b]; ring

include hc hd hb' in
theorem car2 : ∑ s ∈ range 2, ⟪oD Ψ s b c d, create s b' Ψ⟫ = ov c b' * (2 * g1 Ψ b d) - ov d b' * g1 Ψ b c - DD Ψ b' b c d := by
  wick [dc hc hb', dc hd hb', dsw b b']; ring

theorem car2' : ∑ s ∈ range 2, ⟪oO Ψ s b c d, destroy s b' Ψ⟫ = DD Ψ b' b c d := by
  rw [DD_comm]; /-> ⊢ ∑ s ∈ range 2, ⟪oO Ψ s b c d, (destroy s b') Ψ⟫ = DD Ψ c d b' b -/ simp only [oO, DD, sum_inner, inner_create]

include hb hc in
theorem car1 : ∑ s ∈ range 2, ⟪create s b Ψ, create s c Ψ⟫ = ov b c * (2 * ⟪Ψ, Ψ⟫) - g1 Ψ c b := by
  wick [dc hb hc]; /-> ⊢ ov b c * ⟪Ψ, Ψ⟫ - ⟪(destroy 0 c) Ψ, (destroy 0 b) Ψ⟫ + (ov b c * ⟪Ψ, Ψ⟫ - ⟪(destroy 1 c) Ψ, (destroy 1 b) Ψ⟫) = ov b c * (2 * ⟪Ψ, Ψ⟫) - (⟪(destroy 0 c) Ψ, (destroy 0 b) Ψ⟫ + ⟪(destroy 1 c) Ψ, (destroy 1 b) Ψ⟫) -/ ring

include hb hb' in
theorem carS (m m' : ℝ) : ⟪∑ t ∈ range 2, create t b (destroy t d Ψ) - m • Ψ, ∑ t ∈ range 2, create t b' (destroy t d' Ψ) - m' • Ψ⟫ =
    ov b b' * g1 Ψ d d' + DD Ψ d b' b d' - m * g1 Ψ b' d' - m' * g1 Ψ d b + m * m' * ⟪Ψ, Ψ⟫ := by
  wick [dc hb hb', dsw d b', dsw b d']; ring

def oT (t : ℕ) (b d : Space → ℝ) : Fock := if t = 0 then create 0 b (destroy 0 d Ψ) - create 1 b (destroy 1 d Ψ) else if t < 3 then create 0 b (destroy 1 d Ψ) else create 1 b (destroy 0 d Ψ)

include hb hb' in
theorem carT : ∑ t ∈ range 5, ⟪oT Ψ t b d, oT Ψ t b' d'⟫ = ov b b' * (3 * g1 Ψ d d') - DD Ψ d b' b d' - 2 * DD Ψ b' d b d' := by
  simp only [oT, sum_range_succ]; norm_num only [if_true, if_false]
  --> ⊢ 0 + ⟪(create 0 b) ((destroy 0 d) Ψ) - (create 1 b) ((destroy 1 d) Ψ), (create 0 b') ((destroy 0 d') Ψ) - (create 1 b') ((destroy 1 d') Ψ)⟫ + ⟪(create 0 b) ((destroy 1 d) Ψ), (create 0 b') ((destroy 1 d') Ψ)⟫ + ⟪(create 0 b) ((destroy 1 d) Ψ), (create 0 b') ((destroy 1 d') Ψ)⟫ + ⟪(create 1 b) ((destroy 0 d) Ψ), (create 1 b') ((destroy 0 d') Ψ)⟫ + ⟪(create 1 b) ((destroy 0 d) Ψ), (create 1 b') ((destroy 0 d') Ψ)⟫ = …
  wick [dc hb hb', dsw d b', dsw b d']; ring

include hb hc hb' hc' in
theorem carQ : ∑ s ∈ range 2, ∑ t ∈ range 2, ⟪create t c (create s b Ψ), create t c' (create s b' Ψ)⟫ =
    DD Ψ b' c' b c + ov c c' * (ov b b' * (4 * ⟪Ψ, Ψ⟫) - 2 * g1 Ψ b' b) - ov c b' * (ov b c' * (2 * ⟪Ψ, Ψ⟫) - g1 Ψ c' b) - ov b b' * (2 * g1 Ψ c' c) + ov b c' * g1 Ψ b' c := by
  wick [dc hb hb', dc hb hc', dc hc hb', dc hc hc', dsw b c, dsw b' c']; ring

include hb hc hb' in
theorem carH : ∑ s ∈ range 2, ∑ t ∈ range 2, ⟪create s b (destroy t c Ψ), create s b' (destroy t c Ψ)⟫ = ov b b' * (2 * g1 Ψ c c) - DD Ψ b' c b c := by
  wick [dc hb hb', dsw b c, dsw b' c]; ring
end

variable [DecidableEq ι]

def de (p q : ι) : ℝ := if p = q then 1 else 0

/-- What is used of the one- and two-particle density matrices. -/
structure Rdm (J : Finset ι) (g : ι → ι → ℝ) (D : ι → ι → ι → ι → ℝ) : Prop where
  sy : ∀ p q, g p q = g q p
  tp : ∀ p q r s, D p q r s = D r s p q
  sw : ∀ p q r s, D p q r s = D q p s r
  p1 : PSD J g
  p2 : PSD (J ×ˢ J) fun a b => D a.1 a.2 b.1 b.2
  n0 : ∑ p ∈ J, g p p ≤ 12
  np : PSD J fun p r => 11 * g p r - ∑ q ∈ J, D p q r q
  nh : PSD J fun p r => de p r * (2 * (12 - ∑ q ∈ J, g q q)) - (11 * g p r - ∑ q ∈ J, D p q r q)
  gs : ∀ X, P4 J X → ∀ m : ι → ι → ℝ, 0 ≤ dt4 J X fun b d b' d' => de b b' * g d d' + D d b' b d' - m b d * g b' d' - m b' d' * g d b + m b d * m b' d'
  gt : ∀ X, P4 J X → 0 ≤ dt4 J X fun b d b' d' => de b b' * (3 * g d d') - D d b' b d' - 2 * D b' d b d'
  qq : ∀ X, P4 J X → 0 ≤ dt4 J X fun b c b' c' => D b' c' b c + de c c' * (de b b' * 4 - 2 * g b' b) - de c b' * (de b c' * 2 - g c' b) - de b b' * (2 * g c' c) + de b c' * g b' c
  t2 : ∀ (θ : ι → ι → ι → ℝ) (x z : ι → ℝ), 0 ≤
    (∑ b ∈ J, ∑ c ∈ J, ∑ d ∈ J, ∑ b' ∈ J, ∑ c' ∈ J, ∑ d' ∈ J, θ b c d * θ b' c' d' * (de b b' * D c d c' d' + de c' c * (2 * D d b' b d') - de c' d * D c b' b d' - de d' c * D d b' b c' - de d' d * D b' c b c'
      + de c' c * (de d' d * (2 * g b' b)) - de c' d * (de d' c * g b' b)))
    + 2 * (∑ b ∈ J, ∑ c ∈ J, ∑ d ∈ J, ∑ p ∈ J, θ b c d * x p * D p b c d)
    + 2 * (∑ b ∈ J, ∑ c ∈ J, ∑ d ∈ J, ∑ p ∈ J, θ b c d * z p * (de c p * (2 * g b d) - de d p * g b c - D p b c d))
    + (∑ p ∈ J, ∑ q ∈ J, x p * x q * g p q) + ∑ p ∈ J, ∑ q ∈ J, z p * z q * (de p q * 2 - g q p)

theorem inner_sss {α β : Type*} (A : Finset α) (B : Finset β) (c : α → ℝ) (d : β → ℝ) (x : ℕ → α → Fock) (y : ℕ → β → Fock) :
    ∑ s ∈ range 2, ⟪∑ i ∈ A, c i • x s i, ∑ j ∈ B, d j • y s j⟫ = ∑ i ∈ A, ∑ j ∈ B, c i * d j * ∑ s ∈ range 2, ⟪x s i, y s j⟫ := by
  simp only [inner_ss, mul_sum]; /-> ⊢ ∑ x_1 ∈ range 2, ∑ i ∈ A, ∑ j ∈ B, c i * ⟪x x_1 i, y x_1 j⟫ * d j = ∑ x_1 ∈ A, ∑ x_2 ∈ B, ∑ i ∈ range 2, c x_1 * d x_2 * ⟪x i x_1, y i x_2⟫ -/ sumperm

theorem rdm_of {J : Finset ι} {χ : ι → Space → ℝ} (R : ∀ p, Rapid (χ p)) (o : ∀ p ∈ J, ∀ q ∈ J, ov (χ p) (χ q) = de p q) {Ψ : Fock} (N : HasN Ψ 12) (n1 : ⟪Ψ, Ψ⟫ = 1) :
    Rdm J (fun p q => g1 Ψ (χ p) (χ q)) fun p q r s => DD Ψ (χ p) (χ q) (χ r) (χ s) := by
  have B : Bes J χ := Bes.of_orth R o
  have nn : ∀ (v : ℕ → ι → Fock) (n : ℝ), (∀ s ∈ range 2, ∀ p, HasN (v s p) n) → PSD J fun p r => ∑ s ∈ range 2, (n * ⟪v s p, v s r⟫ - ∑ q ∈ J, ∑ t ∈ range 2, ⟪destroy t (χ q) (v s p), destroy t (χ q) (v s r)⟫) := fun v n h => by
    --> v : ℕ → ι → Fock;  n : ℝ;  h : ∀ s ∈ range 2, ∀ (p : ι), HasN (v s p) n
    --> ⊢ PSD J fun p r => ∑ s ∈ range 2, (n * ⟪v s p, v s r⟫ - ∑ q ∈ J, ∑ t ∈ range 2, ⟪(destroy t (χ q)) (v s p), (destroy t (χ q)) (v s r)⟫)
    refine PSD.sum _ fun s hs x => ?_
    --> s : ℕ;  hs : s ∈ range 2;  x : ι → ℝ
    --> ⊢ 0 ≤ ∑ i ∈ J, ∑ j ∈ J, x i * (n * ⟪v s i, v s j⟫ - ∑ q ∈ J, ∑ t ∈ range 2, ⟪(destroy t (χ q)) (v s i), (destroy t (χ q)) (v s j)⟫) * x j
    have : HasN (∑ p ∈ J, x p • v s p) n := by
      unfold HasN; simp only [map_sum, map_smul]; rw [sum_comm, smul_sum]
      --> ⊢ ∑ y ∈ J, ∑ x_1 ∈ range 2, x y • (number x_1 fun x => 1) (v s y) = ∑ x_1 ∈ J, n • x x_1 • v s x_1
      exact sum_congr rfl fun p _ => by rw [← smul_sum, h s hs p, smul_comm]
    have := sub_nonneg.2 (B.num this)
    --> this : 0 ≤ n * ⟪∑ p ∈ J, x p • v s p, ∑ p ∈ J, x p • v s p⟫ - ∑ q ∈ J, g1 (∑ p ∈ J, x p • v s p) (χ q) (χ q)
    simp only [g1, map_sum, map_smul, inner_ss] at this
    --> this : 0 ≤ n * ∑ i ∈ J, ∑ j ∈ J, x i * ⟪v s i, v s j⟫ * x j - ∑ q ∈ J, ∑ x_1 ∈ range 2, ∑ i ∈ J, ∑ j ∈ J, x i * ⟪(destroy x_1 (χ q)) (v s i), (destroy x_1 (χ q)) (v s j)⟫ * x j
    refine this.trans_eq ?_
    --> ⊢ n * ∑ i ∈ J, ∑ j ∈ J, x i * ⟪v s i, v s j⟫ * x j - ∑ q ∈ J, ∑ x_1 ∈ range 2, ∑ i ∈ J, ∑ j ∈ J, x i * ⟪(destroy x_1 (χ q)) (v s i), (destroy x_1 (χ q)) (v s j)⟫ * x j = …
    simp only [mul_sub, sub_mul, sum_sub_distrib, mul_sum, sum_mul]
    --> ⊢ ∑ x_1 ∈ J, ∑ i ∈ J, n * (x x_1 * ⟪v s x_1, v s i⟫ * x i) - … = ∑ x_1 ∈ J, ∑ x_2 ∈ J, x x_1 * (n * ⟪v s x_1, v s x_2⟫) * x x_2 - ∑ x_1 ∈ J, ∑ x_2 ∈ J, ∑ x_3 ∈ J, ∑ i ∈ range 2, x x_1 * ⟪(destroy i (χ x_3)) (v s x_1), (destroy i (χ x_3)) (v s x_2)⟫ * x x_2
    congr 1 <;> sumperm
  have cg : ∀ {A B : ι → ι → ℝ}, PSD J A → (∀ p ∈ J, ∀ q ∈ J, A p q = B p q) → PSD J B := fun h e x =>
    (h x).trans_eq (sp1 fun p hp => sp1 fun q hq => by rw [e p hp q hq])
  refine ⟨fun _ _ => g1_comm .., fun _ _ _ _ => DD_comm .., fun _ _ _ _ => DD_swap .., PSD.sum _ fun _ _ => PSD.gram _ _, by exact DD_psd Ψ (J ×ˢ J) (fun a => χ a.1) (fun a => χ a.2), ?_, ?_, ?_, ?_, ?_, ?_, ?_⟩
  --> ⊢ ∑ p ∈ J, g1 Ψ (χ p) (χ p) ≤ 12
  · simpa only [n1, mul_one] using B.num N
  --> ⊢ PSD J fun p r => 11 * g1 Ψ (χ p) (χ r) - ∑ q ∈ J, DD Ψ (χ p) (χ q) (χ r) (χ q)
  · refine cg (nn (fun s p => destroy s (χ p) Ψ) _ fun s hs p => N.des hs (R p)) fun p _ r _ => ?_
    --> p : ι;  x✝¹ : p ∈ J;  r : ι;  x✝ : r ∈ J
    --> ⊢ ∑ s ∈ range 2, ((12 - 1) * ⟪(destroy s (χ p)) Ψ, (destroy s (χ r)) Ψ⟫ - ∑ q ∈ J, ∑ t ∈ range 2, ⟪(destroy t (χ q)) ((destroy s (χ p)) Ψ), (destroy t (χ q)) ((destroy s (χ r)) Ψ)⟫) = …
    rw [sum_sub_distrib, ← mul_sum, sum_comm]; norm_num only; /-> ⊢ 11 * ∑ i ∈ range 2, ⟪(destroy i (χ p)) Ψ, (destroy i (χ r)) Ψ⟫ - ∑ y ∈ J, ∑ x ∈ range 2, ∑ t ∈ range 2, ⟪(destroy t (χ y)) ((destroy x (χ p)) Ψ), (destroy t (χ y)) ((destroy x (χ r)) Ψ)⟫ = … -/ rfl
  --> ⊢ PSD J fun p r => de p r * (2 * (12 - ∑ q ∈ J, g1 Ψ (χ q) (χ q))) - (11 * g1 Ψ (χ p) (χ r) - ∑ q ∈ J, DD Ψ (χ p) (χ q) (χ r) (χ q))
  · refine cg (nn (fun s p => create s (χ p) Ψ) _ fun s hs p => N.cre hs (R p)) fun p hp r hr => ?_
    --> p : ι;  hp : p ∈ J;  r : ι;  hr : r ∈ J
    --> ⊢ ∑ s ∈ range 2, ((12 + 1) * ⟪(create s (χ p)) Ψ, (create s (χ r)) Ψ⟫ - ∑ q ∈ J, ∑ t ∈ range 2, ⟪(destroy t (χ q)) ((create s (χ p)) Ψ), (destroy t (χ q)) ((create s (χ r)) Ψ)⟫) = …
    have e : ∀ q ∈ J, ∑ s ∈ range 2, ∑ t ∈ range 2, ⟪destroy t (χ q) (create s (χ p) Ψ), destroy t (χ q) (create s (χ r) Ψ)⟫ =
        de q p * (de q r * 2 - g1 Ψ (χ r) (χ q)) - de q r * g1 Ψ (χ q) (χ p) + (de p r * 2 * g1 Ψ (χ q) (χ q) - DD Ψ (χ p) (χ q) (χ r) (χ q)) := fun q hq => by
      --> q : ι;  hq : q ∈ J
      --> ⊢ ∑ s ∈ range 2, … = de q p * (de q r * 2 - g1 Ψ (χ r) (χ q)) - de q r * g1 Ψ (χ q) (χ p) + (de p r * 2 * g1 Ψ (χ q) (χ q) - DD Ψ (χ p) (χ q) (χ r) (χ q))
      rw [DD_comm]; simp only [dc (R q) (R _)]
      --> ⊢ ∑ x ∈ range 2, ∑ x_1 ∈ range 2, ⟪(if x_1 = x then ov (χ q) (χ p) else 0) • Ψ - (create x (χ p)) ((destroy x_1 (χ q)) Ψ), (if x_1 = x then ov (χ q) (χ r) else 0) • Ψ - (create x (χ r)) ((destroy x_1 (χ q)) Ψ)⟫ = … + (de p r * 2 * g1 Ψ (χ q) (χ q) - DD Ψ (χ r) (χ q) (χ p) (χ q))
      wick [dc (R p) (R r), dsw (χ p) (χ q), dsw (χ r) (χ q), o q hq p hp, o q hq r hr, o p hp r hr, n1]; ring
    rw [sum_sub_distrib, ← mul_sum, sum_comm, sum_congr rfl e, car1 Ψ (R p) (R r), n1, o p hp r hr]
    --> ⊢ (12 + 1) * (de p r * (2 * 1) - g1 Ψ (χ r) (χ p)) - ∑ x ∈ J, (de x p * (de x r * 2 - g1 Ψ (χ r) (χ x)) - de x r * g1 Ψ (χ x) (χ p) + (de p r * 2 * g1 Ψ (χ x) (χ x) - DD Ψ (χ p) (χ x) (χ r) (χ x))) = …
    have s : ∀ p ∈ J, ∀ F : ι → ℝ, ∑ q ∈ J, de q p * F q = F p := fun p hp F => by simp [de, hp]
    simp only [sum_add_distrib, sum_sub_distrib, s p hp, s r hr, ← mul_sum, g1_comm Ψ (χ r) (χ p)]; /-> ⊢ (12 + 1) * (de p r * (2 * 1) - g1 Ψ (χ p) (χ r)) - (de p r * 2 - g1 Ψ (χ p) (χ r) - g1 Ψ (χ p) (χ r) + (de p r * 2 * ∑ i ∈ J, g1 Ψ (χ i) (χ i) - ∑ x ∈ J, DD Ψ (χ p) (χ x) (χ r) (χ x))) = de p r * (2 * (12 - ∑ i ∈ J, g1 Ψ (χ i) (χ i))) - (11 * g1 Ψ (χ p) (χ r) - ∑ x ∈ J, DD Ψ (χ p) (χ x) (χ r) (χ x)) -/ ring
  --> ⊢ ∀ (X : ι → ι → ι → ι → ℝ), P4 J X → ∀ (m : ι → ι → ℝ), 0 ≤ dt4 J X fun b d b' d' => de b b' * g1 Ψ (χ d) (χ d') + DD Ψ (χ d) (χ b') (χ b) (χ d') - m b d * g1 Ψ (χ b') (χ d') - m b' d' * g1 Ψ (χ d) (χ b) + m b d * m b' d'
  · exact fun X h m => h.gram (range 1) (fun _ b d => ∑ t ∈ range 2, create t (χ b) (destroy t (χ d) Ψ) - m b d • Ψ) fun p hp q _ r hr s _ => by
      --> X : ι → ι → ι → ι → ℝ;  h : P4 J X;  m : ι → ι → ℝ;  p : ι;  hp : p ∈ J;  q : ι;  x✝¹ : q ∈ J;  r : ι
      --> hr : r ∈ J;  s : ι;  x✝ : s ∈ J
      --> ⊢ ∑ t ∈ range 1, ⟪∑ t ∈ range 2, (create t (χ p)) ((destroy t (χ q)) Ψ) - m p q • Ψ, ∑ t ∈ range 2, (create t (χ r)) ((destroy t (χ s)) Ψ) - m r s • Ψ⟫ = de p r * g1 Ψ (χ q) (χ s) + DD Ψ (χ q) (χ r) (χ p) (χ s) - m p q * g1 Ψ (χ r) (χ s) - m r s * g1 Ψ (χ q) (χ p) + m p q * m r s
      rw [sum_range_one, carS Ψ (R p) (R r), n1, o p hp r hr, mul_one]
  --> ⊢ ∀ (X : ι → ι → ι → ι → ℝ), P4 J X → 0 ≤ dt4 J X fun b d b' d' => de b b' * (3 * g1 Ψ (χ d) (χ d')) - DD Ψ (χ d) (χ b') (χ b) (χ d') - 2 * DD Ψ (χ b') (χ d) (χ b) (χ d')
  · exact fun X h => h.gram (range 5) (fun t b d => oT Ψ t (χ b) (χ d)) fun p hp q _ r hr s _ => by rw [carT Ψ (R p) (R r), o p hp r hr]
  --> ⊢ ∀ (X : ι → ι → ι → ι → ℝ), P4 J X → 0 ≤ dt4 J X fun b c b' c' => DD Ψ (χ b') (χ c') (χ b) (χ c) + de c c' * (de b b' * 4 - 2 * g1 Ψ (χ b') (χ b)) - de c b' * (de b c' * 2 - g1 Ψ (χ c') (χ b)) - de b b' * (2 * g1 Ψ (χ c') (χ c)) + de b c' * g1 Ψ (χ b') (χ c)
  · exact fun X h => h.gram (range 2 ×ˢ range 2) (fun t b c => create t.2 (χ c) (create t.1 (χ b) Ψ)) fun p hp q hq r hr s hs => by
      --> X : ι → ι → ι → ι → ℝ;  h : P4 J X;  p : ι;  hp : p ∈ J;  q : ι;  hq : q ∈ J;  r : ι;  hr : r ∈ J
      --> s : ι;  hs : s ∈ J
      --> ⊢ ∑ t ∈ range 2 ×ˢ range 2, ⟪(create t.2 (χ q)) ((create t.1 (χ p)) Ψ), (create t.2 (χ s)) ((create t.1 (χ r)) Ψ)⟫ = DD Ψ (χ r) (χ s) (χ p) (χ q) + de q s * (de p r * 4 - 2 * g1 Ψ (χ r) (χ p)) - de q r * (de p s * 2 - g1 Ψ (χ s) (χ p)) - de p r * (2 * g1 Ψ (χ s) (χ q)) + de p s * g1 Ψ (χ r) (χ q)
      rw [sum_product, carQ Ψ (R p) (R q) (R r) (R s)]; /-> ⊢ DD Ψ (χ r) (χ s) (χ p) (χ q) + ov (χ q) (χ s) * (ov (χ p) (χ r) * (4 * ⟪Ψ, Ψ⟫) - 2 * g1 Ψ (χ r) (χ p)) - ov (χ q) (χ r) * (ov (χ p) (χ s) * (2 * ⟪Ψ, Ψ⟫) - g1 Ψ (χ s) (χ p)) - ov (χ p) (χ r) * (2 * g1 Ψ (χ s) (χ q)) + ov (χ p) (χ s) * g1 Ψ (χ r) (χ q) = … -/ simp only [n1, o, hp, hq, hr, hs, mul_one]
  · intro θ x z
    --> θ : ι → ι → ι → ℝ;  x z : ι → ℝ  ⊢ (long)
    have k : ∀ u v u' v' : ℕ → Fock, 0 ≤ (∑ s ∈ range 2, ⟪u s, u s⟫ + ∑ s ∈ range 2, ⟪u' s, u' s⟫) + 2 * ∑ s ∈ range 2, ⟪u s, v s⟫ + 2 * ∑ s ∈ range 2, ⟪u' s, v' s⟫ + ∑ s ∈ range 2, ⟪v s, v s⟫ + ∑ s ∈ range 2, ⟪v' s, v' s⟫ := fun u v u' v' => by
      --> u v u' v' : ℕ → Fock
      --> ⊢ 0 ≤ ∑ s ∈ range 2, ⟪u s, u s⟫ + ∑ s ∈ range 2, ⟪u' s, u' s⟫ + 2 * ∑ s ∈ range 2, ⟪u s, v s⟫ + 2 * ∑ s ∈ range 2, ⟪u' s, v' s⟫ + ∑ s ∈ range 2, ⟪v s, v s⟫ + ∑ s ∈ range 2, ⟪v' s, v' s⟫
      simp only [mul_sum, ← sum_add_distrib]; refine sum_nonneg fun s _ => ?_
      --> s : ℕ;  x✝ : s ∈ range 2
      --> ⊢ 0 ≤ ⟪u s, u s⟫ + ⟪u' s, u' s⟫ + 2 * ⟪u s, v s⟫ + 2 * ⟪u' s, v' s⟫ + ⟪v s, v s⟫ + ⟪v' s, v' s⟫
      have a := real_inner_self_nonneg (x := u s + v s); have b := real_inner_self_nonneg (x := u' s + v' s)
      --> a : 0 ≤ ⟪u s + v s, u s + v s⟫;  b : 0 ≤ ⟪u' s + v' s, u' s + v' s⟫
      rw [real_inner_add_add_self] at a b; /-> a : 0 ≤ ⟪u s, u s⟫ + 2 * ⟪u s, v s⟫ + ⟪v s, v s⟫;  b : 0 ≤ ⟪u' s, u' s⟫ + 2 * ⟪u' s, v' s⟫ + ⟪v' s, v' s⟫ -/ linarith
    refine (k (fun s => ∑ a ∈ J ×ˢ J ×ˢ J, θ a.1 a.2.1 a.2.2 • oO Ψ s (χ a.1) (χ a.2.1) (χ a.2.2)) (fun s => ∑ p ∈ J, x p • destroy s (χ p) Ψ)
      (fun s => ∑ a ∈ J ×ˢ J ×ˢ J, θ a.1 a.2.1 a.2.2 • oD Ψ s (χ a.1) (χ a.2.1) (χ a.2.2)) (fun s => ∑ p ∈ J, z p • create s (χ p) Ψ)).trans_eq ?_
    simp only [inner_sss]
    refine congrArg₂ _ (congrArg₂ _ (congrArg₂ _ (congrArg₂ _ ?_ ?_) ?_) rfl) ?_
    · conv_lhs => rhs; rw [sum_comm]
      simp only [← sum_add_distrib, ← mul_add, sum_product]
      refine sp1 fun b hb => sp1 fun c hc => sp1 fun d hd => sp1 fun b' hb' => sp1 fun c' hc' => sp1 fun d' hd' => ?_
      --> b : ι;  hb : b ∈ J;  c : ι;  hc : c ∈ J;  d : ι;  hd : d ∈ J;  b' : ι;  hb' : b' ∈ J;  c' : ι
      --> hc' : c' ∈ J;  d' : ι;  hd' : d' ∈ J  ⊢ (long)
      rw [mul_comm (θ b' c' d'), ← mul_add, ← sum_add_distrib, car3 Ψ (R _) (R _) (R _) (R _) (R _) (R _)]; simp only [o, hb, hc, hd, hb', hc', hd']
    --> ⊢ 2 * ∑ i ∈ J ×ˢ J ×ˢ J, ∑ j ∈ J, θ i.1 i.2.1 i.2.2 * x j * ∑ s ∈ range 2, ⟪oO Ψ s (χ i.1) (χ i.2.1) (χ i.2.2), (destroy s (χ j)) Ψ⟫ = 2 * ∑ b ∈ J, ∑ c ∈ J, ∑ d ∈ J, ∑ p ∈ J, θ b c d * x p * DD Ψ (χ p) (χ b) (χ c) (χ d)
    · simp only [sum_product, car2']
    --> ⊢ 2 * ∑ i ∈ J ×ˢ J ×ˢ J, ∑ j ∈ J, θ i.1 i.2.1 i.2.2 * z j * ∑ s ∈ range 2, ⟪oD Ψ s (χ i.1) (χ i.2.1) (χ i.2.2), (create s (χ j)) Ψ⟫ = 2 * ∑ b ∈ J, ∑ c ∈ J, ∑ d ∈ J, ∑ p ∈ J, θ b c d * z p * (de c p * (2 * g1 Ψ (χ b) (χ d)) - de d p * g1 Ψ (χ b) (χ c) - DD Ψ (χ p) (χ b) (χ c) (χ d))
    · simp only [sum_product]; congr 1
      --> ⊢ ∑ x ∈ J, ∑ x_1 ∈ J, ∑ x_2 ∈ J, ∑ x_3 ∈ J, θ x x_1 x_2 * z x_3 * ∑ x_4 ∈ range 2, ⟪oD Ψ x_4 (χ x) (χ x_1) (χ x_2), (create x_4 (χ x_3)) Ψ⟫ = …
      refine sp1 fun b hb => sp1 fun c hc => sp1 fun d hd => sp1 fun p hp => ?_
      --> b : ι;  hb : b ∈ J;  c : ι;  hc : c ∈ J;  d : ι;  hd : d ∈ J;  p : ι;  hp : p ∈ J
      --> ⊢ θ b c d * z p * ∑ x ∈ range 2, ⟪oD Ψ x (χ b) (χ c) (χ d), (create x (χ p)) Ψ⟫ = …
      rw [car2 Ψ (R _) (R _) (R _)]; /-> ⊢ θ b c d * z p * (ov (χ c) (χ p) * (2 * g1 Ψ (χ b) (χ d)) - ov (χ d) (χ p) * g1 Ψ (χ b) (χ c) - DD Ψ (χ p) (χ b) (χ c) (χ d)) = … -/ simp only [o, hc, hd, hp]
    --> ⊢ ∑ i ∈ J, ∑ j ∈ J, z i * z j * ∑ s ∈ range 2, ⟪(create s (χ i)) Ψ, (create s (χ j)) Ψ⟫ = ∑ p ∈ J, ∑ q ∈ J, z p * z q * (de p q * 2 - g1 Ψ (χ q) (χ p))
    · exact sp1 fun p hp => sp1 fun q hq => by rw [car1 Ψ (R _) (R _), n1, mul_one, o p hp q hq]

abbrev T2 (ι : Type*) := ι → ι → ℝ
abbrev T4 (ι : Type*) := ι → ι → ι → ι → ℝ

def mul4 (K J : Finset ι) (X Y : T4 ι) : T4 ι := fun p q r s => ∑ u ∈ K, ∑ v ∈ J, X u v p q * Y u v r s
def mul2 (K : Finset ι) (x y : T2 ι) : T2 ι := fun p q => ∑ u ∈ K, x u p * y u q
def mul24 (K : Finset ι) (x : T2 ι) (X : T4 ι) : T4 ι := fun p q r s => ∑ u ∈ K, x u p * X u q r s
def tr2 (J : Finset ι) (X : T4 ι) : T2 ι := fun p r => ∑ q ∈ J, X p q r q
def tr1 (J : Finset ι) (X : T4 ι) : T2 ι := fun p r => ∑ q ∈ J, X q p q r
def tr0 (J : Finset ι) (x : T2 ι) : ℝ := ∑ p ∈ J, x p p
def asy (X : T4 ι) : T4 ι := fun p q r s => 2 * X p q r s - X p q s r
def thS (θ : T4 ι) : T4 ι := fun s c b d => asy θ s b c d
def thT (θ : T4 ι) : T4 ι := fun s c b d => θ s b d c

namespace Rdm
variable {J : Finset ι} {g : T2 ι} {D : T4 ι} (H : Rdm J g D)
include H

omit H in
theorem sde {p : ι} (hp : p ∈ J) (F : ι → ℝ) : ∑ q ∈ J, (if p = q then F q else 0) = F p := by simp [hp]
omit H in
theorem sde' {p : ι} (hp : p ∈ J) (F : ι → ℝ) : ∑ q ∈ J, (if q = p then F q else 0) = F p := by simp [hp]

macro "deltas" : tactic => `(tactic| simp +contextual (maxSteps := 4000000) only [dt4, dot, de, mul_add, mul_sub, sum_add_distrib, sum_sub_distrib, ite_mul, mul_ite, one_mul, zero_mul, mul_zero, sum_ite_irrel, sum_const_zero, sde, sde'])

theorem sing {X} (h : P4 J X) (m : T2 ι) : 0 ≤ dot J (tr1 J X) g + dt4 J X (fun b d b' d' => D d b' b d')
    - 2 * dot J (fun b d => dot J (X b d) m) g + dot J (fun b d => dot J (X b d) m) m := by
  refine (H.gs X h m).trans_eq ?_
  --> ⊢ (dt4 J X fun b d b' d' => de b b' * g d d' + D d b' b d' - m b d * g b' d' - m b' d' * g d b + m b d * m b' d') = …
  rw [two_mul, ← sub_sub]; deltas; simp only [tr1, sum_mul]
  refine congrArg₂ _ (congrArg₂ _ (congrArg₂ _ (congrArg₂ _ ?_ rfl) ?_) ?_) ?_
  --> ⊢ ∑ x ∈ J, ∑ x_1 ∈ J, ∑ x_2 ∈ J, X x x_1 x x_2 * g x_1 x_2 = ∑ x ∈ J, ∑ j ∈ J, ∑ i ∈ J, X i x i j * g x j
  · sumperm
  --> ⊢ ∑ x ∈ J, ∑ x_1 ∈ J, ∑ x_2 ∈ J, ∑ x_3 ∈ J, X x x_1 x_2 x_3 * (m x x_1 * g x_2 x_3) = ∑ x ∈ J, ∑ x_1 ∈ J, ∑ x_2 ∈ J, ∑ i ∈ J, X x x_1 x_2 i * m x_2 i * g x x_1
  · exact sp3 fun _ _ => sp3 fun _ _ => sp1 fun _ _ => sp1 fun _ _ => by rw [h.2]; /-> x✝⁷ : ι;  x✝⁶ : x✝⁷ ∈ J;  x✝⁵ : ι;  x✝⁴ : x✝⁵ ∈ J;  x✝³ : ι;  x✝² : x✝³ ∈ J;  x✝¹ : ι;  x✝ : x✝¹ ∈ J  ⊢ X x✝³ x✝¹ x✝⁷ x✝⁵ * (m x✝⁷ x✝⁵ * g x✝³ x✝¹) = X x✝³ x✝¹ x✝⁷ x✝⁵ * m x✝⁷ x✝⁵ * g x✝³ x✝¹ -/ ring
  --> ⊢ ∑ x ∈ J, ∑ x_1 ∈ J, ∑ x_2 ∈ J, ∑ x_3 ∈ J, X x x_1 x_2 x_3 * (m x_2 x_3 * g x_1 x) = ∑ x ∈ J, ∑ x_1 ∈ J, ∑ x_2 ∈ J, ∑ i ∈ J, X x x_1 x_2 i * m x_2 i * g x x_1
  · exact sp1 fun _ _ => sp1 fun _ _ => sp1 fun _ _ => sp1 fun _ _ => by rw [H.sy]; /-> x✝⁷ : ι;  x✝⁶ : x✝⁷ ∈ J;  x✝⁵ : ι;  x✝⁴ : x✝⁵ ∈ J;  x✝³ : ι;  x✝² : x✝³ ∈ J;  x✝¹ : ι;  x✝ : x✝¹ ∈ J  ⊢ X x✝⁷ x✝⁵ x✝³ x✝¹ * (m x✝³ x✝¹ * g x✝⁷ x✝⁵) = X x✝⁷ x✝⁵ x✝³ x✝¹ * m x✝³ x✝¹ * g x✝⁷ x✝⁵ -/ ring
  --> ⊢ ∑ x ∈ J, ∑ x_1 ∈ J, ∑ x_2 ∈ J, ∑ x_3 ∈ J, X x x_1 x_2 x_3 * (m x x_1 * m x_2 x_3) = ∑ x ∈ J, ∑ x_1 ∈ J, ∑ x_2 ∈ J, ∑ i ∈ J, X x x_1 x_2 i * m x_2 i * m x x_1
  · sumperm

theorem trip {X} (h : P4 J X) : 0 ≤ 3 * dot J (tr1 J X) g - dt4 J X (fun b d b' d' => D d b' b d') - 2 * dt4 J X (fun b d b' d' => D b' d b d') := by
  refine (H.gt X h).trans_eq ?_
  --> ⊢ (dt4 J X fun b d b' d' => de b b' * (3 * g d d') - D d b' b d' - 2 * D b' d b d') = …
  deltas; simp only [tr1, sum_mul, mul_sum]
  refine congrArg₂ _ (congrArg₂ _ ?_ rfl) ?_ <;> sumperm

theorem hole {X} (h : P4 J X) : 0 ≤ dt4 J X D + 2 * tr0 J (tr2 J (asy X)) - dot J (tr2 J (asy X)) g - dot J (tr1 J (asy X)) g := by
  refine (H.qq X h).trans_eq ?_
  --> ⊢ (dt4 J X fun b c b' c' => D b' c' b c + de c c' * (de b b' * 4 - 2 * g b' b) - de c b' * (de b c' * 2 - g c' b) - de b b' * (2 * g c' c) + de b c' * g b' c) = …
  have e : ∀ b c b' c', D b' c' b c + de c c' * (de b b' * 4 - 2 * g b' b) - de c b' * (de b c' * 2 - g c' b) - de b b' * (2 * g c' c) + de b c' * g b' c =
      D b c b' c' + (de c c' * (de b b' * 4) - de c b' * (de b c' * 2)) - (de c c' * (2 * g b b') - de c b' * g b c') - (de b b' * (2 * g c c') - de b c' * g c b') := fun b c b' c' => by
    --> b c b' c' : ι
    --> ⊢ … = D b c b' c' + (de c c' * (de b b' * 4) - de c b' * (de b c' * 2)) - (de c c' * (2 * g b b') - de c b' * g b c') - (de b b' * (2 * g c c') - de b c' * g c b')
    rw [H.tp, H.sy b' b, H.sy c' b, H.sy c' c, H.sy b' c]; /-> ⊢ D b c b' c' + de c c' * (de b b' * 4 - 2 * g b b') - de c b' * (de b c' * 2 - g b c') - de b b' * (2 * g c c') + de b c' * g c b' = … -/ ring
  simp only [e]; clear e; deltas; simp only [tr0, tr1, tr2, asy, sum_mul, mul_sum, mul_sub, sub_mul, sum_sub_distrib]
  refine congrArg₂ _ (congrArg₂ _ (congrArg₂ _ rfl ?_) ?_) ?_ <;> refine congrArg₂ _ ?_ ?_ <;> sumperm

set_option maxHeartbeats 4000000 in
theorem three (K : Finset ι) (θ : T4 ι) (x z : T2 ι) : 0 ≤ dt4 J (mul4 K J θ θ) D
    + (dt4 J (mul4 K J (thS θ) (thS θ)) (fun b d b' d' => D d b' b d') - dt4 J (mul4 K J (thT θ) (thT θ)) (fun b d b' d' => D d b' b d')) / 2
    - dt4 J (mul4 K J (thT θ) (thT θ)) (fun b d b' d' => D b' d b d')
    + (dot J (tr2 J (mul4 K J (thS θ) (thS θ))) g + dot J (tr2 J (mul4 K J (thS θ) (thT θ))) g) / 2
    + 2 * dt4 J (mul24 K (fun s p => x s p - z s p) θ) D + 2 * dot J (tr1 J (asy (mul24 K z θ))) g
    + dot J (mul2 K x x) g - dot J (mul2 K z z) g + 2 * tr0 J (mul2 K z z) := by
  refine (sum_nonneg (s := K) fun s _ => H.t2 (θ s) (x s) (z s)).trans_eq ?_
  have e1 : (dt4 J (mul4 K J (thS θ) (thS θ)) (fun b d b' d' => D d b' b d') - dt4 J (mul4 K J (thT θ) (thT θ)) (fun b d b' d' => D d b' b d')) / 2 =
      ∑ b ∈ J, ∑ d ∈ J, ∑ b' ∈ J, ∑ d' ∈ J, ∑ s ∈ K, ∑ c ∈ J, (2 * θ s b c d * θ s b' c d' - θ s b d c * θ s b' c d' - θ s b c d * θ s b' d' c) * D d b' b d' := by
    simp only [dt4, mul4, sum_mul, ← sum_sub_distrib, sum_div, thS, thT, asy]; /-> ⊢ ∑ x ∈ J, ∑ x_1 ∈ J, ∑ x_2 ∈ J, ∑ x_3 ∈ J, ∑ x_4 ∈ K, ∑ i ∈ J, ((2 * θ x_4 x i x_1 - θ x_4 x x_1 i) * (2 * θ x_4 x_2 i x_3 - θ x_4 x_2 x_3 i) * D x_1 x_2 x x_3 - θ x_4 x x_1 i * θ x_4 x_2 x_3 i * D x_1 x_2 x x_3) / 2 = … -/ sumperm
  have e2 : (dot J (tr2 J (mul4 K J (thS θ) (thS θ))) g + dot J (tr2 J (mul4 K J (thS θ) (thT θ))) g) / 2 =
      ∑ b' ∈ J, ∑ b ∈ J, ∑ d ∈ J, ∑ s ∈ K, ∑ c ∈ J, (2 * θ s b' c d - θ s b' d c) * θ s b c d * g b' b := by
    simp only [dot, tr2, mul4, sum_mul, ← sum_add_distrib, sum_div, thS, thT, asy]; /-> ⊢ ∑ x ∈ J, ∑ x_1 ∈ J, ∑ x_2 ∈ J, ∑ x_3 ∈ K, ∑ i ∈ J, ((2 * θ x_3 x i x_2 - θ x_3 x x_2 i) * (2 * θ x_3 x_1 i x_2 - θ x_3 x_1 x_2 i) * g x x_1 + (2 * θ x_3 x i x_2 - θ x_3 x x_2 i) * θ x_3 x_1 x_2 i * g x x_1) / 2 = … -/ sumperm
  rw [e1, e2]; clear e1 e2
  have k : ∀ {a1 a2 a3 a4 a5 a6 a7 a8 a9 a10 a11 a12 a13 a14 b1 b2 b3 b4 b5 b6 b7 b8 b9 b10 b11 b12 b13 b14 : ℝ}, a1 = b1 → a2 = b2 → a3 = b3 → a4 = b4 → a5 = b5 → a6 = b6 → a7 = b7 → a8 = b8 → a9 = b9 → a10 = b10 → a11 = b11 → a12 = b12 → a13 = b13 → a14 = b14 →
      a1 + a2 - a3 - a4 - a5 + a6 - a7 + a8 + (a9 - a10 - a11) + a12 + (a13 - a14) = b1 + (b2 - b3 - b4) - b5 + (b6 - b7) + (b8 - b11) + (b9 - b10) + b12 - b14 + b13 := by
    intros; linarith
  deltas
  simp only [mul4, mul2, mul24, tr0, tr1, asy, thT, sum_mul, mul_sum, mul_sub, sub_mul, sum_sub_distrib]
  apply k <;> clear k <;> sumperm

/-- The one-body and two-body parts of a sum of squares. -/
theorem sos (K : Finset ι) (θ : T4 ι) (x z lp lh m : T2 ι) {Q S T : T4 ι} (hQ : P4 J Q) (hS : P4 J S) (hT : P4 J T) {ν : ℝ} (hν : 2 * tr0 J (mul2 K lh lh) ≤ ν) :
    0 ≤ dt4 J (fun p q r s => (mul4 K J θ θ p q r s + Q p q r s) + 1 / 2 * ((mul4 K J (thS θ) (thS θ) p r s q + S p r s q) - (mul4 K J (thT θ) (thT θ) p r s q + T p r s q))
        - (mul4 K J (thT θ) (thT θ) p s r q + T p s r q) + 2 * mul24 K (fun s p => x s p - z s p) θ p q r s + (mul2 K lh lh p r - mul2 K lp lp p r) * de q s) D
      + dot J (fun p q => 1 / 2 * (tr2 J (mul4 K J (thS θ) (thS θ)) p q + tr2 J (mul4 K J (thS θ) (thT θ)) p q + tr1 J S p q + 3 * tr1 J T p q)
        + 2 * tr1 J (asy (mul24 K z θ)) p q + mul2 K x x p q - mul2 K z z p q - dot J (S p q) m - tr2 J (asy Q) p q - tr1 J (asy Q) p q
        - 11 * (mul2 K lh lh p q - mul2 K lp lp p q) - ν * de p q) g
      + (2 * tr0 J (mul2 K z z) + 2 * tr0 J (tr2 J (asy Q)) + dot J (fun b d => dot J (S b d) m) m / 2 + 12 * ν) := by
  have h1 := H.three K θ x z; have h2 := H.sing hS m; have h3 := H.trip hT; have h4 := H.hole hQ
  --> h2 : 0 ≤ (dot J (tr1 J S) g + dt4 J S fun b d b' d' => D d b' b d') - 2 * dot J (fun b d => dot J (S b d) m) g + dot J (fun b d => dot J (S b d) m) m
  --> h3 : 0 ≤ (3 * dot J (tr1 J T) g - dt4 J T fun b d b' d' => D d b' b d') - 2 * dt4 J T fun b d b' d' => D b' d b d'
  --> h4 : 0 ≤ dt4 J Q D + 2 * tr0 J (tr2 J (asy Q)) - dot J (tr2 J (asy Q)) g - dot J (tr1 J (asy Q)) g
  have k : ∀ {A} (l : T2 ι), PSD J A → 0 ≤ dot J (mul2 K l l) A := fun l h => (sum_nonneg (s := K) fun s _ => h (l s)).trans_eq (by
    --> A✝ : ι → ι → ℝ;  l : T2 ι;  h : PSD J A✝
    --> ⊢ ∑ i ∈ K, ∑ i_1 ∈ J, ∑ j ∈ J, l i i_1 * A✝ i_1 j * l i j = dot J (mul2 K l l) A✝
    simp only [dot, mul2, sum_mul]; /-> ⊢ ∑ i ∈ K, ∑ i_1 ∈ J, ∑ j ∈ J, l i i_1 * A✝ i_1 j * l i j = ∑ x ∈ J, ∑ j ∈ J, ∑ i ∈ K, l i x * l i j * A✝ x j -/ sumperm)
  have h5 := k lp H.np; have h6 := k lh H.nh
  --> h5 : 0 ≤ dot J (mul2 K lp lp) fun p r => 11 * g p r - ∑ q ∈ J, D p q r q
  --> h6 : 0 ≤ dot J (mul2 K lh lh) fun p r => de p r * (2 * (12 - ∑ q ∈ J, g q q)) - (11 * g p r - ∑ q ∈ J, D p q r q)
  have h7 := mul_nonneg (sub_nonneg.2 hν) (sub_nonneg.2 H.n0)
  --> h7 : 0 ≤ (ν - 2 * tr0 J (mul2 K lh lh)) * (12 - ∑ p ∈ J, g p p)
  have a1 : ∀ A : T2 ι, dot J A (fun p r => 11 * g p r - ∑ q ∈ J, D p q r q) = 11 * dot J A g - dt4 J (fun p q r s => A p r * de q s) D := fun A => by
    --> A : T2 ι
    --> ⊢ (dot J A fun p r => 11 * g p r - ∑ q ∈ J, D p q r q) = 11 * dot J A g - dt4 J (fun p q r s => A p r * de q s) D
    deltas; simp only [mul_sum]; /-> ⊢ ∑ x ∈ J, ∑ x_1 ∈ J, A x x_1 * (11 * g x x_1) - ∑ x ∈ J, ∑ x_1 ∈ J, ∑ i ∈ J, A x x_1 * D x i x_1 i = ∑ x ∈ J, ∑ i ∈ J, 11 * (A x i * g x i) - ∑ x ∈ J, ∑ x_1 ∈ J, ∑ x_2 ∈ J, A x x_2 * 1 * D x x_1 x_2 x_1 -/ congr 1 <;> sumperm
  have a2 : ∀ (A B : T2 ι) (c : ℝ), dot J A (fun p r => de p r * c - B p r) = tr0 J A * c - dot J A B := fun A B c => by
    --> A B : T2 ι;  c : ℝ  ⊢ (dot J A fun p r => de p r * c - B p r) = tr0 J A * c - dot J A B
    deltas; /-> ⊢ ∑ x ∈ J, A x x * c - ∑ x ∈ J, ∑ x_1 ∈ J, A x x_1 * B x x_1 = tr0 J A * c - ∑ i ∈ J, ∑ j ∈ J, A i j * B i j -/ simp only [tr0, sum_mul]
  have a3 : dot J de g = ∑ p ∈ J, g p p := by deltas
  rw [a2] at h6; rw [a1] at h5 h6
  --> h5 : 0 ≤ 11 * dot J (mul2 K lp lp) g - dt4 J (fun p q r s => mul2 K lp lp p r * de q s) D
  --> h6 : 0 ≤ tr0 J (mul2 K lh lh) * (2 * (12 - ∑ q ∈ J, g q q)) - (11 * dot J (mul2 K lh lh) g - dt4 J (fun p q r s => mul2 K lh lh p r * de q s) D)
  have b1 : ∀ X : T4 ι, dt4 J X (fun b d b' d' => D d b' b d') = dt4 J (fun p q r s => X p r s q) D := fun X =>
    sp1 fun _ _ => sp2 fun _ _ => sp2 fun _ _ => sp1 fun _ _ => by dsimp only; /-> X : T4 ι;  x✝⁷ : ι;  x✝⁶ : x✝⁷ ∈ J;  x✝⁵ : ι;  x✝⁴ : x✝⁵ ∈ J;  x✝³ : ι;  x✝² : x✝³ ∈ J;  x✝¹ : ι;  x✝ : x✝¹ ∈ J  ⊢ X x✝⁷ x✝⁵ x✝³ x✝¹ * D x✝⁵ x✝³ x✝⁷ x✝¹ = X x✝⁷ x✝⁵ x✝³ x✝¹ * D x✝⁷ x✝¹ x✝⁵ x✝³ -/ rw [H.tp]
  have b2 : ∀ X : T4 ι, dt4 J X (fun b d b' d' => D b' d b d') = dt4 J (fun p q r s => X p s r q) D := fun X =>
    sp1 fun _ _ => sp3 fun _ _ => sp2 fun _ _ => sp1 fun _ _ => by dsimp only; /-> X : T4 ι;  x✝⁷ : ι;  x✝⁶ : x✝⁷ ∈ J;  x✝⁵ : ι;  x✝⁴ : x✝⁵ ∈ J;  x✝³ : ι;  x✝² : x✝³ ∈ J;  x✝¹ : ι;  x✝ : x✝¹ ∈ J  ⊢ X x✝⁷ x✝⁵ x✝³ x✝¹ * D x✝³ x✝⁵ x✝⁷ x✝¹ = X x✝⁷ x✝⁵ x✝³ x✝¹ * D x✝⁷ x✝¹ x✝³ x✝⁵ -/ rw [H.tp]
  simp only [b1, b2] at h1 h2 h3
  --> h2 : 0 ≤ dot J (tr1 J S) g + dt4 J (fun p q r s => S p r s q) D - … + …
  --> h3 : 0 ≤ 3 * dot J (tr1 J T) g - dt4 J (fun p q r s => T p r s q) D - 2 * dt4 J (fun p q r s => T p s r q) D
  have c1 : ∀ X Y : T4 ι, dt4 J (fun p q r s => X p q r s + Y p q r s) D = dt4 J X D + dt4 J Y D := fun X Y => by simp only [dt4, add_mul, sum_add_distrib]
  have c2 : ∀ X Y : T4 ι, dt4 J (fun p q r s => X p q r s - Y p q r s) D = dt4 J X D - dt4 J Y D := fun X Y => by simp only [dt4, sub_mul, sum_sub_distrib]
  have c3 : ∀ (c : ℝ) (X : T4 ι), dt4 J (fun p q r s => c * X p q r s) D = c * dt4 J X D := fun c X => by simp only [dt4, mul_sum, mul_assoc]
  have d1 : ∀ X Y : T2 ι, dot J (fun p q => X p q + Y p q) g = dot J X g + dot J Y g := fun X Y => by simp only [dot, add_mul, sum_add_distrib]
  have d2 : ∀ X Y : T2 ι, dot J (fun p q => X p q - Y p q) g = dot J X g - dot J Y g := fun X Y => by simp only [dot, sub_mul, sum_sub_distrib]
  have d3 : ∀ (c : ℝ) (X : T2 ι), dot J (fun p q => c * X p q) g = c * dot J X g := fun c X => by simp only [dot, mul_sum, mul_assoc]
  simp only [sub_mul, c1, c2, c3, d1, d2, d3]
  rw [show dot J (fun p q => de p q) g = _ from a3]
  linarith

end Rdm
end Ni
end
end

-- Module Rep
def Rep.Facts : Prop :=
  (∀ «e» : ℕ, «e» < (2 : ℕ) → (∀ «a» : ℕ, «a» < (Numerics.«nE» «e») → ((Numerics.«sl» «a») < (8 : ℕ)))) ∧
  (∀ «e» : ℕ, «e» < (2 : ℕ) → (∀ «L» : ℕ, «L» < (15 : ℕ) → (∀ «a» : ℕ, «a» < (Numerics.«nE» «e») → (∀ «b» : ℕ, «b» < (Numerics.«nS») → (((Numerics.«td» (Numerics.«sl» … (the rest restates the numerics in Lean)
section
noncomputable section
namespace Ni
open Finset Numerics

/-- Rotation invariant tensors, in reduced form. -/
abbrev R4 := ℕ → ℕ → ℕ → ℕ → ℕ → ℝ
abbrev JE (e : ℕ) := orbs (nE e) sl
def PJ (L : ℕ) (p q r s : Ix) : ℝ := Pj (sl p.1) (sl q.1) (sl r.1) (sl s.1) L p.2 q.2 r.2 s.2
def ex (x : R4) : T4 Ix := fun p q r s => ∑ L ∈ range 15, x L p.1 q.1 r.1 s.1 * PJ L p q r s
def ex2 (x : T2 ℕ) : T2 Ix := fun p q => if sl p.1 = sl q.1 ∧ p.2 = q.2 then x p.1 q.1 else 0
def Rep (e : ℕ) (X : T4 Ix) (x : R4) : Prop := ∀ p ∈ JE e, ∀ q ∈ JE 0, ∀ r ∈ JE 0, ∀ s ∈ JE 0, X p q r s = ex x p q r s
def Rep2 (e : ℕ) (X : T2 Ix) (x : T2 ℕ) : Prop := ∀ p ∈ JE e, ∀ q ∈ JE 0, X p q = ex2 x p q
def crs (x : R4) : R4 := fun K a c b d => ∑ L ∈ range 15, if ok4 L a b c d = 0 then rho (sl a) (sl b) (sl c) (sl d) L K * x L a b c d else 0
def tbl (e : ℕ) (x : R4) (i j : ℕ) : ℝ := if j < pn e (pt i) then x (pt i / 2) (pa (pt i) j) (pb (pt i) j) (ra i) (rb i) else 0
def lku (T : ℕ → ℕ → ℝ) : R4 := fun L a b c d => T (ri L c d) (pc L a b)
structure RG : Prop where
  g : Gau.Facts
  r : Rep.Facts

variable {e : ℕ} {X Y : T4 Ix} {x y : R4} {U V : T2 Ix} {u v : T2 ℕ} {p q r s : Ix}
theorem okk_iff {a b c d L} : okk a b c d L = 0 ↔ td a b L = 0 ∧ td c d L = 0 ∧ (a + b) % 2 = (c + d) % 2 := by unfold okk; /-> ⊢ td a b L + td c d L + (a + b + c + d) % 2 = 0 ↔ td a b L = 0 ∧ td c d L = 0 ∧ (a + b) % 2 = (c + d) % 2 -/ omega
theorem td_comm (a b L) : td a b L = td b a L := by unfold td; /-> ⊢ a - (b + L) + (b - (a + L)) + (L - (a + b)) = b - (a + L) + (a - (b + L)) + (L - (b + a)) -/ omega
theorem PJ_tp (L p q r s) : PJ L p q r s = PJ L r s p q := Pj_tp ..
theorem Rep.self (e x) : Rep e (ex x) x := fun _ _ _ _ _ _ _ _ => rfl
theorem Rep2.self (e x) : Rep2 e (ex2 x) x := fun _ _ _ _ => rfl
theorem Rep.congr (h : Rep e X x) (k : ∀ L < 15, ∀ a < nE e, ∀ b < nS, ∀ c < nS, ∀ d < nS, ok4 L a b c d = 0 → y L a b c d = x L a b c d) : Rep e X y := fun p hp q hq r hr s hs => by
  --> ⊢ X p q r s = ex y p q r s
  rw [h p hp q hq r hr s hs]; refine sum_congr rfl fun L hL => ?_
  --> L : ℕ;  hL : L ∈ range 15  ⊢ x L p.1 q.1 r.1 s.1 * PJ L p q r s = y L p.1 q.1 r.1 s.1 * PJ L p q r s
  by_cases o : okk (sl p.1) (sl q.1) (sl r.1) (sl s.1) L = 0
  --> o : okk (sl p.1) (sl q.1) (sl r.1) (sl s.1) L = 0
  · rw [k L (mem_range.1 hL) _ (mem_orbs.1 hp).1 _ (mem_orbs.1 hq).1 _ (mem_orbs.1 hr).1 _ (mem_orbs.1 hs).1 o]
  --> o : ¬okk (sl p.1) (sl q.1) (sl r.1) (sl s.1) L = 0
  · simp [PJ, Pj, o]
theorem Rep.to (h : Rep e X x) (y : R4) (k : ∀ L a b c d, y L a b c d = x L a b c d := by intros; rfl) : Rep e X y := h.congr fun _ _ _ _ _ _ _ _ _ _ _ => k ..
theorem Rep2.to (h : Rep2 e U u) (v : T2 ℕ) (k : ∀ a b, v a b = u a b := by intros; rfl) : Rep2 e U v := by rwa [show v = u from funext₂ k]
theorem Rep.of (h : Rep e X x) (k : ∀ p ∈ JE e, ∀ q ∈ JE 0, ∀ r ∈ JE 0, ∀ s ∈ JE 0, Y p q r s = X p q r s) : Rep e Y x := fun p hp q hq r hr s hs => (k p hp q hq r hr s hs).trans (h p hp q hq r hr s hs)
theorem Rep.trunc (h : Rep e X x) : Rep e X fun L a b c d => tr (x L a b c d) := by simpa only [tr_eq] using h
theorem Rep.add (h : Rep e X x) (k : Rep e Y y) : Rep e (fun p q r s => X p q r s + Y p q r s) fun L a b c d => x L a b c d + y L a b c d := fun p hp q hq r hr s hs => by
  --> ⊢ (fun p q r s => X p q r s + Y p q r s) p q r s = ex (fun L a b c d => x L a b c d + y L a b c d) p q r s
  simp only [h p hp q hq r hr s hs, k p hp q hq r hr s hs, ex, add_mul, sum_add_distrib]
theorem Rep.sub (h : Rep e X x) (k : Rep e Y y) : Rep e (fun p q r s => X p q r s - Y p q r s) fun L a b c d => x L a b c d - y L a b c d := fun p hp q hq r hr s hs => by
  --> ⊢ (fun p q r s => X p q r s - Y p q r s) p q r s = ex (fun L a b c d => x L a b c d - y L a b c d) p q r s
  simp only [h p hp q hq r hr s hs, k p hp q hq r hr s hs, ex, sub_mul, sum_sub_distrib]
theorem Rep.smul (h : Rep e X x) (w : ℝ) : Rep e (fun p q r s => w * X p q r s) fun L a b c d => w * x L a b c d := fun p hp q hq r hr s hs => by
  --> ⊢ (fun p q r s => w * X p q r s) p q r s = ex (fun L a b c d => w * x L a b c d) p q r s
  simp only [h p hp q hq r hr s hs, ex, mul_sum, mul_assoc]
theorem Rep.ite (h : Rep e X x) (P : ℕ → ℕ → ℕ → ℕ → Prop) [∀ a b c d, Decidable (P a b c d)] : Rep e (fun p q r s => if P p.1 q.1 r.1 s.1 then X p q r s else 0) fun L a b c d => if P a b c d then x L a b c d else 0 := fun p hp q hq r hr s hs => by
  --> ⊢ (fun p q r s => if P p.1 q.1 r.1 s.1 then X p q r s else 0) p q r s = ex (fun L a b c d => if P a b c d then x L a b c d else 0) p q r s
  simp only [h p hp q hq r hr s hs, ex]; /-> ⊢ (if P p.1 q.1 r.1 s.1 then ∑ L ∈ range 15, x L p.1 q.1 r.1 s.1 * PJ L p q r s else 0) = ∑ x_1 ∈ range 15, (if P p.1 q.1 r.1 s.1 then x x_1 p.1 q.1 r.1 s.1 else 0) * PJ x_1 p q r s -/ split_ifs <;> simp
theorem Rep2.add (h : Rep2 e U u) (k : Rep2 e V v) : Rep2 e (fun p q => U p q + V p q) fun a b => u a b + v a b := fun p hp q hq => by
  --> ⊢ (fun p q => U p q + V p q) p q = ex2 (fun a b => u a b + v a b) p q
  simp only [h p hp q hq, k p hp q hq, ex2]; /-> ⊢ ((if sl p.1 = sl q.1 ∧ p.2 = q.2 then u p.1 q.1 else 0) + if sl p.1 = sl q.1 ∧ p.2 = q.2 then v p.1 q.1 else 0) = if sl p.1 = sl q.1 ∧ p.2 = q.2 then u p.1 q.1 + v p.1 q.1 else 0 -/ split_ifs <;> simp
theorem Rep2.sub (h : Rep2 e U u) (k : Rep2 e V v) : Rep2 e (fun p q => U p q - V p q) fun a b => u a b - v a b := fun p hp q hq => by
  --> ⊢ (fun p q => U p q - V p q) p q = ex2 (fun a b => u a b - v a b) p q
  simp only [h p hp q hq, k p hp q hq, ex2]; /-> ⊢ ((if sl p.1 = sl q.1 ∧ p.2 = q.2 then u p.1 q.1 else 0) - if sl p.1 = sl q.1 ∧ p.2 = q.2 then v p.1 q.1 else 0) = if sl p.1 = sl q.1 ∧ p.2 = q.2 then u p.1 q.1 - v p.1 q.1 else 0 -/ split_ifs <;> simp
theorem Rep2.smul (h : Rep2 e U u) (w : ℝ) : Rep2 e (fun p q => w * U p q) fun a b => w * u a b := fun p hp q hq => by
  --> ⊢ (fun p q => w * U p q) p q = ex2 (fun a b => w * u a b) p q
  simp only [h p hp q hq, ex2]; /-> ⊢ (w * if sl p.1 = sl q.1 ∧ p.2 = q.2 then u p.1 q.1 else 0) = if sl p.1 = sl q.1 ∧ p.2 = q.2 then w * u p.1 q.1 else 0 -/ split_ifs <;> simp
theorem Rep2.diag (w : ℕ → ℝ) : Rep2 e (fun p q => w p.1 * de p q) fun a b => if a = b then w a else 0 := fun p _ q _ => by
  --> ⊢ (fun p q => w p.1 * de p q) p q = ex2 (fun a b => if a = b then w a else 0) p q
  simp only [ex2, de, Prod.ext_iff]; /-> ⊢ (w p.1 * if p.1 = q.1 ∧ p.2 = q.2 then 1 else 0) = if sl p.1 = sl q.1 ∧ p.2 = q.2 then if p.1 = q.1 then w p.1 else 0 else 0 -/ split_ifs <;> simp_all
theorem Rep.tp (h : Rep 0 X x) : Rep 0 (fun p q r s => X r s p q) fun L a b c d => x L c d a b := fun p hp q hq r hr s hs => by
  --> ⊢ (fun p q r s => X r s p q) p q r s = ex (fun L a b c d => x L c d a b) p q r s
  simp only [h r hr s hs p hp q hq, ex, PJ_tp _ p q]
theorem Rep.pick (h : Rep e X x) (k : Rep e X y) (P : ℕ → ℕ → ℕ → ℕ → Prop) [∀ a b c d, Decidable (P a b c d)] : Rep e X fun L a b c d => if P a b c d then x L a b c d else y L a b c d := fun p hp q hq r hr s hs => by
  --> ⊢ X p q r s = ex (fun L a b c d => if P a b c d then x L a b c d else y L a b c d) p q r s
  simp only [ex]; split_ifs
  --> h✝ : P p.1 q.1 r.1 s.1  ⊢ X p q r s = ∑ x_1 ∈ range 15, x x_1 p.1 q.1 r.1 s.1 * PJ x_1 p q r s
  exacts [h p hp q hq r hr s hs, k p hp q hq r hr s hs]
theorem m2 (hp : p ∈ JE e) : p.2 < 2 * sl p.1 + 1 := (mem_orbs.1 hp).2
theorem sum_ex2 (hp : p ∈ JE 0) (F : Ix → ℝ) : ∑ w ∈ JE e, ex2 u w p * F w = ∑ a ∈ range (nE e), if sl a = sl p.1 then u a p.1 * F (a, p.2) else 0 := by
  rw [sum_orbs]; refine sum_congr rfl fun a _ => ?_
  --> a : ℕ;  x✝ : a ∈ range (nE e)
  --> ⊢ ∑ i ∈ range (2 * sl a + 1), ex2 u (a, i) p * F (a, i) = if sl a = sl p.1 then u a p.1 * F (a, p.2) else 0
  have := mem_range.2 (m2 hp)
  --> this : p.2 ∈ range (2 * sl p.1 + 1)
  by_cases h : sl a = sl p.1
  --> h : sl a = sl p.1
  · simp only [ex2, h, true_and, ite_mul, zero_mul, sum_ite_eq', this, if_true]
  --> h : ¬sl a = sl p.1
  · simp [ex2, h]
theorem Rep2.mul (h : Rep2 e U u) (k : Rep2 e V v) : Rep2 0 (mul2 (JE e) U V) fun a b => ∑ s ∈ range (nE e), if sl s = sl a then u s a * v s b else 0 := fun p hp q hq => by
  --> ⊢ mul2 (JE e) U V p q = ex2 (fun a b => ∑ s ∈ range (nE e), if sl s = sl a then u s a * v s b else 0) p q
  rw [mul2, sum_congr rfl fun w hw => by rw [h w hw p hp, k w hw q hq], sum_ex2 hp]; unfold ex2
  --> ⊢ (∑ a ∈ range (nE e), if sl a = sl p.1 then u a p.1 * if sl (a, p.2).1 = sl q.1 ∧ (a, p.2).2 = q.2 then v (a, p.2).1 q.1 else 0 else 0) = if sl p.1 = sl q.1 ∧ p.2 = q.2 then … p.1 q.1 else 0
  split_ifs with o
  --> o : sl p.1 = sl q.1 ∧ p.2 = q.2
  --> ⊢ (∑ a ∈ range (nE e), if sl a = sl p.1 then u a p.1 * if sl (a, p.2).1 = sl q.1 ∧ (a, p.2).2 = q.2 then v (a, p.2).1 q.1 else 0 else 0) = (fun a b => ∑ s ∈ range (nE e), if sl s = sl a then u s a * v s b else 0) p.1 q.1
  · refine sum_congr rfl fun a _ => ?_; /-> a : ℕ;  x✝ : a ∈ range (nE e)  ⊢ (if sl a = sl p.1 then … else 0) = if sl a = sl p.1 then u a p.1 * v a q.1 else 0 -/ split_ifs <;> simp_all
  --> o : ¬(sl p.1 = sl q.1 ∧ p.2 = q.2)
  --> ⊢ (∑ a ∈ range (nE e), if sl a = sl p.1 then u a p.1 * if sl (a, p.2).1 = sl q.1 ∧ (a, p.2).2 = q.2 then v (a, p.2).1 q.1 else 0 else 0) = 0
  · refine sum_eq_zero fun a _ => ?_; /-> a : ℕ;  x✝ : a ∈ range (nE e)  ⊢ (if sl a = sl p.1 then … else 0) = 0 -/ split_ifs <;> simp_all
theorem Rep2.mul4 (h : Rep2 e U u) (k : Rep e X x) : Rep 0 (mul24 (JE e) U X) fun L a b c d => ∑ s ∈ range (nE e), if sl s = sl a then u s a * x L s b c d else 0 := fun p hp q hq r hr s hs => by
  --> ⊢ mul24 (JE e) U X p q r s = ex (fun L a b c d => ∑ s ∈ range (nE e), if sl s = sl a then u s a * x L s b c d else 0) p q r s
  rw [mul24, sum_congr rfl fun w hw => by rw [h w hw p hp, k w hw q hq r hr s hs], sum_ex2 hp]; simp only [ex, sum_mul]
  --> ⊢ (∑ x_1 ∈ range (nE e), if sl x_1 = sl p.1 then u x_1 p.1 * ∑ x_2 ∈ range 15, x x_2 x_1 q.1 r.1 s.1 * PJ x_2 (x_1, p.2) q r s else 0) = ∑ x_1 ∈ range 15, ∑ i ∈ range (nE e), (if sl i = sl p.1 then u i p.1 * x x_1 i q.1 r.1 s.1 else 0) * PJ x_1 p q r s
  rw [sum_comm]; refine sum_congr rfl fun a _ => ?_
  --> a : ℕ;  x✝ : a ∈ range (nE e)
  --> ⊢ (if sl a = sl p.1 then u a p.1 * ∑ x_1 ∈ range 15, x x_1 a q.1 r.1 s.1 * PJ x_1 (a, p.2) q r s else 0) = ∑ x_1 ∈ range 15, (if sl a = sl p.1 then u a p.1 * x x_1 a q.1 r.1 s.1 else 0) * PJ x_1 p q r s
  split_ifs with o <;> simp [PJ, o, mul_sum, mul_assoc]
theorem Rep2.trace (h : Rep2 0 U u) : tr0 (JE 0) U = ∑ a ∈ range nS, (2 * (sl a : ℝ) + 1) * u a a := by
  rw [tr0, sum_congr rfl fun p hp => h p hp p hp, sum_orbs]; /-> ⊢ ∑ s ∈ range (nE 0), ∑ i ∈ range (2 * sl s + 1), ex2 u (s, i) (s, i) = … -/ simp [ex2, nE]
def cU (t M : ℕ) (p q : Ix) : ℝ := if td (sl p.1) (sl q.1) (t / 2) = 0 ∧ ti (t / 2) p.1 q.1 = t then cg (sl p.1) p.2 (sl q.1) q.2 (t / 2) M else 0
theorem ex_eq (x p q r s) : ex x p q r s = ∑ t ∈ range 30, ∑ M ∈ range (2 * (t / 2) + 1), cU t M p q * x (t / 2) p.1 q.1 r.1 s.1 * cU t M r s := by
  have S (F : ℕ → ℝ) (n) : ∑ t ∈ range (2 * n), F t = ∑ L ∈ range n, (F (2 * L) + F (2 * L + 1)) := by
    induction n with
    --> ⊢ ∑ t ∈ range (2 * 0), F t = ∑ L ∈ range 0, (F (2 * L) + F (2 * L + 1))
    | zero => rfl
    --> i : ∑ t ∈ range (2 * n), F t = ∑ L ∈ range n, (F (2 * L) + F (2 * L + 1))
    --> ⊢ ∑ t ∈ range (2 * (n + 1)), F t = ∑ L ∈ range (n + 1), (F (2 * L) + F (2 * L + 1))
    | succ n i => rw [Nat.mul_succ, sum_range_succ, sum_range_succ, i, sum_range_succ, add_assoc]
  rw [S _ 15]; refine sum_congr rfl fun L _ => ?_
  --> L : ℕ;  x✝ : L ∈ range 15
  --> ⊢ x L p.1 q.1 r.1 s.1 * PJ L p q r s = ∑ M ∈ range (2 * (2 * L / 2) + 1), cU (2 * L) M p q * x (2 * L / 2) p.1 q.1 r.1 s.1 * cU (2 * L) M r s + ∑ M ∈ range (2 * ((2 * L + 1) / 2) + 1), cU (2 * L + 1) M p q * x ((2 * L + 1) / 2) p.1 q.1 r.1 s.1 * cU (2 * L + 1) M r s
  simp only [cU, show 2 * L / 2 = L by omega, show (2 * L + 1) / 2 = L by omega, PJ, Pj, okk_iff, ti]
  by_cases a : td (sl p.1) (sl q.1) L = 0; swap; /-> a : ¬td (sl p.1) (sl q.1) L = 0  ⊢ (long) -/ simp [a]
  --> a : td (sl p.1) (sl q.1) L = 0  ⊢ (long)
  by_cases b : td (sl r.1) (sl s.1) L = 0; swap; /-> b : ¬td (sl r.1) (sl s.1) L = 0  ⊢ (long) -/ simp [b]
  --> b : td (sl r.1) (sl s.1) L = 0  ⊢ (long)
  rcases Nat.mod_two_eq_zero_or_one (sl p.1 + sl q.1) with c | c <;> rcases Nat.mod_two_eq_zero_or_one (sl r.1 + sl s.1) with d | d <;>
    simp [a, b, c, d, mul_sum] <;> sumperm

variable (G : RG)
include G
theorem RG.l8 (hp : p ∈ JE e) (he : e < 2 := by omega) : sl p.1 < 8 := G.r.1 e he _ (mem_orbs.1 hp).1
theorem Rep.sw (h : Rep e X x) : Rep e (fun p q r s => X p q s r) fun L a b c d => sg (sl c + sl d + L) * x L a b d c := fun p hp q hq r hr s hs => by
  --> ⊢ (fun p q r s => X p q s r) p q r s = ex (fun L a b c d => sg (sl c + sl d + L) * x L a b d c) p q r s
  simp only [h p hp q hq s hs r hr]; refine sum_congr rfl fun L hL => ?_
  --> L : ℕ;  hL : L ∈ range 15  ⊢ x L p.1 q.1 s.1 r.1 * PJ L p q s r = … L p.1 q.1 r.1 s.1 * PJ L p q r s
  unfold PJ; rw [Pj_sw G.g (G.l8 hr) (G.l8 hs) (mem_range.1 hL) (m2 hr) (m2 hs)]; /-> ⊢ x L p.1 q.1 s.1 r.1 * (sg (sl r.1 + sl s.1 + L) * Pj (sl p.1) (sl q.1) (sl r.1) (sl s.1) L p.2 q.2 r.2 s.2) = … * Pj (sl p.1) (sl q.1) (sl r.1) (sl s.1) L p.2 q.2 r.2 s.2 -/ ring
theorem Rep.xc (h : Rep 0 X x) : Rep 0 (fun p q r s => X q p s r) fun L a b c d => x L b a d c := by
  refine (((h.sw G).tp.sw G).tp).congr fun L _ a _ b _ c _ d _ o => ?_
  --> L : ℕ;  x✝⁴ : L < 15;  a : ℕ;  x✝³ : a < nE 0;  b : ℕ;  x✝² : b < nS;  c : ℕ;  x✝¹ : c < nS;  d : ℕ
  --> x✝ : d < nS;  o : ok4 L a b c d = 0
  --> ⊢ x L b a d c = sg (sl a + sl b + L) * (sg (sl c + sl d + L) * x L b a d c)
  rw [← mul_assoc, sg, sg, ← pow_add, Even.neg_one_pow, one_mul]
  --> ⊢ Even (sl a + sl b + L + (sl c + sl d + L))
  have := (okk_iff.1 o).2.2; rw [Nat.even_iff]; /-> this : (sl a + sl b) % 2 = (sl c + sl d) % 2  ⊢ (sl a + sl b + L + (sl c + sl d + L)) % 2 = 0 -/ omega
theorem Rep.cr (h : Rep e X x) (he : e < 2 := by omega) : Rep e (fun p q r s => X p r q s) (crs x) := fun p hp q hq r hr s hs => by
  --> ⊢ (fun p q r s => X p r q s) p q r s = ex (crs x) p q r s
  simp only [h p hp r hr q hq s hs, ex, crs, sum_mul]; rw [sum_comm]; refine sum_congr rfl fun L hL => ?_
  --> L : ℕ;  hL : L ∈ range 15
  --> ⊢ x L p.1 r.1 q.1 s.1 * PJ L p r q s = ∑ x_1 ∈ range 15, (if ok4 L p.1 r.1 q.1 s.1 = 0 then rho (sl p.1) (sl r.1) (sl q.1) (sl s.1) L x_1 * x L p.1 r.1 q.1 s.1 else 0) * PJ x_1 p q r s
  unfold PJ; rw [Pj_cr G.g (G.l8 hp) (G.l8 hr) (G.l8 hq) (G.l8 hs) (mem_range.1 hL) (m2 hp) (m2 hr) (m2 hq) (m2 hs), mul_sum]
  --> ⊢ ∑ i ∈ range 15, x L p.1 r.1 q.1 s.1 * ((if okk (sl p.1) (sl r.1) (sl q.1) (sl s.1) L = 0 then rho (sl p.1) (sl r.1) (sl q.1) (sl s.1) L i else 0) * Pj (sl p.1) (sl q.1) (sl r.1) (sl s.1) i p.2 q.2 r.2 s.2) = ∑ x_1 ∈ range 15, … * Pj (sl p.1) (sl q.1) (sl r.1) (sl s.1) x_1 p.2 q.2 r.2 s.2
  refine sum_congr rfl fun K _ => ?_
  --> K : ℕ;  x✝ : K ∈ range 15
  --> ⊢ x L p.1 r.1 q.1 s.1 * ((if … then rho (sl p.1) (sl r.1) (sl q.1) (sl s.1) L K else 0) * Pj (sl p.1) (sl q.1) (sl r.1) (sl s.1) K p.2 q.2 r.2 s.2) = (if ok4 L p.1 r.1 q.1 s.1 = 0 then rho (sl p.1) (sl r.1) (sl q.1) (sl s.1) L K * x L p.1 r.1 q.1 s.1 else 0) * Pj (sl p.1) (sl q.1) (sl r.1) (sl s.1) K p.2 q.2 r.2 s.2
  unfold ok4; /-> ⊢ … = (if okk (sl p.1) (sl r.1) (sl q.1) (sl s.1) L = 0 then … else 0) * … -/ split_ifs <;> ring
theorem RG.look {L a b c d} (he : e < 2) (hL : L < 15) (ha : a < nE e) (hb : b < nS) (hc : c < nS) (hd : d < nS) (o : ok4 L a b c d = 0) : tbl e x (ri L c d) (pc L a b) = x L a b c d := by
  obtain ⟨o1, o2, o3⟩ := okk_iff.1 o
  --> o1 : td (sl a) (sl b) L = 0;  o2 : td (sl c) (sl d) L = 0;  o3 : (sl a + sl b) % 2 = (sl c + sl d) % 2
  have t : ti L a b = ti L c d := by simp only [ti, o3]
  obtain ⟨a1, a2, a3, -⟩ := (G.r.2.1 e he L hL a ha b hb).resolve_left (by omega)
  --> a1 : pc L a b < pn e (ti L a b);  a2 : pa (ti L a b) (pc L a b) = a
  --> a3 : pb (ti L a b) (pc L a b) = b
  obtain ⟨-, b2, b3, b4⟩ := (G.r.2.1 0 (by omega) L hL c hc d hd).resolve_left (by omega)
  --> b2 : pa (ti L c d) (pc L c d) = c;  b3 : pb (ti L c d) (pc L c d) = d
  --> b4 : 0 ≠ 0 ∨ pt (ri L c d) = ti L c d
  rw [t] at a1 a2 a3
  --> a1 : pc L a b < pn e (ti L c d);  a2 : pa (ti L c d) (pc L a b) = a
  --> a3 : pb (ti L c d) (pc L a b) = b
  simp only [tbl, ra, rb, b4.resolve_left (by omega), a1, a2, a3, if_true]
  --> ⊢ x (ti L c d / 2) a b (pa (ti L c d) (ri L c d - po (ti L c d))) (pb (ti L c d) (ri L c d - po (ti L c d))) = x L a b c d
  simp only [ri, Nat.add_sub_cancel_left, b2, b3]
  --> ⊢ x (ti L c d / 2) a b c d = x L a b c d
  congr 1; unfold ti; /-> ⊢ (2 * L + (sl c + sl d) % 2) / 2 = L -/ omega
theorem Rep.tab (h : Rep e X x) (T : ℕ → ℕ → ℝ) (k : ∀ i j, T i j = tbl e x i j := by intros; rfl) (he : e < 2 := by omega) : Rep e X (lku T) :=
  h.congr fun L hL a ha b hb c hc d hd o => (k ..).trans (G.look he hL ha hb hc hd o)
theorem Rep.tab1 (h : Rep 0 X x) (S : ∀ p ∈ JE 0, ∀ q ∈ JE 0, ∀ r ∈ JE 0, ∀ s ∈ JE 0, X p q r s = X r s p q) (T : ℕ → ℕ → ℝ)
    (k : ∀ i j, T i j = tbl 0 (fun L a b c d => if a ≤ c then x L a b c d else 0) i j := by intros; rfl) :
    Rep 0 X fun L a b c d => if a ≤ c then T (ri L c d) (pc L a b) else T (ri L a b) (pc L c d) := by
  refine (h.pick (h.tp.of S) fun a _ c _ => a ≤ c).congr fun L hL a ha b hb c hc d hd o => ?_
  --> L : ℕ;  hL : L < 15;  a : ℕ;  ha : a < nE 0;  b : ℕ;  hb : b < nS;  c : ℕ;  hc : c < nS;  d : ℕ
  --> hd : d < nS;  o : ok4 L a b c d = 0
  --> ⊢ (if a ≤ c then T (ri L c d) (pc L a b) else T (ri L a b) (pc L c d)) = if a ≤ c then x L a b c d else x L c d a b
  have o' : ok4 L c d a b = 0 := by have := okk_iff.1 o; /-> this : td (sl a) (sl b) L = 0 ∧ td (sl c) (sl d) L = 0 ∧ (sl a + sl b) % 2 = (sl c + sl d) % 2 -/ exact okk_iff.2 (by omega)
  rw [k, k, G.look (by omega) hL ha hb hc hd o, G.look (e := 0) (by omega) hL hc hd ha hb o']; /-> ⊢ (if a ≤ c then if a ≤ c then x L a b c d else 0 else if c ≤ a then x L c d a b else 0) = … -/ split_ifs <;> first | rfl | omega
theorem Rep.tab2 (h : Rep 0 X x) (S : ∀ p ∈ JE 0, ∀ q ∈ JE 0, ∀ r ∈ JE 0, ∀ s ∈ JE 0, X p q r s = X q p s r) (T : ℕ → ℕ → ℝ)
    (k : ∀ i j, T i j = tbl 0 (fun L a b c d => if a ≤ b then x L a b c d else 0) i j := by intros; rfl) :
    Rep 0 X fun L a b c d => if a ≤ b then T (ri L c d) (pc L a b) else T (ri L d c) (pc L b a) := by
  refine (h.pick ((h.xc G).of S) fun a b _ _ => a ≤ b).congr fun L hL a ha b hb c hc d hd o => ?_
  --> L : ℕ;  hL : L < 15;  a : ℕ;  ha : a < nE 0;  b : ℕ;  hb : b < nS;  c : ℕ;  hc : c < nS;  d : ℕ
  --> hd : d < nS;  o : ok4 L a b c d = 0
  --> ⊢ (if a ≤ b then T (ri L c d) (pc L a b) else T (ri L d c) (pc L b a)) = if a ≤ b then x L a b c d else x L b a d c
  have o' : ok4 L b a d c = 0 := by have := okk_iff.1 o; exact okk_iff.2 (by rw [td_comm, td_comm (sl d)]; /-> this : td (sl a) (sl b) L = 0 ∧ td (sl c) (sl d) L = 0 ∧ (sl a + sl b) % 2 = (sl c + sl d) % 2  ⊢ td (sl a) (sl b) L = 0 ∧ td (sl c) (sl d) L = 0 ∧ (sl b + sl a) % 2 = (sl d + sl c) % 2 -/ omega)
  rw [k, k, G.look (by omega) hL ha hb hc hd o, G.look (e := 0) (by omega) hL hb ha hd hc o']; /-> ⊢ (if a ≤ b then if a ≤ b then x L a b c d else 0 else if b ≤ a then x L b a d c else 0) = … -/ split_ifs <;> first | rfl | omega
theorem RG.pairs {t : ℕ} (he : e < 2) (ht : t < 30) (F : ℕ → ℕ → ℝ) :
    ∑ a ∈ range (nE e), ∑ b ∈ range (nE 0), (if td (sl a) (sl b) (t / 2) = 0 ∧ ti (t / 2) a b = t then F a b else 0) = ∑ j ∈ range (pn e t), F (pa t j) (pb t j) := by
  rw [← sum_product', ← sum_filter]
  --> ⊢ ∑ a ∈ range (nE e) ×ˢ range (nE 0) with td (sl a.1) (sl a.2) (t / 2) = 0 ∧ ti (t / 2) a.1 a.2 = t, F a.1 a.2 = …
  have A (z : ℕ × ℕ) (h : z ∈ (range (nE e) ×ˢ range (nE 0)).filter fun z => td (sl z.1) (sl z.2) (t / 2) = 0 ∧ ti (t / 2) z.1 z.2 = t) :
      pc (t / 2) z.1 z.2 < pn e t ∧ pa t (pc (t / 2) z.1 z.2) = z.1 ∧ pb t (pc (t / 2) z.1 z.2) = z.2 := by
    simp only [mem_filter, mem_product, mem_range] at h
    --> h : (z.1 < nE e ∧ z.2 < nE 0) ∧ td (sl z.1) (sl z.2) (t / 2) = 0 ∧ ti (t / 2) z.1 z.2 = t
    have := (G.r.2.1 e he (t / 2) (by omega) _ h.1.1 _ h.1.2).resolve_left (by omega)
    --> this : pc (t / 2) z.1 z.2 < pn e (ti (t / 2) z.1 z.2) ∧ pa (ti (t / 2) z.1 z.2) (pc (t / 2) z.1 z.2) = z.1 ∧ pb (ti (t / 2) z.1 z.2) (pc (t / 2) z.1 z.2) = z.2 ∧ (e ≠ 0 ∨ pt (ri (t / 2) z.1 z.2) = ti (t / 2) z.1 z.2)
    rw [h.2.2] at this; /-> this : pc (t / 2) z.1 z.2 < pn e t ∧ pa t (pc (t / 2) z.1 z.2) = z.1 ∧ pb t (pc (t / 2) z.1 z.2) = z.2 ∧ (e ≠ 0 ∨ pt (ri (t / 2) z.1 z.2) = t) -/ tauto
  refine sum_nbij' (fun z => pc (t / 2) z.1 z.2) (fun j => (pa t j, pb t j)) (fun z h => mem_range.2 (A z h).1) (fun j h => ?_) (fun z h => ?_) (fun j h => ?_) fun z h => ?_
  --> j : ℕ;  h : j ∈ range (pn e t)  ⊢ (pa t j, pb t j) ∈ {a ∈ range (nE e) ×ˢ range (nE 0) | …}
  · have := G.r.2.2.1 e he t ht j (mem_range.1 h)
    --> this : pa t j < nE e ∧ pb t j < nS ∧ td (sl (pa t j)) (sl (pb t j)) (t / 2) = 0 ∧ ti (t / 2) (pa t j) (pb t j) = t ∧ pc (t / 2) (pa t j) (pb t j) = j
    simp only [mem_filter, mem_product, mem_range]; /-> ⊢ (pa t j < nE e ∧ pb t j < nE 0) ∧ td (sl (pa t j)) (sl (pb t j)) (t / 2) = 0 ∧ ti (t / 2) (pa t j) (pb t j) = t -/ exact ⟨⟨this.1, this.2.1⟩, this.2.2.1, this.2.2.2.1⟩
  --> z : ℕ × ℕ
  --> h : z ∈ {a ∈ range (nE e) ×ˢ range (nE 0) | td (sl a.1) (sl a.2) (t / 2) = 0 ∧ ti (t / 2) a.1 a.2 = t}
  --> ⊢ (pa t (pc (t / 2) z.1 z.2), pb t (pc (t / 2) z.1 z.2)) = z
  · exact Prod.ext (A z h).2.1 (A z h).2.2
  --> j : ℕ;  h : j ∈ range (pn e t)  ⊢ pc (t / 2) (pa t j, pb t j).1 (pa t j, pb t j).2 = j
  · exact (G.r.2.2.1 e he t ht j (mem_range.1 h)).2.2.2.2
  --> z : ℕ × ℕ
  --> h : z ∈ {a ∈ range (nE e) ×ˢ range (nE 0) | td (sl a.1) (sl a.2) (t / 2) = 0 ∧ ti (t / 2) a.1 a.2 = t}
  --> ⊢ F z.1 z.2 = F (pa t (pc (t / 2) z.1 z.2)) (pb t (pc (t / 2) z.1 z.2))
  · simp only [(A z h).2]
theorem RG.Pj_mul {a b : ℕ} (ha : a < 8) (hb : b < 8) (c d c' d' L K k l m n) : ∑ i ∈ range (2 * a + 1), ∑ j ∈ range (2 * b + 1), Pj a b c d L i j k l * Pj a b c' d' K i j m n =
    if L = K then (if okk a b c' d' L = 0 then Pj c d c' d' L k l m n else 0) else 0 := by
  by_cases o : okk a b c d L = 0 ∧ okk a b c' d' K = 0
  --> o : okk a b c d L = 0 ∧ okk a b c' d' K = 0
  · have o1 := okk_iff.1 o.1; have o2 := okk_iff.1 o.2
    --> o1 : td a b L = 0 ∧ td c d L = 0 ∧ (a + b) % 2 = (c + d) % 2
    --> o2 : td a b K = 0 ∧ td c' d' K = 0 ∧ (a + b) % 2 = (c' + d') % 2
    trans ∑ M ∈ range (2 * L + 1), ∑ N ∈ range (2 * K + 1), (∑ i ∈ range (2 * a + 1), ∑ j ∈ range (2 * b + 1), cg a i b j L M * cg a i b j K N) * (cg c k d l L M * cg c' m d' n K N)
    --> ⊢ … = ∑ M ∈ range (2 * L + 1), ∑ N ∈ range (2 * K + 1), (∑ i ∈ range (2 * a + 1), ∑ j ∈ range (2 * b + 1), cg a i b j L M * cg a i b j K N) * (cg c k d l L M * cg c' m d' n K N)
    · simp only [Pj, o, if_true, sum_mul, mul_sum]; /-> ⊢ ∑ x ∈ range (2 * a + 1), ∑ x_1 ∈ range (2 * b + 1), ∑ x_2 ∈ range (2 * K + 1), ∑ i ∈ range (2 * L + 1), cg a x b x_1 L i * cg c k d l L i * (cg a x b x_1 K x_2 * cg c' m d' n K x_2) = ∑ x ∈ range (2 * L + 1), ∑ x_1 ∈ range (2 * K + 1), ∑ x_2 ∈ range (2 * a + 1), ∑ i ∈ range (2 * b + 1), cg a x_2 b i L x * cg a x_2 b i K x_1 * (cg c k d l L x * cg c' m d' n K x_1) -/ sumperm
    --> ⊢ ∑ M ∈ range (2 * L + 1), ∑ N ∈ range (2 * K + 1), (∑ i ∈ range (2 * a + 1), ∑ j ∈ range (2 * b + 1), cg a i b j L M * cg a i b j K N) * (cg c k d l L M * cg c' m d' n K N) = …
    rw [sum_congr rfl fun M hM => sum_congr rfl fun N hN => by rw [cg_orth G.g ha hb o1.1 o2.1 (mem_range.1 hM) (mem_range.1 hN)]]
    --> ⊢ ∑ M ∈ range (2 * L + 1), ∑ N ∈ range (2 * K + 1), (if L = K ∧ M = N then 1 else 0) * (cg c k d l L M * cg c' m d' n K N) = …
    by_cases h : L = K
    --> h : L = K
    · subst h; rw [if_pos rfl, if_pos o.2, Pj, if_pos (okk_iff.2 (by omega))]
      --> o : okk a b c d L = 0 ∧ okk a b c' d' L = 0
      --> o2 : td a b L = 0 ∧ td c' d' L = 0 ∧ (a + b) % 2 = (c' + d') % 2
      --> ⊢ ∑ M ∈ range (2 * L + 1), ∑ N ∈ range (2 * L + 1), (if L = L ∧ M = N then 1 else 0) * (cg c k d l L M * cg c' m d' n L N) = ∑ M ∈ range (2 * L + 1), cg c k d l L M * cg c' m d' n L M
      exact sum_congr rfl fun M hM => by simp only [true_and, ite_mul, one_mul, zero_mul, sum_ite_eq, hM, if_true]
    --> h : ¬L = K
    · simp [h]
  --> o : ¬(okk a b c d L = 0 ∧ okk a b c' d' K = 0)
  · trans 0
    --> ⊢ ∑ i ∈ range (2 * a + 1), ∑ j ∈ range (2 * b + 1), Pj a b c d L i j k l * Pj a b c' d' K i j m n = 0
    · rcases not_and_or.1 o with h | h <;> simp [Pj, h]
    --> ⊢ 0 = if L = K then if okk a b c' d' L = 0 then Pj c d c' d' L k l m n else 0 else 0
    unfold Pj; split_ifs with h1 h2 h3 <;> try rfl
    --> h1 : L = K;  h2 : okk a b c' d' L = 0;  h3 : okk c d c' d' L = 0
    --> ⊢ 0 = ∑ M ∈ range (2 * L + 1), cg c k d l L M * cg c' m d' n L M
    subst h1; simp only [okk_iff] at o h2 h3; /-> o : ¬((td a b L = 0 ∧ td c d L = 0 ∧ (a + b) % 2 = (c + d) % 2) ∧ td a b L = 0 ∧ td c' d' L = 0 ∧ (a + b) % 2 = (c' + d') % 2);  h2 : td a b L = 0 ∧ td c' d' L = 0 ∧ (a + b) % 2 = (c' + d') % 2;  h3 : td c d L = 0 ∧ td c' d' L = 0 ∧ (c + d) % 2 = (c' + d') % 2 -/ omega
theorem Rep.mul {S T : ℕ → ℕ → ℝ} (h : Rep e X (lku S)) (k : Rep e Y (lku T)) (he : e < 2 := by omega) :
    Rep 0 (Ni.mul4 (JE e) (JE 0) X Y) fun L a b c d => ∑ j ∈ range (pn e (ti L c d)), S (ri L a b) j * T (ri L c d) j := fun p hp q hq r hr s hs => by
  --> ⊢ mul4 (JE e) (JE 0) X Y p q r s = ex (fun L a b c d => ∑ j ∈ range (pn e (ti L c d)), S (ri L a b) j * T (ri L c d) j) p q r s
  rw [Ni.mul4, sum_congr rfl fun u hu => sum_congr rfl fun v hv => by rw [h u hu v hv p hp q hq, k u hu v hv r hr s hs]]
  --> ⊢ ∑ u ∈ JE e, ∑ v ∈ JE 0, ex (lku S) u v p q * ex (lku T) u v r s = …
  trans ∑ L ∈ range 15, ∑ a ∈ range (nE e), ∑ b ∈ range (nE 0), ∑ K ∈ range 15, lku S L a b p.1 q.1 * lku T K a b r.1 s.1 *
    ∑ i ∈ range (2 * sl a + 1), ∑ j ∈ range (2 * sl b + 1), PJ L (a, i) (b, j) p q * PJ K (a, i) (b, j) r s
  --> ⊢ … = ∑ L ∈ range 15, ∑ a ∈ range (nE e), ∑ b ∈ range (nE 0), ∑ K ∈ range 15, lku S L a b p.1 q.1 * lku T K a b r.1 s.1 * ∑ i ∈ range (2 * sl a + 1), ∑ j ∈ range (2 * sl b + 1), PJ L (a, i) (b, j) p q * PJ K (a, i) (b, j) r s
  · simp only [sum_orbs, ex, sum_mul, mul_sum]; sumperm
  --> ⊢ ∑ L ∈ range 15, ∑ a ∈ range (nE e), ∑ b ∈ range (nE 0), ∑ K ∈ range 15, lku S L a b p.1 q.1 * lku T K a b r.1 s.1 * ∑ i ∈ range (2 * sl a + 1), ∑ j ∈ range (2 * sl b + 1), PJ L (a, i) (b, j) p q * PJ K (a, i) (b, j) r s = …
  refine sum_congr rfl fun L hL => ?_
  --> L : ℕ;  hL : L ∈ range 15  ⊢ … = … L p.1 q.1 r.1 s.1 * PJ L p q r s
  have t2 : ti L r.1 s.1 / 2 = L := by unfold ti; /-> ⊢ (2 * L + (sl r.1 + sl s.1) % 2) / 2 = L -/ omega
  have t3 : ti L r.1 s.1 < 30 := by have := mem_range.1 hL; unfold ti; /-> this : L < 15  ⊢ 2 * L + (sl r.1 + sl s.1) % 2 < 30 -/ omega
  trans ∑ j ∈ range (pn e (ti L r.1 s.1)), (fun a b => lku S L a b p.1 q.1 * lku T L a b r.1 s.1 * PJ L p q r s) (pa (ti L r.1 s.1) j) (pb (ti L r.1 s.1) j)
  --> ⊢ … = ∑ j ∈ range (pn e (ti L r.1 s.1)), (fun a b => lku S L a b p.1 q.1 * lku T L a b r.1 s.1 * PJ L p q r s) (pa (ti L r.1 s.1) j) (pb (ti L r.1 s.1) j)
  · rw [← G.pairs he t3 fun a b => lku S L a b p.1 q.1 * lku T L a b r.1 s.1 * PJ L p q r s, t2]; refine sum_congr rfl fun a ha => sum_congr rfl fun b hb => ?_
    --> a : ℕ;  ha : a ∈ range (nE e);  b : ℕ;  hb : b ∈ range (nE 0)
    --> ⊢ … = if td (sl a) (sl b) L = 0 ∧ ti L a b = ti L r.1 s.1 then … else 0
    simp only [PJ, G.Pj_mul (G.r.1 e he a (mem_range.1 ha)) (G.r.1 0 (by omega) b (mem_range.1 hb)), mul_ite, mul_zero, sum_ite_eq, hL, if_true]
    --> ⊢ (if okk (sl a) (sl b) (sl r.1) (sl s.1) L = 0 then … * Pj (sl p.1) (sl q.1) (sl r.1) (sl s.1) L p.2 q.2 r.2 s.2 else 0) = if td (sl a) (sl b) L = 0 ∧ ti L a b = ti L r.1 s.1 then lku S L a b p.1 q.1 * lku T L a b r.1 s.1 * Pj (sl p.1) (sl q.1) (sl r.1) (sl s.1) L p.2 q.2 r.2 s.2 else 0
    by_cases o : td (sl r.1) (sl s.1) L = 0
    --> o : td (sl r.1) (sl s.1) L = 0
    · refine if_congr ?_ rfl rfl; rw [okk_iff, ti, ti]; /-> ⊢ td (sl a) (sl b) L = 0 ∧ td (sl r.1) (sl s.1) L = 0 ∧ (sl a + sl b) % 2 = (sl r.1 + sl s.1) % 2 ↔ td (sl a) (sl b) L = 0 ∧ 2 * L + (sl a + sl b) % 2 = 2 * L + (sl r.1 + sl s.1) % 2 -/ omega
    --> o : ¬td (sl r.1) (sl s.1) L = 0
    · simp [Pj, okk_iff, o]
  --> ⊢ ∑ j ∈ range (pn e (ti L r.1 s.1)), (fun a b => lku S L a b p.1 q.1 * lku T L a b r.1 s.1 * PJ L p q r s) (pa (ti L r.1 s.1) j) (pb (ti L r.1 s.1) j) = …
  · rw [sum_mul]; refine sum_congr rfl fun j hj => ?_
    --> j : ℕ;  hj : j ∈ range (pn e (ti L r.1 s.1))
    --> ⊢ … = S (ri L p.1 q.1) j * T (ri L r.1 s.1) j * PJ L p q r s
    have := (G.r.2.2.1 e he _ t3 j (mem_range.1 hj)).2.2.2.2
    --> this : pc (ti L r.1 s.1 / 2) (pa (ti L r.1 s.1) j) (pb (ti L r.1 s.1) j) = j
    rw [t2] at this; /-> this : pc L (pa (ti L r.1 s.1) j) (pb (ti L r.1 s.1) j) = j -/ simp only [lku, this]
theorem Rep.trw (h : Rep 0 X x) (w : ℕ → ℝ) : Rep2 0 (fun p q => ∑ r ∈ JE 0, X p q r r * w r.1) fun a b => ∑ c ∈ range nS, x 0 a b c c * w c * (cz (sl a) / cz (sl c)) := fun p hp q hq => by
  --> ⊢ (fun p q => ∑ r ∈ JE 0, X p q r r * w r.1) p q = ex2 (fun a b => ∑ c ∈ range nS, x 0 a b c c * w c * (cz (sl a) / cz (sl c))) p q
  have key {c} (hc : c < 8) (L) : ∑ j ∈ range (2 * c + 1), Pj (sl p.1) (sl q.1) c c L p.2 q.2 j j = if L = 0 then (if sl p.1 = sl q.1 ∧ p.2 = q.2 then cz (sl p.1) / cz c else 0) else 0 := by
    by_cases o : okk (sl p.1) (sl q.1) c c L = 0
    --> o : okk (sl p.1) (sl q.1) c c L = 0
    · have o1 := okk_iff.1 o
      --> o1 : td (sl p.1) (sl q.1) L = 0 ∧ td c c L = 0 ∧ (sl p.1 + sl q.1) % 2 = (c + c) % 2
      have z M (hM : M ∈ range (2 * L + 1)) : ∑ j ∈ range (2 * c + 1), cg c j c j L M = (if L = 0 ∧ M = 0 then 1 else 0) / cz c := by
        rw [← cg_orth G.g hc hc o1.2.1 (K := 0) (by unfold td; omega) (mem_range.1 hM) (by omega), eq_div_iff (cz_ne G.g hc), sum_mul]
        --> ⊢ ∑ i ∈ range (2 * c + 1), cg c i c i L M * cz c = ∑ i ∈ range (2 * c + 1), ∑ j ∈ range (2 * c + 1), cg c i c j L M * cg c i c j 0 0
        refine sum_congr rfl fun i hi => ?_
        --> i : ℕ;  hi : i ∈ range (2 * c + 1)
        --> ⊢ cg c i c i L M * cz c = ∑ j ∈ range (2 * c + 1), cg c i c j L M * cg c i c j 0 0
        rw [sum_congr rfl fun j hj => by rw [cg_zero G.g hc (mem_range.1 hi) (mem_range.1 hj)]]; /-> ⊢ cg c i c i L M * cz c = ∑ j ∈ range (2 * c + 1), cg c i c j L M * if i = j then cz c else 0 -/ simp only [mul_ite, mul_zero, sum_ite_eq, hi, if_true]
      simp only [Pj, o, if_true]; rw [sum_comm, sum_congr rfl fun M hM => by rw [← mul_sum, z M hM]]
      --> ⊢ ∑ M ∈ range (2 * L + 1), cg (sl p.1) p.2 (sl q.1) q.2 L M * ((if L = 0 ∧ M = 0 then 1 else 0) / cz c) = …
      by_cases l : L = 0
      --> l : L = 0
      · subst l; have E : sl q.1 = sl p.1 := by have := o1.1; unfold td at this; /-> o : okk (sl p.1) (sl q.1) c c 0 = 0;  o1 : td (sl p.1) (sl q.1) 0 = 0 ∧ td c c 0 = 0 ∧ (sl p.1 + sl q.1) % 2 = (c + c) % 2;  z : ∀ M ∈ range (2 * 0 + 1), ∑ j ∈ range (2 * c + 1), cg c j c j 0 M = (if 0 = 0 ∧ M = 0 then 1 else 0) / cz c;  this : sl p.1 - (sl q.1 + 0) + (sl q.1 - (sl p.1 + 0)) + (0 - (sl p.1 + sl q.1)) = 0 -/ omega
        --> o : okk (sl p.1) (sl q.1) c c 0 = 0
        --> o1 : td (sl p.1) (sl q.1) 0 = 0 ∧ td c c 0 = 0 ∧ (sl p.1 + sl q.1) % 2 = (c + c) % 2
        --> z : ∀ M ∈ range (2 * 0 + 1), ∑ j ∈ range (2 * c + 1), cg c j c j 0 M = (if 0 = 0 ∧ M = 0 then 1 else 0) / cz c
        --> ⊢ ∑ M ∈ range (2 * 0 + 1), cg (sl p.1) p.2 (sl q.1) q.2 0 M * ((if 0 = 0 ∧ M = 0 then 1 else 0) / cz c) = if 0 = 0 then … else 0
        simp [E, cg_zero G.g (G.l8 hp) (m2 hp) (E ▸ m2 hq), div_eq_mul_inv]
      --> l : ¬L = 0
      · simp [l]
    --> o : ¬okk (sl p.1) (sl q.1) c c L = 0
    · simp only [Pj, o, if_false, sum_const_zero]; split_ifs <;> try rfl
      --> h✝¹ : L = 0;  h✝ : sl p.1 = sl q.1 ∧ p.2 = q.2  ⊢ 0 = cz (sl p.1) / cz c
      unfold okk td at o; /-> o : ¬sl p.1 - (sl q.1 + L) + (sl q.1 - (sl p.1 + L)) + (L - (sl p.1 + sl q.1)) + (c - (c + L) + (c - (c + L)) + (L - (c + c))) + (sl p.1 + sl q.1 + c + c) % 2 = 0 -/ omega
  beta_reduce; rw [sum_congr rfl fun r hr => by rw [h p hp q hq r hr r hr], sum_orbs]
  --> ⊢ ∑ s ∈ range (nE 0), ∑ i ∈ range (2 * sl s + 1), ex x p q (s, i) (s, i) * w (s, i).1 = …
  trans ∑ c ∈ range (nE 0), ∑ L ∈ range 15, x L p.1 q.1 c c * w c * ∑ j ∈ range (2 * sl c + 1), Pj (sl p.1) (sl q.1) (sl c) (sl c) L p.2 q.2 j j
  --> ⊢ … = ∑ c ∈ range (nE 0), ∑ L ∈ range 15, x L p.1 q.1 c c * w c * ∑ j ∈ range (2 * sl c + 1), Pj (sl p.1) (sl q.1) (sl c) (sl c) L p.2 q.2 j j
  · simp only [ex, PJ, sum_mul, mul_sum]; /-> ⊢ ∑ x_1 ∈ range (nE 0), ∑ i ∈ range (2 * sl x_1 + 1), ∑ i_1 ∈ range 15, x i_1 p.1 q.1 x_1 x_1 * Pj (sl p.1) (sl q.1) (sl x_1) (sl x_1) i_1 p.2 q.2 i i * w x_1 = ∑ x_1 ∈ range (nE 0), ∑ x_2 ∈ range 15, ∑ i ∈ range (2 * sl x_1 + 1), x x_2 p.1 q.1 x_1 x_1 * w x_1 * Pj (sl p.1) (sl q.1) (sl x_1) (sl x_1) x_2 p.2 q.2 i i -/ sumperm
  --> ⊢ ∑ c ∈ range (nE 0), ∑ L ∈ range 15, x L p.1 q.1 c c * w c * ∑ j ∈ range (2 * sl c + 1), Pj (sl p.1) (sl q.1) (sl c) (sl c) L p.2 q.2 j j = …
  rw [sum_congr rfl fun c hc => sum_congr rfl fun L _ => by rw [key (G.r.1 0 (by omega) c (mem_range.1 hc))]]
  --> ⊢ (∑ c ∈ range (nE 0), ∑ L ∈ range 15, x L p.1 q.1 c c * w c * if L = 0 then if sl p.1 = sl q.1 ∧ p.2 = q.2 then cz (sl p.1) / cz (sl c) else 0 else 0) = …
  unfold ex2; /-> ⊢ … = if sl p.1 = sl q.1 ∧ p.2 = q.2 then … p.1 q.1 else 0 -/ split_ifs <;> simp [nE]
theorem Rep.tr2 (h : Rep 0 X x) : Rep2 0 (tr2 (JE 0) X) fun a b => ∑ c ∈ range nS, crs x 0 a b c c * (cz (sl a) / cz (sl c)) := by
  have := (h.cr G).trw G fun _ => 1
  --> this : Rep2 0 (fun p q => ∑ r ∈ JE 0, X p r q r * 1) fun a b => ∑ c ∈ range nS, crs x 0 a b c c * 1 * (cz (sl a) / cz (sl c))
  simp only [mul_one] at this; /-> this : Rep2 0 (fun p q => ∑ x ∈ JE 0, X p x q x) fun a b => ∑ x_1 ∈ range nS, crs x 0 a b x_1 x_1 * (cz (sl a) / cz (sl x_1)) -/ exact this
theorem Rep.tr1 (h : Rep 0 X x) : Rep2 0 (tr1 (JE 0) X) fun a b => ∑ c ∈ range nS, crs (fun L a b c d => x L b a d c) 0 a b c c * (cz (sl a) / cz (sl c)) := (h.xc G).tr2 G
theorem Rep2.out (h : Rep2 0 U u) : Rep 0 (fun p q r s => U p q * de r s) fun L a b c d => if L = 0 ∧ c = d then u a b / (cz (sl a) * cz (sl c)) else 0 := fun p hp q hq r hr s hs => by
  --> ⊢ (fun p q r s => U p q * de r s) p q r s = ex (fun L a b c d => if L = 0 ∧ c = d then u a b / (cz (sl a) * cz (sl c)) else 0) p q r s
  simp only [h p hp q hq, ex, ite_and, ite_mul, zero_mul, sum_ite_eq', mem_range, Nat.ofNat_pos, if_true, de, Prod.ext_iff, ex2]
  --> ⊢ (if sl p.1 = sl q.1 then if p.2 = q.2 then u p.1 q.1 * if r.1 = s.1 then if r.2 = s.2 then 1 else 0 else 0 else 0 else 0) = if r.1 = s.1 then u p.1 q.1 / (cz (sl p.1) * cz (sl r.1)) * PJ 0 p q r s else 0
  by_cases a : r.1 = s.1; swap; /-> a : ¬r.1 = s.1 -/ simp [a]
  --> a : r.1 = s.1
  by_cases b : sl p.1 = sl q.1
  --> b : sl p.1 = sl q.1
  · have := cz_ne G.g (G.l8 hp); have := cz_ne G.g (G.l8 hr)
    --> this✝ : cz (sl p.1) ≠ 0;  this : cz (sl r.1) ≠ 0
    have o : okk (sl p.1) (sl p.1) (sl r.1) (sl r.1) 0 = 0 := by unfold okk td; /-> ⊢ sl p.1 - (sl p.1 + 0) + (sl p.1 - (sl p.1 + 0)) + (0 - (sl p.1 + sl p.1)) + (sl r.1 - (sl r.1 + 0) + (sl r.1 - (sl r.1 + 0)) + (0 - (sl r.1 + sl r.1))) + (sl p.1 + sl p.1 + sl r.1 + sl r.1) % 2 = 0 -/ omega
    simp only [PJ, Pj, ← a, ← b, o, if_true, mul_zero, zero_add, sum_range_one, cg_zero G.g (G.l8 hp) (m2 hp) (b ▸ m2 hq), cg_zero G.g (G.l8 hr) (m2 hr) (a ▸ m2 hs)]
    --> ⊢ (if p.2 = q.2 then u p.1 q.1 * if r.2 = s.2 then 1 else 0 else 0) = … * ((if p.2 = q.2 then cz (sl p.1) else 0) * if r.2 = s.2 then cz (sl r.1) else 0)
    split_ifs <;> simp; /-> h✝¹ : p.2 = q.2;  h✝ : r.2 = s.2  ⊢ u p.1 q.1 = u p.1 q.1 / (cz (sl p.1) * cz (sl r.1)) * (cz (sl p.1) * cz (sl r.1)) -/ field_simp
  --> b : ¬sl p.1 = sl q.1
  · have o : okk (sl p.1) (sl q.1) (sl r.1) (sl s.1) 0 ≠ 0 := by unfold okk td; /-> ⊢ sl p.1 - (sl q.1 + 0) + (sl q.1 - (sl p.1 + 0)) + (0 - (sl p.1 + sl q.1)) + (sl r.1 - (sl s.1 + 0) + (sl s.1 - (sl r.1 + 0)) + (0 - (sl r.1 + sl s.1))) + (sl p.1 + sl q.1 + sl r.1 + sl s.1) % 2 ≠ 0 -/ omega
    simp [PJ, Pj, o, b]
theorem Rep.psd (h : Rep 0 X x) (k : ∀ t < 30, psd (pn 0 t) fun i j => x (t / 2) (pa t i) (pb t i) (pa t j) (pb t j)) : PSD (JE 0 ×ˢ JE 0) fun a b => X a.1 a.2 b.1 b.2 := fun z => by
  --> ⊢ 0 ≤ ∑ i ∈ JE 0 ×ˢ JE 0, ∑ j ∈ JE 0 ×ˢ JE 0, z i * (fun a b => X a.1 a.2 b.1 b.2) i j * z j
  let Z (t M a b : ℕ) := ∑ i ∈ range (2 * sl a + 1), ∑ j ∈ range (2 * sl b + 1), z ((a, i), (b, j)) * cg (sl a) i (sl b) j (t / 2) M
  have key {t} (ht : t < 30) (M) (F : ℕ → ℕ → ℝ) : ∑ w ∈ JE 0 ×ˢ JE 0, z w * cU t M w.1 w.2 * F w.1.1 w.2.1 = ∑ j ∈ range (pn 0 t), Z t M (pa t j) (pb t j) * F (pa t j) (pb t j) := by
    rw [← G.pairs (by omega) ht fun a b => Z t M a b * F a b]; simp only [sum_product, sum_orbs]
    --> ⊢ ∑ x ∈ range (nE 0), ∑ x_1 ∈ range (2 * sl x + 1), ∑ x_2 ∈ range (nE 0), ∑ x_3 ∈ range (2 * sl x_2 + 1), z ((x, x_1), x_2, x_3) * cU t M (x, x_1) (x_2, x_3) * F x x_2 = ∑ a ∈ range (nE 0), ∑ b ∈ range (nE 0), if td (sl a) (sl b) (t / 2) = 0 ∧ ti (t / 2) a b = t then Z t M a b * F a b else 0
    refine sum_congr rfl fun a _ => ?_
    --> a : ℕ;  x✝ : a ∈ range (nE 0)
    --> ⊢ ∑ x ∈ range (2 * sl a + 1), ∑ x_1 ∈ range (nE 0), ∑ x_2 ∈ range (2 * sl x_1 + 1), z ((a, x), x_1, x_2) * cU t M (a, x) (x_1, x_2) * F a x_1 = …
    rw [sum_comm]; refine sum_congr rfl fun b _ => ?_
    --> b : ℕ;  x✝ : b ∈ range (nE 0)
    --> ⊢ ∑ x ∈ range (2 * sl a + 1), ∑ x_1 ∈ range (2 * sl b + 1), z ((a, x), b, x_1) * cU t M (a, x) (b, x_1) * F a b = …
    simp only [cU, Z, sum_mul]; /-> ⊢ ∑ x ∈ range (2 * sl a + 1), ∑ x_1 ∈ range (2 * sl b + 1), (z ((a, x), b, x_1) * if … then cg (sl a) x (sl b) x_1 (t / 2) M else 0) * F a b = if td (sl a) (sl b) (t / 2) = 0 ∧ ti (t / 2) a b = t then ∑ x ∈ range (2 * sl a + 1), ∑ i ∈ range (2 * sl b + 1), z ((a, x), b, i) * cg (sl a) x (sl b) i (t / 2) M * F a b else 0 -/ split_ifs <;> simp
  rw [sum_congr rfl fun a ha => sum_congr rfl fun b hb => congrArg (z a * · * z b) (h _ (mem_product.1 ha).1 _ (mem_product.1 ha).2 _ (mem_product.1 hb).1 _ (mem_product.1 hb).2)]
  --> ⊢ 0 ≤ ∑ a ∈ JE 0 ×ˢ JE 0, ∑ b ∈ JE 0 ×ˢ JE 0, z a * ex x a.1 a.2 b.1 b.2 * z b
  refine le_of_le_of_eq (b := ∑ t ∈ range 30, ∑ M ∈ range (2 * (t / 2) + 1), ∑ v ∈ JE 0 ×ˢ JE 0, z v * cU t M v.1 v.2 * ∑ w ∈ JE 0 ×ˢ JE 0, z w * cU t M w.1 w.2 * x (t / 2) v.1.1 v.2.1 w.1.1 w.2.1) ?_ ?_
  --> ⊢ 0 ≤ ∑ t ∈ range 30, ∑ M ∈ range (2 * (t / 2) + 1), ∑ v ∈ JE 0 ×ˢ JE 0, z v * cU t M v.1 v.2 * ∑ w ∈ JE 0 ×ˢ JE 0, z w * cU t M w.1 w.2 * x (t / 2) v.1.1 v.2.1 w.1.1 w.2.1
  · refine sum_nonneg fun t ht => sum_nonneg fun M _ => ?_
    --> t : ℕ;  ht : t ∈ range 30;  M : ℕ;  x✝ : M ∈ range (2 * (t / 2) + 1)
    --> ⊢ 0 ≤ ∑ v ∈ JE 0 ×ˢ JE 0, z v * cU t M v.1 v.2 * ∑ w ∈ JE 0 ×ˢ JE 0, z w * cU t M w.1 w.2 * x (t / 2) v.1.1 v.2.1 w.1.1 w.2.1
    have ht := mem_range.1 ht
    --> ht : t < 30
    rw [key ht M fun a b => ∑ w ∈ JE 0 ×ˢ JE 0, z w * cU t M w.1 w.2 * x (t / 2) a b w.1.1 w.2.1]
    --> ⊢ 0 ≤ ∑ j ∈ range (pn 0 t), Z t M (pa t j) (pb t j) * ∑ w ∈ JE 0 ×ˢ JE 0, z w * cU t M w.1 w.2 * x (t / 2) (pa t j) (pb t j) w.1.1 w.2.1
    refine (k t ht fun j => Z t M (pa t j) (pb t j)).trans_eq (sum_congr rfl fun i _ => ?_)
    --> i : ℕ;  x✝ : i ∈ range (pn 0 t)
    --> ⊢ ∑ j ∈ range (pn 0 t), Z t M (pa t i) (pb t i) * (fun i j => x (t / 2) (pa t i) (pb t i) (pa t j) (pb t j)) i j * Z t M (pa t j) (pb t j) = Z t M (pa t i) (pb t i) * ∑ w ∈ JE 0 ×ˢ JE 0, z w * cU t M w.1 w.2 * x (t / 2) (pa t i) (pb t i) w.1.1 w.2.1
    rw [key ht M, mul_sum]; /-> ⊢ … = ∑ i_1 ∈ range (pn 0 t), Z t M (pa t i) (pb t i) * (Z t M (pa t i_1) (pb t i_1) * x (t / 2) (pa t i) (pb t i) (pa t i_1) (pb t i_1)) -/ sumperm
  --> ⊢ ∑ t ∈ range 30, ∑ M ∈ range (2 * (t / 2) + 1), ∑ v ∈ JE 0 ×ˢ JE 0, z v * cU t M v.1 v.2 * ∑ w ∈ JE 0 ×ˢ JE 0, z w * cU t M w.1 w.2 * x (t / 2) v.1.1 v.2.1 w.1.1 w.2.1 = …
  · simp only [ex_eq, mul_sum, sum_mul]; simp only [sum_comm (s := range _) (t := JE 0 ×ˢ JE 0)]; /-> ⊢ ∑ x_1 ∈ JE 0 ×ˢ JE 0, ∑ y ∈ JE 0 ×ˢ JE 0, ∑ x_2 ∈ range 30, ∑ x_3 ∈ range (2 * (x_2 / 2) + 1), z x_1 * cU x_2 x_3 x_1.1 x_1.2 * (z y * cU x_2 x_3 y.1 y.2 * x (x_2 / 2) x_1.1.1 x_1.2.1 y.1.1 y.2.1) = ∑ x_1 ∈ JE 0 ×ˢ JE 0, ∑ x_2 ∈ JE 0 ×ˢ JE 0, ∑ x_3 ∈ range 30, ∑ i ∈ range (2 * (x_3 / 2) + 1), z x_1 * (cU x_3 i x_1.1 x_1.2 * x (x_3 / 2) x_1.1.1 x_1.2.1 x_2.1.1 x_2.2.1 * cU x_3 i x_2.1 x_2.2) * z x_2 -/ sumperm
theorem RG.gram (n : ℕ) (g : ℕ → ℕ → ℕ → ℕ → ℝ) : P4 (JE 0) (ex fun L a b c d => ∑ u ∈ range n, g u L a b * g u L c d) := by
  refine ⟨(Rep.self 0 _).psd G fun t _ z => ?_, fun p q r s => by simp only [ex, PJ_tp _ p q, mul_comm (g _ _ p.1 q.1)]⟩
  --> t : ℕ;  x✝ : t < 30;  z : ℕ → ℝ
  beta_reduce
  --> ⊢ 0 ≤ ∑ i ∈ range (pn 0 t), ∑ j ∈ range (pn 0 t), (z i * …) * z j
  rw [qf_lin (range (pn 0 t)) (range n) (fun i u => g u (t / 2) (pa t i) (pb t i)) (fun i u => g u (t / 2) (pa t i) (pb t i))]
  --> ⊢ 0 ≤ ∑ a ∈ range n, (∑ i ∈ range (pn 0 t), z i * g a (t / 2) (pa t i) (pb t i)) * ∑ j ∈ range (pn 0 t), z j * g a (t / 2) (pa t j) (pb t j)
  exact sum_nonneg fun _ _ => mul_self_nonneg _
theorem Rep2.psd (h : Rep2 0 U u) (k : psd nS fun a b => if sl a = sl b then u a b else 0) : PSD (JE 0) U := fun z => by
  --> ⊢ 0 ≤ ∑ i ∈ JE 0, ∑ j ∈ JE 0, z i * U i j * z j
  rw [sum_congr rfl fun p hp => sum_congr rfl fun q hq => by rw [h p hp q hq]]
  --> ⊢ 0 ≤ ∑ p ∈ JE 0, ∑ q ∈ JE 0, z p * ex2 u p q * z q
  have key (F : Ix → ℝ) : ∑ p ∈ JE 0, F p = ∑ i ∈ range 15, ∑ a ∈ range nS, if i < 2 * sl a + 1 then F (a, i) else 0 := by
    rw [sum_orbs, sum_comm]; refine sum_congr rfl fun a ha => ?_
    --> a : ℕ;  ha : a ∈ range nS
    --> ⊢ ∑ i ∈ range (2 * sl a + 1), F (a, i) = ∑ x ∈ range 15, if x < 2 * sl a + 1 then F (a, x) else 0
    have := G.r.1 0 (by omega) a (mem_range.1 ha)
    --> this : sl a < 8
    rw [← sum_filter]; congr 1; ext; simp; /-> ⊢ a✝ ≤ 2 * sl a → a✝ < 15 -/ omega
  rw [key]; refine sum_nonneg fun i hi => (k fun a => if i < 2 * sl a + 1 then z (a, i) else 0).trans_eq (sum_congr rfl fun a _ => ?_)
  --> i : ℕ;  hi : i ∈ range 15;  a : ℕ;  x✝ : a ∈ range nS
  --> ⊢ (∑ j ∈ range nS, (if i < 2 * sl a + 1 then z (a, i) else 0) * (fun a b => if sl a = sl b then u a b else 0) a j * if i < 2 * sl j + 1 then z (j, i) else 0) = if i < 2 * sl a + 1 then ∑ q ∈ JE 0, z (a, i) * ex2 u (a, i) q * z q else 0
  beta_reduce
  --> ⊢ (∑ j ∈ range nS, (… * if sl a = sl j then u a j else 0) * …) = …
  split_ifs with o; swap; /-> o : ¬i < 2 * sl a + 1  ⊢ (∑ x ∈ range nS, (0 * if sl a = sl x then u a x else 0) * if i < 2 * sl x + 1 then z (x, i) else 0) = 0 -/ simp
  --> o : i < 2 * sl a + 1
  --> ⊢ (∑ x ∈ range nS, (z (a, i) * if sl a = sl x then u a x else 0) * if i < 2 * sl x + 1 then z (x, i) else 0) = …
  rw [sum_orbs]; refine sum_congr rfl fun b _ => ?_
  --> b : ℕ;  x✝ : b ∈ range (nE 0)
  --> ⊢ ((z (a, i) * if sl a = sl b then u a b else 0) * if i < 2 * sl b + 1 then z (b, i) else 0) = ∑ i_1 ∈ range (2 * sl b + 1), z (a, i) * ex2 u (a, i) (b, i_1) * z (b, i_1)
  by_cases E : sl a = sl b <;> simp [ex2, E]
end Ni
end
end

-- Module Frame
section
noncomputable section
namespace Ni
open QM Real Finset Filter Topology
open QM.Fock (create destroy embed destroy_sum)
variable {ι κ : Type*} {Q : ℕ → Finset ι} {b : ι → Space → ℝ} {u g f f' h e : Space → ℝ} {ψ : Config 12 → ℝ}

structure PF (Q : ℕ → Finset ι) (b : ι → Space → ℝ) : Prop where
  bes : ∀ n, Bes (Q n) b
  lim : ∀ u, Rapid u → Tendsto (fun n => ∑ q ∈ Q n, ov (b q) u ^ 2) atTop (𝓝 (ov u u))
lemma PF.cross (H : PF Q b) (hu : Rapid u) (hg : MemLp g 2) :
    Tendsto (fun n => ∑ q ∈ Q n, ov (b q) g * ov (b q) u) atTop (𝓝 (ov g u)) := by
  have I {f g : Space → ℝ} (hf : MemLp f 2) (hg : MemLp g 2) : Integrable fun x => f x * g x := hf.integrable_mul hg
  have l (t : ℝ) {f : Space → ℝ} (hf : MemLp f 2) : ov f (fun x => t * g x + u x) = t * ov f g + ov f u := by
    simp only [ov, mul_add, mul_left_comm _ t]
    --> ⊢ ∫ (x : Space), t * (f x * g x) + f x * u x = (t * ∫ (x : Space), f x * g x) + ∫ (x : Space), f x * u x
    rw [integral_add ((I hf hg).const_mul t) (I hf hu.memLp), integral_const_mul]
  have k (n) : (∑ q ∈ Q n, ov (b q) g * ov (b q) u - ov g u) ^ 2 ≤ ov g g * (ov u u - ∑ q ∈ Q n, ov (b q) u ^ 2) := by
    have := discrim_le_zero (a := ov g g) (b := 2 * (ov g u - ∑ q ∈ Q n, ov (b q) g * ov (b q) u))
      (c := ov u u - ∑ q ∈ Q n, ov (b q) u ^ 2) fun t => by
        --> t : ℝ  ⊢ 0 ≤ ov g g * (t * t) + 2 * (ov g u - ∑ q ∈ Q n, ov (b q) g * ov (b q) u) * t + …
        have m : MemLp (fun x => t * g x + u x) 2 := (hg.const_mul t).add hu.memLp
        have h1 : _ ≤ ov (fun x => t * g x + u x) (fun x => t * g x + u x) := ((H.1 n).l2 m).trans_eq (by simp only [ov, sq])
        --> h1 : ∑ q ∈ Q n, (ov (b q) fun x => t * g x + u x) ^ 2 ≤ ov (fun x => t * g x + u x) fun x => t * g x + u x
        rw [l t m, ov_comm _ g, ov_comm (fun x => t * g x + u x) u, l t hg, l t hu.memLp, ov_comm u g] at h1
        --> h1 : ∑ q ∈ Q n, (ov (b q) fun x => t * g x + u x) ^ 2 ≤ t * (t * ov g g + ov g u) + (t * ov g u + ov u u)
        simp only [l t ((H.1 n).1 _).memLp, add_sq, sum_add_distrib, mul_assoc, ← mul_sum] at h1
        --> h1 : ∑ x ∈ Q n, (t * ov (b x) g) ^ 2 + 2 * (t * ∑ i ∈ Q n, ov (b i) g * ov (b i) u) + ∑ x ∈ Q n, ov (b x) u ^ 2 ≤ …
        have : 0 ≤ ∑ q ∈ Q n, (t * ov (b q) g) ^ 2 := by positivity
        linarith
    --> this : discrim (ov g g) (2 * (ov g u - ∑ q ∈ Q n, ov (b q) g * ov (b q) u)) (ov u u - ∑ q ∈ Q n, ov (b q) u ^ 2) ≤ 0
    unfold discrim at this; /-> this : … ^ 2 - 4 * ov g g * … ≤ 0 -/ linarith
  rw [tendsto_iff_norm_sub_tendsto_zero]
  --> ⊢ Tendsto (fun e => ‖∑ q ∈ Q e, ov (b q) g * ov (b q) u - ov g u‖) atTop (𝓝 0)
  refine squeeze_zero (fun _ => norm_nonneg _) (fun n => abs_le_sqrt (k n)) ?_
  --> ⊢ Tendsto (fun n => √(ov g g * (ov u u - ∑ q ∈ Q n, ov (b q) u ^ 2))) atTop (𝓝 0)
  simpa using (((H.2 u hu).const_sub (ov u u)).const_mul (ov g g)).sqrt
lemma meas_vec : Measurable fun p : Space × Space => (![p.1, p.2] : Config 2) := (by fun_prop : Continuous _).measurable
lemma rapid_cut {F : Config 2 → ℝ} (hF : Rapid F) (x : Space) : Rapid fun y => F ![x, y] :=
  ⟨hF.1.comp (meas_vec.comp measurable_prodMk_left), fun n => (hF.2 n).imp fun C h y =>
    le_trans (by gcongr; exact norm_le_pi_norm ![x, y] 1) (h ![x, y])⟩
lemma PF.two (H : PF Q b) {G F : Config 2 → ℝ} (hG : MemLp G 2) (mG : Measurable G) (hF : Rapid F) {S : ι → Space → ℝ}
    (rS : ∀ q, Rapid (S q)) (hS : ∀ q x, S q x = ov (b q) fun y => G ![x, y]) :
    Tendsto (fun n => ∑ q ∈ Q n, ∫ y, ten (S q) (b q) y * F y) atTop (𝓝 (∫ y, G y * F y)) := by
  have t (q) := int_two ((rapid_ten (rS q) ((H.1 0).1 q)).weight.mul_rapid hF).integrable
  --> t : ∀ (q : ι), Integrable (fun p => ten (S q) (b q) ![p.1, p.2] * F ![p.1, p.2]) (volume.prod volume) ∧ ∫ (y : Config 2), ten (S q) (b q) y * F y = ∫ (x : Space) (y : Space), ten (S q) (b q) ![x, y] * F ![x, y]
  have e (q x) : ∫ y, ten (S q) (b q) ![x, y] * F ![x, y] = (ov (b q) fun y => G ![x, y]) * ov (b q) fun y => F ![x, y] := by
    rw [← hS]; /-> ⊢ ∫ (y : Space), ten (S q) (b q) ![x, y] * F ![x, y] = S q x * ov (b q) fun y => F ![x, y] -/ simp [ten, ov, mul_assoc, integral_const_mul]
  have i (q) := (t q).1.integral_prod_left
  --> i : ∀ (q : ι), Integrable (fun x => ∫ (y : Space), ten (S q) (b q) ![(x, y).1, (x, y).2] * F ![(x, y).1, (x, y).2]) volume
  simp only [e] at i
  --> i : ∀ (q : ι), Integrable (fun x => (ov (b q) fun y => G ![x, y]) * ov (b q) fun y => F ![x, y]) volume
  simp only [(t _).2, e, ← integral_finsetSum _ fun q _ => i q]
  --> ⊢ Tendsto (fun n => ∫ (a : Space), ∑ i ∈ Q n, (ov (b i) fun y => G ![a, y]) * ov (b i) fun y => F ![a, y]) atTop (𝓝 (∫ (y : Config 2), G y * F y))
  rw [(int_two (F := fun y => G y * F y) (hG.integrable_mul hF.memLp)).2]
  --> ⊢ Tendsto … atTop (𝓝 (∫ (x : Space) (y : Space), G ![x, y] * F ![x, y]))
  have iG := (int_two hG.integrable_sq).1
  --> iG : Integrable (fun p => G ![p.1, p.2] ^ 2) (volume.prod volume)
  have iF := (int_two hF.memLp.integrable_sq).1
  --> iF : Integrable (fun p => F ![p.1, p.2] ^ 2) (volume.prod volume)
  have m : ∀ᵐ x, MemLp (fun y => G ![x, y]) 2 := iG.prod_right_ae.mono fun x h =>
    (memLp_two_iff_integrable_sq (mG.comp (meas_vec.comp measurable_prodMk_left)).aestronglyMeasurable).2 h
  refine tendsto_integral_of_dominated_convergence _ (fun n => (integrable_finsetSum _ fun q _ => i q).1)
    (iG.integral_prod_left.add iF.integral_prod_left) (fun n => m.mono fun x hx => ?_) (m.mono fun x hx => H.cross (rapid_cut hF x) hx)
  --> n : ℕ;  x : Space;  hx : MemLp (fun y => G ![x, y]) 2 volume
  --> ⊢ ‖∑ i ∈ Q n, (ov (b i) fun y => G ![x, y]) * ov (b i) fun y => F ![x, y]‖ ≤ ((fun x => ∫ (y : Space), G ![(x, y).1, (x, y).2] ^ 2) + fun x => ∫ (y : Space), F ![(x, y).1, (x, y).2] ^ 2) x
  refine le_trans ?_ (add_le_add ((H.1 n).l2 hx) ((H.1 n).l2 (rapid_cut hF x).memLp))
  --> ⊢ … ≤ ∑ q ∈ Q n, (ov (b q) fun y => G ![(x, y).1, (x, y).2]) ^ 2 + ∑ q ∈ Q n, (ov (b q) fun y => F ![(x, y).1, (x, y).2]) ^ 2
  rw [← sum_add_distrib]
  --> ⊢ … ≤ ∑ x_1 ∈ Q n, ((ov (b x_1) fun y => G ![(x, y).1, (x, y).2]) ^ 2 + (ov (b x_1) fun y => F ![(x, y).1, (x, y).2]) ^ 2)
  have k (a b : ℝ) : ‖a * b‖ ≤ a ^ 2 + b ^ 2 := abs_le.2 ⟨by nlinarith [sq_nonneg (a + b)], by nlinarith [sq_nonneg (a - b)]⟩
  exact norm_sum_le_of_le _ fun q _ => k _ _

def prs : Finset (Fin 12 × Fin 12) := {p | p.2 ≠ p.1}
lemma prs_inj {p} (h : p ∈ prs) : Function.Injective ![p.1, p.2] := by
  have : p.2 ≠ p.1 := (mem_filter.1 h).2
  intro a b; /-> a b : Fin (Nat.succ 0).succ  ⊢ ![p.1, p.2] a = ![p.1, p.2] b → a = b -/ fin_cases a <;> fin_cases b <;> simp [this, this.symm]
lemma ps_eq (F : Fin 12 → Fin 12 → ℝ) :
    ∑ s ∈ range 2, ∑ t ∈ range 2, ∑ i with spin 6 i = s, ∑ j with spin 6 j = t ∧ j ≠ i, F i j = ∑ p ∈ prs, F p.1 p.2 := by
  have m (i : Fin 12) : spin 6 i ∈ range 2 := by unfold spin; /-> ⊢ (if ↑i < 6 then 0 else 1) ∈ range 2 -/ split_ifs <;> simp
  rw [prs, sum_filter, Fintype.sum_prod_type, ← sum_fiberwise_of_maps_to (s := univ) fun i _ => m i]
  --> ⊢ … = ∑ j ∈ range 2, ∑ i with spin 6 i = j, ∑ y, if (i, y).2 ≠ (i, y).1 then F (i, y).1 (i, y).2 else 0
  refine sum_congr rfl fun s _ => sum_comm.trans (sum_congr rfl fun i _ => ?_)
  --> s : ℕ;  x✝¹ : s ∈ range 2;  i : Fin 12;  x✝ : i ∈ {i | spin 6 i = s}
  --> ⊢ ∑ x ∈ range 2, ∑ j with spin 6 j = x ∧ j ≠ i, F i j = …
  rw [← sum_fiberwise_of_maps_to (s := univ) fun i _ => m i]
  --> ⊢ … = ∑ j ∈ range 2, ∑ i_1 with spin 6 i_1 = j, if (i, i_1).2 ≠ (i, i_1).1 then F (i, i_1).1 (i, i_1).2 else 0
  simp only [sum_filter, ite_and]
attribute [irreducible] prs
def R2 (ψ : Config 12 → ℝ) (f g : Config 2 → ℝ) : ℝ := ∑ p ∈ prs, rdm₂ ψ p.1 p.2 f g
lemma St.DD_eq (H : St ψ) (he : Rapid e) (hf : Rapid f) (hg : Rapid g) (hh : Rapid h) :
    DD (embed 6 ψ) e f g h = R2 ψ (ten e f) (ten g h) := by
  simp only [DD, Fock.inner_destroy₂ _ _ H.2 H.1.rapid he hf hg hh, spinRdm₂]
  --> ⊢ (∑ x ∈ range 2, ∑ t ∈ range 2, ∑ i with spin 6 i = x, ∑ j with spin 6 j = t ∧ j ≠ i, rdm₂ ψ i j (fun y => e (y 0) * f (y 1)) fun y => g (y 0) * h (y 1)) = R2 ψ (ten e f) (ten g h)
  exact ps_eq _
lemma rdm_rep (s : Slice (Config 2) (Config 12)) (hψ : Rapid ψ) {f : Config 2 → ℝ} (hf : Rapid f) :
    ∃ F, Rapid F ∧ ∀ g, Weight g → s.rdm ψ f g = ∫ y, g y * F y := by
  obtain ⟨C0, h0⟩ := hf.2 0
  --> C0 : ℝ;  h0 : ∀ (x : Config 2), (1 + ‖x‖) ^ 0 * |f x| ≤ C0
  have mf : Measurable fun x => f (s.get x) := hf.1.comp s.get.measurable
  have i : Integrable fun x => f (s.get x) * ψ x :=
    Integrable.bdd_mul (c := C0) (by fun_prop) mf.aestronglyMeasurable (.of_forall fun x => by simpa using h0 _)
  have m : Measurable fun p : Config 12 × Config 2 => f (s.get p.1) * ψ p.1 * ψ (s.put p.1 p.2) :=
    ((mf.mul hψ.1).comp measurable_fst).mul (hψ.1.comp (by unfold Slice.put; fun_prop))
  have bd (n : ℕ) : ∃ C, ∀ x y, (1 + ‖y‖) ^ n * |ψ (s.put x y)| ≤ C := by
    obtain ⟨C, h⟩ := hψ.2 n
    --> C : ℝ;  h : ∀ (x : Config 12), (1 + ‖x‖) ^ n * |ψ x| ≤ C
    refine ⟨(1 + ‖s.get‖) ^ n * C, fun x y => ?_⟩
    --> x : Config 12;  y : Config 2  ⊢ (1 + ‖y‖) ^ n * |ψ (s.put x y)| ≤ (1 + ‖s.get‖) ^ n * C
    have h1 : ‖y‖ ≤ ‖s.get‖ * ‖s.put x y‖ := by simpa using s.get.le_opNorm (s.put x y)
    have : 1 + ‖y‖ ≤ (1 + ‖s.get‖) * (1 + ‖s.put x y‖) := by linarith [norm_nonneg s.get, norm_nonneg (s.put x y)]
    grw [this, ← h (s.put x y)]; /-> ⊢ ((1 + ‖s.get‖) * (1 + ‖s.put x y‖)) ^ n * |ψ (s.put x y)| ≤ (1 + ‖s.get‖) ^ n * ((1 + ‖s.put x y‖) ^ n * |ψ (s.put x y)|) -/ rw [mul_pow, mul_assoc]
  refine ⟨fun y => ∫ x, f (s.get x) * ψ x * ψ (s.put x y), ⟨m.stronglyMeasurable.integral_prod_left'.measurable, fun n => ?_⟩, fun g hg => ?_⟩
  --> n : ℕ
  --> ⊢ ∃ C, ∀ (x : Config 2), (1 + ‖x‖) ^ n * |∫ (x_1 : Config 12), f (s.get x_1) * ψ x_1 * ψ (s.put x_1 x)| ≤ C
  · obtain ⟨C, h⟩ := bd n
    --> C : ℝ;  h : ∀ (x : Config 12) (y : Config 2), (1 + ‖y‖) ^ n * |ψ (s.put x y)| ≤ C
    refine ⟨∫ x, ‖f (s.get x) * ψ x‖ * C, fun y => ?_⟩
    --> y : Config 2
    --> ⊢ (1 + ‖y‖) ^ n * |∫ (x : Config 12), f (s.get x) * ψ x * ψ (s.put x y)| ≤ ∫ (x : Config 12), ‖f (s.get x) * ψ x‖ * C
    rw [← abs_of_pos (a := (1 + ‖y‖) ^ n) (by positivity), ← abs_mul, ← integral_const_mul]
    --> ⊢ |∫ (a : Config 12), (1 + ‖y‖) ^ n * (f (s.get a) * ψ a * ψ (s.put a y))| ≤ …
    refine norm_integral_le_of_norm_le (G := ℝ) (i.norm.mul_const C) (.of_forall fun x => ?_)
    --> x : Config 12  ⊢ ‖(1 + ‖y‖) ^ n * (f (s.get x) * ψ x * ψ (s.put x y))‖ ≤ ‖f (s.get x) * ψ x‖ * C
    rw [mul_left_comm, norm_mul, norm_mul (_ ^ n), norm_of_nonneg (r := _ ^ n) (by positivity)]
    --> ⊢ ‖f (s.get x) * ψ x‖ * ((1 + ‖y‖) ^ n * ‖ψ (s.put x y)‖) ≤ ‖f (s.get x) * ψ x‖ * C
    exact mul_le_mul_of_nonneg_left (h x y) (norm_nonneg _)
  --> g : Config 2 → ℝ;  hg : Weight g
  --> ⊢ s.rdm ψ f g = ∫ (y : Config 2), g y * (fun y => ∫ (x : Config 12), f (s.get x) * ψ x * ψ (s.put x y)) y
  · simp only [Slice.rdm, ← integral_const_mul, mul_left_comm _ (g _)]
    --> ⊢ ∫ (x : Config 12) (a : Config 2), g a * (f (s.get x) * ψ x * ψ (s.put x a)) = ∫ (y : Config 2) (a : Config 12), g y * (f (s.get a) * ψ a * ψ (s.put a y))
    have ⟨n, hn⟩ := hg
    --> n : ℕ;  hn : Integrable (fun x => g x / (1 + ‖x‖) ^ n) volume
    obtain ⟨C, h⟩ := bd n
    --> C : ℝ;  h : ∀ (x : Config 12) (y : Config 2), (1 + ‖y‖) ^ n * |ψ (s.put x y)| ≤ C
    refine integral_integral_swap (((i.norm.mul_prod hn.norm).mul_const C).mono' (hg.aestronglyMeasurable.comp_snd.mul m.aestronglyMeasurable) (.of_forall fun p => ?_))
    --> p : Config 12 × Config 2
    --> ⊢ ‖Function.uncurry (fun x a => …) p‖ ≤ ‖f (s.get p.1) * ψ p.1‖ * ‖g p.2 / (1 + ‖p.2‖) ^ n‖ * C
    grw [← h p.1 p.2]
    --> ⊢ … ≤ … * ((1 + ‖p.2‖) ^ n * |ψ (s.put p.1 p.2)|)
    simp only [Function.uncurry, norm_mul, norm_div]; rw [norm_of_nonneg (r := _ ^ n) (by positivity)]
    --> ⊢ ‖g p.2‖ * (‖f (s.get p.1)‖ * ‖ψ p.1‖ * ‖ψ (s.put p.1 p.2)‖) ≤ ‖f (s.get p.1)‖ * ‖ψ p.1‖ * (‖g p.2‖ / (1 + ‖p.2‖) ^ n) * …
    simp only [norm_eq_abs]; /-> ⊢ |g p.2| * (|f (s.get p.1)| * |ψ p.1| * |ψ (s.put p.1 p.2)|) ≤ |f (s.get p.1)| * |ψ p.1| * (|g p.2| / (1 + ‖p.2‖) ^ n) * … -/ exact le_of_eq (by field_simp)
lemma R2_rep (hψ : Rapid ψ) {f : Config 2 → ℝ} (hf : Rapid f) : ∃ F, Rapid F ∧ ∀ g, Weight g → R2 ψ f g = ∫ y, g y * F y := by
  choose F r h using fun p : prs => rdm_rep (Slice.several _ (prs_inj p.2)) hψ hf
  --> F : ↥prs → Config 2 → ℝ;  r : ∀ (p : ↥prs), Rapid (F p)
  --> h : ∀ (p : ↥prs) (g : Config 2 → ℝ), Weight g → (Slice.several ![(↑p).1, (↑p).2] ⋯).rdm ψ f g = ∫ (y : Config 2), g y * F p y
  refine ⟨fun y => ∑ p, F p y, by fun_prop, fun g hg => ?_⟩
  --> g : Config 2 → ℝ;  hg : Weight g  ⊢ R2 ψ f g = ∫ (y : Config 2), g y * (fun y => ∑ p, F p y) y
  simp only [mul_sum]
  --> ⊢ R2 ψ f g = ∫ (y : Config 2), ∑ i, g y * F i y
  rw [integral_finsetSum _ fun p _ => (hg.mul_rapid (r p)).integrable, R2, ← sum_coe_sort]
  --> ⊢ ∑ i, rdm₂ ψ (↑i).1 (↑i).2 f g = ∑ i, ∫ (a : Config 2), g a * F i a
  simp only [← h _ g hg, Slice.pair_rdm]

def V2 (y : Config 2) : ℝ := wV (y 0 - y 1)
lemma PF.lim1 (P : PF Q b) (H : St ψ) (he : Rapid e) (hf : Rapid f) (hg : Rapid g) (hh : Rapid h) :
    Tendsto (fun n => ∑ q ∈ Q n, ov h (b q) * DD (embed 6 ψ) e f g (b q)) atTop (𝓝 (DD (embed 6 ψ) e f g h)) := by
  obtain ⟨F, r, k⟩ := R2_rep H.1.rapid (rapid_ten he hf)
  --> F : Config 2 → ℝ;  r : Rapid F
  --> k : ∀ (g : Config 2 → ℝ), Weight g → R2 ψ (ten e f) g = ∫ (y : Config 2), g y * F y
  have := P.two (rapid_ten hg hh).memLp (rapid_ten hg hh).1 r (S := fun q x => ov h (b q) * g x) (fun q => by fun_prop) fun q x => by
    --> q : ι;  x : Space  ⊢ ov h (b q) * g x = ov (b q) fun y => ten g h ![x, y]
    simp only [ov, ← integral_mul_const]; congr! 2; simp [ten]; /-> ⊢ h x✝ * b q x✝ * g x = b q x✝ * (g x * h x✝) -/ ring
  --> this : Tendsto (fun n => ∑ q ∈ Q n, ∫ (y : Config 2), ten (fun x => ov h (b q) * g x) (b q) y * F y) atTop (𝓝 (∫ (y : Config 2), ten g h y * F y))
  simp only [H.DD_eq he hf hg hh, H.DD_eq he hf hg ((P.1 0).1 _), k _ (rapid_ten hg hh).weight, k _ (rapid_ten hg ((P.1 0).1 _)).weight]
  --> ⊢ Tendsto (fun n => ∑ x ∈ Q n, ov h (b x) * ∫ (y : Config 2), ten g (b x) y * F y) atTop (𝓝 (∫ (y : Config 2), ten g h y * F y))
  simpa only [ten, mul_assoc, integral_const_mul] using this
lemma PF.lim2 (P : PF Q b) (H : St ψ) (he : Rapid e) (hf : Rapid f) :
    Tendsto (fun n => ∑ q ∈ Q n, DD (embed 6 ψ) e f (src wV (b q) e f) (b q)) atTop (𝓝 (R2 ψ (ten e f) fun y => V2 y * ten e f y)) := by
  have t := rapid_ten he hf
  --> t : Rapid (ten e f)
  obtain ⟨F, r, k⟩ := R2_rep H.1.rapid t
  --> F : Config 2 → ℝ;  r : Rapid F
  --> k : ∀ (g : Config 2 → ℝ), Weight g → R2 ψ (ten e f) g = ∫ (y : Config 2), g y * F y
  have s (q) := lapV.rapid_src ((P.1 0).1 q) he hf
  --> s : ∀ (q : ι), Rapid (src wV (b q) e f)
  have w : Weight₂ V2 := Weight₂.comp (f := wV) (by unfold wV; fun_prop) (Onto.pair 0 1)
  have d : Decays₂ fun y => V2 y * ten e f y := by fun_prop
  have := P.two d.memLp (.mul (by unfold V2 wV; fun_prop) t.1) r s fun q x => by
    --> q : ι;  x : Space  ⊢ src wV (b q) e f x = ov (b q) fun y => V2 ![x, y] * ten e f ![x, y]
    simp only [ov, src, pot, ← integral_const_mul]; congr! 2; simp [ten, V2]; /-> ⊢ e x * (b q x✝ * f x✝ * wV (x - x✝)) = b q x✝ * (wV (x - x✝) * (e x * f x✝)) -/ ring
  --> this : Tendsto (fun n => ∑ q ∈ Q n, ∫ (y : Config 2), ten (src wV (b q) e f) (b q) y * F y) atTop (𝓝 (∫ (y : Config 2), V2 y * ten e f y * F y))
  simpa only [H.DD_eq he hf (s _) ((P.1 0).1 _), k _ d.weight, k _ (rapid_ten (s _) ((P.1 0).1 _)).weight] using this
def W2 (w e f g h : Space → ℝ) : ℝ := ov (src w f g h) e
lemma W2_swap (he : Rapid e) (hf : Rapid f) (hg : Rapid g) (hh : Rapid h) : W2 wV e f g h = W2 wV f e h g := by
  have t := (int_two (lapV.w2.mul_rapid ((rapid_ten he hf).mul_slow (rapid_ten hg hh).slow)).integrable).1
  --> t : Integrable (fun p => wV (![p.1, p.2] 0 - ![p.1, p.2] 1) * (ten e f ![p.1, p.2] * ten g h ![p.1, p.2])) (volume.prod volume)
  simp only [W2, ov, src, pot, ← integral_const_mul, ← integral_mul_const]
  --> ⊢ ∫ (x : Space) (a : Space), g x * (f a * h a * wV (x - a)) * e x = ∫ (x : Space) (a : Space), h x * (e a * g a * wV (x - a)) * f x
  rw [integral_integral_swap (t.congr (.of_forall fun p => by simp [ten, Function.uncurry]; /-> p : Space × Space  ⊢ wV (p.1 - p.2) * (e p.1 * f p.2 * (g p.1 * h p.2)) = g p.1 * (f p.2 * h p.2 * wV (p.1 - p.2)) * e p.1 -/ ring))]
  --> ⊢ ∫ (y : Space) (x : Space), g x * (f y * h y * wV (x - y)) * e x = …
  congr! 4; rw [wV, wV, norm_sub_rev]; /-> x✝¹ x✝ : Space  ⊢ g x✝ * (f x✝¹ * h x✝¹ * ‖x✝¹ - x✝‖⁻¹) * e x✝ = h x✝¹ * (e x✝ * g x✝ * ‖x✝¹ - x✝‖⁻¹) * f x✝¹ -/ ring
lemma DD_lin (Ψ) (J : Finset κ) (c : κ → ℝ) {χ : κ → Space → ℝ} (hχ : ∀ p, Rapid (χ p)) (hg : Rapid g) :
    DD Ψ e f (fun x => g x - ∑ p ∈ J, c p * χ p x) h = DD Ψ e f g h - ∑ p ∈ J, c p * DD Ψ e f (χ p) h := by
  simp only [DD, destroy_sub hg (rapid_lc J c hχ), destroy_sum _ _ fun p _ => hχ p, map_sub, map_sum, map_smul, inner_sub_right,
    inner_sum, real_inner_smul_right, sum_sub_distrib, mul_sum]
  rw [sum3 (range 2) (range 2)]
lemma DD_add (Ψ) (hg : Rapid g) (hu : Rapid u) : DD Ψ e f (fun x => g x + u x) h = DD Ψ e f g h + DD Ψ e f u h := by
  simpa using DD_lin (e := e) (f := f) (h := h) Ψ (range 1) (fun _ => -1) (fun _ => hu) hg
def Lm (J : Finset κ) (χ υ : κ → Space → ℝ) (a : κ × κ) (h : Space → ℝ) (x : Space) : ℝ :=
  src wV h (χ a.1) (χ a.2) x - ∑ p ∈ J, W2 wV (υ p) h (χ a.1) (χ a.2) * χ p x
variable {O J : Finset κ} {χ υ : κ → Space → ℝ}
lemma Lm_rapid (hχ : ∀ p, Rapid (χ p)) (a) (hh : Rapid h) : Rapid (Lm J χ υ a h) := by
  have := lapV.rapid_src hh (hχ a.1) (hχ a.2); unfold Lm; /-> this : Rapid (src wV h (χ a.1) (χ a.2))  ⊢ Rapid fun x => src wV h (χ a.1) (χ a.2) x - ∑ p ∈ J, W2 wV (υ p) h (χ a.1) (χ a.2) * χ p x -/ fun_prop
lemma PF.lim3 (P : PF Q b) (H : St ψ) (hχ : ∀ p, Rapid (χ p)) (hυ : ∀ p, Rapid (υ p)) {d : ι → Space → ℝ} (hd : ∀ q, Rapid (d q))
    (k : ∀ n (F : (Space → ℝ) → (Space → ℝ) → ℝ), (∀ g, F (fun _ => 0) g = 0) → ∑ q ∈ Q n, F (d q) (b q) = ∑ p ∈ J, F (υ p) (χ p)) :
    Tendsto (fun n => ∑ i ∈ (O ×ˢ O) ×ˢ Q n, DD (embed 6 ψ) (χ i.1.1) (χ i.1.2) (Lm J χ υ i.1 fun x => b i.2 x + d i.2 x) (b i.2)) atTop
      (𝓝 (∑ a ∈ O ×ˢ O, ((R2 ψ (ten (χ a.1) (χ a.2)) fun y => V2 y * ten (χ a.1) (χ a.2) y) -
        ∑ c ∈ J ×ˢ J, W2 wV (υ c.1) (υ c.2) (χ a.1) (χ a.2) * Dm (embed 6 ψ) χ a c))) := by
  have hb := (P.1 0).1
  --> hb : ∀ (q : ι), Rapid (b q)
  have rs (a : κ × κ) {h} (hh : Rapid h) := lapV.rapid_src hh (hχ a.1) (hχ a.2)
  --> rs : ∀ (a : κ × κ) {h : Space → ℝ}, Rapid h → Rapid (src wV h (χ a.1) (χ a.2))
  have e1 (a : κ × κ) {h} (hh : Rapid h) (g) : DD (embed 6 ψ) (χ a.1) (χ a.2) (Lm J χ υ a h) g = _ :=
    DD_lin _ J (fun p => W2 wV (υ p) h (χ a.1) (χ a.2)) hχ (rs a hh)
  --> e1 : ∀ (a : κ × κ) {h : Space → ℝ}, Rapid h → ∀ (g : Space → ℝ), DD (embed 6 ψ) (χ a.1) (χ a.2) (Lm J χ υ a h) g = DD (embed 6 ψ) (χ a.1) (χ a.2) (src wV h (χ a.1) (χ a.2)) g - ∑ p ∈ J, W2 wV (υ p) h (χ a.1) (χ a.2) * DD (embed 6 ψ) (χ a.1) (χ a.2) (χ p) g
  have e2 (a : κ × κ) (q g) : DD (embed 6 ψ) (χ a.1) (χ a.2) (Lm J χ υ a fun x => b q x + d q x) g =
      DD (embed 6 ψ) (χ a.1) (χ a.2) (Lm J χ υ a (b q)) g + DD (embed 6 ψ) (χ a.1) (χ a.2) (Lm J χ υ a (d q)) g := by
    have s : src wV (fun x => b q x + d q x) (χ a.1) (χ a.2) = fun x => src wV (b q) (χ a.1) (χ a.2) x + src wV (d q) (χ a.1) (χ a.2) x := by
      ext x
      --> x : Space  ⊢ src wV (fun x => b q x + d q x) (χ a.1) (χ a.2) x = …
      have hw : Weight fun y => wV (x - y) := lapV.weight.comp (by fun_prop)
      simp only [src, pot, add_mul]
      --> ⊢ χ a.1 x * ∫ (y : Space), b q y * χ a.2 y * wV (x - y) + d q y * χ a.2 y * wV (x - y) = (χ a.1 x * ∫ (y : Space), b q y * χ a.2 y * wV (x - y)) + χ a.1 x * ∫ (y : Space), d q y * χ a.2 y * wV (x - y)
      rw [integral_add (hw.rapid_mul ((hb q).mul_slow (hχ _).slow)).integrable (hw.rapid_mul ((hd q).mul_slow (hχ _).slow)).integrable, mul_add]
    have o (p) : W2 wV (υ p) (fun x => b q x + d q x) (χ a.1) (χ a.2) = W2 wV (υ p) (b q) (χ a.1) (χ a.2) + W2 wV (υ p) (d q) (χ a.1) (χ a.2) := by
      simp only [W2, s, ov, add_mul]
      --> ⊢ ∫ (x : Space), src wV (b q) (χ a.1) (χ a.2) x * υ p x + src wV (d q) (χ a.1) (χ a.2) x * υ p x = (∫ (x : Space), src wV (b q) (χ a.1) (χ a.2) x * υ p x) + ∫ (x : Space), src wV (d q) (χ a.1) (χ a.2) x * υ p x
      exact integral_add ((hυ p).weight.rapid_mul (rs a (hb q))).integrable ((hυ p).weight.rapid_mul (rs a (hd q))).integrable
    rw [e1 a ((hb q).add (hd q)), e1 a (hb q), e1 a (hd q), s, DD_add _ (rs a (hb q)) (rs a (hd q))]
    simp only [o, add_mul, sum_add_distrib]; ring
  have e3 (a : κ × κ) (n) := k n (fun h g => DD (embed 6 ψ) (χ a.1) (χ a.2) (Lm J χ υ a h) g) fun g => by
    --> a : κ × κ;  n : ℕ;  g : Space → ℝ  ⊢ DD (embed 6 ψ) (χ a.1) (χ a.2) (Lm J χ υ a fun x => 0) g = 0
    have : Lm J χ υ a (fun _ => 0) = fun _ => 0 := by ext; /-> x✝ : Space  ⊢ Lm J χ υ a (fun x => 0) x✝ = 0 -/ simp [Lm, W2, ov, src, pot]
    --> this : (Lm J χ υ a fun x => 0) = fun x => 0
    have z := DD_add (e := χ a.1) (f := χ a.2) (h := g) (g := fun _ => 0) (u := fun _ => 0) (embed 6 ψ) (by fun_prop) (by fun_prop)
    --> z : DD (embed 6 ψ) (χ a.1) (χ a.2) (fun x => 0 + 0) g = DD (embed 6 ψ) (χ a.1) (χ a.2) (fun x => 0) g + DD (embed 6 ψ) (χ a.1) (χ a.2) (fun x => 0) g
    simpa [this] using z
  --> e3 : ∀ (a : κ × κ) (n : ℕ), ∑ q ∈ Q n, DD (embed 6 ψ) (χ a.1) (χ a.2) (Lm J χ υ a (d q)) (b q) = ∑ p ∈ J, DD (embed 6 ψ) (χ a.1) (χ a.2) (Lm J χ υ a (υ p)) (χ p)
  have T := tendsto_finsetSum (O ×ˢ O) fun a _ => ((P.lim2 H (hχ a.1) (hχ a.2)).sub
    (tendsto_finsetSum J fun p _ => P.lim1 H (hχ a.1) (hχ a.2) (hχ p) (rs a.swap (hυ p)))).add_const
    (∑ p ∈ J, DD (embed 6 ψ) (χ a.1) (χ a.2) (Lm J χ υ a (υ p)) (χ p))
  convert T using 2 with n
  --> n : ℕ
  --> ⊢ … = ∑ c ∈ O ×ˢ O, (∑ q ∈ Q n, DD (embed 6 ψ) (χ c.1) (χ c.2) (src wV (b q) (χ c.1) (χ c.2)) (b q) - ∑ c_1 ∈ J, ∑ q ∈ Q n, ov (src wV (υ c_1) (χ c.swap.1) (χ c.swap.2)) (b q) * DD (embed 6 ψ) (χ c.1) (χ c.2) (χ c_1) (b q) + ∑ p ∈ J, DD (embed 6 ψ) (χ c.1) (χ c.2) (Lm J χ υ c (υ p)) (χ p))
  · rw [sum_product]; refine sum_congr rfl fun a _ => ?_
    --> a : κ × κ;  x✝ : a ∈ O ×ˢ O
    --> ⊢ ∑ y ∈ Q n, DD (embed 6 ψ) (χ (a, y).1.1) (χ (a, y).1.2) (Lm J χ υ (a, y).1 fun x => b (a, y).2 x + d (a, y).2 x) (b (a, y).2) = ∑ q ∈ Q n, DD (embed 6 ψ) (χ a.1) (χ a.2) (src wV (b q) (χ a.1) (χ a.2)) (b q) - ∑ c ∈ J, ∑ q ∈ Q n, ov (src wV (υ c) (χ a.swap.1) (χ a.swap.2)) (b q) * DD (embed 6 ψ) (χ a.1) (χ a.2) (χ c) (b q) + ∑ p ∈ J, DD (embed 6 ψ) (χ a.1) (χ a.2) (Lm J χ υ a (υ p)) (χ p)
    simp only [e2, sum_add_distrib, e3]; congr 1
    --> ⊢ ∑ x ∈ Q n, DD (embed 6 ψ) (χ a.1) (χ a.2) (Lm J χ υ a (b x)) (b x) = …
    simp only [e1 a (hb _), sum_sub_distrib, W2_swap (hυ _) (hb _) (hχ _) (hχ _)]; rw [sum_comm]; /-> ⊢ ∑ x ∈ Q n, DD (embed 6 ψ) (χ a.1) (χ a.2) (src wV (b x) (χ a.1) (χ a.2)) (b x) - ∑ y ∈ J, ∑ x ∈ Q n, W2 wV (b x) (υ y) (χ a.2) (χ a.1) * DD (embed 6 ψ) (χ a.1) (χ a.2) (χ y) (b x) = ∑ x ∈ Q n, DD (embed 6 ψ) (χ a.1) (χ a.2) (src wV (b x) (χ a.1) (χ a.2)) (b x) - … -/ rfl
  --> ⊢ ∑ a ∈ O ×ˢ O, … = ∑ c ∈ O ×ˢ O, ((R2 ψ (ten (χ c.1) (χ c.2)) fun y => V2 y * ten (χ c.1) (χ c.2) y) - ∑ c_1 ∈ J, DD (embed 6 ψ) (χ c.1) (χ c.2) (χ c_1) (src wV (υ c_1) (χ c.swap.1) (χ c.swap.2)) + ∑ p ∈ J, DD (embed 6 ψ) (χ c.1) (χ c.2) (Lm J χ υ c (υ p)) (χ p))
  · have : ∑ a ∈ O ×ˢ O, ∑ p ∈ J, DD (embed 6 ψ) (χ a.1) (χ a.2) (χ p) (src wV (υ p) (χ a.swap.1) (χ a.swap.2)) =
        ∑ a ∈ O ×ˢ O, ∑ p ∈ J, DD (embed 6 ψ) (χ a.1) (χ a.2) (src wV (υ p) (χ a.1) (χ a.2)) (χ p) := by
      rw [sum_product, sum_product_right]; /-> ⊢ ∑ x ∈ O, ∑ y ∈ O, ∑ p ∈ J, DD (embed 6 ψ) (χ (x, y).1) (χ (x, y).2) (χ p) (src wV (υ p) (χ (x, y).swap.1) (χ (x, y).swap.2)) = ∑ y ∈ O, ∑ x ∈ O, ∑ p ∈ J, DD (embed 6 ψ) (χ (x, y).1) (χ (x, y).2) (src wV (υ p) (χ (x, y).1) (χ (x, y).2)) (χ p) -/ exact sum_congr rfl fun _ _ => sum_congr rfl fun _ _ => sum_congr rfl fun _ _ => DD_swap _ _ _ _ _
    simp only [e1 _ (hυ _), sum_sub_distrib, sum_add_distrib, this, sum_product_right J J, Dm]; ring

lemma int_ss {w : Config 2 → ℝ} (hw : Weight w) (I : Finset ι) {X : ι → Config 2 → ℝ} (hX : ∀ a, Rapid (X a)) (c d : ι → ℝ) :
    ∫ y, w y * ((∑ a ∈ I, c a * X a y) * ∑ a ∈ I, d a * X a y) = ∑ a ∈ I, ∑ b ∈ I, c a * (∫ y, w y * (X a y * X b y)) * d b := by
  have i (a b) := ((hw.mul_rapid ((hX a).mul_slow (hX b).slow)).integrable.const_mul (c a)).mul_const (d b)
  --> i : ∀ (a b : ι), Integrable (fun x => c a * (w x * (X a x * X b x)) * d b) volume
  simp only [← integral_const_mul, ← integral_mul_const, ← integral_finsetSum _ fun b _ => i _ b]
  --> ⊢ … = ∑ x ∈ I, ∫ (a : Config 2), ∑ i ∈ I, c x * (w a * (X x a * X i a)) * d i
  rw [← integral_finsetSum _ fun a _ => integrable_finsetSum _ fun b _ => i a b]
  --> ⊢ … = ∫ (a : Config 2), ∑ i ∈ I, ∑ i_1 ∈ I, c i * (w a * (X i a * X i_1 a)) * d i_1
  simp only [sum_mul_sum]; simp only [mul_sum]; congr! 4; /-> x✝² : Config 2;  x✝¹ : ι;  a✝¹ : x✝¹ ∈ I;  x✝ : ι;  a✝ : x✝ ∈ I  ⊢ w x✝² * (c x✝¹ * X x✝¹ x✝² * (d x✝ * X x✝ x✝²)) = c x✝¹ * (w x✝² * (X x✝¹ x✝² * X x✝ x✝²)) * d x✝ -/ ring
def Baz (I : Finset ι) (o : ι → ℝ) (V R G : ι → ι → ℝ) (a b : ι) : ℝ :=
  2 * ((1 - o a) * G a b) - o a * o b * V a b - ∑ c ∈ I, G c a * ∑ d ∈ I, R c d * G d b
lemma bazley [DecidableEq ι] (H : St ψ) (I : Finset ι) {X : ι → Config 2 → ℝ} (hX : ∀ a, Rapid (X a))
    (orth : ∀ a ∈ I, ∀ b ∈ I, ∫ y, X a y * X b y = if a = b then 1 else 0) (o : ι → ℝ) (G : ι → ι → ℝ) :
    2 * ∑ a ∈ I, o a * R2 ψ (X a) (fun y => V2 y * X a y) +
      dot I (Baz I o (fun a b => ∫ y, V2 y * (X a y * X b y)) (fun a b => ∫ y : Config 2, wR (y 0 - y 1) * (X a y * X b y)) G)
      (fun a b => R2 ψ (X a) (X b)) ≤ ∑ p ∈ prs, ∫ x : Config 12, wV (x p.1 - x p.2) * ψ x ^ 2 := by
  unfold R2; rw [dot_sum]; simp only [mul_sum prs]; rw [sum_comm, mul_sum, ← sum_add_distrib]
  --> ⊢ ∑ x ∈ prs, ((2 * ∑ x_1 ∈ I, o x_1 * rdm₂ ψ x.1 x.2 (X x_1) fun y => V2 y * X x_1 y) + dot I … fun a b => rdm₂ ψ x.1 x.2 (X a) (X b)) ≤ …
  refine sum_le_sum fun p hp => ?_
  --> p : Fin 12 × Fin 12;  hp : p ∈ prs
  --> ⊢ ((2 * ∑ x ∈ I, o x * rdm₂ ψ p.1 p.2 (X x) fun y => V2 y * X x y) + dot I … fun a b => rdm₂ ψ p.1 p.2 (X a) (X b)) ≤ …
  simp only [← Slice.pair_rdm (prs_inj hp)]
  --> ⊢ ((2 * ∑ x ∈ I, o x * (Slice.several ![p.1, p.2] ⋯).rdm ψ (X x) fun y => V2 y * X x y) + dot I … fun a b => (Slice.several ![p.1, p.2] ⋯).rdm ψ (X a) (X b)) ≤ …
  have wv : Weight V2 := lapV.w2
  have wr := lapR.w2
  --> wr : Weight fun y => wR (y 0 - y 1)
  have L {f g : Config 2 → ℝ} (hf : Weight f) (hg : Weight g) := (Slice.several _ (prs_inj hp)).lifts_overlaps H.1.rapid hf hg
  --> L : ∀ {f g : Config 2 → ℝ}, Weight f → Weight g → (Slice.several ![p.1, p.2] ⋯).Lifts ψ (fun u => (∫ (y : Config (Nat.succ 0).succ), f y * u y) * ∫ (y : Config (Nat.succ 0).succ), g y * u y) ((Slice.several ![p.1, p.2] ⋯).rdm ψ f g)
  refine Slice.Lifts.le (((Slice.Lifts.sum I fun a _ => (L (hX a).weight (wv.mul_rapid (hX a)).weight).const_mul _).const_mul 2).add
    (Slice.Lifts.sum I fun a _ => Slice.Lifts.sum I fun b _ => (L (hX a).weight (hX b).weight).const_mul _))
    ((Slice.several _ (prs_inj hp)).lifts_mean H.1.rapid wv) fun x => ?_
  --> x : Config 12  ⊢ (long)
  obtain ⟨u, hu, eu⟩ : ∃ u, Rapid u ∧ ∀ y, ψ ((Slice.several _ (prs_inj hp)).put x y) = u y := ⟨_, (Slice.test _ H.1 x).rapid, fun _ => rfl⟩
  --> u : Config (Nat.succ 0).succ → ℝ;  hu : Rapid u
  --> eu : ∀ (y : Config (Nat.succ 0).succ), ψ ((Slice.several ![p.1, p.2] ⋯).put x y) = u y  ⊢ (long)
  simp only [eu]
  --> ⊢ 2 * ∑ x ∈ I, o x * ((∫ (y : Config (Nat.succ 0).succ), X x y * u y) * ∫ (y : Config (Nat.succ 0).succ), V2 y * X x y * u y) + ∑ x ∈ I, ∑ x_1 ∈ I, Baz I o … … G x x_1 * ((∫ (y : Config (Nat.succ 0).succ), X x y * u y) * ∫ (y : Config (Nat.succ 0).succ), X x_1 y * u y) ≤ ∫ (y : Config (Nat.succ 0).succ), V2 y * u y ^ 2
  obtain ⟨c, hc⟩ : ∃ c : ι → ℝ, ∀ a, ∫ y, X a y * u y = c a := ⟨_, fun _ => rfl⟩
  let z (a) := ∑ b ∈ I, G a b * c b
  let A (y) := ∑ a ∈ I, o a * c a * X a y
  let W (y) := ∑ a ∈ I, z a * X a y
  have hA : Rapid A := by unfold A; /-> ⊢ Rapid fun y => ∑ a ∈ I, o a * c a * X a y -/ fun_prop
  have hW : Rapid W := by unfold W; /-> ⊢ Rapid fun y => ∑ a ∈ I, z a * X a y -/ fun_prop
  have i {w f g : Config 2 → ℝ} (hw : Weight w) (hf : Rapid f) (hg : Rapid g) := (hw.mul_rapid (hf.mul_slow hg.slow)).integrable
  --> i : ∀ {w f g : Config 2 → ℝ}, Weight w → Rapid f → Rapid g → Integrable (fun x => w x * (f x * g x)) volume
  have w1 : Weight fun _ : Config 2 => (1 : ℝ) := .const 1
  --> w1 : Weight fun x => 1
  have ae : ∀ᵐ y : Config 2, y 0 - y 1 ≠ 0 := by
    let ℓ : Config 2 →ₗ[ℝ] Space := LinearMap.proj (R := ℝ) (φ := fun _ : Fin 2 => Space) 0 - LinearMap.proj (R := ℝ) (φ := fun _ : Fin 2 => Space) 1
    refine measure_mono_null (fun y hy => by simpa [ℓ] using hy) (Measure.addHaar_submodule volume (LinearMap.ker ℓ) fun h => ?_)
    --> h : ℓ.ker = ⊤  ⊢ False
    obtain ⟨v, hv⟩ := exists_ne (0 : Space)
    --> v : Space;  hv : v ≠ 0
    exact hv (by simpa [ℓ] using LinearMap.congr_fun (LinearMap.ker_eq_top.1 h) ![v, 0])
  have k := integral_mono_ae (((i wv hA hu).fun_add (i w1 hW hu)).const_mul 2)
    (((i wv hu hu).fun_add (i wv hA hA)).fun_add (((i w1 hA hW).const_mul 2).fun_add (i wr hW hW))) (ae.mono fun y hy => by
      --> y : Config 2;  hy : y 0 - y 1 ≠ 0
      --> ⊢ (fun x => 2 * (V2 x * (A x * u x) + 1 * (W x * u x))) y ≤ (fun i => V2 i * (u i * u i) + V2 i * (A i * A i) + (2 * (1 * (A i * W i)) + wR (i 0 - i 1) * (W i * W i))) y
      have p := norm_pos_iff.2 hy
      --> hp : p✝ ∈ prs
      --> L : ∀ {f g : Config 2 → ℝ}, Weight f → Weight g → (Slice.several ![p✝.1, p✝.2] ⋯).Lifts ψ … ((Slice.several ![p✝.1, p✝.2] ⋯).rdm ψ f g)
      --> eu : ∀ (y : Config (Nat.succ 0).succ), ψ ((Slice.several ![p✝.1, p✝.2] ⋯).put x y) = u y
      --> p : 0 < ‖y 0 - y 1‖
      simp only [V2, wV, wR]; generalize ‖y 0 - y 1‖ = r at p
      --> r : ℝ;  p : 0 < r
      --> ⊢ 2 * (r⁻¹ * (A y * u y) + 1 * (W y * u y)) ≤ r⁻¹ * (u y * u y) + r⁻¹ * (A y * A y) + (2 * (1 * (A y * W y)) + r * (W y * W y))
      rw [← sub_nonneg]; /-> ⊢ 0 ≤ … - 2 * (r⁻¹ * (A y * u y) + 1 * (W y * u y)) -/ refine le_of_le_of_eq (by positivity : 0 ≤ (u y - A y - r * W y) ^ 2 / r) (by field_simp; /-> ⊢ (u y - A y - r * W y) ^ 2 = u y ^ 2 + A y ^ 2 + r * W y * (A y * 2 + r * W y) - u y * 2 * (A y + r * W y) -/ ring))
  --> k : ∫ (x : Config 2), 2 * (V2 x * (A x * u x) + 1 * (W x * u x)) ≤ ∫ (x : Config 2), V2 x * (u x * u x) + V2 x * (A x * A x) + (2 * (1 * (A x * W x)) + wR (x 0 - x 1) * (W x * W x))
  rw [integral_const_mul, integral_add (i wv hA hu) (i w1 hW hu), integral_add ((i wv hu hu).fun_add (i wv hA hA)) (((i w1 hA hW).const_mul 2).fun_add (i wr hW hW)),
    integral_add (i wv hu hu) (i wv hA hA), integral_add ((i w1 hA hW).const_mul 2) (i wr hW hW), integral_const_mul 2] at k
  --> k : 2 * ((∫ (a : Config 2), V2 a * (A a * u a)) + ∫ (a : Config 2), 1 * (W a * u a)) ≤ ((∫ (a : Config 2), V2 a * (u a * u a)) + ∫ (a : Config 2), V2 a * (A a * A a)) + ((2 * ∫ (a : Config 2), 1 * (A a * W a)) + ∫ (a : Config 2), wR (a 0 - a 1) * (W a * W a))
  have l {w} (hw : Weight w) (c : ι → ℝ) : ∫ y, w y * ((∑ a ∈ I, c a * X a y) * u y) = ∑ a ∈ I, c a * ∫ y, w y * X a y * u y := by
    simp only [← integral_const_mul, mul_assoc]; rw [← integral_finsetSum _ fun a _ => (i hw (hX a) hu).const_mul _]
    --> ⊢ … = ∫ (a : Config 2), ∑ i ∈ I, c i * (w a * (X i a * u a))
    simp only [sum_mul, mul_sum]; congr! 3; /-> x✝¹ : Config 2;  x✝ : ι;  a✝ : x✝ ∈ I  ⊢ w x✝¹ * (c x✝ * X x✝ x✝¹ * u x✝¹) = c x✝ * (w x✝¹ * (X x✝ x✝¹ * u x✝¹)) -/ ring
  unfold A W at k
  rw [l wv, l w1, int_ss wv I hX, int_ss w1 I hX, int_ss wr I hX] at k
  --> k : 2 * ((∑ a ∈ I, o a * c a * ∫ (y : Config 2), V2 y * X a y * u y) + ∑ a ∈ I, z a * ∫ (y : Config 2), 1 * X a y * u y) ≤ … + ∑ a ∈ I, ∑ b ∈ I, (o a * c a * ∫ (y : Config 2), V2 y * (X a y * X b y)) * (o b * c b) + (2 * ∑ a ∈ I, ∑ b ∈ I, (o a * c a * ∫ (y : Config 2), 1 * (X a y * X b y)) * z b + ∑ a ∈ I, ∑ b ∈ I, (z a * ∫ (y : Config 2), wR (y 0 - y 1) * (X a y * X b y)) * z b)
  have e1 : ∑ a ∈ I, ∑ b ∈ I, o a * c a * (∫ y, 1 * (X a y * X b y)) * z b = ∑ a ∈ I, o a * c a * z a :=
    sum_congr rfl fun a ha => by simp +contextual [orth a ha, ha]
  have e2 (R : ι → ι → ℝ) : ∑ a ∈ I, ∑ b ∈ I, z a * R a b * z b = ∑ a ∈ I, ∑ b ∈ I, (∑ e ∈ I, G e a * ∑ d ∈ I, R e d * G d b) * (c a * c b) := by
    simp only [z, sum_mul]; simp only [mul_sum, sum_mul]; rw [sum4]; congr! 4; /-> x✝³ : ι;  a✝³ : x✝³ ∈ I;  x✝² : ι;  a✝² : x✝² ∈ I;  x✝¹ : ι;  a✝¹ : x✝¹ ∈ I;  x✝ : ι;  a✝ : x✝ ∈ I  ⊢ G x✝¹ x✝³ * c x✝³ * R x✝¹ x✝ * (G x✝ x✝² * c x✝²) = G x✝¹ x✝³ * (R x✝¹ x✝ * G x✝ x✝²) * (c x✝³ * c x✝²) -/ ring
  rw [e1, e2, ← sub_nonneg] at k
  --> k : 0 ≤ … + (2 * ∑ a ∈ I, o a * c a * z a + ∑ a ∈ I, ∑ b ∈ I, (∑ e ∈ I, G e a * ∑ d ∈ I, (∫ (y : Config 2), wR (y 0 - y 1) * (X e y * X d y)) * G d b) * (c a * c b)) - 2 * ((∑ a ∈ I, o a * c a * ∫ (y : Config 2), V2 y * X a y * u y) + ∑ a ∈ I, z a * ∫ (y : Config 2), 1 * X a y * u y)
  simp only [one_mul, hc, sq] at k ⊢
  --> k : 0 ≤ … - 2 * (… + ∑ x ∈ I, z x * c x)
  --> ⊢ 2 * ∑ x ∈ I, o x * (c x * …) + ∑ x ∈ I, ∑ x_1 ∈ I, … * (c x * c x_1) ≤ ∫ (y : Config (Nat.succ 0).succ), V2 y * (u y * u y)
  have fin {a b c d e f g : ℝ} (h : 0 ≤ a + b + (2 * c + d) - 2 * e) (h' : f + f + g + b + c + c + d = e + e) : 2 * f + g ≤ a := by linarith
  refine fin k ?_
  repeat rw [← sum_add_distrib]
  refine sum_congr rfl fun a _ => ?_
  --> a : ι;  x✝ : a ∈ I  ⊢ (long)
  simp only [z]
  have sm (x y : ℝ) (b) : (x - y) * (c a * c b) = x * (c a * c b) - y * (c a * c b) := sub_mul ..
  simp only [Baz, sm, sum_sub_distrib]
  have x1 : ∑ b ∈ I, 2 * ((1 - o a) * G a b) * (c a * c b) = 2 * (1 - o a) * c a * ∑ b ∈ I, G a b * c b := by rw [mul_sum]; congr! 1; /-> a✝ : x✝ ∈ I  ⊢ 2 * ((1 - o a) * G a x✝) * (c a * c x✝) = 2 * (1 - o a) * c a * (G a x✝ * c x✝) -/ ring
  have x2 : ∑ b ∈ I, o a * o b * (∫ y, V2 y * (X a y * X b y)) * (c a * c b) = ∑ b ∈ I, o a * c a * (∫ y, V2 y * (X a y * X b y)) * (o b * c b) := by congr! 1; /-> a✝ : x✝ ∈ I  ⊢ (o a * o x✝ * ∫ (y : Config 2), V2 y * (X a y * X x✝ y)) * (c a * c x✝) = (o a * c a * ∫ (y : Config 2), V2 y * (X a y * X x✝ y)) * (o x✝ * c x✝) -/ ring
  rw [x1, x2]; ring

def vr (r : ℝ) : ℝ := 16.5 - 28 / r
lemma weight_vr : Weight fun x : Space => vr ‖x‖ := by unfold vr; /-> ⊢ Weight fun x => 16.5 - 28 / ‖x‖ -/ fun_prop
lemma energy_split (H : Trial ψ) : (molecule 12 6 nuclei).energy ψ =
    ∑ i, E1 (fun x => vr ‖x‖) ψ i - 198 * (∫ x, ψ x ^ 2) + (∑ p ∈ prs, ∫ x : Config 12, wV (x p.1 - x p.2) * ψ x ^ 2) / 2 := by
  have R : Rapid fun x => ψ x ^ 2 := by simpa only [sq] using H.rapid.mul_slow H.rapid.slow
  have i1 (i : Fin 12) : Integrable fun x : Config 12 => vr ‖x i‖ * ψ x ^ 2 :=
    ((weight_vr.comp (A := fun x : Config 12 => x i) (by fun_prop)).mul_rapid R).integrable
  have i2 (p) (hp : p ∈ prs) : Integrable fun x : Config 12 => wV (x p.1 - x p.2) * ψ x ^ 2 :=
    ((lapV.weight.comp (Onto.pair p.1 p.2)).mul_rapid R).integrable
  have i0 : Integrable fun x => 198 * ψ x ^ 2 := ((Weight.const 198).mul_rapid R).integrable
  have e (x : Config 12) : (molecule 12 6 nuclei).potential x * ψ x ^ 2 =
      ∑ i, vr ‖x i‖ * ψ x ^ 2 - 198 * ψ x ^ 2 + (∑ p ∈ prs, wV (x p.1 - x p.2) * ψ x ^ 2) / 2 := by
    have z : (!₂[0, 0, 0] : Space) = 0 := by ext i; /-> i : Fin 3  ⊢ !₂[0, 0, 0].ofLp i = WithLp.ofLp 0 i -/ fin_cases i <;> simp
    have s (i j) : wV (x i - x j) + wV (x j - x i) = 2 * (1 / ‖x i - x j‖) := by rw [wV, wV, norm_sub_rev]; /-> ⊢ ‖x j - x i‖⁻¹ + ‖x j - x i‖⁻¹ = 2 * (1 / ‖x j - x i‖) -/ ring
    simp only [← sum_mul]
    --> ⊢ … = (∑ i, vr ‖x i‖) * ψ x ^ 2 - 198 * ψ x ^ 2 + (∑ i ∈ prs, wV (x i.1 - x i.2)) * ψ x ^ 2 / 2
    rw [← ps_eq fun i j => wV (x i - x j), ← sum_pairs_by_spin]
    --> ⊢ … = … + (∑ i, ∑ j < i, (wV (x i - x j) + wV (x j - x i))) * ψ x ^ 2 / 2
    simp only [s, ← mul_sum]
    --> ⊢ … = … + (2 * ∑ i, ∑ i_1 < i, 1 / ‖x i - x i_1‖) * ψ x ^ 2 / 2
    simp [molecule, coulomb, nuclei, nuclearRepulsion, z, vr]; /-> ⊢ (∑ x_1, ∑ x_2 < x_1, ‖x x_1 - x x_2‖⁻¹ - ∑ x_1, 28 / ‖x x_1‖) * ψ x ^ 2 = (12 * 16.5 - ∑ x_1, 28 / ‖x x_1‖) * ψ x ^ 2 - 198 * ψ x ^ 2 + (2 * ∑ x_1, ∑ x_2 < x_1, ‖x x_1 - x x_2‖⁻¹) * ψ x ^ 2 / 2 -/ ring
  rw [energy_eq (regular_molecule _ _ _).weight H]
  --> ⊢ ∑ i, (∫ (x : Config 12), gradSqOf i ψ x) / (2 * (molecule 12 6 nuclei).mass i) + ∫ (x : Fin 12 → Space), (molecule 12 6 nuclei).potential x * ψ x ^ 2 = …
  simp only [e, E1, sum_add_distrib]
  --> ⊢ … + ∫ (x : Fin 12 → Space), ∑ i, vr ‖x i‖ * ψ x ^ 2 - 198 * ψ x ^ 2 + (∑ p ∈ prs, wV (x p.1 - x p.2) * ψ x ^ 2) / 2 = ((∑ x, (∫ (x_1 : Config 12), gradSqOf x ψ x_1) / 2 + ∑ x, ∫ (x_1 : Config 12), vr ‖x_1 x‖ * ψ x_1 ^ 2) - 198 * ∫ (x : Config 12), ψ x ^ 2) + …
  rw [integral_add (Integrable.sub' (integrable_finsetSum _ fun i _ => i1 i) i0) ((integrable_finsetSum _ i2).div_const 2),
    integral_sub (integrable_finsetSum _ fun i _ => i1 i) i0, integral_div, integral_finsetSum _ i2, integral_finsetSum _ fun i _ => i1 i, integral_const_mul]
  --> ⊢ … + (((∑ i, ∫ (a : Config 12), vr ‖a i‖ * ψ a ^ 2) - 198 * ∫ (a : Config 12), ψ a ^ 2) + (∑ i ∈ prs, ∫ (a : Config 12), wV (a i.1 - a i.2) * ψ a ^ 2) / 2) = …
  simp only [molecule, mul_one]; /-> ⊢ … + (((∑ i, ∫ (a : Config 12), vr ‖a i‖ * ψ a ^ 2) - 198 * ∫ (a : Config 12), ψ a ^ 2) + (∑ i ∈ prs, ∫ (a : Config 12), wV (a i.1 - a i.2) * ψ a ^ 2) / 2) = ((∑ x, (∫ (x_1 : Config 12), gradSqOf x ψ x_1) / 2 + …) - 198 * ∫ (a : Config 12), ψ a ^ 2) + (∑ i ∈ prs, ∫ (a : Config 12), wV (a i.1 - a i.2) * ψ a ^ 2) / 2 -/ ring

def Wm (w : Space → ℝ) (υ χ : κ → Space → ℝ) (a b : κ × κ) : ℝ := W2 w (υ a.1) (υ a.2) (χ b.1) (χ b.2)
lemma lower_abs [DecidableEq κ] (P : PF Q b) (H : St ψ) (hχ : ∀ p, Rapid (χ p)) (hυ : ∀ p, Rapid (υ p)) {d : ι → Space → ℝ} (hd : ∀ q, Rapid (d q))
    (k : ∀ n (F : (Space → ℝ) → (Space → ℝ) → ℝ), (∀ g, F (fun _ => 0) g = 0) → ∑ q ∈ Q n, F (d q) (b q) = ∑ p ∈ J, F (υ p) (χ p))
    (sub : O ⊆ J) (orth : ∀ p ∈ J, ∀ q ∈ J, ov (χ p) (χ q) = if p = q then 1 else 0) (G) {E : ℝ}
    (h : ∀ n, E ≤ ∑ i, E1 (fun x => vr ‖x‖) ψ i +
      ∑ i ∈ (O ×ˢ O) ×ˢ Q n, DD (embed 6 ψ) (χ i.1.1) (χ i.1.2) (Lm J χ υ i.1 fun x => b i.2 x + d i.2 x) (b i.2)) :
    E - 198 + ∑ a ∈ O ×ˢ O, ∑ c ∈ J ×ˢ J, Wm wV υ χ c a * Dm (embed 6 ψ) χ a c +
      dot (J ×ˢ J) (Baz (J ×ˢ J) (fun a => if a ∈ O ×ˢ O then 1 else 0) (Wm wV χ χ) (Wm wR χ χ) G) (Dm (embed 6 ψ) χ) / 2 ≤
      (molecule 12 6 nuclei).energy ψ := by
  have h1 := ge_of_tendsto' ((P.lim3 (O := O) H hχ hυ hd k).const_add _) h
  --> h1 : E ≤ ∑ i, E1 (fun x => vr ‖x‖) ψ i + ∑ a ∈ O ×ˢ O, ((R2 ψ (ten (χ a.1) (χ a.2)) fun y => V2 y * ten (χ a.1) (χ a.2) y) - ∑ c ∈ J ×ˢ J, W2 wV (υ c.1) (υ c.2) (χ a.1) (χ a.2) * Dm (embed 6 ψ) χ a c)
  have rt (a : κ × κ) := rapid_ten (hχ a.1) (hχ a.2)
  --> rt : ∀ (a : κ × κ), Rapid (ten (χ a.1) (χ a.2))
  have h2 := bazley H (J ×ˢ J) rt (fun a ha c hc => by
    --> a : κ × κ;  ha : a ∈ J ×ˢ J;  c : κ × κ;  hc : c ∈ J ×ˢ J
    --> ⊢ ∫ (y : Config 2), ten (χ a.1) (χ a.2) y * ten (χ c.1) (χ c.2) y = if a = c then 1 else 0
    rw [mem_product] at ha hc
    --> ha : a.1 ∈ J ∧ a.2 ∈ J;  hc : c.1 ∈ J ∧ c.2 ∈ J
    rw [(int_two ((rt a).weight.mul_rapid (rt c)).integrable).2]
    --> ⊢ ∫ (x : Space) (y : Space), ten (χ a.1) (χ a.2) ![x, y] * ten (χ c.1) (χ c.2) ![x, y] = if a = c then 1 else 0
    trans ov (χ a.1) (χ c.1) * ov (χ a.2) (χ c.2)
    --> ⊢ … = ov (χ a.1) (χ c.1) * ov (χ a.2) (χ c.2)
    · rw [ov, ← integral_mul_const]; simp only [ov, ← integral_const_mul]; congr! 4; simp [ten]; /-> x✝¹ x✝ : Space  ⊢ χ a.1 x✝¹ * χ a.2 x✝ * (χ c.1 x✝¹ * χ c.2 x✝) = χ a.1 x✝¹ * χ c.1 x✝¹ * (χ a.2 x✝ * χ c.2 x✝) -/ ring
    --> ⊢ ov (χ a.1) (χ c.1) * ov (χ a.2) (χ c.2) = if a = c then 1 else 0
    · rw [orth _ ha.1 _ hc.1, orth _ ha.2 _ hc.2]; simp only [Prod.ext_iff, ite_zero_mul_ite_zero, mul_one]) (fun a => if a ∈ O ×ˢ O then 1 else 0) G
  simp only [ite_mul, one_mul, zero_mul, sum_ite_mem, inter_eq_right.2 (product_subset_product sub sub),
    ← H.DD_eq (hχ _) (hχ _) (hχ _) (hχ _), V2, lapV.two (hχ _) (hχ _) (hχ _) (hχ _), lapR.two (hχ _) (hχ _) (hχ _) (hχ _)] at h2
  --> h2 : ((2 * ∑ x ∈ O ×ˢ O, R2 ψ (ten (χ x.1) (χ x.2)) fun y => wV (y 0 - y 1) * ten (χ x.1) (χ x.2) y) + dot (J ×ˢ J) (Baz (J ×ˢ J) (fun a => if a ∈ O ×ˢ O then 1 else 0) (fun a b => ov (src wV (χ a.2) (χ b.1) (χ b.2)) (χ a.1)) (fun a b => ov (src wR (χ a.2) (χ b.1) (χ b.2)) (χ a.1)) G) fun a b => DD (embed 6 ψ) (χ a.1) (χ a.2) (χ b.1) (χ b.2)) ≤ ∑ p ∈ prs, ∫ (x : Config 12), wV (x p.1 - x p.2) * ψ x ^ 2
  simp only [sum_sub_distrib, V2] at h1
  --> h1 : E ≤ ∑ i, E1 (fun x => vr ‖x‖) ψ i + ((∑ x ∈ O ×ˢ O, R2 ψ (ten (χ x.1) (χ x.2)) fun y => wV (y 0 - y 1) * ten (χ x.1) (χ x.2) y) - ∑ x ∈ O ×ˢ O, ∑ c ∈ J ×ˢ J, W2 wV (υ c.1) (υ c.2) (χ x.1) (χ x.2) * Dm (embed 6 ψ) χ x c)
  rw [energy_split H.1.trial, H.3]
  --> ⊢ … ≤ ∑ i, E1 (fun x => vr ‖x‖) ψ i - 198 * 1 + (∑ p ∈ prs, ∫ (x : Config 12), wV (x p.1 - x p.2) * ψ x ^ 2) / 2
  unfold Wm; unfold W2 Dm at *; linarith
end Ni
end
end

-- Module Tail
section
noncomputable section
namespace Ni set_option maxHeartbeats 200000
open QM Real Finset Filter Topology
open QM.Fock (embed)
attribute [local instance] Sphere.finite
variable {f g : ℝ → ℝ} {u : Space → ℝ} {ι : Type*}

lemma RF.avg (hu : Rapid u) : RF fun r => ∫ ω, u (r • ω) ∂solidAngle := by
  have hm : Measurable fun p : ℝ × Space => u (p.1 • p.2) := hu.1.comp (by fun_prop)
  refine ⟨(hm.stronglyMeasurable.integral_prod_right' (ν := solidAngle)).measurable, fun n => ?_⟩
  --> n : ℕ  ⊢ ∃ C, ∀ r > 0, (1 + r) ^ n * |∫ (ω : Space), u (r • ω) ∂solidAngle| ≤ C
  obtain ⟨C, h⟩ := hu.2 n
  --> C : ℝ;  h : ∀ (x : Space), (1 + ‖x‖) ^ n * |u x| ≤ C
  refine ⟨C * solidAngle.real Set.univ, fun r hr => ?_⟩
  --> r : ℝ;  hr : r > 0
  --> ⊢ (1 + r) ^ n * |∫ (ω : Space), u (r • ω) ∂solidAngle| ≤ C * solidAngle.real Set.univ
  rw [← abs_of_pos (a := (1 + r) ^ n) (by positivity), ← abs_mul, ← integral_const_mul]
  --> ⊢ |∫ (a : Space), (1 + r) ^ n * u (r • a) ∂solidAngle| ≤ C * solidAngle.real Set.univ
  refine norm_integral_le_of_norm_le_const (G := ℝ) (Sphere.ae_norm.mono fun ω hω => ?_)
  --> ω : Space;  hω : ‖ω‖ = 1  ⊢ ‖(1 + r) ^ n * u (r • ω)‖ ≤ C
  have := h (r • ω)
  --> this : (1 + ‖r • ω‖) ^ n * |u (r • ω)| ≤ C
  rw [norm_smul, hω, mul_one, norm_of_nonneg hr.le] at this
  --> this : (1 + r) ^ n * |u (r • ω)| ≤ C
  rwa [norm_mul, norm_of_nonneg (r := _ ^ n) (by positivity)]
lemma sum_angs (L) (F : Ix → ℝ) : ∑ p ∈ angs L, F p = ∑ l ∈ range L, ∑ i ∈ range (2 * l + 1), F (l, i) := sum_orbs ..
lemma mem_angs {L} {a : Ix} : a ∈ angs L ↔ a.1 < L ∧ Ok a := mem_orbs
lemma angs_mono {L L'} (h : L ≤ L') : angs L ⊆ angs L' := fun a ha => mem_angs.2 ⟨(mem_angs.1 ha).1.trans_le h, (mem_angs.1 ha).2⟩
lemma ang_pars (hu : Rapid u) : Tendsto (fun L => ∑ a ∈ angs L, ip (pw a u) (pw a u)) atTop (𝓝 (ov u u)) := by
  have hs (r : ℝ) : HasSum (fun l => ∑ i ∈ range (2 * l + 1), pw (l, i) u r * pw (l, i) u r) (∫ ω, u (r • ω) * u (r • ω) ∂solidAngle) := by
    obtain ⟨C, h⟩ := hu.2 0
    --> C : ℝ;  h : ∀ (x : Space), (1 + ‖x‖) ^ 0 * |u x| ≤ C
    have m : MemLp (fun ω => u (r • ω)) 2 solidAngle :=
      .of_bound (hu.1.comp (by fun_prop)).aestronglyMeasurable C (.of_forall fun x => by simpa using h (r • x))
    simp only [← sq]
    --> ⊢ HasSum (fun l => ∑ x ∈ range (2 * l + 1), pw (l, x) u r ^ 2) (∫ (ω : Space), u (r • ω) ^ 2 ∂solidAngle)
    refine (solidHarmonic_basis.hasSum m).sigma fun l => ?_
    --> l : ℕ
    --> ⊢ HasSum (fun c => (∫ (x : Space), solidHarmonic ⟨l, c⟩.fst (↑⟨l, c⟩.snd) x * u (r • x) ∂solidAngle) ^ 2) (∑ x ∈ range (2 * l + 1), pw (l, x) u r ^ 2)
    have := sum_mm l fun m => (∫ x, solidHarmonic l m x * u (r • x) ∂solidAngle) ^ 2
    --> this : ∑ m ∈ Icc (-↑l) ↑l, (∫ (x : Space), solidHarmonic l m x * u (r • x) ∂solidAngle) ^ 2 = ∑ i ∈ range (2 * l + 1), (∫ (x : Space), solidHarmonic l (mm i) x * u (r • x) ∂solidAngle) ^ 2
    simp only [pw, Y]
    --> ⊢ HasSum (fun c => (∫ (x : Space), solidHarmonic l (↑c) x * u (r • x) ∂solidAngle) ^ 2) (∑ x ∈ range (2 * l + 1), (∫ (ω : Space), solidHarmonic l (mm x) ω * u (r • ω) ∂solidAngle) ^ 2)
    rw [← this, ← sum_coe_sort]; /-> ⊢ HasSum … (∑ i, (∫ (x : Space), solidHarmonic l (↑i) x * u (r • x) ∂solidAngle) ^ 2) -/ exact hasSum_fintype _
  have r2 : Rapid fun x => u x * u x := by fun_prop
  have e (L) : ∑ a ∈ angs L, ip (pw a u) (pw a u) = ∫ r, ∑ a ∈ angs L, pw a u r * pw a u r ∂mur :=
    (integral_finsetSum _ fun a _ => ((RF.pw hu a).mul (RF.pw hu a).sl).int).symm
  simp only [e]; rw [ov, int_polar (by fun_prop)]
  --> ⊢ Tendsto (fun L => ∫ (r : ℝ), ∑ a ∈ angs L, pw a u r * pw a u r ∂mur) atTop (𝓝 (∫ (r : ℝ), ∫ (ω : Space), u (r • ω) * u (r • ω) ∂solidAngle ∂mur))
  refine tendsto_integral_of_dominated_convergence _ (fun L => (RF.sum _ fun a => (RF.pw hu a).mul (RF.pw hu a).sl).int.1) (RF.avg r2).int
    (fun L => .of_forall fun r => ?_) (.of_forall fun r => ?_)
  --> L : ℕ;  r : ℝ
  --> ⊢ ‖∑ a ∈ angs L, pw a u r * pw a u r‖ ≤ ∫ (ω : Space), u (r • ω) * u (r • ω) ∂solidAngle
  · rw [norm_of_nonneg (sum_nonneg fun _ _ => mul_self_nonneg _), sum_angs]
    --> ⊢ ∑ l ∈ range L, ∑ i ∈ range (2 * l + 1), pw (l, i) u r * pw (l, i) u r ≤ …
    exact sum_le_hasSum _ (fun _ _ => sum_nonneg fun _ _ => mul_self_nonneg _) (hs r)
  --> r : ℝ
  --> ⊢ Tendsto (fun n => ∑ a ∈ angs n, pw a u r * pw a u r) atTop (𝓝 (∫ (ω : Space), u (r • ω) * u (r • ω) ∂solidAngle))
  · simp only [sum_angs]; /-> ⊢ Tendsto (fun n => ∑ l ∈ range n, ∑ i ∈ range (2 * l + 1), pw (l, i) u r * pw (l, i) u r) atTop … -/ exact (hs r).tendsto_sum_nat

structure RPF (b : ℕ → ℝ → ℝ) : Prop where
  rf : ∀ n, RF (b n)
  sq : ∀ f, RF f → HasSum (fun n => ip (b n) f ^ 2) (ip f f)
lemma RPF.cross {b} (H : RPF b) (hf : RF f) (hg : RF g) : HasSum (fun n => ip f (b n) * ip g (b n)) (ip f g) := by
  have := (((H.sq _ hf).add (H.sq _ hg)).sub (H.sq _ (hf.sub hg))).div_const 2
  --> this : HasSum (fun i => (ip (b i) f ^ 2 + ip (b i) g ^ 2 - (ip (b i) fun r => f r - g r) ^ 2) / 2) ((ip f f + ip g g - ip (fun r => f r - g r) fun r => f r - g r) / 2)
  simp only [ip_sub' hf hg (H.rf _).sl] at this
  --> this : HasSum (fun i => (ip (b i) f ^ 2 + ip (b i) g ^ 2 - (ip (b i) f - ip (b i) g) ^ 2) / 2) …
  rw [ip_sub hf hg (hf.sub hg).sl, ip_sub' hf hg hf.sl, ip_sub' hf hg hg.sl, ip_comm g f] at this
  --> this : HasSum … ((ip f f + ip g g - (ip f f - ip f g - (ip f g - ip g g))) / 2)
  rw [show ip f g = (ip f f + ip g g - (ip f f - ip f g - (ip f g - ip g g))) / 2 by ring]
  --> ⊢ HasSum (fun n => ip f (b n) * ip g (b n)) ((ip f f + ip g g - (ip f f - ip f g - (ip f g - ip g g))) / 2)
  exact this.congr_fun fun n => by rw [ip_comm f, ip_comm g]; /-> n : ℕ  ⊢ ip (b n) f * ip (b n) g = (ip (b n) f ^ 2 + ip (b n) g ^ 2 - (ip (b n) f - ip (b n) g) ^ 2) / 2 -/ ring
lemma exists_rpf : ∃ b, RPF b := by
  refine ⟨fun j r => (√r * ((2 * 1) ^ (1 + 1) * √(j.factorial / (j + 2 * 1 + 1).factorial) * laguerre j (2 * 1 + 1) (2 * 1 * r))) * exp (-1 * r), fun j => ?_, fun f hf => ?_⟩
  --> j : ℕ
  --> ⊢ RF fun r => √r * ((2 * 1) ^ (1 + 1) * √(↑j.factorial / ↑(j + 2 * 1 + 1).factorial) * laguerre j (2 * 1 + 1) (2 * 1 * r)) * rexp (-1 * r)
  · exact RF.mul' (SL.sqrt.mul ((SL.const _).mul (SL.sum _ fun i => (SL.const _).mul (((SL.const _).mul SL.id).pow _)))) (RF.exp one_pos)
  --> f : ℝ → ℝ;  hf : RF f
  --> ⊢ HasSum (fun n => ip (fun r => √r * ((2 * 1) ^ (1 + 1) * √(↑n.factorial / ↑(n + 2 * 1 + 1).factorial) * laguerre n (2 * 1 + 1) (2 * 1 * r)) * rexp (-1 * r)) f ^ 2) (ip f f)
  · have k := RF.mul' SL.id hf
    --> k : RF fun r => r * f r
    have m : MemLp (fun r => r * f r) 2 (volume.restrict (Set.Ioi 0)) :=
      (memLp_two_iff_integrable_sq k.meas.aestronglyMeasurable).2 (by simp only [_root_.sq]; /-> ⊢ Integrable (fun x => x * f x * (x * f x)) (volume.restrict (Set.Ioi 0)) -/ exact (k.mul k.sl).intOn)
    have := (radialSturmian_basis one_pos 1).hasSum m
    --> this : HasSum (fun i => (∫ (x : ℝ) in Set.Ioi 0, √x * radialSturmian 1 1 i x * (x * f x)) ^ 2) (∫ (x : ℝ) in Set.Ioi 0, (x * f x) ^ 2)
    simp only [ip, int_mur]
    --> ⊢ HasSum (fun n => (∫ (r : ℝ) in Set.Ioi 0, r ^ 2 * (… * f r)) ^ 2) (∫ (r : ℝ) in Set.Ioi 0, r ^ 2 * (f r * f r))
    rw [show (fun r => r ^ 2 * (f r * f r)) = fun r => (r * f r) ^ 2 by ext; /-> x✝ : ℝ  ⊢ x✝ ^ 2 * (f x✝ * f x✝) = (x✝ * f x✝) ^ 2 -/ ring]
    --> ⊢ HasSum … (∫ (r : ℝ) in Set.Ioi 0, (r * f r) ^ 2)
    refine this.congr_fun fun j => ?_
    --> j : ℕ
    --> ⊢ (∫ (r : ℝ) in Set.Ioi 0, r ^ 2 * (√r * ((2 * 1) ^ (1 + 1) * √(↑j.factorial / ↑(j + 2 * 1 + 1).factorial) * laguerre j (2 * 1 + 1) (2 * 1 * r)) * rexp (-1 * r) * f r)) ^ 2 = (∫ (x : ℝ) in Set.Ioi 0, √x * radialSturmian 1 1 j x * (x * f x)) ^ 2
    congr 2; ext r; simp only [radialSturmian]; /-> r : ℝ  ⊢ … = √r * ((2 * 1) ^ (1 + 1) * √(↑j.factorial / ↑(j + 2 * 1 + 1).factorial) * (r ^ 1 * laguerre j (2 * 1 + 1) (2 * 1 * r) * rexp (-1 * r))) * (r * f r) -/ ring
lemma exists_rpf' {n : ℕ} {T : Finset ℕ} (hT : T ⊆ range n) {M : ℕ → ℝ → ℝ} (hM : ∀ s, RF (M s))
    (o : ∀ s ∈ T, ∀ t ∈ T, ip (M s) (M t) = if s = t then 1 else 0) : ∃ b, RPF b ∧ ∀ s < n, b s = if s ∈ T then M s else fun _ => 0 := by
  obtain ⟨β, H⟩ := exists_rpf
  --> β : ℕ → ℝ → ℝ;  H : RPF β
  let P (f : ℝ → ℝ) (r : ℝ) := f r - ∑ s ∈ T, ip (M s) f * M s r
  have rS (f) : RF fun r => ∑ s ∈ T, ip (M s) f * M s r := RF.sum _ fun s => (hM s).cmul _
  have rP {f} (hf : RF f) : RF (P f) := hf.sub (rS f)
  have e {f g} (hf : RF f) (hg : RF g) : ip (P f) g = ip f g - ∑ s ∈ T, ip (M s) f * ip (M s) g := by
    rw [ip_sub hf (rS f) hg.sl, ip_sum _ _ hM hg.sl]
  refine ⟨fun s => if s < n then (if s ∈ T then M s else fun _ => 0) else P (β (s - n)), ⟨fun s => ?_, fun f hf => ?_⟩, fun s hs => if_pos hs⟩
  --> s : ℕ  ⊢ RF (if s < n then if s ∈ T then M s else fun x => 0 else P (β (s - n)))
  · split_ifs; /-> h✝¹ : s < n;  h✝ : s ∈ T  ⊢ RF (M s) -/ exacts [hM s, RF.zero, rP (H.rf _)]
  --> f : ℝ → ℝ;  hf : RF f
  --> ⊢ HasSum (fun n_1 => ip (if n_1 < n then if n_1 ∈ T then M n_1 else fun x => 0 else P (β (n_1 - n))) f ^ 2) (ip f f)
  rw [← hasSum_nat_add_iff' n]
  --> ⊢ HasSum (fun n_1 => ip (if n_1 + n < n then if n_1 + n ∈ T then M (n_1 + n) else fun x => 0 else P (β (n_1 + n - n))) f ^ 2) (ip f f - ∑ i ∈ range n, ip (if i < n then if i ∈ T then M i else fun x => 0 else P (β (i - n))) f ^ 2)
  have z : ∀ s ∈ T, ip (M s) (P f) = 0 := fun s hs => by
    --> s : ℕ;  hs : s ∈ T  ⊢ ip (M s) (P f) = 0
    rw [ip_comm, e hf (hM s), sum_congr rfl fun t ht => by rw [o t ht s hs]]; /-> ⊢ (ip f (M s) - ∑ t ∈ T, ip (M t) f * if t = s then 1 else 0) = 0 -/ simp [hs, ip_comm]
  have : ip f f - ∑ s ∈ range n, ip (if s < n then (if s ∈ T then M s else fun _ => 0) else P (β (s - n))) f ^ 2 = ip (P f) (P f) := by
    rw [e hf (rP hf), sum_eq_zero (s := T) fun s hs => by rw [z s hs, mul_zero], ip_comm f (P f), e hf hf, sub_zero, ← sum_subset hT]
    --> ⊢ ip f f - ∑ x ∈ T, ip (if x < n then if x ∈ T then M x else fun x => 0 else P (β (x - n))) f ^ 2 = ip f f - ∑ s ∈ T, ip (M s) f * ip (M s) f
    · congr 1; /-> ⊢ … = ∑ s ∈ T, ip (M s) f * ip (M s) f -/ exact sum_congr rfl fun s hs => by rw [if_pos (mem_range.1 (hT hs)), if_pos hs, _root_.sq]
    --> ⊢ ∀ x ∈ range n, x ∉ T → ip (if x < n then if x ∈ T then M x else fun x => 0 else P (β (x - n))) f ^ 2 = 0
    · intro s hs h; /-> s : ℕ;  hs : s ∈ range n;  h : s ∉ T  ⊢ ip (if s < n then if s ∈ T then M s else fun x => 0 else P (β (s - n))) f ^ 2 = 0 -/ simp [mem_range.1 hs, h, ip]
  --> this : ip f f - ∑ s ∈ range n, ip (if s < n then if s ∈ T then M s else fun x => 0 else P (β (s - n))) f ^ 2 = ip (P f) (P f)
  rw [this]
  --> ⊢ HasSum … (ip (P f) (P f))
  refine (H.sq _ (rP hf)).congr_fun fun j => ?_
  --> j : ℕ
  --> ⊢ ip (if j + n < n then if j + n ∈ T then M (j + n) else fun x => 0 else P (β (j + n - n))) f ^ 2 = ip (β j) (P f) ^ 2
  rw [if_neg (by omega), Nat.add_sub_cancel, ip_comm _ (P f), e (H.rf _) hf, e hf (H.rf _), ip_comm f]; /-> ⊢ (ip (β j) f - ∑ s ∈ T, ip (M s) (β j) * ip (M s) f) ^ 2 = (ip (β j) f - ∑ s ∈ T, ip (M s) f * ip (M s) (β j)) ^ 2 -/ simp only [mul_comm]

lemma pf_of_rpf {b : ℕ → ℕ → ℝ → ℝ} (H : ∀ l, RPF (b l)) (L N : ℕ) :
    PF (fun n => angs (n + L) ×ˢ range (n + N)) fun q : Ix × ℕ => orb (b q.1.1 q.2) q.1 := by
  have le (n) {u} (hu : Rapid u) : ∑ q ∈ angs (n + L) ×ˢ range (n + N), ov (orb (b q.1.1 q.2) q.1) u ^ 2 ≤ ov u u := by
    simp only [ov_orb ((H _).rf _) hu, sum_product]
    --> ⊢ ∑ x ∈ angs (n + L), ∑ x_1 ∈ range (n + N), ip (b x.1 x_1) (pw x u) ^ 2 ≤ ov u u
    have k (a : Ix) := sum_le_hasSum (range (n + N)) (fun _ _ => by exact sq_nonneg _) ((H a.1).sq _ (RF.pw hu a))
    --> k : ∀ (a : Ix), ∑ i ∈ range (n + N), ip (b a.1 i) (pw a u) ^ 2 ≤ ip (pw a u) (pw a u)
    have k2 := sum_le_sum (s := angs (n + L)) fun a _ => k a
    --> k2 : ∑ i ∈ angs (n + L), ∑ i_1 ∈ range (n + N), ip (b i.1 i_1) (pw i u) ^ 2 ≤ ∑ i ∈ angs (n + L), ip (pw i u) (pw i u)
    refine le_trans k2 ?_
    --> ⊢ ∑ i ∈ angs (n + L), ip (pw i u) (pw i u) ≤ ov u u
    have mo : Monotone fun L => ∑ a ∈ angs L, ip (pw a u) (pw a u) := fun a b h => sum_le_sum_of_subset_of_nonneg (angs_mono h) fun c _ _ => ip_nonneg (pw c u)
    have k3 := mo.ge_of_tendsto (ang_pars hu) (n + L)
    --> k3 : ∑ a ∈ angs (n + L), ip (pw a u) (pw a u) ≤ ov u u
    exact k3
  refine ⟨fun n => ⟨fun q => ((H _).rf _).rapid _, fun u => le n⟩, fun u hu => tendsto_order.2 ⟨fun c hc => ?_, fun c hc => .of_forall fun n => (le n hu).trans_lt hc⟩⟩
  --> u : Space → ℝ;  hu : Rapid u;  c : ℝ;  hc : c < ov u u
  --> ⊢ ∀ᶠ (b_1 : ℕ) in atTop, c < ∑ q ∈ angs (b_1 + L) ×ˢ range (b_1 + N), ov (orb (b q.1.1 q.2) q.1) u ^ 2
  obtain ⟨K, hK⟩ := ((ang_pars hu).eventually_const_lt hc).exists
  --> K : ℕ;  hK : c < ∑ a ∈ angs K, ip (pw a u) (pw a u)
  have := tendsto_finset_sum (angs K) fun a _ => ((H a.1).sq _ (RF.pw hu a)).tendsto_sum_nat
  --> this : Tendsto (fun b_1 => ∑ c ∈ angs K, ∑ i ∈ range b_1, ip (b c.1 i) (pw c u) ^ 2) atTop (𝓝 (∑ c ∈ angs K, ip (pw c u) (pw c u)))
  obtain ⟨m, hm⟩ := (this.eventually_const_lt hK).exists
  --> m : ℕ;  hm : c < ∑ c ∈ angs K, ∑ i ∈ range m, ip (b c.1 i) (pw c u) ^ 2
  filter_upwards [eventually_ge_atTop (K + m)] with n hn
  --> n : ℕ;  hn : K + m ≤ n  ⊢ c < ∑ q ∈ angs (n + L) ×ˢ range (n + N), ov (orb (b q.1.1 q.2) q.1) u ^ 2
  refine hm.trans_le ?_
  --> ⊢ ∑ c ∈ angs K, ∑ i ∈ range m, ip (b c.1 i) (pw c u) ^ 2 ≤ …
  simp only [ov_orb ((H _).rf _) hu]; rw [← sum_product']
  --> ⊢ ∑ x ∈ angs K ×ˢ range m, ip (b x.1.1 x.2) (pw x.1 u) ^ 2 ≤ ∑ x ∈ angs (n + L) ×ˢ range (n + N), ip (b x.1.1 x.2) (pw x.1 u) ^ 2
  exact sum_le_sum_of_subset_of_nonneg (product_subset_product (angs_mono (by omega)) (range_mono (by omega))) fun _ _ _ => sq_nonneg _

lemma KV_mul (k k') {r : ℝ} (hr : 0 < r) (t) : KV k r t * KV k' r t = kern (k + k') 0 r t := by
  have : max r t ≠ 0 := (lt_max_of_lt_left hr).ne'
  simp only [KV, kern, pow_add]; /-> ⊢ (min r t / max r t) ^ k * max r t ^ 1 / max r t ^ 2 * ((min r t / max r t) ^ k' * max r t ^ 1 / max r t ^ 2) = (min r t / max r t) ^ k * (min r t / max r t) ^ k' * max r t ^ 0 / max r t ^ 2 -/ field_simp
lemma KV_sl (k) {r : ℝ} (hr : 0 < r) : SL (KV k r) := by
  refine ⟨by unfold KV kern; fun_prop, r⁻¹, 0, by positivity, fun t ht => ?_⟩
  --> t : ℝ;  ht : t > 0  ⊢ |KV k r t| ≤ r⁻¹ * (1 + t) ^ 0
  have p : 0 < max r t := lt_max_of_lt_left hr
  have q : 0 < min r t := lt_min hr ht
  rw [show KV k r t = (min r t / max r t) ^ k * (max r t)⁻¹ by simp only [KV, kern]; field_simp, abs_of_nonneg (by positivity), pow_zero, mul_comm _ 1]
  --> ⊢ (min r t / max r t) ^ k * (max r t)⁻¹ ≤ 1 * r⁻¹
  exact mul_le_mul (pow_le_one₀ (by positivity) ((div_le_one p).2 min_le_max)) (inv_anti₀ hr (le_max_left ..)) (by positivity) zero_le_one
lemma rsrc_swap {K} (hK : KB K) {A B C D} (hA : RF A) (hB : RF B) (hC : RF C) (hD : RF D) : ip (rsrc K B C D) A = ip (rsrc K A D C) B := by
  rw [ip_rsrc, ip_rsrc, hK.comm (hA.mul hC.sl) (hB.mul hD.sl)]
lemma RPF.om {b} (H : RPF b) {w C D C' D' : ℝ → ℝ} (hw : SL w) (hC : RF C) (hD : RF D) (hC' : RF C') (hD' : RF D') (k k') :
    Tendsto (fun N => ∑ n ∈ range N, ip (fun r => w r * rsrc (KV k) (b n) C D r) (rsrc (KV k') (b n) C' D')) atTop
      (𝓝 (Sl (kern (k + k') 0) (fun r => w r * (C r * C' r)) fun r => D r * D' r)) := by
  have hs (k k') {D D'} (hD : RF D) (hD' : RF D') {r : ℝ} (hr : 0 < r) : HasSum (fun n => Pot (KV k) (fun t => b n t * D t) r * Pot (KV k') (fun t => b n t * D' t) r)
      (Pot (kern (k + k') 0) (fun r => D r * D' r) r) := by
    have := H.cross (RF.mul' (KV_sl k hr) hD) (RF.mul' (KV_sl k' hr) hD')
    --> this : HasSum (fun n => ip (fun r_1 => KV k r r_1 * D r_1) (b n) * ip (fun r_1 => KV k' r r_1 * D' r_1) (b n)) (ip (fun r_1 => KV k r r_1 * D r_1) fun r_1 => KV k' r r_1 * D' r_1)
    rw [show Pot (kern (k + k') 0) (fun r => D r * D' r) r = ip (fun t => KV k r t * D t) fun t => KV k' r t * D' t from
      mur_congr fun t _ => by rw [← KV_mul _ _ hr]; /-> t : ℝ;  x✝ : t > 0  ⊢ KV k r t * KV k' r t * (fun r => D r * D' r) t = (fun t => KV k r t * D t) t * (fun t => KV k' r t * D' t) t -/ ring]
    --> ⊢ HasSum … (ip (fun t => KV k r t * D t) fun t => KV k' r t * D' t)
    refine this.congr_fun fun n => ?_
    --> n : ℕ  ⊢ … = ip (fun r_1 => KV k r r_1 * D r_1) (b n) * ip (fun r_1 => KV k' r r_1 * D' r_1) (b n)
    congr 1 <;> exact mur_congr fun t _ => by ring
  have W := RF.mul' hw (hC.mul hC'.sl)
  --> W : RF fun r => w r * (C r * C' r)
  have R (n) := W.mul (((KB.KV k).sl ((H.rf n).mul hD.sl)).mul ((KB.KV k').sl ((H.rf n).mul hD'.sl)))
  --> R : ∀ (n : ℕ), RF fun r => w r * (C r * C' r) * (Pot (KV k) (fun r => b n r * D r) r * Pot (KV k') (fun r => b n r * D' r) r)
  have := tendsto_integral_of_dominated_convergence (f := fun r => w r * (C r * C' r) * Pot (kern (k + k') 0) (fun r => D r * D' r) r) _ (fun N => (RF.sum (range N) R).int.1)
    (W.mul (((KB.kern (k + k) (Nat.zero_le 3)).sl (hD.mul hD.sl)).add ((KB.kern (k' + k') (Nat.zero_le 3)).sl (hD'.mul hD'.sl)))).int.norm
    (fun N => ae_mur.mono fun r hr => ?_) (ae_mur.mono fun r hr => ((hs k k' hD hD' hr).mul_left _).tendsto_sum_nat)
  --> this : Tendsto (fun n => ∫ (a : ℝ), ∑ i ∈ range n, w a * (C a * C' a) * (Pot (KV k) (fun r => b i r * D r) a * Pot (KV k') (fun r => b i r * D' r) a) ∂mur) atTop (𝓝 (∫ (a : ℝ), w a * (C a * C' a) * Pot (kern (k + k') 0) (fun r => D r * D' r) a ∂mur))
  · refine this.congr fun N => ?_
    --> N : ℕ
    --> ⊢ ∫ (a : ℝ), ∑ i ∈ range N, w a * (C a * C' a) * (Pot (KV k) (fun r => b i r * D r) a * Pot (KV k') (fun r => b i r * D' r) a) ∂mur = …
    rw [integral_finsetSum _ fun n _ => (R n).int]
    --> ⊢ ∑ i ∈ range N, ∫ (a : ℝ), … ∂mur = …
    exact sum_congr rfl fun n _ => mur_congr fun r _ => by simp only [rsrc]; /-> n : ℕ;  x✝¹ : n ∈ range N;  r : ℝ;  x✝ : r > 0  ⊢ w r * (C r * C' r) * (Pot (KV k) (fun r => b n r * D r) r * Pot (KV k') (fun r => b n r * D' r) r) = w r * (C r * Pot (KV k) (fun r => b n r * D r) r) * (C' r * Pot (KV k') (fun r => b n r * D' r) r) -/ ring
  --> N : ℕ;  r : ℝ;  hr : 0 < r
  --> ⊢ ‖∑ i ∈ range N, w r * (C r * C' r) * (Pot (KV k) (fun r => b i r * D r) r * Pot (KV k') (fun r => b i r * D' r) r)‖ ≤ ‖w r * (C r * C' r) * (Pot (kern (k + k) 0) (fun r => D r * D r) r + Pot (kern (k' + k') 0) (fun r => D' r * D' r) r)‖
  · rw [← mul_sum, norm_mul, norm_mul (w r * _)]
    --> ⊢ ‖w r * (C r * C' r)‖ * ‖∑ i ∈ range N, Pot (KV k) (fun r => b i r * D r) r * …‖ ≤ ‖w r * (C r * C' r)‖ * ‖… + …‖
    refine mul_le_mul_of_nonneg_left ((norm_sum_le ..).trans (le_trans (le_trans ?_ (sum_le_hasSum (range N) (fun _ _ => add_nonneg (mul_self_nonneg _) (mul_self_nonneg _))
      ((hs k k hD hD hr).add (hs k' k' hD' hD' hr)))) (le_abs_self _))) (norm_nonneg _)
    --> ⊢ ∑ i ∈ range N, ‖…‖ ≤ ∑ i ∈ range N, (Pot (KV k) (fun t => b i t * D t) r * Pot (KV k) (fun t => b i t * D t) r + Pot (KV k') (fun t => b i t * D' t) r * Pot (KV k') (fun t => b i t * D' t) r)
    have z (x y : ℝ) : ‖x * y‖ ≤ x * x + y * y := abs_le.2 ⟨by nlinarith [sq_nonneg (x + y)], by nlinarith [sq_nonneg (x - y)]⟩
    exact sum_le_sum fun n _ => z ..

structure Sys where
  nS : ℕ
  ls : ℕ → ℕ
  M : ℕ → ℝ → ℝ
  U : ℕ → ℝ → ℝ
  om : ℕ → ℝ → ℝ
  N2 : ℕ → ℕ
  B : ℕ → ℕ → ℝ → ℝ
  Ym : ℕ → ℕ → ℕ → ℝ
  Ae : ℕ → ℕ → ℝ
namespace Sys
variable (S : Sys)
def sh (l : ℕ) : Finset ℕ := (range S.nS).filter fun s => S.ls s = l
abbrev J := orbs S.nS S.ls
abbrev O := orbs 5 S.ls
abbrev an (p : Ix) : Ix := (S.ls p.1, p.2)
def χ (p : Ix) := orb (S.M p.1) (S.an p)
def υ (p : Ix) := orb (S.U p.1) (S.an p)
def Z (l : ℕ) (f g : ℝ → ℝ) : ℝ := ip (fun r => S.om l r * f r) g + ∑ n ∈ range (S.N2 l), ∑ m ∈ range (S.N2 l), S.Ym l n m * (ip f (S.B l n) * ip g (S.B l m))
structure Good : Prop where
  five : 5 ≤ S.nS
  ls1 : ∀ s < 5, S.ls s ≤ 1
  ls8 : ∀ s < S.nS, S.ls s < 8
  rM : ∀ s, RF (S.M s)
  rU : ∀ s, RF (S.U s)
  rB : ∀ l n, RF (S.B l n)
  som : ∀ l, SL (S.om l)
  sym : ∀ l n m, S.Ym l n m = S.Ym l m n
  orth : ∀ s < S.nS, ∀ t < S.nS, S.ls s = S.ls t → ip (S.M s) (S.M t) = if s = t then 1 else 0
  one : ∀ l R, Test R → ∀ f, RF f → 2 * (ip f R - ∑ s ∈ S.sh l, ip f (S.U s) * ip (S.M s) R) - S.Z l f f
    + ∑ s ∈ S.sh l, ∑ t ∈ S.sh l, S.Ae s t * (ip (S.M s) R * ip (S.M t) R) ≤ radialEnergy 1 vr l R
def rs (p : Ix × Ix) (k : ℕ) (h : ℝ → ℝ) := rsrc (KV k) h (S.M p.1.1) (S.M p.2.1)
def An (a b : Ix) (p : Ix × Ix) (k : ℕ) := Ang a b (S.an p.1) (S.an p.2) k
def sr (a b : Ix) (p : Ix × Ix) (h : ℝ → ℝ) (r : ℝ) : ℝ := ∑ k ∈ range (a.1 + 2), S.An a b p k * S.rs p k h r
def T (l : ℕ) (p p' : Ix × Ix) (k k' : ℕ) : ℝ :=
  Sl (kern (k + k') 0) (fun r => S.om l r * (S.M p.1.1 r * S.M p'.1.1 r)) (fun r => S.M p.2.1 r * S.M p'.2.1 r) +
  ∑ n ∈ range (S.N2 l), ∑ m ∈ range (S.N2 l), S.Ym l n m * ip (S.rs p.swap k (S.B l n)) (S.rs p'.swap k' (S.B l m))
def Rd (w : ℕ → ℝ) (l l2 : ℕ) (p p' : Ix × Ix) (k k' : ℕ) : ℝ := S.T l p p' k k' + ∑ s ∈ S.sh l2,
  (w s * S.Z l (S.rs p k fun r => S.M s r + S.U s r) (S.rs p' k' fun r => S.M s r + S.U s r) - S.Z l (S.rs p k (S.M s)) (S.rs p' k' (S.M s)))
def C2 (w : ℕ → ℝ) (a b : Ix) (p p' : Ix × Ix) : ℝ := ∑ k ∈ range (a.1 + 2), ∑ k' ∈ range (a.1 + 2), S.An a b p k * S.An a b p' k' * S.Rd w a.1 b.1 p p' k k'
def Cm (w : ℕ → ℝ) (l : ℕ) (p p' : Ix × Ix) : ℝ := ∑ i ∈ range (2 * l + 1), ∑ b ∈ angs (l + 3), S.C2 w (l, i) b p p'
def Am (p q : Ix) : ℝ := if S.an p = S.an q then S.Ae p.1 q.1 else 0
def Nr (Ψ : Fock) (ρ : ℕ → ℝ) : ℝ := 12 - ∑ p ∈ S.J, (1 - ρ p.1) * g1 Ψ (S.χ p) (S.χ p)
variable {S}
lemma mem_sh {l s} : s ∈ S.sh l ↔ s < S.nS ∧ S.ls s = l := by simp [sh]
lemma okO {n} {p : Ix} (h : p ∈ orbs n S.ls) : Ok (S.an p) := (mem_orbs.1 h).2
namespace Good
variable (H : S.Good) {a b : Ix} {p p' : Ix × Ix} {h : ℝ → ℝ}
include H
lemma rχ (p) : Rapid (S.χ p) := (H.rM _).rapid _
lemma rυ (p) : Rapid (S.υ p) := (H.rU _).rapid _
lemma sub : S.O ⊆ S.J := fun p h => mem_orbs.2 ⟨(mem_orbs.1 h).1.trans_le H.five, (mem_orbs.1 h).2⟩
lemma oχ : ∀ p ∈ S.J, ∀ q ∈ S.J, ov (S.χ p) (S.χ q) = if p = q then 1 else 0 := by
  intro p hp q hq
  --> p : Ix;  hp : p ∈ S.J;  q : Ix;  hq : q ∈ S.J
  rw [χ, χ, ov_orb_orb (H.rM _) (H.rM _) (okO hp) (okO hq)]
  --> ⊢ (if S.an p = S.an q then ip (S.M p.1) (S.M q.1) else 0) = if p = q then 1 else 0
  by_cases e : S.an p = S.an q
  --> e : S.an p = S.an q
  · rw [if_pos e, H.orth _ (mem_orbs.1 hp).1 _ (mem_orbs.1 hq).1 (congrArg Prod.fst e)]
    --> ⊢ (if p.1 = q.1 then 1 else 0) = if p = q then 1 else 0
    have : p.2 = q.2 := (Prod.ext_iff.1 e).2
    simp [Prod.ext_iff, this]
  --> e : ¬S.an p = S.an q
  · rw [if_neg e, if_neg fun h => e (by rw [h])]
lemma sumJ {L} (hL : 8 ≤ L) (F : Ix → ℕ → ℝ) : ∑ p ∈ S.J, F (S.an p) p.1 = ∑ a ∈ angs L, ∑ s ∈ S.sh a.1, F a s := by
  rw [sum_orbs, sum_angs, ← sum_fiberwise_of_maps_to (g := S.ls) (t := range L) fun s hs => mem_range.2 ((H.ls8 s (mem_range.1 hs)).trans_le hL)]
  --> ⊢ ∑ j ∈ range L, ∑ i ∈ range S.nS with S.ls i = j, ∑ i_1 ∈ range (2 * S.ls i + 1), F (S.an (i, i_1)) (i, i_1).1 = ∑ l ∈ range L, ∑ i ∈ range (2 * l + 1), ∑ s ∈ S.sh (l, i).1, F (l, i) s
  refine sum_congr rfl fun l _ => ?_
  --> l : ℕ;  x✝ : l ∈ range L  ⊢ ∑ i ∈ range S.nS with S.ls i = l, … = …
  conv_rhs => simp only []; rw [sum_comm]
  --> ⊢ … = ∑ y ∈ S.sh l, ∑ x ∈ range (2 * l + 1), F (l, x) y
  exact sum_congr rfl fun s hs => by simp only [an, (mem_filter.1 hs).2]
lemma rrs (p k) (hh : RF h) : RF (S.rs p k h) := (KB.KV k).rsrc hh (H.rM _) (H.rM _)
lemma rsr (a b p) (hh : RF h) : RF (S.sr a b p h) := RF.sum _ fun _ => (H.rrs _ _ hh).cmul _
lemma Z_comm (l f g) : S.Z l f g = S.Z l g f := by
  unfold Z; congr 1
  --> ⊢ ip (fun r => S.om l r * f r) g = ip (fun r => S.om l r * g r) f
  · exact mur_congr fun r _ => by ring
  --> ⊢ ∑ n ∈ range (S.N2 l), ∑ m ∈ range (S.N2 l), S.Ym l n m * (ip f (S.B l n) * ip g (S.B l m)) = ∑ n ∈ range (S.N2 l), ∑ m ∈ range (S.N2 l), S.Ym l n m * (ip g (S.B l n) * ip f (S.B l m))
  · rw [sum_comm]; /-> ⊢ ∑ y ∈ range (S.N2 l), ∑ x ∈ range (S.N2 l), S.Ym l x y * (ip f (S.B l x) * ip g (S.B l y)) = … -/ exact sum_congr rfl fun n _ => sum_congr rfl fun m _ => by rw [H.sym]; /-> n : ℕ;  x✝¹ : n ∈ range (S.N2 l);  m : ℕ;  x✝ : m ∈ range (S.N2 l)  ⊢ S.Ym l n m * (ip f (S.B l m) * ip g (S.B l n)) = S.Ym l n m * (ip g (S.B l n) * ip f (S.B l m)) -/ ring
lemma Z_sum (l) (s : Finset ι) (c : ι → ℝ) {F : ι → ℝ → ℝ} (hF : ∀ i, RF (F i)) (hg : RF g) :
    S.Z l (fun r => ∑ i ∈ s, c i * F i r) g = ∑ i ∈ s, c i * S.Z l (F i) g := by
  simp only [Z, mul_add, sum_add_distrib]; congr 1
  --> ⊢ ip (fun r => S.om l r * ∑ i ∈ s, c i * F i r) g = ∑ x ∈ s, c x * ip (fun r => S.om l r * F x r) g
  · rw [← ip_sum _ _ (fun i => RF.mul' (H.som l) (hF i)) hg.sl]; /-> ⊢ ip (fun r => S.om l r * ∑ i ∈ s, c i * F i r) g = ip (fun r => ∑ i ∈ s, c i * (S.om l r * F i r)) g -/ simp only [mul_sum, mul_left_comm]
  --> ⊢ ∑ n ∈ range (S.N2 l), ∑ m ∈ range (S.N2 l), S.Ym l n m * (ip (fun r => ∑ i ∈ s, c i * F i r) (S.B l n) * ip g (S.B l m)) = ∑ x ∈ s, c x * ∑ n ∈ range (S.N2 l), ∑ m ∈ range (S.N2 l), S.Ym l n m * (ip (F x) (S.B l n) * ip g (S.B l m))
  · simp only [ip_sum _ _ hF (H.rB _ _).sl, mul_sum, sum_mul]; rw [sum3]
    --> ⊢ ∑ k ∈ s, ∑ i ∈ range (S.N2 l), ∑ j ∈ range (S.N2 l), S.Ym l i j * (c k * ip (F k) (S.B l i) * ip g (S.B l j)) = ∑ x ∈ s, ∑ x_1 ∈ range (S.N2 l), ∑ i ∈ range (S.N2 l), c x * (S.Ym l x_1 i * (ip (F x) (S.B l x_1) * ip g (S.B l i)))
    exact sum_congr rfl fun _ _ => sum_congr rfl fun _ _ => sum_congr rfl fun _ _ => by ring
lemma Z_ss (l) (s : Finset ι) (c d : ι → ℝ) {F G : ι → ℝ → ℝ} (hF : ∀ i, RF (F i)) (hG : ∀ i, RF (G i)) :
    S.Z l (fun r => ∑ i ∈ s, c i * F i r) (fun r => ∑ i ∈ s, d i * G i r) = ∑ i ∈ s, ∑ j ∈ s, c i * d j * S.Z l (F i) (G j) := by
  rw [H.Z_sum _ _ _ hF (RF.sum _ fun i => (hG i).cmul _)]
  --> ⊢ (∑ i ∈ s, c i * S.Z l (F i) fun r => ∑ i ∈ s, d i * G i r) = ∑ i ∈ s, ∑ j ∈ s, c i * d j * S.Z l (F i) (G j)
  refine sum_congr rfl fun i _ => ?_
  --> i : ι;  x✝ : i ∈ s
  --> ⊢ (c i * S.Z l (F i) fun r => ∑ i ∈ s, d i * G i r) = ∑ j ∈ s, c i * d j * S.Z l (F i) (G j)
  rw [H.Z_comm, H.Z_sum _ _ _ hG (hF i), mul_sum]; /-> ⊢ ∑ i_1 ∈ s, c i * (d i_1 * S.Z l (G i_1) (F i)) = ∑ j ∈ s, c i * d j * S.Z l (F i) (G j) -/ simp only [H.Z_comm l (F i), mul_assoc]
lemma Z_pos (l) (hf : RF f) : 0 ≤ S.Z l f f := by
  simpa [ip, radialEnergy] using H.one l (fun _ => 0) ⟨contDiff_const, HasCompactSupport.zero⟩ f hf
lemma Z_psd (l) (s : Finset ι) {F : ι → ℝ → ℝ} (hF : ∀ i, RF (F i)) : PSD s fun i j => S.Z l (F i) (F j) := fun x => by
  --> ⊢ 0 ≤ ∑ i ∈ s, ∑ j ∈ s, x i * (fun i j => S.Z l (F i) (F j)) i j * x j
  have := H.Z_pos l (RF.sum s fun i => (hF i).cmul (x i))
  --> this : 0 ≤ S.Z l (fun r => ∑ i ∈ s, x i * F i r) fun r => ∑ i ∈ s, x i * F i r
  rw [H.Z_ss _ _ _ _ hF hF] at this; /-> this : 0 ≤ ∑ i ∈ s, ∑ j ∈ s, x i * x j * S.Z l (F i) (F j) -/ simpa only [mul_right_comm] using this
lemma An_zero (hp : p ∈ S.O ×ˢ S.O) (ha : Ok a) {k} (h : a.1 + 1 < k ∨ k + 1 < a.1) : S.An a b p k = 0 := by
  have := H.ls1 _ (mem_orbs.1 (mem_product.1 hp).1).1
  --> this : S.ls p.1.1 ≤ 1
  exact Ang_zero ha (okO (mem_product.1 hp).1) (by simp only; /-> ⊢ a.1 + S.ls p.1.1 < k ∨ k + S.ls p.1.1 < a.1 ∨ k + a.1 < S.ls p.1.1 -/ omega)
lemma An_zero' (hp : p ∈ S.O ×ˢ S.O) (hb : Ok b) {k} (h : b.1 + 1 < k ∨ k + 1 < b.1) : S.An a b p k = 0 := by
  have := H.ls1 _ (mem_orbs.1 (mem_product.1 hp).2).1
  --> this : S.ls p.2.1 ≤ 1
  exact Ang_zero' hb (okO (mem_product.1 hp).2) (by simp only; /-> ⊢ b.1 + S.ls p.2.1 < k ∨ k + S.ls p.2.1 < b.1 ∨ k + b.1 < S.ls p.2.1 -/ omega)
lemma ov_src (hp : p ∈ S.O ×ˢ S.O) (hb : Ok b) (hh : RF h) {L} (hL : b.1 + 3 ≤ L) (hu : Rapid u) :
    ov (src wV (orb h b) (S.χ p.1) (S.χ p.2)) u = ∑ a ∈ angs L, ip (S.sr a b p h) (pw a u) := by
  have l1 := H.ls1 _ (mem_orbs.1 (mem_product.1 hp).1).1
  --> l1 : S.ls p.1.1 ≤ 1
  have l2 := H.ls1 _ (mem_orbs.1 (mem_product.1 hp).2).1
  --> l2 : S.ls p.2.1 ≤ 1
  rw [χ, χ, lapV.src_eq (L := b.1 + 2) (L' := L) hh (H.rM _) (H.rM _) hb (okO (mem_product.1 hp).1) (okO (mem_product.1 hp).2) (by simp only; omega) (by simp only; omega) hu]
  --> ⊢ ∑ a ∈ angs L, ∑ k ∈ range (b.1 + 2), Ang a b (S.an p.1) (S.an p.2) k * ip (rsrc (KV k) h (S.M p.1.1) (S.M p.2.1)) (pw a u) = …
  refine sum_congr rfl fun a ha => ?_
  --> a : Ix;  ha : a ∈ angs L  ⊢ … = ip (S.sr a b p h) (pw a u)
  unfold sr; rw [ip_sum _ _ (fun k => H.rrs p k hh) (RF.pw hu a).sl]
  --> ⊢ … = ∑ i ∈ range (a.1 + 2), S.An a b p i * ip (S.rs p i h) (pw a u)
  change ∑ k ∈ _, S.An a b p k * ip (S.rs p k h) _ = _
  --> ⊢ ∑ k ∈ range (b.1 + 2), S.An a b p k * ip (S.rs p k h) (pw a u) = …
  rw [sum_subset (range_mono (show b.1 + 2 ≤ a.1 + b.1 + 2 by omega)), sum_subset (range_mono (show a.1 + 2 ≤ a.1 + b.1 + 2 by omega))]
  --> ⊢ ∀ x ∈ range (a.1 + b.1 + 2), x ∉ range (a.1 + 2) → S.An a b p x * ip (S.rs p x h) (pw a u) = 0
  · intro k _ hk; /-> k : ℕ;  a✝ : k ∈ range (a.1 + b.1 + 2);  hk : k ∉ range (a.1 + 2)  ⊢ S.An a b p k * ip (S.rs p k h) (pw a u) = 0 -/ rw [H.An_zero hp (mem_angs.1 ha).2 (by rw [mem_range] at hk; omega), zero_mul]
  --> ⊢ ∀ x ∈ range (a.1 + b.1 + 2), x ∉ range (b.1 + 2) → S.An a b p x * ip (S.rs p x h) (pw a u) = 0
  · intro k _ hk; /-> k : ℕ;  a✝ : k ∈ range (a.1 + b.1 + 2);  hk : k ∉ range (b.1 + 2)  ⊢ S.An a b p k * ip (S.rs p k h) (pw a u) = 0 -/ rw [H.An_zero' hp hb (by rw [mem_range] at hk; omega), zero_mul]
lemma ov_Lm (hp : p ∈ S.O ×ˢ S.O) (hb : Ok b) (hh : RF h) {L} (hL : b.1 + 3 ≤ L) (h8 : 8 ≤ L) (hu : Rapid u) :
    ov (Lm S.J S.χ S.υ p (orb h b)) u = ∑ a ∈ angs L, (ip (S.sr a b p h) (pw a u) - ∑ s ∈ S.sh a.1, ip (S.sr a b p h) (S.U s) * ip (S.M s) (pw a u)) := by
  unfold Lm
  --> ⊢ ov (fun x => src wV (orb h b) (S.χ p.1) (S.χ p.2) x - ∑ p_1 ∈ S.J, W2 wV (S.υ p_1) (orb h b) (S.χ p.1) (S.χ p.2) * S.χ p_1 x) u = …
  rw [ov_sub (lapV.rapid_src (hh.rapid _) (H.rχ _) (H.rχ _)) (rapid_lc _ _ H.rχ) hu, ov_sum _ _ H.rχ hu, H.ov_src hp hb hh hL hu, sum_sub_distrib, ← H.sumJ h8]
  --> ⊢ ∑ a ∈ angs L, ip (S.sr a b p h) (pw a u) - ∑ i ∈ S.J, W2 wV (S.υ i) (orb h b) (S.χ p.1) (S.χ p.2) * ov (S.χ i) u = ∑ x ∈ angs L, ip (S.sr x b p h) (pw x u) - ∑ p_1 ∈ S.J, ip (S.sr (S.an p_1) b p h) (S.U p_1.1) * ip (S.M p_1.1) (pw (S.an p_1) u)
  congr 1; refine sum_congr rfl fun q hq => ?_
  --> q : Ix;  hq : q ∈ S.J
  --> ⊢ W2 wV (S.υ q) (orb h b) (S.χ p.1) (S.χ p.2) * ov (S.χ q) u = ip (S.sr (S.an q) b p h) (S.U q.1) * ip (S.M q.1) (pw (S.an q) u)
  rw [W2, H.ov_src hp hb hh hL (H.rυ _), χ, ov_orb (H.rM _) hu, υ, sum_congr rfl fun a ha => ip_pw_orb _ _ (mem_angs.1 ha).2 (okO hq), sum_ite_eq',
    if_pos (mem_angs.2 ⟨(H.ls8 _ (mem_orbs.1 hq).1).trans_le h8, okO hq⟩)]
lemma sh_empty {l} (h : 8 ≤ l) : S.sh l = ∅ := eq_empty_of_forall_notMem fun s hs => by have := H.ls8 _ (mem_sh.1 hs).1; have := (mem_sh.1 hs).2; /-> this✝ : S.ls s < 8;  this : S.ls s = l  ⊢ False -/ omega
lemma waves {L} (h8 : 8 ≤ L) (hu : Test u) : ∑ a ∈ angs L, radialEnergy 1 vr a.1 (pw a u) ≤ form₁ (fun x => vr ‖x‖) u u := by
  have := sum_radialEnergy_le (w := 1) (v := vr) 0 L hu (by simp) (continuous_const.locallyIntegrable) ?_ measurable_const (by unfold vr; fun_prop) fun R hR => ?_
  --> this : ∑ l ∈ range L, ∑ m ∈ Icc (-↑l) ↑l, radialEnergy 1 vr l (partialWave 0 l m u) ≤ ∫ (x : Space), 1 ‖x - 0‖ * (gradSq u x / 2) + vr ‖x - 0‖ * u x ^ 2
  · simp only [sum_mm] at this
    --> this : ∑ x ∈ range L, ∑ i ∈ range (2 * x + 1), radialEnergy 1 vr x (partialWave 0 x (mm i) u) ≤ …
    unfold partialWave at this
    --> this : (∑ x ∈ range L, ∑ i ∈ range (2 * x + 1), radialEnergy 1 vr x fun r => ∫ (ω : Space), solidHarmonic x (mm i) ω * u (0 + r • ω) ∂solidAngle) ≤ …
    rw [sum_angs]; unfold pw
    --> ⊢ (∑ l ∈ range L, ∑ i ∈ range (2 * l + 1), radialEnergy 1 vr (l, i).1 fun r => ∫ (ω : Space), Y (l, i).1 (l, i).2 ω * u (r • ω) ∂solidAngle) ≤ form₁ (fun x => vr ‖x‖) u u
    simpa [form₁, gradSq, Y, sum_div, _root_.sq] using this
  --> ⊢ LocallyIntegrable (fun r => r ^ 2 * vr r) volume
  · rw [show (fun r => r ^ 2 * vr r) = fun r : ℝ => 16.5 * r ^ 2 - 28 * r by
      ext r; by_cases h : r = 0; simp [h]; unfold vr; /-> r : ℝ;  h : ¬r = 0  ⊢ r ^ 2 * (16.5 - 28 / r) = 16.5 * r ^ 2 - 28 * r -/ field_simp]
    --> ⊢ LocallyIntegrable (fun r => 16.5 * r ^ 2 - 28 * r) volume
    exact Continuous.locallyIntegrable (by fun_prop)
  --> R : ℝ → ℝ;  hR : Test R  ⊢ 0 ≤ radialEnergy 1 vr L R
  · simpa [H.sh_empty h8, Z, ip] using H.one L R hR _ RF.zero
lemma dual {I : Finset ι} {p : ι → Ix × Ix} {b : ι → Ix} {h : ι → ℝ → ℝ} (hh : ∀ i, RF (h i)) {L} (h8 : 8 ≤ L)
    (hI : ∀ i ∈ I, p i ∈ S.O ×ˢ S.O ∧ Ok (b i) ∧ (b i).1 + 3 ≤ L) (hu : Test u) (y : ι → ℝ) :
    2 * ∑ i ∈ I, y i * ov (Lm S.J S.χ S.υ (p i) (orb (h i) (b i))) u
    - ∑ i ∈ I, ∑ j ∈ I, (∑ a ∈ angs L, S.Z a.1 (S.sr a (b i) (p i) (h i)) (S.sr a (b j) (p j) (h j))) * (y i * y j)
    + ∑ i ∈ S.J, ∑ j ∈ S.J, S.Am i j * (ov (S.χ i) u * ov (S.χ j) u) ≤ form₁ (fun x => vr ‖x‖) u u := by
  have ru : Rapid u := hu.rapid
  have R (a i) := H.rsr a (b i) (p i) (hh i)
  --> R : ∀ (a : Ix) (i : ι), RF (S.sr a (b i) (p i) (h i))
  have t (a) : Test (pw a u) := by have := test_partialWave hu 0 a.1 (mm a.2); unfold partialWave at this; simp only [zero_add] at this; /-> this : Test fun r => ∫ (ω : Space), solidHarmonic a.1 (mm a.2) ω * u (r • ω) ∂solidAngle -/ exact this
  refine le_trans (le_of_eq ?_) ((sum_le_sum fun a _ => H.one a.1 _ (t a) _ (RF.sum I fun i => (R a i).cmul (y i))).trans (H.waves h8 hu))
  rw [sum_add_distrib, sum_sub_distrib, ← mul_sum]
  refine congrArg₂ _ (congrArg₂ _ (congrArg _ ?_) ?_) ?_
  --> ⊢ … = ∑ i ∈ angs L, (ip (fun r => ∑ i_1 ∈ I, y i_1 * S.sr i (b i_1) (p i_1) (h i_1) r) (pw i u) - ∑ s ∈ S.sh i.1, ip (fun r => ∑ i_1 ∈ I, y i_1 * S.sr i (b i_1) (p i_1) (h i_1) r) (S.U s) * ip (S.M s) (pw i u))
  · rw [sum_congr rfl fun i hi => by rw [H.ov_Lm (hI i hi).1 (hI i hi).2.1 (hh i) (hI i hi).2.2 h8 ru, mul_sum], sum_comm]
    --> ⊢ ∑ y_1 ∈ angs L, ∑ x ∈ I, y x * (ip (S.sr y_1 (b x) (p x) (h x)) (pw y_1 u) - ∑ s ∈ S.sh y_1.1, ip (S.sr y_1 (b x) (p x) (h x)) (S.U s) * ip (S.M s) (pw y_1 u)) = …
    refine sum_congr rfl fun a _ => ?_
    --> a : Ix;  x✝ : a ∈ angs L
    --> ⊢ ∑ x ∈ I, y x * (ip (S.sr a (b x) (p x) (h x)) (pw a u) - ∑ s ∈ S.sh a.1, ip (S.sr a (b x) (p x) (h x)) (S.U s) * ip (S.M s) (pw a u)) = ip (fun r => ∑ i ∈ I, y i * S.sr a (b i) (p i) (h i) r) (pw a u) - ∑ s ∈ S.sh a.1, ip (fun r => ∑ i ∈ I, y i * S.sr a (b i) (p i) (h i) r) (S.U s) * ip (S.M s) (pw a u)
    simp only [ip_sum _ _ (R a) (RF.pw ru a).sl, ip_sum _ _ (R a) (H.rU _).sl, mul_sub, sum_sub_distrib, mul_sum, sum_mul, mul_assoc]
    --> ⊢ ∑ x ∈ I, y x * … - ∑ x ∈ I, ∑ i ∈ S.sh a.1, y x * (ip (S.sr a (b x) (p x) (h x)) (S.U i) * ip (S.M i) (pw a u)) = ∑ i ∈ I, y i * ip (S.sr a (b i) (p i) (h i)) (pw a u) - ∑ x ∈ S.sh a.1, ∑ x_1 ∈ I, y x_1 * (ip (S.sr a (b x_1) (p x_1) (h x_1)) (S.U x) * ip (S.M x) (pw a u))
    rw [sum_comm]
  --> ⊢ … = ∑ x ∈ angs L, S.Z x.1 (fun r => ∑ i ∈ I, y i * S.sr x (b i) (p i) (h i) r) fun r => ∑ i ∈ I, y i * S.sr x (b i) (p i) (h i) r
  · simp only [H.Z_ss _ _ _ _ (R _) (R _), sum_mul]; rw [sum3]; /-> ⊢ ∑ k ∈ angs L, ∑ i ∈ I, ∑ j ∈ I, S.Z k.1 (S.sr k (b i) (p i) (h i)) (S.sr k (b j) (p j) (h j)) * (y i * y j) = ∑ x ∈ angs L, ∑ i ∈ I, ∑ j ∈ I, y i * y j * S.Z x.1 (S.sr x (b i) (p i) (h i)) (S.sr x (b j) (p j) (h j)) -/ simp only [mul_comm]
  --> ⊢ … = ∑ x ∈ angs L, ∑ s ∈ S.sh x.1, ∑ t ∈ S.sh x.1, S.Ae s t * (ip (S.M s) (pw x u) * ip (S.M t) (pw x u))
  · rw [← H.sumJ h8]; refine sum_congr rfl fun q hq => ?_
    --> q : Ix;  hq : q ∈ S.J
    --> ⊢ ∑ j ∈ S.J, S.Am q j * (ov (S.χ q) u * ov (S.χ j) u) = ∑ t ∈ S.sh (S.an q).1, S.Ae q.1 t * (ip (S.M q.1) (pw (S.an q) u) * ip (S.M t) (pw (S.an q) u))
    simp only [Am, χ, ov_orb (H.rM _) ru]
    --> ⊢ ∑ j ∈ S.J, (if S.an q = S.an j then S.Ae q.1 j.1 else 0) * (ip (S.M q.1) (pw (S.an q) u) * ip (S.M j.1) (pw (S.an j) u)) = ∑ t ∈ S.sh (S.ls q.1), …
    rw [H.sumJ h8 fun a t => (if S.an q = a then S.Ae q.1 t else 0) * (ip (S.M q.1) (pw (S.an q) u) * ip (S.M t) (pw a u)),
      sum_eq_single_of_mem (S.an q) (mem_angs.2 ⟨(H.ls8 _ (mem_orbs.1 hq).1).trans_le h8, okO hq⟩) fun a _ h => by simp [h.symm]]
    --> ⊢ ∑ s ∈ S.sh (S.an q).1, (if S.an q = S.an q then S.Ae q.1 s else 0) * (ip (S.M q.1) (pw (S.an q) u) * ip (S.M s) (pw (S.an q) u)) = …
    simp
lemma Z_lim {b} (hb : RPF b) (l p p' k k') : Tendsto (fun N => ∑ n ∈ range N, S.Z l (S.rs p k (b n)) (S.rs p' k' (b n))) atTop (𝓝 (S.T l p p' k k')) := by
  simp only [Z, sum_add_distrib]
  --> ⊢ Tendsto (fun N => ∑ x ∈ range N, ip (fun r => S.om l r * S.rs p k (b x) r) (S.rs p' k' (b x)) + ∑ x ∈ range N, ∑ n ∈ range (S.N2 l), ∑ m ∈ range (S.N2 l), S.Ym l n m * (ip (S.rs p k (b x)) (S.B l n) * ip (S.rs p' k' (b x)) (S.B l m))) atTop (𝓝 (S.T l p p' k k'))
  refine (hb.om (H.som l) (H.rM _) (H.rM _) (H.rM _) (H.rM _) k k').add ?_
  --> ⊢ Tendsto (fun N => …) atTop (𝓝 (∑ n ∈ range (S.N2 l), ∑ m ∈ range (S.N2 l), S.Ym l n m * ip (S.rs p.swap k (S.B l n)) (S.rs p'.swap k' (S.B l m))))
  refine (tendsto_finset_sum _ fun n _ => tendsto_finset_sum _ fun m _ =>
    ((hb.cross (H.rrs p.swap k (H.rB l n)) (H.rrs p'.swap k' (H.rB l m))).mul_left (S.Ym l n m)).tendsto_sum_nat).congr fun N => ?_
  --> N : ℕ
  --> ⊢ ∑ c ∈ range (S.N2 l), ∑ c_1 ∈ range (S.N2 l), ∑ i ∈ range N, S.Ym l c c_1 * (ip (S.rs p.swap k (S.B l c)) (b i) * ip (S.rs p'.swap k' (S.B l c_1)) (b i)) = …
  rw [sum3]; /-> ⊢ ∑ k_1 ∈ range N, ∑ i ∈ range (S.N2 l), ∑ j ∈ range (S.N2 l), S.Ym l i j * (ip (S.rs p.swap k (S.B l i)) (b k_1) * ip (S.rs p'.swap k' (S.B l j)) (b k_1)) = … -/ simp only [rs, Prod.swap, rsrc_swap (KB.KV _) (hb.rf _) (H.rB _ _) (H.rM _) (H.rM _)]
lemma cost {A} (hA : PSD (S.O ×ˢ S.O) A) (sA : ∀ i j, A i j = A j i) {β} (hβ : RPF β) (a b : Ix) (e : ∀ s ∈ S.sh b.1, β s = S.M s) {w : ℕ → ℝ} (hw : ∀ s, 0 ≤ w s) (N) :
    ∑ n ∈ range N, (if n ∈ S.sh b.1 then w n else 1) * dot (S.O ×ˢ S.O) A (fun p p' =>
      S.Z a.1 (S.sr a b p fun r => β n r + (if n ∈ S.sh b.1 then S.U n else fun _ => 0) r) (S.sr a b p' fun r => β n r + (if n ∈ S.sh b.1 then S.U n else fun _ => 0) r))
    ≤ dot (S.O ×ˢ S.O) A (S.C2 w a b) := by
  have R (n) : RF fun r => β n r + (if n ∈ S.sh b.1 then S.U n else fun _ => 0) r := (hβ.rf n).add (by split_ifs; /-> n : ℕ;  h✝ : n ∈ S.sh b.1  ⊢ RF (S.U n) -/ exacts [H.rU n, RF.zero])
  --> R : ∀ (n : ℕ), RF fun r => β n r + (if n ∈ S.sh b.1 then S.U n else fun x => 0) r
  revert N
  --> ⊢ ∀ (N : ℕ), (∑ n ∈ range N, (if n ∈ S.sh b.1 then w n else 1) * dot (S.O ×ˢ S.O) A fun p p' => S.Z a.1 (S.sr a b p fun r => β n r + (if n ∈ S.sh b.1 then S.U n else fun x => 0) r) (S.sr a b p' fun r => β n r + (if n ∈ S.sh b.1 then S.U n else fun x => 0) r)) ≤ dot (S.O ×ˢ S.O) A (S.C2 w a b)
  refine Monotone.ge_of_tendsto (fun n m h => sum_le_sum_of_subset_of_nonneg (range_mono h) fun n _ _ =>
    mul_nonneg (by split_ifs; exacts [hw n, zero_le_one]) (hA.trace sA (H.Z_psd _ _ fun p => H.rsr a b p (R n)))) ?_
  --> ⊢ Tendsto (fun N => ∑ n ∈ range N, …) atTop (𝓝 (dot (S.O ×ˢ S.O) A (S.C2 w a b)))
  have l (p p' k k') : Tendsto (fun N => ∑ n ∈ range N, (if n ∈ S.sh b.1 then w n else 1) * S.Z a.1 (S.rs p k fun r => β n r + (if n ∈ S.sh b.1 then S.U n else fun _ => 0) r)
      (S.rs p' k' fun r => β n r + (if n ∈ S.sh b.1 then S.U n else fun _ => 0) r)) atTop (𝓝 (S.Rd w a.1 b.1 p p' k k')) := by
    refine ((H.Z_lim hβ a.1 p p' k k').add_const _).congr' ?_
    --> ⊢ (fun x => ∑ n ∈ range x, S.Z a.1 (S.rs p k (β n)) (S.rs p' k' (β n)) + ∑ s ∈ S.sh b.1, (w s * S.Z a.1 (S.rs p k fun r => S.M s r + S.U s r) (S.rs p' k' fun r => S.M s r + S.U s r) - S.Z a.1 (S.rs p k (S.M s)) (S.rs p' k' (S.M s)))) =ᶠ[atTop] fun N => …
    filter_upwards [eventually_ge_atTop S.nS] with N hN
    --> hN : S.nS ≤ N  ⊢ ∑ n ∈ range N, … + … = …
    have : S.sh b.1 ⊆ range N := fun s hs => mem_range.2 ((mem_sh.1 hs).1.trans_le hN)
    conv_lhs => rw [← inter_eq_right.2 this, ← sum_ite_mem, ← sum_add_distrib]
    --> ⊢ ∑ x ∈ range N, (S.Z a.1 (S.rs p k (β x)) (S.rs p' k' (β x)) + if x ∈ S.sh b.1 then w x * S.Z a.1 (S.rs p k fun r => S.M x r + S.U x r) (S.rs p' k' fun r => S.M x r + S.U x r) - S.Z a.1 (S.rs p k (S.M x)) (S.rs p' k' (S.M x)) else 0) = …
    refine sum_congr rfl fun n _ => ?_
    --> n : ℕ;  x✝ : n ∈ range N
    --> ⊢ (S.Z a.1 (S.rs p k (β n)) (S.rs p' k' (β n)) + if n ∈ S.sh b.1 then w n * S.Z a.1 (S.rs p k fun r => S.M n r + S.U n r) (S.rs p' k' fun r => S.M n r + S.U n r) - S.Z a.1 (S.rs p k (S.M n)) (S.rs p' k' (S.M n)) else 0) = …
    by_cases h : n ∈ S.sh b.1
    --> h : n ∈ S.sh b.1
    · simp [h, e n h]
    --> h : n ∉ S.sh b.1
    · simp [h]
  --> l : ∀ (p p' : Ix × Ix) (k k' : ℕ), Tendsto (fun N => ∑ n ∈ range N, (if n ∈ S.sh b.1 then w n else 1) * S.Z a.1 (S.rs p k fun r => β n r + (if n ∈ S.sh b.1 then S.U n else fun x => 0) r) (S.rs p' k' fun r => β n r + (if n ∈ S.sh b.1 then S.U n else fun x => 0) r)) atTop (𝓝 (S.Rd w a.1 b.1 p p' k k'))
  refine (tendsto_finset_sum _ fun p _ => tendsto_finset_sum _ fun p' _ => (tendsto_finset_sum (range (a.1 + 2)) fun k _ => tendsto_finset_sum (range (a.1 + 2)) fun k' _ =>
    (l p p' k k').const_mul (S.An a b p k * S.An a b p' k')).const_mul (A p p')).congr fun N => ?_
  unfold sr
  simp only [dot, H.Z_ss _ _ _ _ (fun k => H.rrs _ k (R _)) (fun k => H.rrs _ k (R _)), mul_sum]
  rw [← sum3 (S.O ×ˢ S.O) (S.O ×ˢ S.O) (range N)]
  refine sum_congr rfl fun _ _ => sum_congr rfl fun _ _ => ?_
  --> x✝³ : Ix × Ix;  x✝² : x✝³ ∈ S.O ×ˢ S.O;  x✝¹ : Ix × Ix;  x✝ : x✝¹ ∈ S.O ×ˢ S.O  ⊢ (long)
  rw [sum3]; exact sum_congr rfl fun _ _ => sum_congr rfl fun _ _ => sum_congr rfl fun _ _ => by ring
lemma C2_zero (w) (hp : p ∈ S.O ×ˢ S.O) (ha : Ok a) (hb : Ok b) (h : a.1 + 2 < b.1 ∨ b.1 + 2 < a.1) : S.C2 w a b p p' = 0 :=
  sum_eq_zero fun k _ => sum_eq_zero fun k' _ => by
    --> ⊢ S.An a b p k * S.An a b p' k' * S.Rd w a.1 b.1 p p' k k' = 0
    by_cases c : a.1 + 1 < k ∨ k + 1 < a.1
    --> c : a.1 + 1 < k ∨ k + 1 < a.1
    · simp [H.An_zero hp ha c]
    --> c : ¬(a.1 + 1 < k ∨ k + 1 < a.1)
    · simp [H.An_zero' hp hb (k := k) (by omega)]
lemma cost' {A} (hA : PSD (S.O ×ˢ S.O) A) (sA : ∀ i j, A i j = A j i) {β : ℕ → ℕ → ℝ → ℝ} (hβ : ∀ l, RPF (β l)) (ha : Ok a) (e : ∀ l, ∀ s ∈ S.sh l, β l s = S.M s) {w : ℕ → ℝ} (hw : ∀ s, 0 ≤ w s) (L N) :
    ∑ q ∈ angs L ×ˢ range N, (if q.2 ∈ S.sh q.1.1 then w q.2 else 1) * dot (S.O ×ˢ S.O) A (fun p p' =>
      S.Z a.1 (S.sr a q.1 p fun r => β q.1.1 q.2 r + (if q.2 ∈ S.sh q.1.1 then S.U q.2 else fun _ => 0) r) (S.sr a q.1 p' fun r => β q.1.1 q.2 r + (if q.2 ∈ S.sh q.1.1 then S.U q.2 else fun _ => 0) r))
    ≤ ∑ b ∈ angs (a.1 + 3), dot (S.O ×ˢ S.O) A (S.C2 w a b) := by
  have c (b : Ix) := H.cost hA sA (hβ b.1) a b (e _) hw
  --> c : ∀ (b : Ix) (N : ℕ), (∑ n ∈ range N, (if n ∈ S.sh b.1 then w n else 1) * dot (S.O ×ˢ S.O) A fun p p' => S.Z a.1 (S.sr a b p fun r => β b.1 n r + (if n ∈ S.sh b.1 then S.U n else fun x => 0) r) (S.sr a b p' fun r => β b.1 n r + (if n ∈ S.sh b.1 then S.U n else fun x => 0) r)) ≤ dot (S.O ×ˢ S.O) A (S.C2 w a b)
  rw [sum_product, sum_subset (angs_mono (show a.1 + 3 ≤ L + (a.1 + 3) by omega))]
  · exact (sum_le_sum fun b _ => c b N).trans (sum_le_sum_of_subset_of_nonneg (angs_mono (by omega)) fun b _ _ => by simpa using c b 0)
  --> ⊢ ∀ x ∈ angs (L + (a.1 + 3)), x ∉ angs (a.1 + 3) → dot (S.O ×ˢ S.O) A (S.C2 w a x) = 0
  · intro b hb n
    --> b : Ix;  hb : b ∈ angs (L + (a.1 + 3));  n : b ∉ angs (a.1 + 3)
    --> ⊢ dot (S.O ×ˢ S.O) A (S.C2 w a b) = 0
    have ob := (mem_angs.1 hb).2
    --> ob : Ok b
    exact sum_eq_zero fun p hp => sum_eq_zero fun p' _ => by rw [H.C2_zero w hp ha ob (by simp [mem_angs, ob] at n; omega), mul_zero]
end Good
def Id2 (p q : Ix × Ix) : ℝ := if p = q then 1 else 0
lemma dot_Id2 (s C) : dot s Id2 C = ∑ p ∈ s, C p p := sum_congr rfl fun p hp => by simp [Id2, hp]
lemma Id2_psd (s) : PSD s Id2 := fun x => sum_nonneg fun p hp => by simp [Id2, hp, mul_self_nonneg]
lemma Id2_comm (p q) : Id2 p q = Id2 q p := by simp [Id2, eq_comm]
variable {ψ : Config 12 → ℝ}
lemma Good.Nr_pos (H : S.Good) (h : St ψ) {ρ : ℕ → ℝ} (hρ : ∀ s, 0 < ρ s) : 0 ≤ S.Nr (embed 6 ψ) ρ := by
  have := (Bes.of_orth H.rχ H.oχ).num h.hasN
  --> this : ∑ q ∈ S.J, g1 (embed 6 ψ) (S.χ q) (S.χ q) ≤ 12 * inner ℝ (embed 6 ψ) (embed 6 ψ)
  rw [h.one, mul_one] at this
  --> this : ∑ q ∈ S.J, g1 (embed 6 ψ) (S.χ q) (S.χ q) ≤ 12
  exact sub_nonneg.2 (le_trans (sum_le_sum fun p _ => by nlinarith [hρ p.1, g1_nonneg (embed 6 ψ) (S.χ p)]) this)
end Sys
end Ni
end
end

-- Module Low
section
noncomputable section
namespace Ni set_option maxHeartbeats 100000
open QM Real Finset Filter Topology
open QM.Fock (embed)
namespace Sys
variable {S : Sys} {ψ : Config 12 → ℝ}
theorem Good.lower (H : S.Good) (h : St ψ) {ρ : ℕ → ℕ → ℝ} (hρ : ∀ l s, 0 < ρ l s) (G) {C : ℝ}
    (hC : ∀ n, ∑ l ∈ range (n + 64), (dot (S.O ×ˢ S.O) (Dm (embed 6 ψ) S.χ) (S.Cm (fun _ => 1) l)
      + 110 * S.Nr (embed 6 ψ) (ρ l) * dot (S.O ×ˢ S.O) Id2 (S.Cm (fun s => 1 / ρ l s) l)) ≤ C) :
    dot S.J S.Am (fun i j => g1 (embed 6 ψ) (S.χ i) (S.χ j)) - C / 4 - 198 + ∑ a ∈ S.O ×ˢ S.O, ∑ c ∈ S.J ×ˢ S.J, Wm wV S.υ S.χ c a * Dm (embed 6 ψ) S.χ a c
    + dot (S.J ×ˢ S.J) (Baz (S.J ×ˢ S.J) (fun a => if a ∈ S.O ×ˢ S.O then 1 else 0) (Wm wV S.χ S.χ) (Wm wR S.χ S.χ) G) (Dm (embed 6 ψ) S.χ) / 2
    ≤ (molecule 12 6 nuclei).energy ψ := by
  choose β hβ eβ using fun l => exists_rpf' (n := S.nS) (T := S.sh l) (filter_subset ..) H.rM fun s hs t ht =>
    H.orth s (mem_sh.1 hs).1 t (mem_sh.1 ht).1 ((mem_sh.1 hs).2.trans (mem_sh.1 ht).2.symm)
  --> β : ℕ → ℕ → ℝ → ℝ;  hβ : ∀ (l : ℕ), RPF (β l)
  --> eβ : ∀ (l s : ℕ), s < S.nS → β l s = if s ∈ S.sh l then S.M s else fun x => 0
  have e (l) : ∀ s ∈ S.sh l, β l s = S.M s := fun s hs => by rw [eβ l s (mem_sh.1 hs).1, if_pos hs]
  have P := pf_of_rpf hβ 8 S.nS
  --> P : PF (fun n => angs (n + 8) ×ˢ range (n + S.nS)) fun q => orb (β q.1.1 q.2) q.1
  let δ (q : Ix × ℕ) : ℝ → ℝ := if q.2 ∈ S.sh q.1.1 then S.U q.2 else fun _ => 0
  have rδ (q) : RF (δ q) := by simp only [δ]; split_ifs; /-> h✝ : q.2 ∈ S.sh q.1.1  ⊢ RF (S.U q.2) -/ exacts [H.rU _, RF.zero]
  have key (n) (F : Ix → ℕ → ℝ) : ∑ q ∈ angs (n + 8) ×ˢ range (n + S.nS), (if q.2 ∈ S.sh q.1.1 then F q.1 q.2 else 0) = ∑ p ∈ S.J, F (S.an p) p.1 := by
    rw [H.sumJ (L := n + 8) (by omega), sum_product]
    --> ⊢ (∑ x ∈ angs (n + 8), ∑ y ∈ range (n + S.nS), if (x, y).2 ∈ S.sh (x, y).1.1 then F (x, y).1 (x, y).2 else 0) = ∑ a ∈ angs (n + 8), ∑ s ∈ S.sh a.1, F a s
    refine sum_congr rfl fun a _ => ?_
    --> a : Ix;  x✝ : a ∈ angs (n + 8)
    --> ⊢ (∑ y ∈ range (n + S.nS), if (a, y).2 ∈ S.sh (a, y).1.1 then F (a, y).1 (a, y).2 else 0) = ∑ s ∈ S.sh a.1, F a s
    simp only []
    --> ⊢ (∑ x ∈ range (n + S.nS), if x ∈ S.sh a.1 then F a x else 0) = ∑ s ∈ S.sh a.1, F a s
    rw [sum_ite_mem, inter_eq_right.2 fun s hs => mem_range.2 (by have := (mem_sh.1 hs).1; /-> s : ℕ;  hs : s ∈ S.sh a.1;  this : s < S.nS  ⊢ s < n + S.nS -/ omega)]
  have := lower_abs (O := S.O) (J := S.J) (E := dot S.J S.Am (fun i j => g1 (embed 6 ψ) (S.χ i) (S.χ j)) - C / 4) P h H.rχ H.rυ (d := fun q => orb (δ q) q.1) (fun q => (rδ q).rapid _) (fun n F hF => ?_) H.sub H.oχ G fun n => ?_
  --> this : (dot S.J S.Am fun i j => g1 (embed 6 ψ) (S.χ i) (S.χ j)) - C / 4 - 198 + ∑ a ∈ S.O ×ˢ S.O, ∑ c ∈ S.J ×ˢ S.J, Wm wV S.υ S.χ c a * Dm (embed 6 ψ) S.χ a c + dot (S.J ×ˢ S.J) (Baz (S.J ×ˢ S.J) (fun a => if a ∈ S.O ×ˢ S.O then 1 else 0) (Wm wV S.χ S.χ) (Wm wR S.χ S.χ) G) (Dm (embed 6 ψ) S.χ) / 2 ≤ (molecule 12 6 nuclei).energy ψ
  · convert this
  --> n : ℕ;  F : (Space → ℝ) → (Space → ℝ) → ℝ;  hF : ∀ (g : Space → ℝ), F (fun x => 0) g = 0
  --> ⊢ ∑ q ∈ angs (n + 8) ×ˢ range (n + S.nS), F (orb (δ q) q.1) (orb (β q.1.1 q.2) q.1) = ∑ p ∈ S.J, F (S.υ p) (S.χ p)
  · refine Eq.trans (sum_congr rfl fun q _ => ?_) (key n fun a s => F (orb (S.U s) a) (orb (S.M s) a))
    --> q : Ix × ℕ;  x✝ : q ∈ angs (n + 8) ×ˢ range (n + S.nS)
    --> ⊢ … = if q.2 ∈ S.sh q.1.1 then F (orb (S.U q.2) q.1) (orb (S.M q.2) q.1) else 0
    simp only [δ]; split_ifs with c
    --> c : q.2 ∈ S.sh q.1.1
    --> ⊢ F (orb (S.U q.2) q.1) (orb (β q.1.1 q.2) q.1) = F (orb (S.U q.2) q.1) (orb (S.M q.2) q.1)
    · rw [e _ _ c]
    --> c : q.2 ∉ S.sh q.1.1  ⊢ F (orb (fun x => 0) q.1) (orb (β q.1.1 q.2) q.1) = 0
    · unfold orb; /-> ⊢ (F (fun x => (fun x => 0) ‖x‖ * Y q.1.1 q.1.2 (‖x‖⁻¹ • x)) fun x => β q.1.1 q.2 ‖x‖ * Y q.1.1 q.1.2 (‖x‖⁻¹ • x)) = 0 -/ simp only [zero_mul, hF]
  --> n : ℕ
  --> ⊢ … ≤ ∑ i, E1 (fun x => vr ‖x‖) ψ i + ∑ i ∈ (S.O ×ˢ S.O) ×ˢ angs (n + 8) ×ˢ range (n + S.nS), DD (embed 6 ψ) (S.χ i.1.1) (S.χ i.1.2) (Lm S.J S.χ S.υ i.1 fun x => orb (β i.2.1.1 i.2.2) i.2.1 x + orb (δ i.2) i.2.1 x) (orb (β i.2.1.1 i.2.2) i.2.1)
  have R (q : Ix × ℕ) := ((hβ q.1.1).rf q.2).add (rδ q)
  --> R : ∀ (q : Ix × ℕ), RF fun r => β q.1.1 q.2 r + δ q r
  have eo (q : Ix × ℕ) : (fun x => orb (β q.1.1 q.2) q.1 x + orb (δ q) q.1 x) = orb (fun r => β q.1.1 q.2 r + δ q r) q.1 := by ext; /-> x✝ : Space  ⊢ orb (β q.1.1 q.2) q.1 x✝ + orb (δ q) q.1 x✝ = orb (fun r => β q.1.1 q.2 r + δ q r) q.1 x✝ -/ simp [orb, add_mul]
  simp only [eo]
  --> ⊢ … ≤ ∑ i, E1 (fun x => vr ‖x‖) ψ i + ∑ x ∈ …, DD (embed 6 ψ) (S.χ x.1.1) (S.χ x.1.2) (Lm S.J S.χ S.υ x.1 (orb (fun r => β x.2.1.1 x.2.2 r + δ x.2 r) x.2.1)) (orb (β x.2.1.1 x.2.2) x.2.1)
  have B1 : Bes S.O S.χ := Bes.of_orth H.rχ fun p hp q hq => H.oχ p (H.sub hp) q (H.sub hq)
  have hI : ∀ i ∈ (S.O ×ˢ S.O) ×ˢ (angs (n + 8) ×ˢ range (n + S.nS)), i.1 ∈ S.O ×ˢ S.O ∧ Ok i.2.1 ∧ i.2.1.1 + 3 ≤ n + 64 := fun i hi => by
    --> i : (Ix × Ix) × Ix × ℕ;  hi : i ∈ (S.O ×ˢ S.O) ×ˢ angs (n + 8) ×ˢ range (n + S.nS)
    --> ⊢ i.1 ∈ S.O ×ˢ S.O ∧ Ok i.2.1 ∧ i.2.1.1 + 3 ≤ n + 64
    have := mem_angs.1 (mem_product.1 (mem_product.1 hi).2).1
    --> this : i.2.1.1 < n + 8 ∧ Ok i.2.1
    exact ⟨(mem_product.1 hi).1, this.2, by omega⟩
  have B2 (u) (hu : Test u) (y) := H.dual (ι := (Ix × Ix) × Ix × ℕ) (p := fun i => i.1) (b := fun i => i.2.1) (fun i => R i.2) (L := n + 64) (by omega) hI hu y
  have B3 (a : Ix) := H.Z_psd (ι := (Ix × Ix) × Ix × ℕ) a.1 ((S.O ×ˢ S.O) ×ˢ (angs (n + 8) ×ˢ range (n + S.nS))) fun i => H.rsr a i.2.1 i.1 (R i.2)
  --> B3 : ∀ (a : Ix), PSD ((S.O ×ˢ S.O) ×ˢ angs (n + 8) ×ˢ range (n + S.nS)) fun i j => S.Z a.1 (S.sr a i.2.1 i.1 fun r => β i.2.1.1 i.2.2 r + δ i.2 r) (S.sr a j.2.1 j.1 fun r => β j.2.1.1 j.2.2 r + δ j.2 r)
  have B4 (i : (Ix × Ix) × Ix × ℕ) : Rapid (Lm S.J S.χ S.υ i.1 (orb (fun r => β i.2.1.1 i.2.2 r + δ i.2 r) i.2.1)) := Lm_rapid H.rχ _ ((R i.2).rapid i.2.1)
  have B5 (a : Ix) (q : Ix × ℕ) : 0 < if q.2 ∈ S.sh q.1.1 then ρ a.1 q.2 else 1 := by split_ifs; /-> h✝ : q.2 ∈ S.sh q.1.1  ⊢ 0 < ρ a.1 q.2 -/ exacts [hρ _ _, one_pos]
  have B6 (hN) := tail_abs h weight_vr (O := S.O) (J := S.J) B1 (P.bes n) (A := angs (n + 64)) B5 (N := fun a => S.Nr (embed 6 ψ) (ρ a.1)) hN
    B3 (fun a i j => H.Z_comm _ _ _) B4 (c := S.Am) B2
  refine le_trans ?_ (B6 fun a => ?_) <;> clear B6 B2 B3 B4
  · refine sub_le_sub_left (div_le_div_of_nonneg_right (le_trans ?_ (hC n)) (by norm_num)) _
    rw [sum_angs]; refine sum_le_sum fun l _ => ?_
    --> l : ℕ;  x✝ : l ∈ range (n + 64)  ⊢ (long)
    unfold Cm; simp only [dot_sum]; rw [mul_sum, ← sum_add_distrib]
    refine sum_le_sum fun i hi => ?_
    --> i : ℕ;  hi : i ∈ range (2 * l + 1)  ⊢ (long)
    have o : Ok (l, i) := mem_range.1 hi
    refine le_trans (le_of_eq ?_) (add_le_add (H.cost' (Dm_psd (embed 6 ψ) S.χ _) (Dm_comm _ _) hβ o e (fun _ => zero_le_one) (n + 8) (n + S.nS))
      (mul_le_mul_of_nonneg_left (H.cost' (Id2_psd _) Id2_comm hβ o e (fun s => (one_div_pos.2 (hρ l s)).le) (n + 8) (n + S.nS)) (mul_nonneg (by norm_num) (H.Nr_pos h (hρ l)))))
    rw [mul_sum, ← sum_add_distrib]
    refine sum_congr rfl fun q _ => ?_
    --> q : Ix × ℕ;  x✝ : q ∈ angs (n + 8) ×ˢ range (n + S.nS)  ⊢ (long)
    simp only [dot_Id2, δ, ite_self, one_mul]; congr 1
    by_cases c : q.2 ∈ S.sh q.1.1 <;> simp only [c, if_true, if_false] <;> ring
  --> a : Ix
  --> ⊢ ∑ q ∈ angs (n + 8) ×ˢ range (n + S.nS), (if q.2 ∈ S.sh q.1.1 then ρ a.1 q.2 else 1) * g1 (embed 6 ψ) (orb (β q.1.1 q.2) q.1) (orb (β q.1.1 q.2) q.1) ≤ S.Nr (embed 6 ψ) (ρ a.1)
  · have := (P.bes n).num h.hasN
    --> this : ∑ q ∈ angs (n + 8) ×ˢ range (n + S.nS), g1 (embed 6 ψ) (orb (β q.1.1 q.2) q.1) (orb (β q.1.1 q.2) q.1) ≤ 12 * inner ℝ (embed 6 ψ) (embed 6 ψ)
    rw [h.one, mul_one] at this
    --> this : ∑ q ∈ angs (n + 8) ×ˢ range (n + S.nS), g1 (embed 6 ψ) (orb (β q.1.1 q.2) q.1) (orb (β q.1.1 q.2) q.1) ≤ 12
    unfold Nr χ
    --> ⊢ … ≤ 12 - ∑ p ∈ S.J, (1 - ρ a.1 p.1) * g1 (embed 6 ψ) (orb (S.M p.1) (S.an p)) (orb (S.M p.1) (S.an p))
    rw [← key n fun b s => (1 - ρ a.1 s) * g1 (embed 6 ψ) (orb (S.M s) b) (orb (S.M s) b), le_sub_iff_add_le, ← sum_add_distrib]
    --> ⊢ ∑ x ∈ angs (n + 8) ×ˢ range (n + S.nS), ((if x.2 ∈ S.sh x.1.1 then ρ a.1 x.2 else 1) * g1 (embed 6 ψ) (orb (β x.1.1 x.2) x.1) (orb (β x.1.1 x.2) x.1) + if x.2 ∈ S.sh x.1.1 then (1 - ρ a.1 x.2) * g1 (embed 6 ψ) (orb (S.M x.2) x.1) (orb (S.M x.2) x.1) else 0) ≤ 12
    refine le_trans (le_of_eq (sum_congr rfl fun q _ => ?_)) this
    --> q : Ix × ℕ;  x✝ : q ∈ angs (n + 8) ×ˢ range (n + S.nS)
    --> ⊢ ((if q.2 ∈ S.sh q.1.1 then ρ a.1 q.2 else 1) * g1 (embed 6 ψ) (orb (β q.1.1 q.2) q.1) (orb (β q.1.1 q.2) q.1) + if q.2 ∈ S.sh q.1.1 then (1 - ρ a.1 q.2) * g1 (embed 6 ψ) (orb (S.M q.2) q.1) (orb (S.M q.2) q.1) else 0) = g1 (embed 6 ψ) (orb (β q.1.1 q.2) q.1) (orb (β q.1.1 q.2) q.1)
    split_ifs with c
    --> c : q.2 ∈ S.sh q.1.1  ⊢ ρ a.1 q.2 * … + … = …
    · rw [e _ _ c]; /-> ⊢ ρ a.1 q.2 * … + (1 - ρ a.1 q.2) * g1 (embed 6 ψ) (orb (S.M q.2) q.1) (orb (S.M q.2) q.1) = g1 (embed 6 ψ) (orb (S.M q.2) q.1) (orb (S.M q.2) q.1) -/ ring
    --> c : q.2 ∉ S.sh q.1.1
    --> ⊢ 1 * g1 (embed 6 ψ) (orb (β q.1.1 q.2) q.1) (orb (β q.1.1 q.2) q.1) + 0 = g1 (embed 6 ψ) (orb (β q.1.1 q.2) q.1) (orb (β q.1.1 q.2) q.1)
    · ring
end Sys
end Ni
end
end

-- Module High
section
noncomputable section
namespace Ni set_option maxHeartbeats 200000
open QM Real Finset
open scoped RealInnerProductSpace
attribute [local instance] Sphere.finite
attribute [fun_prop] Y_cont
variable {ι κ : Type*}

lemma addT {l : ℕ} (h : l ≤ 1) {v : Space} (hv : ‖v‖ = 1) : ∑ i ∈ range (2 * l + 1), Y l i v ^ 2 = (2 * l + 1) / (4 * π) := by
  have n : v 0 ^ 2 + v 1 ^ 2 + v 2 ^ 2 = 1 := by
    have := EuclideanSpace.norm_sq_eq v
    --> this : ‖v‖ ^ 2 = ∑ i, ‖v.ofLp i‖ ^ 2
    simpa [hv, Fin.sum_univ_three] using this.symm
  have e (i) : Y l i v ^ 2 = _ := (mul_pow ..).trans (congrArg (· * _) (sq_sqrt (by split_ifs <;> positivity)))
  --> e : ∀ (i : ℕ), Y l i v ^ 2 = (2 * ↑l + 1) * ↑(l - (mm i).natAbs).factorial / ((if mm i = 0 then 4 else 2) * π * ↑(l + (mm i).natAbs).factorial) * (legendreFactor (mm i).natAbs (v.ofLp 2) (‖v‖ ^ 2) (l - (mm i).natAbs) * ((if 0 ≤ mm i then 1 else -Complex.I) * (↑(v.ofLp 0) + ↑(v.ofLp 1) * Complex.I) ^ (mm i).natAbs).re) ^ 2
  simp only [e]
  --> ⊢ ∑ x ∈ range (2 * l + 1), (2 * ↑l + 1) * ↑(l - (mm x).natAbs).factorial / ((if mm x = 0 then 4 else 2) * π * ↑(l + (mm x).natAbs).factorial) * (legendreFactor (mm x).natAbs (v.ofLp 2) (‖v‖ ^ 2) (l - (mm x).natAbs) * ((if 0 ≤ mm x then 1 else -Complex.I) * (↑(v.ofLp 0) + ↑(v.ofLp 1) * Complex.I) ^ (mm x).natAbs).re) ^ 2 = (2 * ↑l + 1) / (4 * π)
  interval_cases l
  --> h : 0 ≤ 1
  --> e : ∀ (i : ℕ), Y 0 i v ^ 2 = (2 * ↑0 + 1) * ↑(0 - (mm i).natAbs).factorial / ((if mm i = 0 then 4 else 2) * π * ↑(0 + (mm i).natAbs).factorial) * (legendreFactor (mm i).natAbs (v.ofLp 2) (‖v‖ ^ 2) (0 - (mm i).natAbs) * …) ^ 2
  --> ⊢ ∑ x ∈ range (2 * 0 + 1), (2 * ↑0 + 1) * ↑(0 - (mm x).natAbs).factorial / ((if mm x = 0 then 4 else 2) * π * ↑(0 + (mm x).natAbs).factorial) * (legendreFactor (mm x).natAbs (v.ofLp 2) (‖v‖ ^ 2) (0 - (mm x).natAbs) * …) ^ 2 = (2 * ↑0 + 1) / (4 * π)
  · simp [mm, legendreFactor]
  --> h : 1 ≤ 1
  --> e : ∀ (i : ℕ), Y 1 i v ^ 2 = (2 * ↑1 + 1) * ↑(1 - (mm i).natAbs).factorial / ((if mm i = 0 then 4 else 2) * π * ↑(1 + (mm i).natAbs).factorial) * (legendreFactor (mm i).natAbs (v.ofLp 2) (‖v‖ ^ 2) (1 - (mm i).natAbs) * …) ^ 2
  --> ⊢ ∑ x ∈ range (2 * 1 + 1), (2 * ↑1 + 1) * ↑(1 - (mm x).natAbs).factorial / ((if mm x = 0 then 4 else 2) * π * ↑(1 + (mm x).natAbs).factorial) * (legendreFactor (mm x).natAbs (v.ofLp 2) (‖v‖ ^ 2) (1 - (mm x).natAbs) * …) ^ 2 = (2 * ↑1 + 1) / (4 * π)
  · simp [sum_range_succ, mm, legendreFactor]; field_simp; /-> ⊢ 2 ^ 2 * v.ofLp 2 ^ 2 + 4 * v.ofLp 1 ^ 2 + 4 * v.ofLp 0 ^ 2 = 2 ^ 2 -/ linarith
def QF (s : Finset ι) (A : ι → ι → ℝ) (x : ι → ℝ) : ℝ := ∑ i ∈ s, ∑ j ∈ s, x i * A i j * x j
lemma QF_cs {s : Finset ι} {A} (h : PSD s A) (t : Finset κ) (x : κ → ι → ℝ) : QF s A (fun i => ∑ k ∈ t, x k i) ≤ t.card * ∑ k ∈ t, QF s A (x k) := by
  let B (k k') := ∑ i ∈ s, ∑ j ∈ s, x k i * A i j * x k' j
  have e : QF s A (fun i => ∑ k ∈ t, x k i) = ∑ k' ∈ t, ∑ k ∈ t, B k k' := by simp only [QF, sum_mul, mul_sum]; /-> ⊢ ∑ x_1 ∈ s, ∑ x_2 ∈ s, ∑ x_3 ∈ t, ∑ i ∈ t, x i x_1 * A x_1 x_2 * x x_3 x_2 = ∑ k' ∈ t, ∑ k ∈ t, B k k' -/ rw [sum4]
  have p (k k') : B k k' + B k' k ≤ B k k + B k' k' := by
    have := h fun i => x k i - x k' i
    --> this : 0 ≤ ∑ i ∈ s, ∑ j ∈ s, (x k i - x k' i) * A i j * (x k j - x k' j)
    simp only [sub_mul, mul_sub, sum_sub_distrib] at this; simp only [B]; /-> this : 0 ≤ ∑ x_1 ∈ s, ∑ x_2 ∈ s, x k x_1 * A x_1 x_2 * x k x_2 - ∑ x_1 ∈ s, ∑ x_2 ∈ s, x k' x_1 * A x_1 x_2 * x k x_2 - (∑ x_1 ∈ s, ∑ x_2 ∈ s, x k x_1 * A x_1 x_2 * x k' x_2 - ∑ x_1 ∈ s, ∑ x_2 ∈ s, x k' x_1 * A x_1 x_2 * x k' x_2)  ⊢ ∑ i ∈ s, ∑ j ∈ s, x k i * A i j * x k' j + ∑ i ∈ s, ∑ j ∈ s, x k' i * A i j * x k j ≤ ∑ i ∈ s, ∑ j ∈ s, x k i * A i j * x k j + ∑ i ∈ s, ∑ j ∈ s, x k' i * A i j * x k' j -/ linarith
  have := sum_le_sum (s := t) fun k _ => sum_le_sum (s := t) fun k' _ => p k k'
  --> this : ∑ i ∈ t, ∑ i_1 ∈ t, (B i i_1 + B i_1 i) ≤ ∑ i ∈ t, ∑ i_1 ∈ t, (B i i + B i_1 i_1)
  change _ ≤ _ * ∑ k ∈ t, B k k
  --> ⊢ (QF s A fun i => ∑ k ∈ t, x k i) ≤ ↑(#t) * ∑ k ∈ t, B k k
  rw [e]; clear_value B
  --> ⊢ ∑ k' ∈ t, ∑ k ∈ t, B k k' ≤ ↑(#t) * ∑ k ∈ t, B k k
  simp only [sum_add_distrib, sum_const, nsmul_eq_mul, ← mul_sum] at this
  --> this : ∑ x ∈ t, ∑ x_1 ∈ t, B x x_1 + ∑ x ∈ t, ∑ x_1 ∈ t, B x_1 x ≤ ↑(#t) * ∑ x ∈ t, B x x + ↑(#t) * ∑ x ∈ t, B x x
  rw [sum_comm] at this; /-> this : ∑ y ∈ t, ∑ x ∈ t, B x y + ∑ x ∈ t, ∑ x_1 ∈ t, B x_1 x ≤ ↑(#t) * ∑ x ∈ t, B x x + ↑(#t) * ∑ x ∈ t, B x x -/ linarith
lemma pk_int (k : ℕ) {F G : Space → ℝ} (hF : Continuous F) (hG : Continuous G) :
    Integrable (fun z : Space × Space => (∑ u ∈ range (2 * k + 1), Y k u z.1 * Y k u z.2) ^ 2 * (F z.1 * G z.2)) (solidAngle.prod solidAngle) ∧
    ∫ z : Space × Space, (∑ u ∈ range (2 * k + 1), Y k u z.1 * Y k u z.2) ^ 2 * (F z.1 * G z.2) ∂solidAngle.prod solidAngle =
    ∑ u ∈ range (2 * k + 1), ∑ u' ∈ range (2 * k + 1), (∫ v, Y k u v * Y k u' v * F v ∂solidAngle) * ∫ v, Y k u v * Y k u' v * G v ∂solidAngle := by
  have e (z : Space × Space) : (∑ u ∈ range (2 * k + 1), Y k u z.1 * Y k u z.2) ^ 2 * (F z.1 * G z.2) =
      ∑ u ∈ range (2 * k + 1) ×ˢ range (2 * k + 1), (Y k u.1 z.1 * Y k u.2 z.1 * F z.1) * (Y k u.1 z.2 * Y k u.2 z.2 * G z.2) := by
    rw [sq, sum_mul_sum, sum_product]; simp only [sum_mul]; /-> ⊢ ∑ x ∈ range (2 * k + 1), ∑ i ∈ range (2 * k + 1), Y k x z.1 * Y k x z.2 * (Y k i z.1 * Y k i z.2) * (F z.1 * G z.2) = ∑ x ∈ range (2 * k + 1), ∑ x_1 ∈ range (2 * k + 1), Y k x z.1 * Y k x_1 z.1 * F z.1 * (Y k x z.2 * Y k x_1 z.2 * G z.2) -/ exact sum_congr rfl fun _ _ => sum_congr rfl fun _ _ => by ring
  have i (u : Ix) := (integrable_solidAngle (f := fun v => Y k u.1 v * Y k u.2 v * F v) (by fun_prop)).mul_prod (integrable_solidAngle (f := fun v => Y k u.1 v * Y k u.2 v * G v) (by fun_prop))
  --> i : ∀ (u : Ix), Integrable (fun z => Y k u.1 z.1 * Y k u.2 z.1 * F z.1 * (Y k u.1 z.2 * Y k u.2 z.2 * G z.2)) (solidAngle.prod solidAngle)
  simp only [e]
  --> ⊢ Integrable (fun z => ∑ u ∈ range (2 * k + 1) ×ˢ range (2 * k + 1), Y k u.1 z.1 * Y k u.2 z.1 * F z.1 * (Y k u.1 z.2 * Y k u.2 z.2 * G z.2)) (solidAngle.prod solidAngle) ∧ ∫ (z : Space × Space), ∑ u ∈ range (2 * k + 1) ×ˢ range (2 * k + 1), Y k u.1 z.1 * Y k u.2 z.1 * F z.1 * (Y k u.1 z.2 * Y k u.2 z.2 * G z.2) ∂solidAngle.prod solidAngle = …
  refine ⟨integrable_finsetSum _ fun u _ => i u, ?_⟩
  --> ⊢ ∫ (z : Space × Space), ∑ u ∈ range (2 * k + 1) ×ˢ range (2 * k + 1), Y k u.1 z.1 * Y k u.2 z.1 * F z.1 * (Y k u.1 z.2 * Y k u.2 z.2 * G z.2) ∂solidAngle.prod solidAngle = ∑ u ∈ range (2 * k + 1), ∑ u' ∈ range (2 * k + 1), (∫ (v : Space), Y k u v * Y k u' v * F v ∂solidAngle) * ∫ (v : Space), Y k u v * Y k u' v * G v ∂solidAngle
  rw [integral_finsetSum _ fun u _ => i u, sum_product]; /-> ⊢ ∑ x ∈ range (2 * k + 1), ∑ y ∈ range (2 * k + 1), ∫ (a : Space × Space), Y k (x, y).1 a.1 * Y k (x, y).2 a.1 * F a.1 * (Y k (x, y).1 a.2 * Y k (x, y).2 a.2 * G a.2) ∂solidAngle.prod solidAngle = … -/ simp only [← integral_prod_mul]
lemma ang_dbl {k L : ℕ} {c d c' d' : Ix} (hc : Ok c) (hd : Ok d) (h : c.1 + k < L) (h' : d.1 + k < L) :
    ∑ a ∈ angs L, ∑ b ∈ angs L, Ang a b c d k * Ang a b c' d' k = (4 * π / (2 * k + 1)) ^ 2 *
    ∫ z : Space × Space, (∑ u ∈ range (2 * k + 1), Y k u z.1 * Y k u z.2) ^ 2 * ((Y c.1 c.2 z.1 * Y c'.1 c'.2 z.1) * (Y d.1 d.2 z.2 * Y d'.1 d'.2 z.2)) ∂solidAngle.prod solidAngle := by
  rw [(pk_int k (F := fun v => Y c.1 c.2 v * Y c'.1 c'.2 v) (G := fun v => Y d.1 d.2 v * Y d'.1 d'.2 v) (by fun_prop) (by fun_prop)).2]
  --> ⊢ … = (4 * π / (2 * ↑k + 1)) ^ 2 * ∑ u ∈ range (2 * k + 1), ∑ u' ∈ range (2 * k + 1), (∫ (v : Space), Y k u v * Y k u' v * (Y c.1 c.2 v * Y c'.1 c'.2 v) ∂solidAngle) * ∫ (v : Space), Y k u v * Y k u' v * (Y d.1 d.2 v * Y d'.1 d'.2 v) ∂solidAngle
  have e {c : Ix} (c' : Ix) (hc : Ok c) (h : c.1 + k < L) {u} (hu : u ∈ range (2 * k + 1)) (u') : ∫ v, Y k u v * Y k u' v * (Y c.1 c.2 v * Y c'.1 c'.2 v) ∂solidAngle =
      ∑ a ∈ angs L, Ga a.1 a.2 c.1 c.2 k u * Ga a.1 a.2 c'.1 c'.2 k u' := by
    have := int_YY (F := fun v => Y c'.1 c'.2 v * Y k u' v) (b := (k, u)) hc (mem_range.1 hu) h fun _ _ => integrable_solidAngle (by fun_prop)
    --> this : ∫ (ω : Space), Y c.1 c.2 ω * Y (k, u).1 (k, u).2 ω * (Y c'.1 c'.2 ω * Y k u' ω) ∂solidAngle = ∑ k_1 ∈ angs L, Ga c.1 c.2 (k, u).1 (k, u).2 k_1.1 k_1.2 * ∫ (ω : Space), Y k_1.1 k_1.2 ω * (Y c'.1 c'.2 ω * Y k u' ω) ∂solidAngle
    refine Eq.trans (by congr 1; ext; ring) (this.trans (sum_congr rfl fun a _ => ?_))
    --> a : Ix;  x✝ : a ∈ angs L
    --> ⊢ Ga c.1 c.2 (k, u).1 (k, u).2 a.1 a.2 * ∫ (ω : Space), Y a.1 a.2 ω * (Y c'.1 c'.2 ω * Y k u' ω) ∂solidAngle = …
    rw [Ga_comm', Ga_comm]; /-> ⊢ Ga a.1 a.2 c.1 c.2 (k, u).1 (k, u).2 * … = … -/ simp only [Ga, mul_assoc]
  rw [sum_congr rfl fun u hu => sum_congr rfl fun u' _ => (by rw [e c' hc h hu, e d' hd h' hu, sum_mul_sum] :
    (∫ v, Y k u v * Y k u' v * (Y c.1 c.2 v * Y c'.1 c'.2 v) ∂solidAngle) * ∫ v, Y k u v * Y k u' v * (Y d.1 d.2 v * Y d'.1 d'.2 v) ∂solidAngle = _), sum4, mul_sum]
  --> ⊢ … = ∑ i ∈ angs L, (4 * π / (2 * ↑k + 1)) ^ 2 * ∑ l ∈ angs L, ∑ i_1 ∈ range (2 * k + 1), ∑ j ∈ range (2 * k + 1), Ga i.1 i.2 c.1 c.2 k i_1 * Ga i.1 i.2 c'.1 c'.2 k j * (Ga l.1 l.2 d.1 d.2 k i_1 * Ga l.1 l.2 d'.1 d'.2 k j)
  refine sum_congr rfl fun a _ => ?_
  --> a : Ix;  x✝ : a ∈ angs L
  --> ⊢ … = (4 * π / (2 * ↑k + 1)) ^ 2 * ∑ l ∈ angs L, ∑ i ∈ range (2 * k + 1), ∑ j ∈ range (2 * k + 1), Ga a.1 a.2 c.1 c.2 k i * Ga a.1 a.2 c'.1 c'.2 k j * (Ga l.1 l.2 d.1 d.2 k i * Ga l.1 l.2 d'.1 d'.2 k j)
  rw [mul_sum]; refine sum_congr rfl fun b _ => ?_
  --> b : Ix;  x✝ : b ∈ angs L
  --> ⊢ Ang a b c d k * Ang a b c' d' k = (4 * π / (2 * ↑k + 1)) ^ 2 * ∑ i ∈ range (2 * k + 1), ∑ j ∈ range (2 * k + 1), … * (Ga b.1 b.2 d.1 d.2 k i * Ga b.1 b.2 d'.1 d'.2 k j)
  rw [Ang, Ang, mul_mul_mul_comm, sum_mul_sum, sq]; congr 1
  --> ⊢ ∑ i ∈ range (2 * k + 1), ∑ j ∈ range (2 * k + 1), Ga a.1 a.2 c.1 c.2 k i * Ga b.1 b.2 d.1 d.2 k i * (Ga a.1 a.2 c'.1 c'.2 k j * Ga b.1 b.2 d'.1 d'.2 k j) = …
  exact sum_congr rfl fun _ _ => sum_congr rfl fun _ _ => by ring
def TB (O : Finset ι) (A : ι × ι → ι × ι → ℝ) (c : ℝ) : Prop := ∀ x y : ι → ℝ, QF (O ×ˢ O) A (fun p => x p.1 * y p.2) ≤ c * ((∑ p ∈ O, x p ^ 2) * ∑ p ∈ O, y p ^ 2)
lemma kern_mass (m : ℕ) {r : ℝ} (hr : 0 < r) : Integrable (kern (m + 2) 0 r) mur ∧ ∫ t, kern (m + 2) 0 r t ∂mur ≤ 2 / (m + 1) * r := by
  have e1 : Set.EqOn (fun t => t ^ (m + 4) / r ^ (m + 4)) (fun t => t ^ 2 * kern (m + 2) 0 r t) (Set.Ioc 0 r) := fun t ht => by
    --> t : ℝ;  ht : t ∈ Set.Ioc 0 r
    --> ⊢ (fun t => t ^ (m + 4) / r ^ (m + 4)) t = (fun t => t ^ 2 * kern (m + 2) 0 r t) t
    simp only [kern, min_eq_right ht.2, max_eq_left ht.2, div_pow]; field_simp; /-> ⊢ t ^ (m + 4) * r ^ (m + 2) * r ^ 2 = r ^ (m + 4) * t ^ 2 * t ^ (m + 2) -/ ring
  have e2 : Set.EqOn (fun t => r ^ (m + 2) * t ^ (-(m + 2 : ℕ) : ℝ)) (fun t => t ^ 2 * kern (m + 2) 0 r t) (Set.Ioi r) := fun t (ht : r < t) => by
    --> t : ℝ;  ht : r < t
    --> ⊢ (fun t => r ^ (m + 2) * t ^ (-↑(m + 2))) t = (fun t => t ^ 2 * kern (m + 2) 0 r t) t
    have := hr.trans ht
    --> this : 0 < t
    simp only [kern, min_eq_left ht.le, max_eq_right ht.le, div_pow, rpow_neg this.le, rpow_natCast]; /-> ⊢ r ^ (m + 2) * (t ^ (m + 2))⁻¹ = t ^ 2 * (r ^ (m + 2) / t ^ (m + 2) * t ^ 0 / t ^ 2) -/ field_simp
  have n : (-(m + 2 : ℕ) : ℝ) < -1 := by push_cast; /-> ⊢ -(↑m + 2) < -1 -/ linarith [m.cast_nonneg (α := ℝ)]
  have i1 := (Continuous.integrableOn_Ioc (μ := volume) (by fun_prop)).congr_fun e1 measurableSet_Ioc
  --> i1 : IntegrableOn (fun t => t ^ 2 * kern (m + 2) 0 r t) (Set.Ioc 0 r) volume
  have i2 := IntegrableOn.congr_fun ((integrableOn_Ioi_rpow_of_lt n hr).const_mul _) e2 measurableSet_Ioi
  --> i2 : IntegrableOn (fun t => t ^ 2 * kern (m + 2) 0 r t) (Set.Ioi r) volume
  rw [integrable_mur, int_mur, ← Set.Ioc_union_Ioi_eq_Ioi hr.le]
  --> ⊢ IntegrableOn (fun r_1 => r_1 ^ 2 * kern (m + 2) 0 r r_1) (Set.Ioc 0 r ∪ Set.Ioi r) volume ∧ ∫ (r_1 : ℝ) in Set.Ioc 0 r ∪ Set.Ioi r, r_1 ^ 2 * kern (m + 2) 0 r r_1 ≤ 2 / (↑m + 1) * r
  refine ⟨i1.union i2, ?_⟩
  --> ⊢ ∫ (r_1 : ℝ) in Set.Ioc 0 r ∪ Set.Ioi r, r_1 ^ 2 * kern (m + 2) 0 r r_1 ≤ 2 / (↑m + 1) * r
  rw [setIntegral_union Set.Ioc_disjoint_Ioi_same measurableSet_Ioi i1 i2, ← setIntegral_congr_fun measurableSet_Ioc e1, ← setIntegral_congr_fun measurableSet_Ioi e2,
    integral_const_mul, integral_Ioi_rpow_of_lt n hr, integral_div, ← intervalIntegral.integral_of_le hr.le, integral_pow,
    show (-(m + 2 : ℕ) : ℝ) + 1 = -(m + 1 : ℕ) by push_cast; ring, rpow_neg hr.le, rpow_natCast]
  --> ⊢ (r ^ (m + 4 + 1) - 0 ^ (m + 4 + 1)) / (↑(m + 4) + 1) / r ^ (m + 4) + r ^ (m + 2) * (-(r ^ (m + 1))⁻¹ / -↑(m + 1)) ≤ 2 / (↑m + 1) * r
  calc _ = r / (m + 4 + 1) + r / (m + 1) := by push_cast; rw [zero_pow (by omega)]; field_simp; /-> ⊢ (r ^ (m + 4 + 1) - 0) * r ^ (m + 1) * (↑m + 1) + (↑m + 4 + 1) * r ^ (m + 4) * r ^ (m + 2) = r ^ (m + 4) * r ^ (m + 1) * r * (↑m + 1 + (↑m + 4 + 1)) -/ ring
    _ ≤ r / (m + 1) + r / (m + 1) := by gcongr; /-> ⊢ ↑m ≤ ↑m + 4 -/ linarith
    _ = _ := by ring
lemma kern_pos (k s) {r t : ℝ} (hr : 0 < r) (ht : 0 < t) : 0 ≤ kern k s r t := by unfold kern; /-> ⊢ 0 ≤ (min r t / max r t) ^ k * max r t ^ s / max r t ^ 2 -/ positivity
lemma schur {f : ℝ → ℝ} (hf : RF f) {k : ℕ} (hk : 2 ≤ k) : Sl (kern (k + k) 0) (fun r => r ^ 2 * f r) f ≤ ip (fun r => r ^ 3 * f r) f / (k - 1) := by
  obtain ⟨j, rfl⟩ := Nat.exists_eq_add_of_le' hk
  --> j : ℕ;  hk : 2 ≤ j + 2
  --> ⊢ Sl (kern (j + 2 + (j + 2)) 0) (fun r => r ^ 2 * f r) f ≤ ip (fun r => r ^ 3 * f r) f / (↑(j + 2) - 1)
  have kb (m) := KB.kern m (Nat.zero_le 3)
  --> kb : ∀ (m : ℕ), KB (kern m 0)
  have R := ((RF.mul' (SL.id.pow 3) hf).mul hf.sl).int.div_const (j + 1)
  --> R : Integrable (fun x => x ^ 3 * f x * f x / (↑j + 1)) mur
  have b : ∀ᵐ r ∂mur, ∫ t, (r * f r) ^ 2 * kern (2 * j + 1 + 2) 0 r t ∂mur ≤ r ^ 3 * f r * f r / (j + 1) := ae_mur.mono fun r hr => by
    --> r : ℝ;  hr : 0 < r
    --> ⊢ ∫ (t : ℝ), (r * f r) ^ 2 * kern (2 * j + 1 + 2) 0 r t ∂mur ≤ r ^ 3 * f r * f r / (↑j + 1)
    rw [integral_const_mul]; refine (mul_le_mul_of_nonneg_left (kern_mass _ hr).2 (sq_nonneg _)).trans_eq ?_
    --> ⊢ (r * f r) ^ 2 * (2 / (↑(2 * j + 1) + 1) * r) = r ^ 3 * f r * f r / (↑j + 1)
    push_cast; field_simp; /-> ⊢ f r ^ 2 * 2 * (↑j + 1) = f r ^ 2 * (2 * ↑j + 1 + 1) -/ ring
  have ms : AEStronglyMeasurable (fun p : ℝ × ℝ => (p.1 * f p.1) ^ 2 * kern (2 * j + 1 + 2) 0 p.1 p.2) (mur.prod mur) :=
    (Measurable.mul (by have := hf.meas; fun_prop) (kb _).meas).aestronglyMeasurable
  have I := (integrable_prod_iff ms).2 ⟨ae_mur.mono fun r hr => (kern_mass _ hr).1.const_mul ((r * f r) ^ 2), R.mono' ms.norm.integral_prod_right' (by
    --> ⊢ ∀ᵐ (a : ℝ) ∂mur, ‖∫ (y : ℝ), ‖((a, y).1 * f (a, y).1) ^ 2 * kern (2 * j + 1 + 2) 0 (a, y).1 (a, y).2‖ ∂mur‖ ≤ a ^ 3 * f a * f a / (↑j + 1)
    filter_upwards [b, ae_mur] with r h hr
    --> r : ℝ;  h : ∫ (t : ℝ), (r * f r) ^ 2 * kern (2 * j + 1 + 2) 0 r t ∂mur ≤ r ^ 3 * f r * f r / (↑j + 1)
    --> hr : 0 < r
    --> ⊢ ‖∫ (y : ℝ), ‖(r * f r) ^ 2 * kern (2 * j + 1 + 2) 0 r y‖ ∂mur‖ ≤ r ^ 3 * f r * f r / (↑j + 1)
    rwa [norm_of_nonneg (by positivity), mur_congr fun t ht => norm_of_nonneg (mul_nonneg (sq_nonneg _) (kern_pos _ _ hr ht))])⟩
  --> I : Integrable (fun p => (p.1 * f p.1) ^ 2 * kern (2 * j + 1 + 2) 0 p.1 p.2) (mur.prod mur)
  have I2 := (kb (j + 2 + (j + 2))).int2 (RF.mul' (SL.id.pow 2) hf) hf
  --> I2 : Integrable (fun p => p.1 ^ 2 * f p.1 * (kern (j + 2 + (j + 2)) 0 p.1 p.2 * f p.2)) (mur.prod mur)
  have h1 := integral_mono_ae I2 ((I.add I.swap).div_const 2) (ae_mur2.mono fun ⟨r, t⟩ ⟨hr, ht⟩ => by
    --> x✝¹ : ℝ × ℝ;  r t : ℝ;  x✝ : 0 < (r, t).1 ∧ 0 < (r, t).2;  hr : 0 < (r, t).1;  ht : 0 < (r, t).2
    --> ⊢ (fun p => p.1 ^ 2 * f p.1 * (kern (j + 2 + (j + 2)) 0 p.1 p.2 * f p.2)) (r, t) ≤ (fun x => ((fun p => (p.1 * f p.1) ^ 2 * kern (2 * j + 1 + 2) 0 p.1 p.2) + (fun p => (p.1 * f p.1) ^ 2 * kern (2 * j + 1 + 2) 0 p.1 p.2) ∘ Prod.swap) x / 2) (r, t)
    simp only [Pi.add_apply, Function.comp, Prod.swap] at *
    --> x✝ : 0 < r ∧ 0 < t;  hr : 0 < r;  ht : 0 < t
    --> ⊢ r ^ 2 * f r * (kern (j + 2 + (j + 2)) 0 r t * f t) ≤ ((r * f r) ^ 2 * kern (2 * j + 1 + 2) 0 r t + (t * f t) ^ 2 * kern (2 * j + 1 + 2) 0 t r) / 2
    rw [(kb _).symm t r]
    --> ⊢ … ≤ (… + (t * f t) ^ 2 * kern (2 * j + 1 + 2) 0 r t) / 2
    have p := kern_pos (2 * j + 1 + 2) 0 hr ht
    --> p : 0 ≤ kern (2 * j + 1 + 2) 0 r t
    rw [show kern (j + 2 + (j + 2)) 0 r t = min r t / max r t * kern (2 * j + 1 + 2) 0 r t by unfold kern; generalize min r t / max r t = u; /-> u : ℝ  ⊢ u ^ (j + 2 + (j + 2)) * max r t ^ 0 / max r t ^ 2 = u * (u ^ (2 * j + 1 + 2) * max r t ^ 0 / max r t ^ 2) -/ ring]
    --> ⊢ r ^ 2 * f r * (min r t / max r t * kern (2 * j + 1 + 2) 0 r t * f t) ≤ …
    have u0 : 0 ≤ r * (min r t / max r t) := by positivity
    have u1 : r * (min r t / max r t) ≤ t := by
      rw [← mul_div_assoc, div_le_iff₀' (by positivity)]; /-> ⊢ r * min r t ≤ max r t * t -/ exact mul_le_mul (le_max_left ..) (min_le_right ..) (by positivity) (by positivity)
    generalize min r t / max r t = u at *
    --> u : ℝ;  u0 : 0 ≤ r * u;  u1 : r * u ≤ t  ⊢ r ^ 2 * f r * (u * kern (2 * j + 1 + 2) 0 r t * f t) ≤ …
    have := mul_le_mul_of_nonneg_right (pow_le_pow_left₀ u0 u1 2) (mul_nonneg (sq_nonneg (f t)) p)
    --> this : (r * u) ^ 2 * (f t ^ 2 * kern (2 * j + 1 + 2) 0 r t) ≤ t ^ 2 * (f t ^ 2 * kern (2 * j + 1 + 2) 0 r t)
    nlinarith [mul_nonneg p (sq_nonneg (r * f r - r * u * f t))])
  --> h1 : ∫ (x : ℝ × ℝ), x.1 ^ 2 * f x.1 * (kern (j + 2 + (j + 2)) 0 x.1 x.2 * f x.2) ∂mur.prod mur ≤ ∫ (x : ℝ × ℝ), ((fun p => (p.1 * f p.1) ^ 2 * kern (2 * j + 1 + 2) 0 p.1 p.2) + (fun p => (p.1 * f p.1) ^ 2 * kern (2 * j + 1 + 2) 0 p.1 p.2) ∘ Prod.swap) x / 2 ∂mur.prod mur
  have h2 := integral_mono_ae I.integral_prod_left R b
  --> h2 : ∫ (x : ℝ), ∫ (y : ℝ), ((x, y).1 * f (x, y).1) ^ 2 * kern (2 * j + 1 + 2) 0 (x, y).1 (x, y).2 ∂mur ∂mur ≤ ∫ (x : ℝ), x ^ 3 * f x * f x / (↑j + 1) ∂mur
  rw [integral_div, integral_add' I I.swap] at h1
  --> h1 : … ≤ (∫ (a : ℝ × ℝ), (a.1 * f a.1) ^ 2 * kern (2 * j + 1 + 2) 0 a.1 a.2 ∂mur.prod mur + ∫ (a : ℝ × ℝ), (… ∘ Prod.swap) a ∂mur.prod mur) / 2
  erw [integral_prod_swap (fun p : ℝ × ℝ => (p.1 * f p.1) ^ 2 * kern (2 * j + 1 + 2) 0 p.1 p.2)] at h1
  --> h1 : … ≤ (… + ∫ (z : ℝ × ℝ), (z.1 * f z.1) ^ 2 * kern (2 * j + 1 + 2) 0 z.1 z.2 ∂mur.prod mur) / 2
  rw [add_self_div_two, integral_prod _ I, integral_prod _ I2] at h1
  --> h1 : ∫ (x : ℝ), ∫ (y : ℝ), (x, y).1 ^ 2 * f (x, y).1 * (kern (j + 2 + (j + 2)) 0 (x, y).1 (x, y).2 * f (x, y).2) ∂mur ∂mur ≤ ∫ (x : ℝ), ∫ (y : ℝ), ((x, y).1 * f (x, y).1) ^ 2 * kern (2 * j + 1 + 2) 0 (x, y).1 (x, y).2 ∂mur ∂mur
  rw [integral_div] at h2
  --> h2 : … ≤ (∫ (a : ℝ), a ^ 3 * f a * f a ∂mur) / (↑j + 1)
  refine le_of_eq_of_le ?_ ((h1.trans h2).trans_eq ?_)
  --> ⊢ … = ∫ (x : ℝ), ∫ (y : ℝ), (x, y).1 ^ 2 * f (x, y).1 * (kern (j + 2 + (j + 2)) 0 (x, y).1 (x, y).2 * f (x, y).2) ∂mur ∂mur
  · simp only [integral_const_mul]; /-> ⊢ … = ∫ (x : ℝ), x ^ 2 * f x * ∫ (a : ℝ), kern (j + 2 + (j + 2)) 0 x a * f a ∂mur ∂mur -/ rfl
  --> ⊢ (∫ (a : ℝ), a ^ 3 * f a * f a ∂mur) / (↑j + 1) = ip (fun r => r ^ 3 * f r) f / (↑(j + 2) - 1)
  · unfold ip; push_cast; congr 1; /-> ⊢ ↑j + 1 = ↑j + 2 - 1 -/ ring
lemma tele (n : ℕ) : ∑ k ∈ Ico 63 (n + 63), 3 / ((k - 1) * k / 2 - 11.9) / (2 * k + 1) / (k - 1 : ℝ) ≤ 1 / 226920 - 1 / ((n + 60) * (n + 61) * (n + 62)) := by
  induction n with
  --> ⊢ ∑ k ∈ Ico 63 (0 + 63), … ≤ 1 / 226920 - 1 / ((↑0 + 60) * (↑0 + 61) * (↑0 + 62))
  | zero => norm_num
  | succ n ih =>
    --> ih : ∑ k ∈ Ico 63 (n + 63), 3 / ((↑k - 1) * ↑k / 2 - 11.9) / (2 * ↑k + 1) / (↑k - 1) ≤ 1 / 226920 - 1 / ((↑n + 60) * (↑n + 61) * (↑n + 62))
    --> ⊢ ∑ k ∈ Ico 63 (n + 1 + 63), … ≤ 1 / 226920 - 1 / ((↑(n + 1) + 60) * (↑(n + 1) + 61) * (↑(n + 1) + 62))
    rw [Nat.add_right_comm, sum_Ico_succ_top (by omega)]
    --> ⊢ ∑ k ∈ Ico 63 (n + 63), … + 3 / ((↑(n + 63) - 1) * ↑(n + 63) / 2 - 11.9) / (2 * ↑(n + 63) + 1) / (↑(n + 63) - 1) ≤ …
    have p := n.cast_nonneg (α := ℝ)
    --> p : 0 ≤ ↑n
    have : 3 / ((n ^ 2 + 125 * n + 3882.2) / 2) / (2 * n + 127) / (n + 62 : ℝ) ≤ 3 / ((n + 60) * (n + 61) * (n + 62) * (n + 63)) := by
      rw [div_div, div_div]; /-> ⊢ 3 / ((↑n ^ 2 + 125 * ↑n + 3882.2) / 2 * ((2 * ↑n + 127) * (↑n + 62))) ≤ … -/ exact div_le_div_of_nonneg_left (by norm_num) (by positivity) (by nlinarith [pow_nonneg p 2, pow_nonneg p 3])
    refine (add_le_add ih (le_of_eq_of_le ?_ this)).trans_eq ?_
    --> ⊢ … = 3 / ((↑n ^ 2 + 125 * ↑n + 3882.2) / 2) / (2 * ↑n + 127) / (↑n + 62)
    · push_cast; congr 1; congr 1; congr 1; /-> ⊢ (↑n + 63 - 1) * (↑n + 63) / 2 - 11.9 = (↑n ^ 2 + 125 * ↑n + 3882.2) / 2 -/ all_goals ring
    --> ⊢ 1 / 226920 - 1 / ((↑n + 60) * (↑n + 61) * (↑n + 62)) + 3 / ((↑n + 60) * (↑n + 61) * (↑n + 62) * (↑n + 63)) = …
    · push_cast; field_simp; /-> ⊢ (((↑n + 60) * (↑n + 61) * (↑n + 62) - 226920) * (↑n + 63) + 226920 * 3) * (↑n + 1 + 60) * (↑n + 1 + 61) * (↑n + 1 + 62) = (↑n + 60) * (↑n + 61) * (↑n + 62) * (↑n + 63) * ((↑n + 1 + 60) * (↑n + 1 + 61) * (↑n + 1 + 62) - 226920) -/ ring
namespace Sys
def dens (S : Sys) (r : ℝ) : ℝ := ∑ s ∈ range 5, (2 * S.ls s + 1) * (S.M s r * S.M s r)
namespace Good
variable {S : Sys} (H : S.Good) {A : Ix × Ix → Ix × Ix → ℝ} {c : ℝ}
include H
lemma ang_le (hT : TB S.O A c) {k L : ℕ} (h : k + 1 < L) (r t : ℝ) :
    ∑ a ∈ angs L, ∑ b ∈ angs L, QF (S.O ×ˢ S.O) A (fun p => S.An a b p k * (S.M p.1.1 r * S.M p.2.1 t)) ≤ c / (2 * k + 1) * (S.dens r * S.dens t) := by
  have d (r) {v : Space} (hv : ‖v‖ = 1) : ∑ p ∈ S.O, (S.M p.1 r * Y (S.ls p.1) p.2 v) ^ 2 = S.dens r / (4 * π) := by
    rw [sum_orbs, dens, sum_div]; refine sum_congr rfl fun s hs => ?_
    --> s : ℕ;  hs : s ∈ range 5
    --> ⊢ ∑ i ∈ range (2 * S.ls s + 1), (S.M (s, i).1 r * Y (S.ls (s, i).1) (s, i).2 v) ^ 2 = (2 * ↑(S.ls s) + 1) * (S.M s r * S.M s r) / (4 * π)
    simp only [mul_pow]; rw [← mul_sum, addT (H.ls1 _ (mem_range.1 hs)) hv]; /-> ⊢ S.M s r ^ 2 * ((2 * ↑(S.ls s) + 1) / (4 * π)) = (2 * ↑(S.ls s) + 1) * (S.M s r * S.M s r) / (4 * π) -/ ring
  have i (p : (Ix × Ix) × Ix × Ix) := ((pk_int k (F := fun v => Y (S.ls p.1.1.1) p.1.1.2 v * Y (S.ls p.2.1.1) p.2.1.2 v) (G := fun v => Y (S.ls p.1.2.1) p.1.2.2 v * Y (S.ls p.2.2.1) p.2.2.2 v) (by fun_prop) (by fun_prop)).1).const_mul
    ((S.M p.1.1.1 r * S.M p.1.2.1 t) * A p.1 p.2 * (S.M p.2.1.1 r * S.M p.2.2.1 t))
  --> i : ∀ (p : (Ix × Ix) × Ix × Ix), Integrable (fun x => S.M p.1.1.1 r * S.M p.1.2.1 t * A p.1 p.2 * (S.M p.2.1.1 r * S.M p.2.2.1 t) * ((∑ u ∈ range (2 * k + 1), Y k u x.1 * Y k u x.2) ^ 2 * (Y (S.ls p.1.1.1) p.1.1.2 x.1 * Y (S.ls p.2.1.1) p.2.1.2 x.1 * (Y (S.ls p.1.2.1) p.1.2.2 x.2 * Y (S.ls p.2.2.1) p.2.2.2 x.2)))) (solidAngle.prod solidAngle)
  have o := pk_int k (continuous_const (y := 1)) (continuous_const (y := 1))
  --> o : Integrable (fun z => (∑ u ∈ range (2 * k + 1), Y k u z.1 * Y k u z.2) ^ 2 * (1 * 1)) (solidAngle.prod solidAngle) ∧ ∫ (z : Space × Space), (∑ u ∈ range (2 * k + 1), Y k u z.1 * Y k u z.2) ^ 2 * (1 * 1) ∂solidAngle.prod solidAngle = ∑ u ∈ range (2 * k + 1), ∑ u' ∈ range (2 * k + 1), (∫ (v : Space), Y k u v * Y k u' v * 1 ∂solidAngle) * ∫ (v : Space), Y k u v * Y k u' v * 1 ∂solidAngle
  have := integral_mono_ae (integrable_finsetSum ((S.O ×ˢ S.O) ×ˢ (S.O ×ˢ S.O)) fun p _ => i p) (o.1.mul_const (c * (S.dens r / (4 * π) * (S.dens t / (4 * π))))) (by
    filter_upwards [Measure.quasiMeasurePreserving_fst.ae Sphere.ae_norm, Measure.quasiMeasurePreserving_snd.ae Sphere.ae_norm] with z h1 h2
    --> z : Space × Space;  h1 : ‖z.1‖ = 1;  h2 : ‖z.2‖ = 1
    --> ⊢ ∑ i ∈ (S.O ×ˢ S.O) ×ˢ S.O ×ˢ S.O, S.M i.1.1.1 r * S.M i.1.2.1 t * A i.1 i.2 * (S.M i.2.1.1 r * S.M i.2.2.1 t) * ((∑ u ∈ range (2 * k + 1), Y k u z.1 * Y k u z.2) ^ 2 * (Y (S.ls i.1.1.1) i.1.1.2 z.1 * Y (S.ls i.2.1.1) i.2.1.2 z.1 * (Y (S.ls i.1.2.1) i.1.2.2 z.2 * Y (S.ls i.2.2.1) i.2.2.2 z.2))) ≤ (∑ u ∈ range (2 * k + 1), Y k u z.1 * Y k u z.2) ^ 2 * (1 * 1) * (c * (S.dens r / (4 * π) * (S.dens t / (4 * π))))
    have := hT (fun p => S.M p.1 r * Y (S.ls p.1) p.2 z.1) (fun p => S.M p.1 t * Y (S.ls p.1) p.2 z.2)
    --> this : (QF (S.O ×ˢ S.O) A fun p => S.M p.1.1 r * Y (S.ls p.1.1) p.1.2 z.1 * (S.M p.2.1 t * Y (S.ls p.2.1) p.2.2 z.2)) ≤ c * ((∑ p ∈ S.O, (S.M p.1 r * Y (S.ls p.1) p.2 z.1) ^ 2) * ∑ p ∈ S.O, (S.M p.1 t * Y (S.ls p.1) p.2 z.2) ^ 2)
    rw [d r h1, d t h2] at this
    --> this : … ≤ c * (S.dens r / (4 * π) * (S.dens t / (4 * π)))
    refine le_of_eq_of_le ?_ (mul_le_mul_of_nonneg_left this (by positivity))
    --> ⊢ … = … * QF (S.O ×ˢ S.O) A fun p => S.M p.1.1 r * Y (S.ls p.1.1) p.1.2 z.1 * (S.M p.2.1 t * Y (S.ls p.2.1) p.2.2 z.2)
    rw [QF, ← sum_product', mul_sum]; /-> ⊢ … = ∑ i ∈ (S.O ×ˢ S.O) ×ˢ S.O ×ˢ S.O, … * (S.M i.1.1.1 r * Y (S.ls i.1.1.1) i.1.1.2 z.1 * (S.M i.1.2.1 t * Y (S.ls i.1.2.1) i.1.2.2 z.2) * A i.1 i.2 * (S.M i.2.1.1 r * Y (S.ls i.2.1.1) i.2.1.2 z.1 * (S.M i.2.2.1 t * Y (S.ls i.2.2.1) i.2.2.2 z.2))) -/ exact sum_congr rfl fun _ _ => by ring)
  rw [integral_finsetSum _ fun p _ => i p, integral_mul_const, o.2] at this
  refine le_of_eq_of_le ?_ ((mul_le_mul_of_nonneg_left this (sq_nonneg (4 * π / (2 * k + 1)))).trans_eq ?_)
  --> ⊢ … = (4 * π / (2 * ↑k + 1)) ^ 2 * ∑ i ∈ (S.O ×ˢ S.O) ×ˢ S.O ×ˢ S.O, ∫ (a : Space × Space), S.M i.1.1.1 r * S.M i.1.2.1 t * A i.1 i.2 * (S.M i.2.1.1 r * S.M i.2.2.1 t) * ((∑ u ∈ range (2 * k + 1), Y k u a.1 * Y k u a.2) ^ 2 * (Y (S.ls i.1.1.1) i.1.1.2 a.1 * Y (S.ls i.2.1.1) i.2.1.2 a.1 * (Y (S.ls i.1.2.1) i.1.2.2 a.2 * Y (S.ls i.2.2.1) i.2.2.2 a.2))) ∂solidAngle.prod solidAngle
  · unfold QF; rw [sum4, ← sum_product' (S.O ×ˢ S.O), mul_sum]; refine sum_congr rfl fun p hp => ?_
    --> p : (Ix × Ix) × Ix × Ix;  hp : p ∈ (S.O ×ˢ S.O) ×ˢ S.O ×ˢ S.O  ⊢ (long)
    have m := mem_product.1 (mem_product.1 hp).1
    --> m : p.1.1 ∈ S.O ∧ p.1.2 ∈ S.O  ⊢ (long)
    have l1 := H.ls1 _ (mem_orbs.1 m.1).1
    --> l1 : S.ls p.1.1.1 ≤ 1  ⊢ (long)
    have l2 := H.ls1 _ (mem_orbs.1 m.2).1
    --> l2 : S.ls p.1.2.1 ≤ 1  ⊢ (long)
    have e := ang_dbl (k := k) (L := L) (c' := S.an p.2.1) (d' := S.an p.2.2) (okO m.1) (okO m.2) (by simp only; omega) (by simp only; /-> ⊢ S.ls p.1.2.1 + k < L -/ omega)
    --> e : ∑ a ∈ angs L, ∑ b ∈ angs L, Ang a b (S.an p.1.1) (S.an p.1.2) k * Ang a b (S.an p.2.1) (S.an p.2.2) k = (4 * π / (2 * ↑k + 1)) ^ 2 * ∫ (z : Space × Space), (∑ u ∈ range (2 * k + 1), Y k u z.1 * Y k u z.2) ^ 2 * (Y (S.an p.1.1).1 (S.an p.1.1).2 z.1 * Y (S.an p.2.1).1 (S.an p.2.1).2 z.1 * (Y (S.an p.1.2).1 (S.an p.1.2).2 z.2 * Y (S.an p.2.2).1 (S.an p.2.2).2 z.2)) ∂solidAngle.prod solidAngle
    --> ⊢ (long)
    rw [integral_const_mul, mul_left_comm]; erw [← e]
    --> ⊢ ∑ i ∈ angs L, ∑ j ∈ angs L, (fun p => S.An i j p k * (S.M p.1.1 r * S.M p.2.1 t)) p.1 * A p.1 p.2 * (fun p => S.An i j p k * (S.M p.1.1 r * S.M p.2.1 t)) p.2 = S.M p.1.1.1 r * S.M p.1.2.1 t * A p.1 p.2 * (S.M p.2.1.1 r * S.M p.2.2.1 t) * ∑ a ∈ angs L, ∑ b ∈ angs L, Ang a b (S.an p.1.1) (S.an p.1.2) k * Ang a b (S.an p.2.1) (S.an p.2.2) k
    simp only [mul_sum, An]; /-> ⊢ ∑ i ∈ angs L, ∑ j ∈ angs L, Ang i j (S.an p.1.1) (S.an p.1.2) k * (S.M p.1.1.1 r * S.M p.1.2.1 t) * A p.1 p.2 * (Ang i j (S.an p.2.1) (S.an p.2.2) k * (S.M p.2.1.1 r * S.M p.2.2.1 t)) = ∑ x ∈ angs L, ∑ i ∈ angs L, … * (Ang x i (S.an p.1.1) (S.an p.1.2) k * Ang x i (S.an p.2.1) (S.an p.2.2) k) -/ exact sum_congr rfl fun _ _ => sum_congr rfl fun _ _ => by ring
  --> ⊢ (4 * π / (2 * ↑k + 1)) ^ 2 * ((∑ u ∈ range (2 * k + 1), ∑ u' ∈ range (2 * k + 1), (∫ (v : Space), Y k u v * Y k u' v * 1 ∂solidAngle) * ∫ (v : Space), Y k u v * Y k u' v * 1 ∂solidAngle) * (c * (S.dens r / (4 * π) * (S.dens t / (4 * π))))) = …
  · simp only [mul_one]
    --> ⊢ (4 * π / (2 * ↑k + 1)) ^ 2 * ((∑ x ∈ range (2 * k + 1), ∑ x_1 ∈ range (2 * k + 1), (∫ (v : Space), Y k x v * Y k x_1 v ∂solidAngle) * ∫ (v : Space), Y k x v * Y k x_1 v ∂solidAngle) * …) = …
    rw [sum_congr rfl (g := fun _ => 1) fun u hu => by
      --> u : ℕ;  hu : u ∈ range (2 * k + 1)
      --> ⊢ ∑ x ∈ range (2 * k + 1), (∫ (v : Space), Y k u v * Y k x v ∂solidAngle) * ∫ (v : Space), Y k u v * Y k x v ∂solidAngle = 1
      rw [sum_congr rfl fun u' hu' => by rw [Y_orth (mem_range.1 hu) (mem_range.1 hu')]]
      --> ⊢ (∑ u' ∈ range (2 * k + 1), (if k = k ∧ u = u' then 1 else 0) * if k = k ∧ u = u' then 1 else 0) = 1
      simp only [true_and, mul_ite, mul_one, mul_zero, sum_ite_eq, hu, if_true]]
    --> ⊢ (4 * π / (2 * ↑k + 1)) ^ 2 * ((∑ x ∈ range (2 * k + 1), 1) * …) = …
    simp only [sum_const, card_range, nsmul_eq_mul]; push_cast; /-> ⊢ (4 * π / (2 * ↑k + 1)) ^ 2 * ((2 * ↑k + 1) * 1 * …) = … -/ field_simp
lemma high_pt (hA : PSD (S.O ×ˢ S.O) A) (hT : TB S.O A c) (n : ℕ) (r t : ℝ) :
    ∑ l ∈ Ico 64 (n + 64), ∑ i ∈ range (2 * l + 1), ∑ b ∈ angs (l + 3), 1 / (l * (l + 1) / 2 - 11.9) *
      QF (S.O ×ˢ S.O) A (fun p => ∑ k ∈ range (l + 2), KV k r t * (S.An (l, i) b p k * (S.M p.1.1 r * S.M p.2.1 t)))
    ≤ ∑ k ∈ Ico 63 (n + 2 + 63), 3 / ((k - 1) * k / 2 - 11.9) * KV k r t ^ 2 * (c / (2 * k + 1) * (S.dens r * S.dens t)) := by
  have wp {k : ℕ} (h : 63 ≤ k) : (0 : ℝ) < (k - 1) * k / 2 - 11.9 := by
    have : (63 : ℝ) ≤ k := by exact_mod_cast h
    nlinarith
  let F (a b : Ix) (k : ℕ) := 3 / ((k - 1) * k / 2 - 11.9) * KV k r t ^ 2 * QF (S.O ×ˢ S.O) A (fun p => S.An a b p k * (S.M p.1.1 r * S.M p.2.1 t))
  have Fp (a b) {k} (h : k ∈ Ico 63 (n + 2 + 63)) : 0 ≤ F a b k := mul_nonneg (by have := wp (mem_Ico.1 h).1; positivity) (hA _)
  calc _ ≤ ∑ l ∈ Ico 64 (n + 64), ∑ i ∈ range (2 * l + 1), ∑ b ∈ angs (n + 70), ∑ k ∈ Ico 63 (n + 2 + 63), F (l, i) b k := ?_
    _ ≤ ∑ a ∈ angs (n + 70), ∑ b ∈ angs (n + 70), ∑ k ∈ Ico 63 (n + 2 + 63), F a b k := ?_
    _ ≤ _ := ?_
  --> ⊢ … ≤ ∑ l ∈ Ico 64 (n + 64), ∑ i ∈ range (2 * l + 1), ∑ b ∈ angs (n + 70), ∑ k ∈ Ico 63 (n + 2 + 63), F (l, i) b k
  · refine sum_le_sum fun l hl => sum_le_sum fun i hi => ?_
    --> l : ℕ;  hl : l ∈ Ico 64 (n + 64);  i : ℕ;  hi : i ∈ range (2 * l + 1)  ⊢ (∑ b ∈ angs (l + 3), …) ≤ …
    rw [mem_Ico] at hl
    --> hl : 64 ≤ l ∧ l < n + 64
    refine le_trans (sum_le_sum fun b _ => ?_) (sum_le_sum_of_subset_of_nonneg (angs_mono (show l + 3 ≤ _ by omega)) fun _ _ _ => sum_nonneg fun _ => Fp _ _)
    --> b : Ix;  x✝ : b ∈ angs (l + 3)  ⊢ (1 / (↑l * (↑l + 1) / 2 - 11.9) * …) ≤ …
    refine le_trans ?_ (sum_le_sum_of_subset_of_nonneg (Ico_subset_Ico (show _ ≤ l - 1 by omega) (show l + 2 ≤ _ by omega)) fun _ h _ => Fp _ _ h)
    --> ⊢ … ≤ ∑ i_1 ∈ Ico (l - 1) (l + 2), F (l, i) b i_1
    have z : ∀ p ∈ S.O ×ˢ S.O, ∑ k ∈ Ico (l - 1) (l + 2), KV k r t * (S.An (l, i) b p k * (S.M p.1.1 r * S.M p.2.1 t)) = ∑ k ∈ range (l + 2), KV k r t * (S.An (l, i) b p k * (S.M p.1.1 r * S.M p.2.1 t)) :=
      fun p hp => sum_subset (fun k hk => mem_range.2 (mem_Ico.1 hk).2) fun k h1 h2 => by
        --> p : Ix × Ix;  hp : p ∈ S.O ×ˢ S.O;  k : ℕ;  h1 : k ∈ range (l + 2);  h2 : k ∉ Ico (l - 1) (l + 2)
        --> ⊢ KV k r t * (S.An (l, i) b p k * (S.M p.1.1 r * S.M p.2.1 t)) = 0
        rw [H.An_zero (a := (l, i)) hp (mem_range.1 hi) (by simp only [mem_range, mem_Ico] at *; omega)]; /-> ⊢ KV k r t * (0 * (S.M p.1.1 r * S.M p.2.1 t)) = 0 -/ ring
    have := QF_cs hA (Ico (l - 1) (l + 2)) fun k p => KV k r t * (S.An (l, i) b p k * (S.M p.1.1 r * S.M p.2.1 t))
    --> this : (QF (S.O ×ˢ S.O) A fun i_1 => ∑ k ∈ Ico (l - 1) (l + 2), KV k r t * (S.An (l, i) b i_1 k * (S.M i_1.1.1 r * S.M i_1.2.1 t))) ≤ ↑(#(Ico (l - 1) (l + 2))) * ∑ k ∈ Ico (l - 1) (l + 2), QF (S.O ×ˢ S.O) A fun p => KV k r t * (S.An (l, i) b p k * (S.M p.1.1 r * S.M p.2.1 t))
    rw [QF, sum_congr rfl fun p hp => sum_congr rfl fun q hq => by rw [z p hp, z q hq], Nat.card_Ico, show l + 2 - (l - 1) = 3 by omega] at this
    --> this : ∑ p ∈ S.O ×ˢ S.O, ∑ q ∈ S.O ×ˢ S.O, (∑ k ∈ range (l + 2), …) * A p q * ∑ k ∈ range (l + 2), KV k r t * (S.An (l, i) b q k * (S.M q.1.1 r * S.M q.2.1 t)) ≤ ↑3 * ∑ k ∈ Ico (l - 1) (l + 2), QF (S.O ×ˢ S.O) A fun p => KV k r t * (S.An (l, i) b p k * (S.M p.1.1 r * S.M p.2.1 t))
    have l64 : (64 : ℝ) ≤ l := by exact_mod_cast hl.1
    refine (mul_le_mul_of_nonneg_left this (div_nonneg zero_le_one (by nlinarith))).trans ?_
    --> ⊢ 1 / (↑l * (↑l + 1) / 2 - 11.9) * (↑3 * ∑ k ∈ Ico (l - 1) (l + 2), QF (S.O ×ˢ S.O) A fun p => …) ≤ …
    rw [mul_sum, mul_sum]; refine sum_le_sum fun k hk => ?_
    --> k : ℕ;  hk : k ∈ Ico (l - 1) (l + 2)  ⊢ 1 / (↑l * (↑l + 1) / 2 - 11.9) * (↑3 * …) ≤ F (l, i) b k
    rw [mem_Ico] at hk
    --> hk : l - 1 ≤ k ∧ k < l + 2
    have e (K : ℝ) (x) : QF (S.O ×ˢ S.O) A (fun p => K * x p) = K ^ 2 * QF (S.O ×ˢ S.O) A x := by
      simp only [QF, mul_sum]; /-> ⊢ ∑ x_1 ∈ S.O ×ˢ S.O, ∑ x_2 ∈ S.O ×ˢ S.O, K * x x_1 * A x_1 x_2 * (K * x x_2) = ∑ x_1 ∈ S.O ×ˢ S.O, ∑ i ∈ S.O ×ˢ S.O, K ^ 2 * (x x_1 * A x_1 i * x i) -/ exact sum_congr rfl fun _ _ => sum_congr rfl fun _ _ => by ring
    rw [e, ← mul_assoc, ← mul_assoc, one_div_mul_eq_div]
    --> ⊢ (↑3 / (↑l * (↑l + 1) / 2 - 11.9) * KV k r t ^ 2 * QF (S.O ×ˢ S.O) A fun p => S.An (l, i) b p k * (S.M p.1.1 r * S.M p.2.1 t)) ≤ F (l, i) b k
    have : (k : ℝ) ≤ l + 1 := by exact_mod_cast (by omega : k ≤ l + 1)
    exact mul_le_mul_of_nonneg_right (mul_le_mul_of_nonneg_right (div_le_div_of_nonneg_left (by norm_num) (wp (by omega)) (by nlinarith [k.cast_nonneg (α := ℝ)])) (sq_nonneg _)) (hA _)
  --> ⊢ ∑ l ∈ Ico 64 (n + 64), ∑ i ∈ range (2 * l + 1), ∑ b ∈ angs (n + 70), ∑ k ∈ Ico 63 (n + 2 + 63), F (l, i) b k ≤ ∑ a ∈ angs (n + 70), ∑ b ∈ angs (n + 70), ∑ k ∈ Ico 63 (n + 2 + 63), F a b k
  · rw [sum_angs (n + 70) fun a => ∑ b ∈ angs (n + 70), _]
    --> ⊢ … ≤ ∑ l ∈ range (n + 70), ∑ i ∈ range (2 * l + 1), ∑ b ∈ angs (n + 70), ∑ k ∈ Ico 63 (n + 2 + 63), F (l, i) b k
    exact sum_le_sum_of_subset_of_nonneg (fun l hl => by simp only [mem_range, mem_Ico] at *; omega) fun _ _ _ => sum_nonneg fun _ _ => sum_nonneg fun _ _ => sum_nonneg fun _ => Fp _ _
  --> ⊢ ∑ a ∈ angs (n + 70), ∑ b ∈ angs (n + 70), ∑ k ∈ Ico 63 (n + 2 + 63), F a b k ≤ …
  · rw [sum3]; refine sum_le_sum fun k hk => ?_
    --> k : ℕ;  hk : k ∈ Ico 63 (n + 2 + 63)  ⊢ ∑ i ∈ angs (n + 70), ∑ j ∈ angs (n + 70), F i j k ≤ …
    simp only [F, ← mul_sum]
    --> ⊢ (… * ∑ i ∈ angs (n + 70), ∑ i_1 ∈ angs (n + 70), QF (S.O ×ˢ S.O) A fun p => S.An i i_1 p k * (S.M p.1.1 r * S.M p.2.1 t)) ≤ 3 / ((↑k - 1) * ↑k / 2 - 11.9) * KV k r t ^ 2 * …
    exact mul_le_mul_of_nonneg_left (H.ang_le hT (by have := mem_Ico.1 hk; omega) r t) (by have := wp (mem_Ico.1 hk).1; /-> this : 0 < (↑k - 1) * ↑k / 2 - 11.9  ⊢ 0 ≤ 3 / ((↑k - 1) * ↑k / 2 - 11.9) * KV k r t ^ 2 -/ positivity)
omit H in
def _root_.Ni.I2 (F : ℝ × ℝ → ℝ) (v : ℝ) : Prop := Integrable F (mur.prod mur) ∧ ∫ z, F z ∂mur.prod mur = v
omit H in
lemma _root_.Ni.I2.sum (s : Finset ι) {F : ι → ℝ × ℝ → ℝ} {v : ι → ℝ} (h : ∀ i, I2 (F i) (v i)) : I2 (fun z => ∑ i ∈ s, F i z) (∑ i ∈ s, v i) :=
  ⟨integrable_finsetSum _ fun i _ => (h i).1, (integral_finsetSum _ fun i _ => (h i).1).trans (sum_congr rfl fun i _ => (h i).2)⟩
omit H in
lemma _root_.Ni.I2.sl (c : ℝ) (k) {f g} (hf : RF f) (hg : RF g) : I2 (fun z => c * (f z.1 * (kern k 0 z.1 z.2 * g z.2))) (c * Sl (kern k 0) f g) := by
  have := (KB.kern k (Nat.zero_le 3)).int2 hf hg
  --> this : Integrable (fun p => f p.1 * (kern k 0 p.1 p.2 * g p.2)) (mur.prod mur)
  refine ⟨this.const_mul _, ?_⟩
  --> ⊢ ∫ (z : ℝ × ℝ), (fun z => c * (f z.1 * (kern k 0 z.1 z.2 * g z.2))) z ∂mur.prod mur = c * Sl (kern k 0) f g
  rw [integral_const_mul, integral_prod _ this]; simp only [integral_const_mul]; /-> ⊢ c * ∫ (x : ℝ), f x * ∫ (a : ℝ), kern k 0 x a * g a ∂mur ∂mur = c * Sl (kern k 0) f g -/ rfl
lemma high (h64 : ∀ l ≥ 64, S.N2 l = 0 ∧ ∀ r, S.om l r = 1 / (l * (l + 1) / 2 - 11.9) * r ^ 2) (hA : PSD (S.O ×ˢ S.O) A) (hT : TB S.O A c) (c0 : 0 ≤ c) (w) (n : ℕ) :
    ∑ l ∈ Ico 64 (n + 64), dot (S.O ×ˢ S.O) A (S.Cm w l) ≤ c * ip (fun r => r ^ 3 * S.dens r) S.dens / 226920 := by
  have rd : RF S.dens := RF.sum _ fun s => ((H.rM s).mul (H.rM s).sl).cmul _
  have L := I2.sum (Ico 64 (n + 64)) fun l => I2.sum (range (2 * l + 1)) fun i => I2.sum (angs (l + 3)) fun b => I2.sum (S.O ×ˢ S.O) fun p => I2.sum (S.O ×ˢ S.O) fun p' =>
    I2.sum (range (l + 2)) fun k => I2.sum (range (l + 2)) fun k' => I2.sl (A p p' * (S.An (l, i) b p k * S.An (l, i) b p' k') * (1 / (l * (l + 1) / 2 - 11.9))) (k + k')
      (RF.mul' (SL.id.pow 2) ((H.rM p.1.1).mul (H.rM p'.1.1).sl)) ((H.rM p.2.1).mul (H.rM p'.2.1).sl)
  have R := I2.sum (Ico 63 (n + 2 + 63)) fun k => I2.sl (3 / ((k - 1) * k / 2 - 11.9) / (2 * k + 1) * c) (k + k) (RF.mul' (SL.id.pow 2) rd) rd
  --> R : I2 (fun z => ∑ i ∈ Ico 63 (n + 2 + 63), 3 / ((↑i - 1) * ↑i / 2 - 11.9) / (2 * ↑i + 1) * c * (z.1 ^ 2 * S.dens z.1 * (kern (i + i) 0 z.1 z.2 * S.dens z.2))) (∑ i ∈ Ico 63 (n + 2 + 63), 3 / ((↑i - 1) * ↑i / 2 - 11.9) / (2 * ↑i + 1) * c * Sl (kern (i + i) 0) (fun r => r ^ 2 * S.dens r) S.dens)
  have := integral_mono_ae L.1 R.1 (ae_mur2.mono fun z hz => ?_)
  · rw [L.2, R.2] at this
    refine le_of_eq_of_le (sum_congr rfl fun l hl => ?_) (this.trans ?_)
    --> l : ℕ;  hl : l ∈ Ico 64 (n + 64)
    --> ⊢ dot (S.O ×ˢ S.O) A (S.Cm w l) = ∑ i ∈ range (2 * l + 1), ∑ i_1 ∈ angs (l + 3), ∑ i_2 ∈ S.O ×ˢ S.O, ∑ i_3 ∈ S.O ×ˢ S.O, ∑ i_4 ∈ range (l + 2), ∑ i_5 ∈ range (l + 2), A i_2 i_3 * (S.An (l, i) i_1 i_2 i_4 * S.An (l, i) i_1 i_3 i_5) * (1 / (↑l * (↑l + 1) / 2 - 11.9)) * Sl (kern (i_4 + i_5) 0) (fun r => r ^ 2 * (S.M i_2.1.1 r * S.M i_3.1.1 r)) fun r => S.M i_2.2.1 r * S.M i_3.2.1 r
    · have l64 := (mem_Ico.1 hl).1
      --> l64 : 64 ≤ l
      unfold Cm; simp only [dot_sum]; simp only [dot, C2, mul_sum]
      --> ⊢ ∑ x ∈ range (2 * l + 1), ∑ k ∈ angs (l + 3), ∑ x_1 ∈ S.O ×ˢ S.O, ∑ x_2 ∈ S.O ×ˢ S.O, ∑ x_3 ∈ range (l + 2), ∑ i ∈ range (l + 2), A x_1 x_2 * (S.An (l, x) k x_1 x_3 * S.An (l, x) k x_2 i * S.Rd w l k.1 x_1 x_2 x_3 i) = …
      refine sum_congr rfl fun i hi => sum_congr rfl fun b hb => sum_congr rfl fun p hp => sum_congr rfl fun p' _ => sum_congr rfl fun k _ => sum_congr rfl fun k' _ => ?_
      --> i : ℕ;  hi : i ∈ range (2 * l + 1);  b : Ix;  hb : b ∈ angs (l + 3);  p : Ix × Ix
      --> hp : p ∈ S.O ×ˢ S.O;  p' : Ix × Ix;  x✝² : p' ∈ S.O ×ˢ S.O;  k : ℕ;  x✝¹ : k ∈ range (l + 2);  k' : ℕ
      --> x✝ : k' ∈ range (l + 2)
      --> ⊢ A p p' * (S.An (l, i) b p k * S.An (l, i) b p' k' * S.Rd w l b.1 p p' k k') = A p p' * (S.An (l, i) b p k * S.An (l, i) b p' k') * (1 / (↑l * (↑l + 1) / 2 - 11.9)) * Sl (kern (k + k') 0) (fun r => r ^ 2 * (S.M p.1.1 r * S.M p'.1.1 r)) fun r => S.M p.2.1 r * S.M p'.2.1 r
      by_cases b8 : 8 ≤ b.1
      --> b8 : 8 ≤ b.1
      · simp only [Rd, T, H.sh_empty b8, h64 l l64, range_zero, sum_empty, add_zero, Sl, mul_assoc, ip_cmul]
      --> b8 : ¬8 ≤ b.1
      by_cases k20 : k < 20
      --> k20 : k < 20
      · simp [H.An_zero (a := (l, i)) (k := k) hp (mem_range.1 hi) (by simp only; /-> ⊢ l + 1 < k ∨ k + 1 < l -/ omega)]
      --> k20 : ¬k < 20
      · simp [H.An_zero' (k := k) hp (mem_angs.1 hb).2 (by omega)]
    --> ⊢ ∑ i ∈ Ico 63 (n + 2 + 63), 3 / ((↑i - 1) * ↑i / 2 - 11.9) / (2 * ↑i + 1) * c * Sl (kern (i + i) 0) (fun r => r ^ 2 * S.dens r) S.dens ≤ …
    · have p : 0 ≤ ip (fun r => r ^ 3 * S.dens r) S.dens := integral_nonneg_of_ae (ae_mur.mono fun r hr => by simp only [mul_assoc, ← sq, Pi.zero_apply]; /-> r : ℝ;  hr : 0 < r  ⊢ 0 ≤ r ^ 3 * S.dens r ^ 2 -/ positivity)
      have t := mul_le_mul_of_nonneg_left ((tele (n + 2)).trans (sub_le_self _ (by positivity))) (mul_nonneg c0 p)
      --> t : c * ip (fun r => r ^ 3 * S.dens r) S.dens * ∑ k ∈ Ico 63 (n + 2 + 63), 3 / ((↑k - 1) * ↑k / 2 - 11.9) / (2 * ↑k + 1) / (↑k - 1) ≤ c * ip (fun r => r ^ 3 * S.dens r) S.dens * (1 / 226920)
      rw [mul_one_div, mul_sum] at t
      --> t : ∑ i ∈ Ico 63 (n + 2 + 63), … * (3 / ((↑i - 1) * ↑i / 2 - 11.9) / (2 * ↑i + 1) / (↑i - 1)) ≤ … / 226920
      refine le_trans (sum_le_sum fun k hk => ?_) t
      --> k : ℕ;  hk : k ∈ Ico 63 (n + 2 + 63)
      --> ⊢ 3 / ((↑k - 1) * ↑k / 2 - 11.9) / (2 * ↑k + 1) * c * Sl (kern (k + k) 0) (fun r => r ^ 2 * S.dens r) S.dens ≤ … * (3 / ((↑k - 1) * ↑k / 2 - 11.9) / (2 * ↑k + 1) / (↑k - 1))
      have k63 : (63 : ℝ) ≤ k := by exact_mod_cast (mem_Ico.1 hk).1
      have : (0 : ℝ) < (k - 1) * k / 2 - 11.9 := by nlinarith only [k63]
      exact (mul_le_mul_of_nonneg_left (schur rd (by have := mem_Ico.1 hk; omega)) (by positivity)).trans_eq (by ring)
  --> z : ℝ × ℝ;  hz : 0 < z.1 ∧ 0 < z.2  ⊢ (long)
  · refine le_of_eq_of_le ?_ ((mul_le_mul_of_nonneg_left (H.high_pt hA hT n z.1 z.2) (sq_nonneg z.1)).trans_eq ?_)
    · simp only [QF, sum_mul]; simp only [mul_sum, ← KV_mul _ _ hz.1]
      iterate 7 refine sum_congr rfl fun _ _ => ?_
      --> x✝¹² : x✝¹³ ∈ Ico 64 (n + 64);  x✝¹⁰ : x✝¹¹ ∈ range (2 * x✝¹³ + 1);  x✝⁹ : Ix
      --> x✝⁸ : x✝⁹ ∈ angs (x✝¹³ + 3);  x✝⁷ : Ix × Ix;  x✝⁶ : x✝⁷ ∈ S.O ×ˢ S.O;  x✝⁵ : Ix × Ix
      --> x✝⁴ : x✝⁵ ∈ S.O ×ˢ S.O;  x✝² : x✝³ ∈ range (x✝¹³ + 2);  x✝ : x✝¹ ∈ range (x✝¹³ + 2)  ⊢ (long)
      ring
    --> ⊢ z.1 ^ 2 * ∑ k ∈ Ico 63 (n + 2 + 63), 3 / ((↑k - 1) * ↑k / 2 - 11.9) * KV k z.1 z.2 ^ 2 * (c / (2 * ↑k + 1) * (S.dens z.1 * S.dens z.2)) = (fun z => ∑ i ∈ Ico 63 (n + 2 + 63), 3 / ((↑i - 1) * ↑i / 2 - 11.9) / (2 * ↑i + 1) * c * (z.1 ^ 2 * S.dens z.1 * (kern (i + i) 0 z.1 z.2 * S.dens z.2))) z
    · simp only [mul_sum, ← KV_mul _ _ hz.1]; /-> ⊢ ∑ i ∈ Ico 63 (n + 2 + 63), z.1 ^ 2 * (3 / ((↑i - 1) * ↑i / 2 - 11.9) * KV i z.1 z.2 ^ 2 * (c / (2 * ↑i + 1) * (S.dens z.1 * S.dens z.2))) = ∑ x ∈ Ico 63 (n + 2 + 63), 3 / ((↑x - 1) * ↑x / 2 - 11.9) / (2 * ↑x + 1) * c * (z.1 ^ 2 * S.dens z.1 * (KV x z.1 z.2 * KV x z.1 z.2 * S.dens z.2)) -/ exact sum_congr rfl fun _ _ => by ring
open QM.Fock in
lemma tbD {ψ} (h : St ψ) : TB S.O (Dm (embed 6 ψ) S.χ) 4 := fun x y => by
  --> ⊢ (QF (S.O ×ˢ S.O) (Dm (embed 6 ψ) S.χ) fun p => x p.1 * y p.2) ≤ 4 * ((∑ p ∈ S.O, x p ^ 2) * ∑ p ∈ S.O, y p ^ 2)
  have B := Bes.of_orth (Q := S.O) H.rχ fun p hp q hq => H.oχ p (H.sub hp) q (H.sub hq)
  --> B : Bes S.O S.χ
  have d (x : Ix → ℝ) (s Φ) : ⟪destroy s (fun z => ∑ p ∈ S.O, x p * S.χ p z) Φ, destroy s (fun z => ∑ p ∈ S.O, x p * S.χ p z) Φ⟫ ≤ (∑ p ∈ S.O, x p ^ 2) * ⟪Φ, Φ⟫ := by
    have r := rapid_lc S.O x H.rχ
    --> r : Rapid fun x_1 => ∑ q ∈ S.O, x q * S.χ q x_1
    have := real_inner_self_nonneg.trans_eq (inner_cc r r s s Φ Φ)
    --> this : 0 ≤ (if s = s then ov (fun x_1 => ∑ q ∈ S.O, x q * S.χ q x_1) fun x_1 => ∑ q ∈ S.O, x q * S.χ q x_1 else 0) * ⟪Φ, Φ⟫ - ⟪(destroy s fun x_1 => ∑ q ∈ S.O, x q * S.χ q x_1) Φ, (destroy s fun x_1 => ∑ q ∈ S.O, x q * S.χ q x_1) Φ⟫
    rw [if_pos rfl] at this
    --> this : 0 ≤ (ov … …) * ⟪Φ, Φ⟫ - …
    linarith [mul_le_mul_of_nonneg_right (B.dual x) (real_inner_self_nonneg (x := Φ))]
  have := sum_le_sum (s := range 2) fun s _ => sum_le_sum (s := range 2) fun t _ => (d y t _).trans (mul_le_mul_of_nonneg_left (d x s (embed 6 ψ)) (by positivity))
  --> this : ∑ i ∈ range 2, ∑ i_1 ∈ range 2, ⟪(destroy i_1 fun z => ∑ p ∈ S.O, y p * S.χ p z) ((destroy i fun z => ∑ p ∈ S.O, x p * S.χ p z) (embed 6 ψ)), (destroy i_1 fun z => ∑ p ∈ S.O, y p * S.χ p z) ((destroy i fun z => ∑ p ∈ S.O, x p * S.χ p z) (embed 6 ψ))⟫ ≤ ∑ i ∈ range 2, ∑ i ∈ range 2, (∑ p ∈ S.O, y p ^ 2) * ((∑ p ∈ S.O, x p ^ 2) * ⟪embed 6 ψ, embed 6 ψ⟫)
  refine le_of_eq_of_le ?_ (this.trans_eq ?_)
  --> ⊢ … = ∑ i ∈ range 2, ∑ i_1 ∈ range 2, ⟪(destroy i_1 fun z => ∑ p ∈ S.O, y p * S.χ p z) ((destroy i fun z => ∑ p ∈ S.O, x p * S.χ p z) (embed 6 ψ)), (destroy i_1 fun z => ∑ p ∈ S.O, y p * S.χ p z) ((destroy i fun z => ∑ p ∈ S.O, x p * S.χ p z) (embed 6 ψ))⟫
  · have e (s t) : destroy t (fun z => ∑ p ∈ S.O, y p * S.χ p z) (destroy s (fun z => ∑ p ∈ S.O, x p * S.χ p z) (embed 6 ψ)) =
        ∑ p ∈ S.O ×ˢ S.O, (x p.1 * y p.2) • destroy t (S.χ p.2) (destroy s (S.χ p.1) (embed 6 ψ)) := by
      simp [destroy_sum, H.rχ, sum_product, smul_sum, smul_smul]
    simp only [e, inner_ss]; rw [sum4]; /-> ⊢ … = ∑ k ∈ S.O ×ˢ S.O, ∑ l ∈ S.O ×ˢ S.O, ∑ i ∈ range 2, ∑ j ∈ range 2, x k.1 * y k.2 * ⟪(destroy j (S.χ k.2)) ((destroy i (S.χ k.1)) (embed 6 ψ)), (destroy j (S.χ l.2)) ((destroy i (S.χ l.1)) (embed 6 ψ))⟫ * (x l.1 * y l.2) -/ simp only [QF, Dm, DD, mul_sum, sum_mul]
  --> ⊢ ∑ i ∈ range 2, ∑ i ∈ range 2, (∑ p ∈ S.O, y p ^ 2) * ((∑ p ∈ S.O, x p ^ 2) * ⟪embed 6 ψ, embed 6 ψ⟫) = …
  · simp only [h.one, sum_const, card_range, nsmul_eq_mul]; push_cast; /-> ⊢ 2 * (2 * ((∑ p ∈ S.O, y p ^ 2) * ((∑ p ∈ S.O, x p ^ 2) * 1))) = … -/ ring
open QM.Fock in
theorem lower2 {ψ} (h : St ψ) (h64 : ∀ l ≥ 64, S.N2 l = 0 ∧ ∀ r, S.om l r = 1 / (l * (l + 1) / 2 - 11.9) * r ^ 2)
    {ρ : ℕ → ℕ → ℝ} (hρ : ∀ l s, 0 < ρ l s) (eρ : ∀ l ≥ 64, ρ l = ρ 64) (G) :
    dot S.J S.Am (fun i j => g1 (embed 6 ψ) (S.χ i) (S.χ j)) - (∑ l ∈ range 64, (dot (S.O ×ˢ S.O) (Dm (embed 6 ψ) S.χ) (S.Cm (fun _ => 1) l)
      + 110 * S.Nr (embed 6 ψ) (ρ l) * dot (S.O ×ˢ S.O) Id2 (S.Cm (fun s => 1 / ρ l s) l))
      + (4 + 110 * S.Nr (embed 6 ψ) (ρ 64)) * (ip (fun r => r ^ 3 * S.dens r) S.dens / 226920)) / 4
    - 198 + ∑ a ∈ S.O ×ˢ S.O, ∑ c ∈ S.J ×ˢ S.J, Wm wV S.υ S.χ c a * Dm (embed 6 ψ) S.χ a c
    + dot (S.J ×ˢ S.J) (Baz (S.J ×ˢ S.J) (fun a => if a ∈ S.O ×ˢ S.O then 1 else 0) (Wm wV S.χ S.χ) (Wm wR S.χ S.χ) G) (Dm (embed 6 ψ) S.χ) / 2
    ≤ (molecule 12 6 nuclei).energy ψ := by
  refine H.lower h hρ G fun n => ?_
  --> n : ℕ
  --> ⊢ ∑ l ∈ range (n + 64), … ≤ ∑ l ∈ range 64, (dot (S.O ×ˢ S.O) (Dm (embed 6 ψ) S.χ) (S.Cm (fun x => 1) l) + 110 * S.Nr (embed 6 ψ) (ρ l) * dot (S.O ×ˢ S.O) Id2 (S.Cm (fun s => 1 / ρ l s) l)) + …
  rw [← sum_range_add_sum_Ico _ (Nat.le_add_left 64 n), add_le_add_iff_left, sum_congr rfl fun l hl => by rw [eρ l (mem_Ico.1 hl).1], sum_add_distrib, ← mul_sum]
  --> ⊢ ∑ x ∈ Ico 64 (n + 64), dot (S.O ×ˢ S.O) (Dm (embed 6 ψ) S.χ) (S.Cm (fun x => 1) x) + 110 * S.Nr (embed 6 ψ) (ρ 64) * ∑ i ∈ Ico 64 (n + 64), dot (S.O ×ˢ S.O) Id2 (S.Cm (fun s => 1 / ρ 64 s) i) ≤ …
  have a := H.high h64 (Dm_psd (embed 6 ψ) S.χ _) (H.tbD h) (by norm_num) (fun _ => 1) n
  --> a : ∑ l ∈ Ico 64 (n + 64), dot (S.O ×ˢ S.O) (Dm (embed 6 ψ) S.χ) (S.Cm (fun x => 1) l) ≤ 4 * ip (fun r => r ^ 3 * S.dens r) S.dens / 226920
  have b := H.high (c := 1) h64 (Id2_psd _) (fun x y => ?_) (by norm_num) (fun s => 1 / ρ 64 s) n
  --> b : ∑ l ∈ Ico 64 (n + 64), dot (S.O ×ˢ S.O) Id2 (S.Cm (fun s => 1 / ρ 64 s) l) ≤ 1 * ip (fun r => r ^ 3 * S.dens r) S.dens / 226920
  · linarith [mul_le_mul_of_nonneg_left b (H.Nr_pos h (hρ 64))]
  --> x y : Ix → ℝ
  --> ⊢ (QF (S.O ×ˢ S.O) Id2 fun p => x p.1 * y p.2) ≤ 1 * ((∑ p ∈ S.O, x p ^ 2) * ∑ p ∈ S.O, y p ^ 2)
  rw [one_mul, sum_mul_sum, ← sum_product']
  --> ⊢ (QF (S.O ×ˢ S.O) Id2 fun p => x p.1 * y p.2) ≤ ∑ x_1 ∈ S.O ×ˢ S.O, x x_1.1 ^ 2 * y x_1.2 ^ 2
  refine sum_le_sum fun p hp => le_of_eq ?_
  --> p : Ix × Ix;  hp : p ∈ S.O ×ˢ S.O
  --> ⊢ ∑ j ∈ S.O ×ˢ S.O, (fun p => x p.1 * y p.2) p * Id2 p j * (fun p => x p.1 * y p.2) j = x p.1 ^ 2 * y p.2 ^ 2
  simp only [Id2, mul_ite, ite_mul, mul_zero, zero_mul, sum_ite_eq, if_pos hp]; /-> ⊢ x p.1 * y p.2 * 1 * (x p.1 * y p.2) = x p.1 ^ 2 * y p.2 ^ 2 -/ ring
end Good
end Sys
end Ni
end
end

-- Module Tn
def Tn.Facts : Prop :=
  (∀ «s» : ℕ, «s» < (5 : ℕ) → (∀ «a» : ℕ, «a» < (87 : ℕ) → ((«a» < (48 : ℕ)) ∨ ((Numerics.«mc» «s» «a») = (0 : ℝ))))) ∧
  (∀ «l» : ℕ, «l» < (65 : ℕ) → (∀ «s» : ℕ, «s» < (Numerics.«nS») → ((0 : ℝ) < (Numerics.«orho» «l» «s»)))) ∧
  (Numerics.psd (81 : ℕ) fun «x» «y» : ℕ => (Numerics.«tS» «x» «y»)) ∧
  True
section
noncomputable section
namespace Ni set_option maxHeartbeats 200000
open QM Real Finset Numerics
open QM.Fock (embed)

def SY : Sys := ⟨nS, sl, MS, US, fun l r => if l < 15 then ow1 l * r + ow3 l * r ^ 3 else 1 / (l * (l + 1) / 2 - 11.9) * r ^ 2,
  fun l => if l < 15 then 87 - l else 0, fun l n => mo (n + l) 45, ym, oAe⟩
@[fun_prop] theorem rMS (s) : RF (MS s) := RF.MF ..
@[fun_prop] theorem rUS (s) : RF (US s) := RF.PB ..
theorem SY_good (h : One.Facts) : SY.Good where
  five := h.2.1
  ls1 s hs := by have := h.2.2.1 s hs; show sl s ≤ 1; /-> this : sl s = s / 3 -/ omega
  ls8 s hs := (h.2.2.2.1 s hs).1
  rM := rMS
  rU := rUS
  rB l n := RF.mo _ (by norm_num)
  som l := by simp only [SY]; /-> ⊢ SL fun r => if l < 15 then ow1 l * r + ow3 l * r ^ 3 else 1 / (↑l * (↑l + 1) / 2 - 11.9) * r ^ 2 -/ split_ifs <;> fun_prop
  sym l n m := by simp only [SY, ym, max_comm, min_comm]
  orth s hs t ht e := by
    --> ⊢ ip (SY.M s) (SY.M t) = if s = t then 1 else 0
    have a := h.2.2.2.1 s hs; have b := h.2.2.2.1 t ht; have c := h.2.2.2.2.1 s hs t ht
    --> a : sl s < 8 ∧ sn s < 16;  b : sl t < 8 ∧ sn t < 16;  c : s = t ∨ sl s ≠ sl t ∨ sn s ≠ sn t
    simp only [SY, MS] at e ⊢
    --> e : sl s = sl t  ⊢ ip (MF (sl s) (sn s)) (MF (sl t) (sn t)) = if s = t then 1 else 0
    rw [e, MF_orth h (by omega) a.2 b.2]; /-> ⊢ (if sn s = sn t then 1 else 0) = if s = t then 1 else 0 -/ exact if_congr ⟨by omega, fun h => by rw [h]⟩ rfl rfl
  one l R hR f hf := by
    --> ⊢ 2 * (ip f R - ∑ s ∈ SY.sh l, ip f (SY.U s) * ip (SY.M s) R) - SY.Z l f f + ∑ s ∈ SY.sh l, ∑ t ∈ SY.sh l, SY.Ae s t * (ip (SY.M s) R * ip (SY.M t) R) ≤ radialEnergy 1 vr l R
    by_cases hl : l < 15
    --> hl : l < 15
    · simp only [Sys.Z, Sys.sh, SY, hl, if_true]; /-> ⊢ 2 * (ip f R - ∑ s ∈ range nS with sl s = l, ip f (US s) * ip (MS s) R) - (ip (fun r => (ow1 l * r + ow3 l * r ^ 3) * f r) f + ∑ n ∈ range (87 - l), ∑ m ∈ range (87 - l), ym l n m * (ip f (mo (n + l) 45) * ip f (mo (m + l) 45))) + ∑ s ∈ range nS with sl s = l, ∑ t ∈ range nS with sl t = l, oAe s t * (ip (MS s) R * ip (MS t) R) ≤ radialEnergy 1 vr l R -/ exact one_low h hl (Radial.good_of_test hR) hf
    --> hl : ¬l < 15
    · have : SY.sh l = ∅ := filter_eq_empty_iff.2 fun s hs => by have := (h.2.2.2.1 s (mem_range.1 hs)).1; show sl s ≠ l; /-> s : ℕ;  hs : s ∈ range SY.nS;  this : sl s < 8 -/ omega
      rw [this]; simp only [Sys.Z, SY, hl, if_false, range_zero, sum_empty, sub_zero, add_zero]
      --> ⊢ 2 * ip f R - ip (fun r => 1 / (↑l * (↑l + 1) / 2 - 11.9) * r ^ 2 * f r) f ≤ radialEnergy 1 vr l R
      exact one_high (by omega) (Radial.good_of_test hR) hf
theorem MS_PE (s) {n} (h : 64 ≤ n) : MS s = PE n (mc s) 45 := by
  rw [PE_cut (c := mc s) h fun i _ h => if_neg (by omega)]; funext r; unfold MS MF PE
  --> r : ℝ  ⊢ ∑ i ∈ range 64, mcf (sl s) (sn s) i * mo i 45 r = ∑ i ∈ range 64, mc s i * mo i 45 r
  exact sum_congr rfl fun i hi => by rw [mc, if_pos (mem_range.1 hi)]
theorem US_PE {s} (h : sl s < 8) : US s = PE 87 (uc s) 45 := by
  funext r; rw [PE, show 87 = sl s + (87 - sl s) by omega, sum_range_add, sum_eq_zero fun i hi => by simp [uc, mem_range.1 hi], zero_add]
  --> r : ℝ  ⊢ US s r = ∑ x ∈ range (87 - sl s), uc s (sl s + x) * mo (sl s + x) 45 r
  unfold US PB; /-> ⊢ ∑ a ∈ range (87 - sl s), um s a * mo (a + sl s) 45 r = … -/ exact sum_congr rfl fun i _ => by simp [uc, add_comm]
theorem om_PE (l r) : SY.om l r = PE 4 (omc l) 0 r := by
  by_cases h : l < 15 <;> simp [SY, PE, omc, h, sum_range_succ, mo]
theorem mc_low {s a} (h : a < sl s) (k : sl s < 8) : mc s a = 0 := by
  rw [mc, mcf_low (by rwa [gl, if_pos k]), ite_self]
def HF (z n : ℕ) := PE 87 (hC z n) 45
@[fun_prop] theorem rHF (z n) : RF (HF z n) := RF.PE _ _ (by norm_num)
theorem HF_mo {l n} (hl : l < 15) (hn : n < 87 - l) : mo (n + l) 45 = HF l n := by
  funext r; /-> r : ℝ  ⊢ mo (n + l) 45 r = HF l n r -/ simp [HF, PE, hC, hl, show n + l < 87 by omega]
theorem ek_ok {l c k} (h : sel l c k = 0) : ek l c k ≤ c ∧ ke l c (ek l c k) = k ∧ k ≤ l + c ∧ l ≤ k + c := by unfold sel td at h; unfold ke ek; /-> h : l - (c + k) + (c - (l + k)) + (k - (l + c)) + (l + c + k) % 2 = 0  ⊢ (k + c - l) / 2 ≤ c ∧ l + 2 * ((k + c - l) / 2) - c = k ∧ k ≤ l + c ∧ l ≤ k + c -/ omega
theorem ga_band {a i b j k u} (h : ga a i b j k u ≠ 0) : sel a b k = 0 ∧ (i + j + u) % 2 = 0 ∧ (mA i + mA j = mA u ∨ mA i + mA u = mA j ∨ mA j + mA u = mA i) := by
  by_contra c; apply h; rw [ga, gI, if_neg c]; /-> c : ¬(sel a b k = 0 ∧ (i + j + u) % 2 = 0 ∧ (mA i + mA j = mA u ∨ mA i + mA u = mA j ∨ mA j + mA u = mA i))  ⊢ 0 * gs a i * gs b j * gs k u * gK = 0 -/ simp
theorem Ang_ga {l i m j a c b d} (hi : i < 2 * l + 1) (hj : j < 2 * m + 1) (hc : c < 2 * a + 1) (hd : d < 2 * b + 1) (k : ℕ) :
    Ang (l, i) (m, j) (a, c) (b, d) k = 4 * π / (2 * k + 1) * ∑ u ∈ range (2 * k + 1), ga l i a c k u * ga m j b d k u :=
  congrArg _ (sum_congr rfl fun u hu => by rw [Ga_eq hi hc (mem_range.1 hu), Ga_eq hj hd (mem_range.1 hu)])
theorem Ang_band {l i m j a c b d k} (hi : i < 2 * l + 1) (hj : j < 2 * m + 1) (hc : c < 2 * a + 1) (hd : d < 2 * b + 1)
    (h : ¬(vk l m a b k = 0 ∧ gd i j c d = 0)) : Ang (l, i) (m, j) (a, c) (b, d) k = 0 := by
  rw [Ang_ga hi hj hc hd, sum_eq_zero, mul_zero]; intro u _
  --> u : ℕ;  a✝ : u ∈ range (2 * k + 1)  ⊢ ga l i a c k u * ga m j b d k u = 0
  by_contra n; have x := ga_band (left_ne_zero_of_mul n); have y := ga_band (right_ne_zero_of_mul n)
  --> n : ¬ga l i a c k u * ga m j b d k u = 0
  --> x : sel l a k = 0 ∧ (i + c + u) % 2 = 0 ∧ (mA i + mA c = mA u ∨ mA i + mA u = mA c ∨ mA c + mA u = mA i)
  --> y : sel m b k = 0 ∧ (j + d + u) % 2 = 0 ∧ (mA j + mA d = mA u ∨ mA j + mA u = mA d ∨ mA d + mA u = mA j)
  --> ⊢ False
  unfold vk gd at h; /-> h : ¬(sel l a k + sel m b k = 0 ∧ mA i - (mA j + mA c + mA d) + (mA j - (mA i + mA c + mA d)) + (i + j + c + d) % 2 = 0) -/ omega
theorem gh_eq {l a c k i u} (ha : a ≤ 1) (hc : c < 2 * a + 1) (h : sel l a k = 0) (hi : i < 2 * l + 1) (hu : u < 2 * k + 1) : gh l (a + c) (ek l a k) i u = ga l i a c k u := by
  have e := ek_ok h
  --> e : ek l a k ≤ a ∧ ke l a (ek l a k) = k ∧ k ≤ l + a ∧ l ≤ k + a
  rw [gh, show min (a + c) 1 = a by omega, show a + c - 1 = c by omega, e.2.1, if_pos ⟨hi, hu, by omega⟩]
theorem tB_eq {l m a c b d k A C B D K} (ha : a ≤ 1) (hb : b ≤ 1) (hA : A ≤ 1) (hB : B ≤ 1) (hc : c < 2 * a + 1) (hd : d < 2 * b + 1) (hc' : C < 2 * A + 1) (hd' : D < 2 * B + 1)
    (v : vk l m a b k = 0) (V : vk l m A B K = 0) : tB (a + c) (b + d) (ek l a k) (A + C) (B + D) (ek l A K) l (m + 2 - l) =
    ∑ i ∈ range (2 * l + 1), ∑ j ∈ range (2 * m + 1), Ang (l, i) (m, j) (a, c) (b, d) k * Ang (l, i) (m, j) (A, C) (B, D) K := by
  obtain ⟨v1, v2⟩ := Nat.add_eq_zero_iff.1 v; obtain ⟨V1, V2⟩ := Nat.add_eq_zero_iff.1 V
  --> v1 : sel l a k = 0;  v2 : sel m b k = 0;  V1 : sel l A K = 0;  V2 : sel m B K = 0
  have e := ek_ok v1; have e2 := ek_ok v2
  --> e : ek l a k ≤ a ∧ ke l a (ek l a k) = k ∧ k ≤ l + a ∧ l ≤ k + a
  --> e2 : ek m b k ≤ b ∧ ke m b (ek m b k) = k ∧ k ≤ m + b ∧ m ≤ k + b
  rw [tB, show min (a + c) 1 = a by omega, show a + c - 1 = c by omega, show min (b + d) 1 = b by omega, show b + d - 1 = d by omega,
    show min (A + C) 1 = A by omega, show A + C - 1 = C by omega, show min (B + D) 1 = B by omega, show B + D - 1 = D by omega, e.2.1, (ek_ok V1).2.1,
    show l + (m + 2 - l) - 2 = m by omega, tAA, if_pos ⟨v, V⟩]
  --> ⊢ (∑ i ∈ range (2 * l + 1), ∑ j ∈ range (2 * m + 1), if gd i j c d = 0 ∧ gd i j C D = 0 then tA l i m j a c b d k * tA l i m j A C B D K else 0) = …
  refine sum_congr rfl fun i hi => sum_congr rfl fun j hj => ?_
  --> i : ℕ;  hi : i ∈ range (2 * l + 1);  j : ℕ;  hj : j ∈ range (2 * m + 1)
  --> ⊢ (if gd i j c d = 0 ∧ gd i j C D = 0 then … else 0) = …
  rw [mem_range] at hi hj
  --> hi : i < 2 * l + 1;  hj : j < 2 * m + 1
  split_ifs with h
  --> h : gd i j c d = 0 ∧ gd i j C D = 0
  --> ⊢ tA l i m j a c b d k * tA l i m j A C B D K = Ang (l, i) (m, j) (a, c) (b, d) k * Ang (l, i) (m, j) (A, C) (B, D) K
  · rw [Ang_ga hi hj hc hd, Ang_ga hi hj hc' hd', tA, tA]; /-> ⊢ (4 * π / (2 * ↑k + 1) * ∑ u ∈ range (2 * k + 1), gh l (a + c) (ek l a k) i u * gh m (b + d) (ek m b k) j u) * (4 * π / (2 * ↑K + 1) * ∑ u ∈ range (2 * K + 1), gh l (A + C) (ek l A K) i u * gh m (B + D) (ek m B K) j u) = (4 * π / (2 * ↑k + 1) * ∑ u ∈ range (2 * k + 1), ga l i a c k u * ga m j b d k u) * (4 * π / (2 * ↑K + 1) * ∑ u ∈ range (2 * K + 1), ga l i A C K u * ga m j B D K u) -/ congr 2 <;> refine sum_congr rfl fun u hu => ?_ <;> rw [mem_range] at hu <;> rw [gh_eq, gh_eq] <;> assumption
  --> h : ¬(gd i j c d = 0 ∧ gd i j C D = 0)
  --> ⊢ 0 = Ang (l, i) (m, j) (a, c) (b, d) k * Ang (l, i) (m, j) (A, C) (B, D) K
  · rcases not_and_or.1 h with h | h
    --> h : ¬gd i j c d = 0
    · rw [Ang_band hi hj hc hd (h ·.2), zero_mul]
    --> h : ¬gd i j C D = 0
    · rw [Ang_band hi hj hc' hd' (h ·.2), mul_zero]

variable (F : One.Facts) (T : Tn.Facts) {z n i j I J k K l s : ℕ}
include F T
theorem sl1 (h : j < 5) : sl j ≤ 1 := (SY_good F).ls1 j h
theorem MO_PE (h : j < 5) : MS j = PE 48 (mc j) 45 := by
  rw [MS_PE j (n := 87) (by omega), PE_cut (n := 48) (by omega) fun i a b => (T.1 j h i a).resolve_left (by omega)]
theorem hD_eq (hn : n < hN z) (hj : j < 5) : (fun r => HF z n r * MS j r) = PE 135 (hD z n j) 90 := by
  funext r; rw [HF, MO_PE F T hj, PE_mul45]; congr 1; funext i; rw [hD, if_pos hn]; /-> r : ℝ;  i : ℕ  ⊢ cnv 87 48 (hC z n) (mc j) i = ∑ v ∈ range (min 87 (i + 1) - (i + 1 - 48)), hC z n (i + 1 - 48 + v) * mc j (i - (i + 1 - 48 + v)) -/ rfl
theorem ooc_eq (hj : j < 5) (hJ : J < 5) (r) : MS j r * MS J r = PE 96 (ooc j J) 90 r := by
  rw [MO_PE F T hj, MO_PE F T hJ, PE_mul45]; /-> ⊢ PE (48 + 48) (cnv 48 48 (mc j) (mc J)) 90 r = PE 96 (ooc j J) 90 r -/ rfl
theorem oom_eq (hj : j < 5) (hJ : J < 5) (r) : SY.om l r * (MS j r * MS J r) = PE 100 (oom l j J) 90 r := by
  rw [ooc_eq F T hj hJ, om_PE, PE_mul, zero_add]; /-> ⊢ PE (4 + 96) (cnv 4 96 (omc l) (ooc j J)) 90 r = PE 100 (oom l j J) 90 r -/ rfl
theorem hX_eq (hn : n < hN z) (hj : j < 5) (h : sel (hL z n) (sl j) k = 0) {r : ℝ} (hr : 0 < r) :
    Pot (KV k) (fun r => HF z n r * MS j r) r = PX k (hX z n j (ek (hL z n) (sl j) k)) r := by
  have e := ek_ok h; have j1 := sl1 F T hj
  --> e : ek (hL z n) (sl j) k ≤ sl j ∧ ke (hL z n) (sl j) (ek (hL z n) (sl j) k) = k ∧ k ≤ hL z n + sl j ∧ hL z n ≤ k + sl j
  --> j1 : sl j ≤ 1
  have s8 (h : ¬z < 15) : sl n < 8 := (F.2.2.2.1 n (by rwa [hN, if_neg h] at hn)).1
  have l15 : hL z n < 15 := by unfold hL; split_ifs with h; exact h; have := s8 h; /-> h : ¬z < 15;  this : sl n < 8  ⊢ sl n < 15 -/ omega
  rw [hD_eq F T hn hj, Pot_PX (by omega) _ hr]
  --> ⊢ PX k (fun j_1 => ∑ a ∈ range 135, hD z n j a * pm k a j_1) r = PX k (hX z n j (ek (hL z n) (sl j) k)) r
  · congr 1; funext i; /-> i : ℕ  ⊢ ∑ a ∈ range 135, hD z n j a * pm k a i = hX z n j (ek (hL z n) (sl j) k) i -/ rw [hX, if_pos ⟨hn, e.1⟩, e.2.1]
  --> ⊢ ∀ a < k, hD z n j a = 0
  intro a ha; rw [hD, if_pos hn]; refine sum_eq_zero fun v hv => ?_
  --> a : ℕ;  ha : a < k;  v : ℕ;  hv : v ∈ range (min 87 (a + 1) - (a + 1 - 48))
  --> ⊢ hC z n (a + 1 - 48 + v) * mc j (a - (a + 1 - 48 + v)) = 0
  rw [mem_range] at hv
  --> hv : v < min 87 (a + 1) - (a + 1 - 48)
  by_cases c : a + 1 - 48 + v < hL z n
  --> c : a + 1 - 48 + v < hL z n
  · refine mul_eq_zero_of_left ?_ _
    --> ⊢ hC z n (a + 1 - 48 + v) = 0
    generalize a + 1 - 48 + v = b at c
    --> b : ℕ;  c : b < hL z n  ⊢ hC z n b = 0
    by_cases h : z < 15
    --> h : z < 15
    · rw [hL, if_pos h] at c; rw [hC, if_pos h, if_neg (by omega)]; try simp
    --> h : ¬z < 15
    · rw [hL, if_neg h] at c; /-> c : b < sl n -/ simp [hC, h, mc_low c (s8 h), uc, c]
  --> c : ¬a + 1 - 48 + v < hL z n
  · rw [mc_low (by omega) (by omega), mul_zero]
theorem hQ_eq (hl : l < 15) (hi : i < 5) (hj : j < 5) (hI : I < 5) (hJ : J < 5) (h : sel l (sl i) k = 0) (H : sel l (sl I) K = 0) (o : I ≤ i) :
    ∑ n ∈ range (87 - l), ∑ m ∈ range (87 - l), ym l n m * ip (rsrc (KV k) (mo (n + l) 45) (MS j) (MS i)) (rsrc (KV K) (mo (m + l) 45) (MS J) (MS I)) =
    ∑ a ∈ range 457, hQ l i (ek l (sl i) k) I (ek l (sl I) K) a * mo1 (k + K) j J a := by
  have e := ek_ok h; have E := ek_ok H; have := sl1 F T hi; have := sl1 F T hI
  --> e : ek l (sl i) k ≤ sl i ∧ ke l (sl i) (ek l (sl i) k) = k ∧ k ≤ l + sl i ∧ l ≤ k + sl i
  --> E : ek l (sl I) K ≤ sl I ∧ ke l (sl I) (ek l (sl I) K) = K ∧ K ≤ l + sl I ∧ l ≤ K + sl I
  --> this✝ : sl i ≤ 1;  this : sl I ≤ 1
  have R (k n j i) : RF (rsrc (KV k) (mo n 45) (MS j) (MS i)) := (KB.KV k).rsrc (RF.mo _ (by norm_num)) (rMS _) (rMS _)
  have P {n i k} (hn : n ∈ range (87 - l)) (hi : i < 5) (h : sel l (sl i) k = 0) {r : ℝ} (hr : 0 < r) (j) : rsrc (KV k) (mo (n + l) 45) (MS j) (MS i) r = MS j r * PX k (hX l n i (ek l (sl i) k)) r := by
    have q : hL l n = l := if_pos hl
    rw [rsrc, HF_mo hl (mem_range.1 hn), hX_eq F T (by rw [hN, if_pos hl]; exact mem_range.1 hn) hi (by rwa [q]) hr, q]
  have Q (a) : hQ l i (ek l (sl i) k) I (ek l (sl I) K) a = ∑ n ∈ range (87 - l), pq (hX l n i (ek l (sl i) k)) (hY l n I (ek l (sl I) K)) a := by rw [hQ, if_pos ⟨o, e.1, E.1⟩]; /-> ⊢ (∑ n ∈ range (87 - l), if a < 304 then ∑ v ∈ range (min 152 (a + 1) - (a + 1 - 152)), hX l n i (ek l (sl i) k) (a + 1 - 152 + v + 1) * hY l n I (ek l (sl I) K) (a - (a + 1 - 152 + v) + 1) else if a < 456 then hX l n i (ek l (sl i) k) 0 * hY l n I (ek l (sl I) K) (a - 303) + hY l n I (ek l (sl I) K) 0 * hX l n i (ek l (sl i) k) (a - 303) else hX l n i (ek l (sl i) k) 0 * hY l n I (ek l (sl I) K) 0) = … -/ rfl
  simp only [Q, sum_mul]; conv_rhs => rw [sum_comm]
  --> ⊢ … = ∑ y ∈ range (87 - l), ∑ x ∈ range 457, pq (hX l y i (ek l (sl i) k)) (hY l y I (ek l (sl I) K)) x * mo1 (k + K) j J x
  refine sum_congr rfl fun n hn => ?_
  --> n : ℕ;  hn : n ∈ range (87 - l)
  --> ⊢ … = ∑ x ∈ range 457, pq (hX l n i (ek l (sl i) k)) (hY l n I (ek l (sl I) K)) x * mo1 (k + K) j J x
  rw [← ip_sum' _ _ (fun m => R ..) (R ..).sl]
  --> ⊢ (ip … fun r => ∑ i ∈ range (87 - l), ym l n i * rsrc (KV K) (mo (i + l) 45) (MS J) (MS I) r) = …
  refine triple (by omega) _ _ 96 (ooc j J) ((R ..).mul (RF.sum _ fun m => (R ..).cmul _).sl) fun r hr => ?_
  --> r : ℝ;  hr : r > 0
  --> ⊢ rsrc (KV k) (mo (n + l) 45) (MS j) (MS i) r * (fun r => …) r = PE 96 (ooc j J) 90 r * (PX k (hX l n i (ek l (sl i) k)) r * PX K (hY l n I (ek l (sl I) K)) r)
  beta_reduce; rw [P hn hi h hr, sum_congr rfl fun m hm => by rw [P hm hI H hr, mul_left_comm], ← mul_sum, PX_sum, ← ooc_eq F T hj hJ]
  --> ⊢ MS j r * PX k (hX l n i (ek l (sl i) k)) r * (MS J r * PX K (fun j => ∑ a ∈ range (87 - l), ym l n a * hX l a I (ek l (sl I) K) j) r) = MS j r * MS J r * …
  unfold hY; /-> ⊢ … = MS j r * MS J r * (PX k (hX l n i (ek l (sl i) k)) r * PX K (fun i => ∑ m ∈ range (87 - l), ym l n m * hX l m I (ek l (sl I) K) i) r) -/ ring
theorem tT_eq {p q : Ix × Ix} (hl : l < 64) (hi : p.1.1 < 5) (hj : p.2.1 < 5) (hI : q.1.1 < 5) (hJ : q.2.1 < 5) (h : sel l (sl p.1.1) k = 0) (H : sel l (sl q.1.1) K = 0) :
    SY.T l p q k K = tT l p.1.1 p.2.1 k q.1.1 q.2.1 K := by
  have e := ek_ok h; have E := ek_ok H; have := sl1 F T hi; have := sl1 F T hI
  --> e : ek l (sl p.1.1) k ≤ sl p.1.1 ∧ ke l (sl p.1.1) (ek l (sl p.1.1) k) = k ∧ k ≤ l + sl p.1.1 ∧ l ≤ k + sl p.1.1
  --> E : ek l (sl q.1.1) K ≤ sl q.1.1 ∧ ke l (sl q.1.1) (ek l (sl q.1.1) K) = K ∧ K ≤ l + sl q.1.1 ∧ l ≤ K + sl q.1.1
  --> this✝ : sl p.1.1 ≤ 1;  this : sl q.1.1 ≤ 1
  unfold Sys.T tT; congr 1
  --> ⊢ (Sl (kern (k + K) 0) (fun r => SY.om l r * (SY.M p.1.1 r * SY.M q.1.1 r)) fun r => SY.M p.2.1 r * SY.M q.2.1 r) = ∑ a ∈ range 100, oom l p.1.1 q.1.1 a * kvo (k + K) p.2.1 q.2.1 a
  · show Sl _ (fun r => SY.om l r * (MS _ r * MS _ r)) (fun r => MS _ r * MS _ r) = _
    --> ⊢ (Sl (kern (k + K) 0) (fun r => SY.om l r * (MS p.1.1 r * MS q.1.1 r)) fun r => MS p.2.1 r * MS q.2.1 r) = …
    rw [funext (oom_eq F T hi hI), funext (ooc_eq F T hj hJ), Sl_PE (KB.kern _ (by omega))]
    --> ⊢ ∑ a ∈ range 100, oom l p.1.1 q.1.1 a * ∑ b ∈ range 96, Sl (kern (k + K) 0) (mo a 90) (mo b 90) * ooc p.2.1 q.2.1 b = …
    simp only [Sl_kn (show k + K ≤ 140 by omega) (Nat.zero_le 3), kvo]
  --> ⊢ ∑ n ∈ range (SY.N2 l), ∑ m ∈ range (SY.N2 l), SY.Ym l n m * ip (SY.rs p.swap k (SY.B l n)) (SY.rs q.swap K (SY.B l m)) = if l < 15 then if q.1.1 ≤ p.1.1 then ∑ a ∈ range 457, hQ l p.1.1 (ek l (sl p.1.1) k) q.1.1 (ek l (sl q.1.1) K) a * mo1 (k + K) p.2.1 q.2.1 a else ∑ a ∈ range 457, hQ l q.1.1 (ek l (sl q.1.1) K) p.1.1 (ek l (sl p.1.1) k) a * mo1 (K + k) q.2.1 p.2.1 a else 0
  · by_cases c : l < 15; swap; /-> c : ¬l < 15 -/ simp [SY, c]
    --> c : l < 15
    simp only [Sys.rs, SY, c, if_true, Prod.fst_swap, Prod.snd_swap]; split_ifs with o
    --> o : q.1.1 ≤ p.1.1
    --> ⊢ ∑ n ∈ range (87 - l), ∑ m ∈ range (87 - l), ym l n m * ip (rsrc (KV k) (mo (n + l) 45) (MS p.2.1) (MS p.1.1)) (rsrc (KV K) (mo (m + l) 45) (MS q.2.1) (MS q.1.1)) = …
    · exact hQ_eq F T c hi hj hI hJ h H o
    --> o : ¬q.1.1 ≤ p.1.1
    --> ⊢ ∑ n ∈ range (87 - l), ∑ m ∈ range (87 - l), ym l n m * ip (rsrc (KV k) (mo (n + l) 45) (MS p.2.1) (MS p.1.1)) (rsrc (KV K) (mo (m + l) 45) (MS q.2.1) (MS q.1.1)) = …
    · rw [← hQ_eq F T c hI hJ hi hj H h (by omega), sum_comm]
      --> ⊢ ∑ y ∈ range (87 - l), ∑ x ∈ range (87 - l), ym l x y * ip (rsrc (KV k) (mo (x + l) 45) (MS p.2.1) (MS p.1.1)) (rsrc (KV K) (mo (y + l) 45) (MS q.2.1) (MS q.1.1)) = ∑ n ∈ range (87 - l), ∑ m ∈ range (87 - l), ym l n m * ip (rsrc (KV K) (mo (n + l) 45) (MS q.2.1) (MS q.1.1)) (rsrc (KV k) (mo (m + l) 45) (MS p.2.1) (MS p.1.1))
      exact sum_congr rfl fun n _ => sum_congr rfl fun m _ => by rw [ip_comm, ym, ym, max_comm, min_comm]
theorem tZ_eq (z) (hs : s < nS) (hi : i < 5) (hj : j < 5) (hI : I < 5) (hJ : J < 5) (v : vk l (sl s) (sl i) (sl j) k = 0) (V : vk l (sl s) (sl I) (sl J) K = 0) :
    SY.Z l (rsrc (KV k) (HF (15 + z) s) (MS i) (MS j)) (rsrc (KV K) (HF (15 + z) s) (MS I) (MS J)) = tZ z s l i j k I J K := by
  obtain ⟨v1, v2⟩ := Nat.add_eq_zero_iff.1 v; obtain ⟨V1, V2⟩ := Nat.add_eq_zero_iff.1 V
  --> v1 : sel l (sl i) k = 0;  v2 : sel (sl s) (sl j) k = 0;  V1 : sel l (sl I) K = 0
  --> V2 : sel (sl s) (sl J) K = 0
  have e1 := ek_ok v1; have e2 := ek_ok v2; have E1 := ek_ok V1; have E2 := ek_ok V2
  --> e1 : ek l (sl i) k ≤ sl i ∧ ke l (sl i) (ek l (sl i) k) = k ∧ k ≤ l + sl i ∧ l ≤ k + sl i
  --> e2 : ek (sl s) (sl j) k ≤ sl j ∧ ke (sl s) (sl j) (ek (sl s) (sl j) k) = k ∧ k ≤ sl s + sl j ∧ sl s ≤ k + sl j
  --> E1 : ek l (sl I) K ≤ sl I ∧ ke l (sl I) (ek l (sl I) K) = K ∧ K ≤ l + sl I ∧ l ≤ K + sl I
  --> E2 : ek (sl s) (sl J) K ≤ sl J ∧ ke (sl s) (sl J) (ek (sl s) (sl J) K) = K ∧ K ≤ sl s + sl J ∧ sl s ≤ K + sl J
  have := sl1 F T hi; have := sl1 F T hI; have := sl1 F T hj; have := (F.2.2.2.1 s hs).1
  --> this✝² : sl i ≤ 1;  this✝¹ : sl I ≤ 1;  this✝ : sl j ≤ 1;  this : sl s < 8
  have hl : l < 15 := by omega
  have q : hL (15 + z) s = sl s := if_neg (by omega)
  have hn : s < hN (15 + z) := by rwa [hN, if_neg (by omega)]
  have R (k j i) : RF (rsrc (KV k) (HF (15 + z) s) (MS j) (MS i)) := (KB.KV k).rsrc (rHF ..) (rMS _) (rMS _)
  unfold Sys.Z tZ; congr 1
  --> ⊢ ip (fun r => SY.om l r * rsrc (KV k) (HF (15 + z) s) (MS i) (MS j) r) … = ∑ a ∈ range 457, hP z s j (ek (sl s) (sl j) k) J (ek (sl s) (sl J) K) a * mo2 l (k + K) i I a
  · refine (triple (k := k) (k' := K) (by omega) (hX (15 + z) s j (ek (sl s) (sl j) k)) (hX (15 + z) s J (ek (sl s) (sl J) K)) 100 (oom l i I) ((RF.mul' ((SY_good F).som l) (R ..)).mul (R ..).sl) fun r hr => ?_).trans (sum_congr rfl fun a _ => ?_)
    --> r : ℝ;  hr : r > 0
    --> ⊢ … * rsrc (KV K) (HF (15 + z) s) (MS I) (MS J) r = PE 100 (oom l i I) 90 r * (PX k (hX (15 + z) s j (ek (sl s) (sl j) k)) r * PX K (hX (15 + z) s J (ek (sl s) (sl J) K)) r)
    · beta_reduce; rw [← oom_eq F T hi hI, rsrc, rsrc, hX_eq F T hn hj (by rwa [q]) hr, hX_eq F T hn hJ (by rwa [q]) hr, q]; /-> ⊢ SY.om l r * (MS i r * …) * (MS I r * …) = SY.om l r * (MS i r * MS I r) * (PX k (hX (15 + z) s j (ek (sl s) (sl j) k)) r * PX K (hX (15 + z) s J (ek (sl s) (sl J) K)) r) -/ ring
    --> a : ℕ;  x✝ : a ∈ range 457
    --> ⊢ pq (hX (15 + z) s j (ek (sl s) (sl j) k)) (hX (15 + z) s J (ek (sl s) (sl J) K)) a * ∑ j ∈ range 100, oom l i I j * fpF (pqe a) (j + (pqi a + 140 - (k + K))) = …
    · rw [mo2, if_pos (by omega)]; /-> ⊢ … = … * ∑ a_1 ∈ range 100, oom l i I a_1 * fpF (pqe a) (a_1 + (pqi a + 140 - (k + K))) -/ rfl
  --> ⊢ ∑ n ∈ range (SY.N2 l), ∑ m ∈ range (SY.N2 l), SY.Ym l n m * (ip … (SY.B l n) * ip … (SY.B l m)) = ∑ n ∈ range (87 - l), hS z s j (ek (sl s) (sl j) k) l i n * hZ z s J (ek (sl s) (sl J) K) l I n
  · have P {n i j k} (h : n ∈ range (87 - l)) (hi : i < 5) (hj : j < 5) (v1 : sel l (sl i) k = 0) (v2 : sel (sl s) (sl j) k = 0) :
        ip (rsrc (KV k) (HF (15 + z) s) (MS i) (MS j)) (mo (n + l) 45) = hS z s j (ek (sl s) (sl j) k) l i n := by
      have e := ek_ok v2; have := sl1 F T hj
      --> e : ek (sl s) (sl j) k ≤ sl j ∧ ke (sl s) (sl j) (ek (sl s) (sl j) k) = k ∧ k ≤ sl s + sl j ∧ sl s ≤ k + sl j
      --> this : sl j ≤ 1
      rw [ip_rsrc, HF_mo hl (mem_range.1 h), hD_eq F T hn hj, hD_eq F T (by rw [hN, if_pos hl]; exact mem_range.1 h) hi]
      --> ⊢ Sl (KV k) (PE 135 (hD l n i) 90) (PE 135 (hD (15 + z) s j) 90) = hS z s j (ek (sl s) (sl j) k) l i n
      simp only [hS, hV, e.2.1, v1, if_true]; /-> ⊢ … = ∑ x ∈ range 135, hD l n i x * ∑ x_1 ∈ range 135, km k 0 x x_1 * hD (15 + z) s j x_1 -/ exact Sl_km (k := k) (by omega) 0 ..
    simp only [SY, hl, if_true]; refine sum_congr rfl fun n h => ?_
    --> n : ℕ;  h : n ∈ range (87 - l)
    --> ⊢ ∑ m ∈ range (87 - l), ym l n m * (ip … (mo (n + l) 45) * ip … (mo (m + l) 45)) = …
    rw [hZ, E2.2.1, if_pos V1, mul_sum]; refine sum_congr rfl fun m h' => ?_
    --> m : ℕ;  h' : m ∈ range (87 - l)
    --> ⊢ … = hS z s j (ek (sl s) (sl j) k) l i n * (ym l n m * hS z s J (ek (sl s) (sl J) K) l I m)
    rw [P h hi hj v1 v2, P h' hI hJ V1 V2]; /-> ⊢ ym l n m * (hS z s j (ek (sl s) (sl j) k) l i n * hS z s J (ek (sl s) (sl J) K) l I m) = … -/ ring
theorem tC_eq {w} {W : ℕ → ℝ} (hW : ∀ s < nS, W s = tw w l s) (hl : l < 64) {p q : Ix × Ix} (hp : p ∈ SY.O ×ˢ SY.O) (hq : q ∈ SY.O ×ˢ SY.O) :
    SY.Cm W l p q = tC w l p.1.1 p.1.2 p.2.1 p.2.2 q.1.1 q.1.2 q.2.1 q.2.2 := by
  simp only [mem_product, mem_orbs, SY] at hp hq
  --> hp : (p.1.1 < 5 ∧ p.1.2 < 2 * sl p.1.1 + 1) ∧ p.2.1 < 5 ∧ p.2.2 < 2 * sl p.2.1 + 1
  --> hq : (q.1.1 < 5 ∧ q.1.2 < 2 * sl q.1.1 + 1) ∧ q.2.1 < 5 ∧ q.2.2 < 2 * sl q.2.1 + 1
  obtain ⟨⟨hi, hc⟩, hj, hd⟩ := hp; obtain ⟨⟨hI, hc'⟩, hJ, hd'⟩ := hq
  --> hi : p.1.1 < 5;  hc : p.1.2 < 2 * sl p.1.1 + 1;  hj : p.2.1 < 5;  hd : p.2.2 < 2 * sl p.2.1 + 1
  --> hI : q.1.1 < 5;  hc' : q.1.2 < 2 * sl q.1.1 + 1;  hJ : q.2.1 < 5;  hd' : q.2.2 < 2 * sl q.2.1 + 1
  trans ∑ m ∈ range (l + 3), ∑ k ∈ range (l + 2), ∑ K ∈ range (l + 2), (∑ i ∈ range (2 * l + 1), ∑ j ∈ range (2 * m + 1),
    Ang (l, i) (m, j) (sl p.1.1, p.1.2) (sl p.2.1, p.2.2) k * Ang (l, i) (m, j) (sl q.1.1, q.1.2) (sl q.2.1, q.2.2) K) * SY.Rd W l m p q k K
  --> ⊢ SY.Cm W l p q = ∑ m ∈ range (l + 3), ∑ k ∈ range (l + 2), ∑ K ∈ range (l + 2), (∑ i ∈ range (2 * l + 1), ∑ j ∈ range (2 * m + 1), Ang (l, i) (m, j) (sl p.1.1, p.1.2) (sl p.2.1, p.2.2) k * Ang (l, i) (m, j) (sl q.1.1, q.1.2) (sl q.2.1, q.2.2) K) * SY.Rd W l m p q k K
  · simp only [Sys.Cm, Sys.C2, sum_orbs, sum_mul]; rw [sum_comm]; refine sum_congr rfl fun m _ => ?_
    --> m : ℕ;  x✝ : m ∈ range (l + 3)  ⊢ (long)
    rw [← sum_product' (range (2 * l + 1)), sum_comm]; refine sum_congr rfl fun k _ => ?_
    --> k : ℕ;  x✝ : k ∈ range (l + 2)
    --> ⊢ ∑ x ∈ range (2 * l + 1) ×ˢ range (2 * m + 1), ∑ x_1 ∈ range (l + 2), SY.An (l, x.1) (m, x.2) p k * SY.An (l, x.1) (m, x.2) q x_1 * SY.Rd W l m p q k x_1 = ∑ x ∈ range (l + 2), ∑ x_1 ∈ range (2 * l + 1), ∑ i ∈ range (2 * m + 1), Ang (l, x_1) (m, i) (sl p.1.1, p.1.2) (sl p.2.1, p.2.2) k * Ang (l, x_1) (m, i) (sl q.1.1, q.1.2) (sl q.2.1, q.2.2) x * SY.Rd W l m p q k x
    rw [sum_comm]; /-> ⊢ ∑ y ∈ range (l + 2), ∑ x ∈ …, SY.An (l, x.1) (m, x.2) p k * SY.An (l, x.1) (m, x.2) q y * SY.Rd W l m p q k y = … -/ exact sum_congr rfl fun K _ => sum_product ..
  --> ⊢ ∑ m ∈ range (l + 3), ∑ k ∈ range (l + 2), ∑ K ∈ range (l + 2), (∑ i ∈ range (2 * l + 1), ∑ j ∈ range (2 * m + 1), Ang (l, i) (m, j) (sl p.1.1, p.1.2) (sl p.2.1, p.2.2) k * Ang (l, i) (m, j) (sl q.1.1, q.1.2) (sl q.2.1, q.2.2) K) * SY.Rd W l m p q k K = …
  refine sum_congr rfl fun m _ => sum_congr rfl fun k _ => ?_
  --> m : ℕ;  x✝¹ : m ∈ range (l + 3);  k : ℕ;  x✝ : k ∈ range (l + 2)
  --> ⊢ … = if vk l m (sl p.1.1) (sl p.2.1) k = 0 then ∑ K ∈ range (l + 2), if vk l m (sl q.1.1) (sl q.2.1) K = 0 then tB (sl p.1.1 + p.1.2) (sl p.2.1 + p.2.2) (ek l (sl p.1.1) k) (sl q.1.1 + q.1.2) (sl q.2.1 + q.2.2) (ek l (sl q.1.1) K) l (m + 2 - l) * tR p.1.1 p.2.1 (ek l (sl p.1.1) k) q.1.1 q.2.1 (ek l (sl q.1.1) K) w l (m + 2 - l) else 0 else 0
  split_ifs with v; swap
  --> v : ¬vk l m (sl p.1.1) (sl p.2.1) k = 0
  --> ⊢ ∑ K ∈ range (l + 2), (∑ i ∈ range (2 * l + 1), ∑ j ∈ range (2 * m + 1), Ang (l, i) (m, j) (sl p.1.1, p.1.2) (sl p.2.1, p.2.2) k * Ang (l, i) (m, j) (sl q.1.1, q.1.2) (sl q.2.1, q.2.2) K) * SY.Rd W l m p q k K = 0
  · exact sum_eq_zero fun K _ => mul_eq_zero_of_left (sum_eq_zero fun i h => sum_eq_zero fun j h' => by rw [Ang_band (mem_range.1 h) (mem_range.1 h') hc hd (v ·.1), zero_mul]) _
  --> v : vk l m (sl p.1.1) (sl p.2.1) k = 0  ⊢ (long)
  refine sum_congr rfl fun K _ => ?_
  --> K : ℕ;  x✝ : K ∈ range (l + 2)  ⊢ (long)
  split_ifs with V; swap
  --> V : ¬vk l m (sl q.1.1) (sl q.2.1) K = 0
  --> ⊢ (∑ i ∈ range (2 * l + 1), ∑ j ∈ range (2 * m + 1), Ang (l, i) (m, j) (sl p.1.1, p.1.2) (sl p.2.1, p.2.2) k * Ang (l, i) (m, j) (sl q.1.1, q.1.2) (sl q.2.1, q.2.2) K) * SY.Rd W l m p q k K = 0
  · exact mul_eq_zero_of_left (sum_eq_zero fun i h => sum_eq_zero fun j h' => by rw [Ang_band (mem_range.1 h) (mem_range.1 h') hc' hd' (V ·.1), mul_zero]) _
  --> V : vk l m (sl q.1.1) (sl q.2.1) K = 0
  --> ⊢ (∑ i ∈ range (2 * l + 1), ∑ j ∈ range (2 * m + 1), Ang (l, i) (m, j) (sl p.1.1, p.1.2) (sl p.2.1, p.2.2) k * Ang (l, i) (m, j) (sl q.1.1, q.1.2) (sl q.2.1, q.2.2) K) * SY.Rd W l m p q k K = tB (sl p.1.1 + p.1.2) (sl p.2.1 + p.2.2) (ek l (sl p.1.1) k) (sl q.1.1 + q.1.2) (sl q.2.1 + q.2.2) (ek l (sl q.1.1) K) l (m + 2 - l) * tR p.1.1 p.2.1 (ek l (sl p.1.1) k) q.1.1 q.2.1 (ek l (sl q.1.1) K) w l (m + 2 - l)
  obtain ⟨v1, v2⟩ := Nat.add_eq_zero_iff.1 v; obtain ⟨V1, V2⟩ := Nat.add_eq_zero_iff.1 V
  --> v1 : sel l (sl p.1.1) k = 0;  v2 : sel m (sl p.2.1) k = 0;  V1 : sel l (sl q.1.1) K = 0
  --> V2 : sel m (sl q.2.1) K = 0
  have e1 := ek_ok v1; have e2 := ek_ok v2; have i1 := sl1 F T hi; have j1 := sl1 F T hj
  --> e1 : ek l (sl p.1.1) k ≤ sl p.1.1 ∧ ke l (sl p.1.1) (ek l (sl p.1.1) k) = k ∧ k ≤ l + sl p.1.1 ∧ l ≤ k + sl p.1.1
  --> e2 : ek m (sl p.2.1) k ≤ sl p.2.1 ∧ ke m (sl p.2.1) (ek m (sl p.2.1) k) = k ∧ k ≤ m + sl p.2.1 ∧ m ≤ k + sl p.2.1
  --> i1 : sl p.1.1 ≤ 1;  j1 : sl p.2.1 ≤ 1
  rw [tB_eq i1 j1 (sl1 F T hI) (sl1 F T hJ) hc hd hc' hd' v V, tR, e1.2.1, (ek_ok V1).2.1, show l + (m + 2 - l) - 2 = m by omega, tRd, if_pos ⟨v, V⟩,
    Sys.Rd, tT_eq F T hl hi hj hI hJ v1 V1, ← sum_filter]
  congr 2; refine sum_congr rfl fun s hs => ?_
  --> s : ℕ;  hs : s ∈ {a ∈ range nS | sl a = m}
  --> ⊢ W s * SY.Z l (SY.rs p k fun r => SY.M s r + SY.U s r) (SY.rs q K fun r => SY.M s r + SY.U s r) - SY.Z l (SY.rs p k (SY.M s)) (SY.rs q K (SY.M s)) = tw w l s * tZ 1 s l p.1.1 p.2.1 k q.1.1 q.2.1 K - tZ 0 s l p.1.1 p.2.1 k q.1.1 q.2.1 K
  obtain ⟨hs', rfl⟩ := mem_filter.1 hs; replace hs : s < nS := mem_range.1 hs'
  --> hs' : s ∈ range nS;  x✝ : sl s ∈ range (l + 3);  v : vk l (sl s) (sl p.1.1) (sl p.2.1) k = 0
  --> V : vk l (sl s) (sl q.1.1) (sl q.2.1) K = 0;  v2 : sel (sl s) (sl p.2.1) k = 0
  --> V2 : sel (sl s) (sl q.2.1) K = 0
  --> e2 : ek (sl s) (sl p.2.1) k ≤ sl p.2.1 ∧ ke (sl s) (sl p.2.1) (ek (sl s) (sl p.2.1) k) = k ∧ k ≤ sl s + sl p.2.1 ∧ sl s ≤ k + sl p.2.1
  have a0 : HF (15 + 0) s = MS s := by rw [MS_PE s (n := 87) (by omega)]; /-> ⊢ HF (15 + 0) s = PE 87 (mc s) 45 -/ rfl
  have a1 : HF (15 + 1) s = fun r => MS s r + US s r := by
    rw [MS_PE s (n := 87) (by omega), US_PE (F.2.2.2.1 s hs).1]; funext r; /-> r : ℝ  ⊢ HF (15 + 1) s r = PE 87 (mc s) 45 r + PE 87 (uc s) 45 r -/ simp [HF, PE, hC, add_mul, sum_add_distrib]
  rw [← tZ_eq F T 0 hs hi hj hI hJ v V, ← tZ_eq F T 1 hs hi hj hI hJ v V, hW s hs, a0, a1]; /-> ⊢ tw w l s * … - … = tw w l s * SY.Z l (rsrc (KV k) (fun r => MS s r + US s r) (MS p.1.1) (MS p.2.1)) (rsrc (KV K) (fun r => MS s r + US s r) (MS q.1.1) (MS q.2.1)) - SY.Z l (rsrc (KV k) (MS s) (MS p.1.1) (MS p.2.1)) (rsrc (KV K) (MS s) (MS q.1.1) (MS q.2.1)) -/ rfl
theorem tH_eq : ip (fun r => r ^ 3 * SY.dens r) SY.dens / 226920 = tH := by
  have d : SY.dens = fun r => ∑ a ∈ range 96, tdn a * mo a 90 r := by
    funext r; simp only [Sys.dens, SY, tdn, sum_mul]; rw [sum_comm]
    --> r : ℝ
    --> ⊢ ∑ s ∈ range 5, (2 * ↑(sl s) + 1) * (MS s r * MS s r) = ∑ y ∈ range 5, ∑ x ∈ range 96, (2 * ↑(sl y) + 1) * ooc y y x * mo x 90 r
    exact sum_congr rfl fun s hs => by simp only [ooc_eq F T (mem_range.1 hs) (mem_range.1 hs), PE, mul_sum, mul_assoc]
  rw [d]; simp only [mul_sum, mul_left_comm (_ ^ 3 : ℝ)]
  --> ⊢ (ip (fun r => ∑ x ∈ range 96, tdn x * (r ^ 3 * mo x 90 r)) fun r => ∑ a ∈ range 96, tdn a * mo a 90 r) / 226920 = tH
  rw [ip_lin (F := fun a r => r ^ 3 * mo a 90 r) _ _ _ _ (fun a => RF.mul' (by fun_prop) (RF.mo _ (by norm_num))) fun a => RF.mo _ (by norm_num), tH]
  --> ⊢ (∑ a ∈ range 96, tdn a * ∑ b ∈ range 96, ip (fun r => r ^ 3 * mo a 90 r) (mo b 90) * tdn b) / 226920 = (∑ a ∈ range 96, tdn a * ∑ b ∈ range 96, ↑(a + b + 5).factorial / 180 ^ (a + b + 6) * tdn b) / 226920
  congr! 5 with a _ b _
  --> a : ℕ;  a✝¹ : a ∈ range 96;  b : ℕ;  a✝ : b ∈ range 96
  --> ⊢ ip (fun r => r ^ 3 * mo a 90 r) (mo b 90) = ↑(a + b + 5).factorial / 180 ^ (a + b + 6)
  rw [← int_mo (a + b + 5) (by norm_num : (0 : ℝ) < 180)]; unfold ip; rw [int_mur]; congr 1; funext r
  --> r : ℝ  ⊢ r ^ 2 * ((fun r => r ^ 3 * mo a 90 r) r * mo b 90 r) = mo (a + b + 5) 180 r
  beta_reduce; rw [mul_assoc (r ^ 3), mo_mul]; norm_num [mo]; /-> ⊢ r ^ 2 * (r ^ 3 * (r ^ (a + b) * rexp (-(180 * r)))) = r ^ (a + b + 5) * rexp (-(180 * r)) -/ ring
def odec (x : ℕ) : Ix × Ix := ((osh (x / 9), oix (x / 9)), (osh (x % 9), oix (x % 9)))
theorem OO_eq : SY.O ×ˢ SY.O = (range 81).image odec := by
  have : SY.O = orbs 5 (· / 3) := by
    ext p; simp only [Sys.O, mem_orbs]; /-> p : Ix  ⊢ p.1 < 5 ∧ p.2 < 2 * SY.ls p.1 + 1 ↔ p.1 < 5 ∧ p.2 < 2 * (p.1 / 3) + 1 -/ exact and_congr_right fun hs => by simp only [SY, F.2.2.1 _ hs]
  rw [this]; /-> ⊢ ((orbs 5 fun x => x / 3) ×ˢ orbs 5 fun x => x / 3) = image odec (range 81) -/ decide +kernel
theorem sum_OO (f : Ix × Ix → ℝ) : ∑ p ∈ SY.O ×ˢ SY.O, f p = ∑ x ∈ range 81, f (odec x) := by
  have : ∀ x ∈ range 81, ∀ y ∈ range 81, odec x = odec y → x = y := by decide +kernel
  rw [OO_eq F T, sum_image fun x hx y hy => this x hx y hy]
def CtM (a b : Ix × Ix) : ℝ := ∑ L ∈ range 15, oCt L a.1.1 a.2.1 b.1.1 b.2.1 * Pj (sl a.1.1) (sl a.2.1) (sl b.1.1) (sl b.2.1) L a.1.2 a.2.2 b.1.2 b.2.2
theorem tn_lower {ψ} (h : St ψ) (G) : dot SY.J SY.Am (fun i j => g1 (embed 6 ψ) (SY.χ i) (SY.χ j)) + ∑ p ∈ SY.J, th1 p.1 * g1 (embed 6 ψ) (SY.χ p) (SY.χ p) - tc0
    - dot (SY.O ×ˢ SY.O) (Dm (embed 6 ψ) SY.χ) CtM + ∑ a ∈ SY.O ×ˢ SY.O, ∑ c ∈ SY.J ×ˢ SY.J, Wm wV SY.υ SY.χ c a * Dm (embed 6 ψ) SY.χ a c
    + dot (SY.J ×ˢ SY.J) (Baz (SY.J ×ˢ SY.J) (fun a => if a ∈ SY.O ×ˢ SY.O then 1 else 0) (Wm wV SY.χ SY.χ) (Wm wR SY.χ SY.χ) G) (Dm (embed 6 ψ) SY.χ) / 2 ≤ (molecule 12 6 nuclei).energy ψ := by
  obtain ⟨ρ, hρ⟩ : ∃ ρ : ℕ → ℕ → ℝ, ∀ l s, ρ l s = if s < nS then orho (min l 64) s else 1 := ⟨_, fun _ _ => rfl⟩
  have L := (SY_good F).lower2 h (fun l hl => by simp [SY, show ¬l < 15 by omega]) (ρ := ρ)
    (fun l s => by rw [hρ]; split_ifs with h; exacts [T.2.1 _ (by omega) s h, one_pos]) (fun l hl => funext fun s => by simp only [hρ, min_eq_right hl, min_self]) G
  have mem {x} (h : x ∈ range 81) : odec x ∈ SY.O ×ˢ SY.O := by rw [OO_eq F T]; /-> ⊢ odec x ∈ image odec (range 81) -/ exact mem_image_of_mem _ h
  have N {l} (hl : l ≤ 64) : SY.Nr (embed 6 ψ) (ρ l) = 12 - ∑ p ∈ SY.J, (1 - orho l p.1) * g1 (embed 6 ψ) (SY.χ p) (SY.χ p) :=
    by unfold Sys.Nr; rw [sub_right_inj]; /-> ⊢ ∑ p ∈ SY.J, (1 - ρ l p.1) * g1 (embed 6 ψ) (SY.χ p) (SY.χ p) = … -/ exact sum_congr rfl fun p hp => by rw [hρ, if_pos (show p.1 < nS from (mem_orbs.1 hp).1), min_eq_left hl]
  have t {l} (hl : l < 64) : dot (SY.O ×ˢ SY.O) Sys.Id2 (SY.Cm (fun s => 1 / ρ l s) l) = ttr l := by
    rw [Sys.dot_Id2, sum_OO F T]; /-> ⊢ ∑ x ∈ range 81, SY.Cm (fun s => 1 / ρ l s) l (odec x) (odec x) = ttr l -/ exact sum_congr rfl fun x hx => tC_eq F T (w := 1) (fun s hs => by simp [tw, hρ, hs, hl.le]) hl (mem hx) (mem hx)
  have P : PSD (SY.O ×ˢ SY.O) fun a b => CtM a b - (∑ l ∈ range 64, SY.Cm (fun _ => 1) l a b) / 4 := fun z => by
    --> z : Ix × Ix → ℝ
    --> ⊢ 0 ≤ ∑ i ∈ SY.O ×ˢ SY.O, ∑ j ∈ SY.O ×ˢ SY.O, z i * (fun a b => CtM a b - (∑ l ∈ range 64, SY.Cm (fun x => 1) l a b) / 4) i j * z j
    simp only [sum_OO F T]; refine (T.2.2.1 fun x => z (odec x)).trans_eq (sum_congr rfl fun x hx => sum_congr rfl fun y hy => ?_)
    --> x : ℕ;  hx : x ∈ range 81;  y : ℕ;  hy : y ∈ range 81
    --> ⊢ z (odec x) * (fun x y => tS x y) x y * z (odec y) = z (odec x) * (CtM (odec x) (odec y) - (∑ l ∈ range 64, SY.Cm (fun x => 1) l (odec x) (odec y)) / 4) * z (odec y)
    rw [sum_congr rfl fun l hl => tC_eq F T (w := 0) (W := fun _ => 1) (fun s hs => by simp [tw]) (mem_range.1 hl) (mem hx) (mem hy)]; /-> ⊢ … = z (odec x) * (CtM (odec x) (odec y) - (∑ l ∈ range 64, tC 0 l (odec x).1.1 (odec x).1.2 (odec x).2.1 (odec x).2.2 (odec y).1.1 (odec y).1.2 (odec y).2.1 (odec y).2.2) / 4) * z (odec y) -/ rfl
  --> P : PSD (SY.O ×ˢ SY.O) fun a b => CtM a b - (∑ l ∈ range 64, SY.Cm (fun x => 1) l a b) / 4
  have Q := PSD.trace (A := Dm (embed 6 ψ) SY.χ) (DD_psd _ (SY.O ×ˢ SY.O) _ _) (fun _ _ => DD_comm ..) P
  --> Q : 0 ≤ dot (SY.O ×ˢ SY.O) (Dm (embed 6 ψ) SY.χ) fun a b => CtM a b - (∑ l ∈ range 64, SY.Cm (fun x => 1) l a b) / 4
  have E1 (s : Finset (Ix × Ix)) (A B) (C : ℕ → Ix × Ix → Ix × Ix → ℝ) : dot s A (fun a b => B a b - (∑ l ∈ range 64, C l a b) / 4) = dot s A B - (∑ l ∈ range 64, dot s A (C l)) / 4 := by
    simp only [dot, mul_sub, sum_sub_distrib, ← mul_div_assoc, ← sum_div, mul_sum, sum_comm (s := range 64)]
  rw [E1] at Q
  --> Q : 0 ≤ dot (SY.O ×ˢ SY.O) (Dm (embed 6 ψ) SY.χ) CtM - (∑ l ∈ range 64, dot (SY.O ×ˢ SY.O) (Dm (embed 6 ψ) SY.χ) (SY.Cm (fun x => 1) l)) / 4
  rw [tH_eq F T, N le_rfl, sum_add_distrib, sum_congr (f := fun l => 110 * _ * _) rfl fun l hl => by rw [N (mem_range.1 hl).le, t (mem_range.1 hl)]] at L
  have E2 (g : Ix → ℝ) : ∑ l ∈ range 64, 110 * (12 - ∑ p ∈ SY.J, (1 - orho l p.1) * g p) * ttr l + (4 + 110 * (12 - ∑ p ∈ SY.J, (1 - orho 64 p.1) * g p)) * tH = 4 * (tc0 - 198 - ∑ p ∈ SY.J, th1 p.1 * g p) := by
    have : ∑ p ∈ SY.J, th1 p.1 * g p = 27.5 * (∑ l ∈ range 64, ttr l * ∑ p ∈ SY.J, (1 - orho l p.1) * g p + tH * ∑ p ∈ SY.J, (1 - orho 64 p.1) * g p) := by
      simp only [th1, mul_assoc, ← mul_sum]; simp only [add_mul, sum_add_distrib, sum_mul, mul_assoc, ← mul_sum]; rw [sum_comm]; /-> ⊢ 27.5 * (∑ y ∈ range 64, ∑ x ∈ SY.J, ttr y * ((1 - orho y x.1) * g x) + tH * ∑ i ∈ SY.J, (1 - orho 64 i.1) * g i) = … -/ simp only [← mul_sum]
    rw [this, tc0]; simp only [mul_assoc (110 : ℝ), ← mul_sum, sub_mul (12 : ℝ), sum_sub_distrib, mul_comm (ttr _)]; /-> ⊢ 110 * (12 * ∑ i ∈ range 64, ttr i - ∑ x ∈ range 64, (∑ p ∈ SY.J, (1 - orho x p.1) * g p) * ttr x) + … = 4 * (330 * (∑ i ∈ range 64, ttr i + tH) + tH + 198 - 198 - 27.5 * (∑ x ∈ range 64, (∑ p ∈ SY.J, (1 - orho x p.1) * g p) * ttr x + tH * ∑ p ∈ SY.J, (1 - orho 64 p.1) * g p)) -/ ring
  linarith only [L, Q, E2 fun p => g1 (embed 6 ψ) (SY.χ p) (SY.χ p)]
end Ni
end
end

-- Module Sos
def Sos.Facts : Prop :=
  (((2 : ℝ) * (∑ «a» ∈ Finset.range (Numerics.«nS»), ((((2 : ℝ) * ((Nat.cast (Numerics.«sl» «a») : ℝ))) + (1 : ℝ)) * (Numerics.«sX» (3 : ℕ) «a» «a»)))) ≤ (Numerics.«snu»)) ∧
  (((((Numerics.«sLB») / (10000000 : ℝ)) + Numerics.«tc0») + (((((2 : ℝ) * (∑ «a» ∈ Finset.range … (the rest restates the numerics in Lean)
section
noncomputable section
namespace Ni set_option maxHeartbeats 400000
open Finset Numerics QM Real
open QM.Fock (embed)

theorem sel_comm (a b L) : sel a b L = sel b a L := by simp only [sel, td_comm a b, add_comm a b]
theorem sl4_ok {L a b c d} (h : sl4 L a b c d = 0) : ok4 L a b c d = 0 := by
  simp only [sl4, sel, ok4, okk] at *; /-> h : td (sl a) (sl b) L + (sl a + sl b + L) % 2 + (td (sl c) (sl d) L + (sl c + sl d + L) % 2) = 0  ⊢ td (sl a) (sl b) L + td (sl c) (sl d) L + (sl a + sl b + sl c + sl d) % 2 = 0 -/ omega
def SM (w L a b c d : ℕ) : ℝ := Sl (KW w L) (fun r => MS a r * MS b r) fun r => MS c r * MS d r

theorem sv_eq {w L a b c d} (hL : L < 15) (h : sl4 L a b c d = 0) (h1 : a ≤ b) (h2 : c ≤ d) (h3 : a ≤ c) : sv w L a b c d = SM w L a b c d := by
  have e : sel (sl c) (sl d) L = 0 := by unfold sl4 at h; /-> h : sel (sl a) (sl b) L + sel (sl c) (sl d) L = 0 -/ omega
  simp only [SM, MS_PE _ (le_refl 64), PE_mul45, sv, h, h1, h2, h3, and_self, if_true, tr_eq, spk, e]
  --> ⊢ ∑ x ∈ range 128, spp a b x * ∑ j ∈ range 128, km L w x j * spp c d j = Sl (KW w L) (fun r => PE (64 + 64) (cnv 64 64 (mc a) (mc b)) 90 r) fun r => PE (64 + 64) (cnv 64 64 (mc c) (mc d)) 90 r
  exact (Sl_km (by omega) w 128 128 (spp a b) (spp c d)).symm

theorem SM_comm (w L a b c d) : SM w L a b c d = SM w L c d a b := by
  simp only [SM, MS_PE _ (le_refl 64), PE_mul45]
  --> ⊢ (Sl (KW w L) (fun r => PE (64 + 64) (cnv 64 64 (mc a) (mc b)) 90 r) fun r => PE (64 + 64) (cnv 64 64 (mc c) (mc d)) 90 r) = Sl (KW w L) (fun r => PE (64 + 64) (cnv 64 64 (mc c) (mc d)) 90 r) fun r => PE (64 + 64) (cnv 64 64 (mc a) (mc b)) 90 r
  exact (KB.KW w L).comm (RF.PE _ _ (by norm_num)) (RF.PE _ _ (by norm_num))

theorem skip0 (S : ℕ → ℕ → ℝ) (h : ∀ i < po 30, ∀ j < slo i, S i j = 0) (u v N : ℕ) :
    ∑ j ∈ range (N - max (slw u) (slw v)), S u (max (slw u) (slw v) + j) * S v (max (slw u) (slw v) + j) = ∑ j ∈ range N, S u j * S v j := by
  have k (i j) (e : j < slw i) : S i j = 0 := by
    unfold slw at e; split_ifs at e with c
    --> c : i < po 30;  e : j < slo i
    · exact h i c j e
    --> c : ¬i < po 30;  e : j < 0
    · omega
  rw [← sum_Ico_eq_sum_range fun j => S u j * S v j]
  --> ⊢ ∑ k ∈ Ico (max (slw u) (slw v)) N, S u k * S v k = ∑ j ∈ range N, S u j * S v j
  refine sum_subset (fun j => by simp only [mem_Ico, mem_range]; omega) fun j a b => ?_
  --> j : ℕ;  a : j ∈ range N;  b : j ∉ Ico (max (slw u) (slw v)) N  ⊢ S u j * S v j = 0
  simp only [mem_Ico, mem_range] at a b
  --> a : j < N;  b : ¬(max (slw u) (slw v) ≤ j ∧ j < N)
  rcases (by omega : j < slw u ∨ j < slw v) with e | e <;> simp [k _ _ e]

lemma W2_xc {v K} (l : LapK v K) (hv : ∀ x, v (-x) = v x) {e f g h : Space → ℝ} (he : Rapid e) (hf : Rapid f) (hg : Rapid g) (hh : Rapid h) : W2 v e f g h = W2 v f e h g := by
  have t := (int_two (l.w2.mul_rapid ((rapid_ten he hf).mul_slow (rapid_ten hg hh).slow)).integrable).1
  --> t : Integrable (fun p => v (![p.1, p.2] 0 - ![p.1, p.2] 1) * (ten e f ![p.1, p.2] * ten g h ![p.1, p.2])) (volume.prod volume)
  simp only [W2, ov, src, pot, ← MeasureTheory.integral_const_mul, ← MeasureTheory.integral_mul_const]
  --> ⊢ ∫ (x : Space) (a : Space), g x * (f a * h a * v (x - a)) * e x = ∫ (x : Space) (a : Space), h x * (e a * g a * v (x - a)) * f x
  rw [MeasureTheory.integral_integral_swap (t.congr (.of_forall fun p => by simp [ten, Function.uncurry]; /-> p : Space × Space  ⊢ v (p.1 - p.2) * (e p.1 * f p.2 * (g p.1 * h p.2)) = g p.1 * (f p.2 * h p.2 * v (p.1 - p.2)) * e p.1 -/ ring))]
  --> ⊢ ∫ (y : Space) (x : Space), g x * (f y * h y * v (x - y)) * e x = …
  congr! 4; rw [← hv, neg_sub]; /-> x✝¹ x✝ : Space  ⊢ g x✝ * (f x✝¹ * h x✝¹ * v (x✝¹ - x✝)) * e x✝ = h x✝¹ * (e x✝ * g x✝ * v (x✝¹ - x✝)) * f x✝¹ -/ ring

section
variable (G : RG) (F : One.Facts) (T : Tn.Facts)
include G

theorem Rep.tab4 {X x} (h : Rep 0 X x) (S : ∀ p q r s, X p q r s = X r s p q) (S' : ∀ p q r s, X p q r s = X q p s r) (T : ℕ → ℕ → ℝ)
    (k : ∀ i j, T i j = tbl 0 (fun L a b c d => if a ≤ min b (min c d) then x L a b c d else 0) i j := by intros; rfl) :
    Rep 0 X fun L a b c d => if a ≤ min b (min c d) then T (ri L c d) (pc L a b) else if b ≤ min c d then T (ri L d c) (pc L b a) else
      if c ≤ d then T (ri L a b) (pc L c d) else T (ri L b a) (pc L d c) := by
  have h1 : Rep 0 X _ := (h.xc G).of fun p _ q _ r _ s _ => S' p q r s
  --> h1 : Rep 0 X fun L a b c d => x L b a d c
  have h2 : Rep 0 X _ := h.tp.of fun p _ q _ r _ s _ => S p q r s
  --> h2 : Rep 0 X fun L a b c d => x L c d a b
  have h3 : Rep 0 X _ := h1.tp.of fun p _ q _ r _ s _ => S p q r s
  --> h3 : Rep 0 X fun L a b c d => x L d c b a
  refine (h.pick (h1.pick (h2.pick h3 fun _ _ c d => c ≤ d) fun _ b c d => b ≤ min c d) fun a b c d => a ≤ min b (min c d)).congr fun L hL a ha b hb c hc d hd o => ?_
  --> L : ℕ;  hL : L < 15;  a : ℕ;  ha : a < nE 0;  b : ℕ;  hb : b < nS;  c : ℕ;  hc : c < nS;  d : ℕ
  --> hd : d < nS;  o : ok4 L a b c d = 0
  --> ⊢ (if a ≤ min b (min c d) then T (ri L c d) (pc L a b) else …) = if a ≤ min b (min c d) then x L a b c d else if b ≤ min c d then x L b a d c else if c ≤ d then x L c d a b else x L d c b a
  have o1 : ok4 L b a d c = 0 := by have := okk_iff.1 o; exact okk_iff.2 (by rw [td_comm, td_comm (sl d)]; omega)
  have o2 : ok4 L c d a b = 0 := by have := okk_iff.1 o; exact okk_iff.2 (by omega)
  have o3 : ok4 L d c b a = 0 := by have := okk_iff.1 o1; /-> this : td (sl b) (sl a) L = 0 ∧ td (sl d) (sl c) L = 0 ∧ (sl b + sl a) % 2 = (sl d + sl c) % 2 -/ exact okk_iff.2 (by omega)
  rw [k, k, k, k, G.look (by omega) hL ha hb hc hd o, G.look (e := 0) (by omega) hL hb ha hd hc o1, G.look (e := 0) (by omega) hL hc hd ha hb o2,
    G.look (e := 0) (by omega) hL hd hc hb ha o3]
  --> ⊢ (if a ≤ min b (min c d) then if a ≤ min b (min c d) then x L a b c d else 0 else if b ≤ min c d then if b ≤ min a (min d c) then x L b a d c else 0 else if c ≤ d then if c ≤ min d (min a b) then x L c d a b else 0 else if d ≤ min c (min b a) then x L d c b a else 0) = …
  split_ifs <;> first | with_reducible rfl | omega

theorem sl_look {w} {S : ℕ → ℕ → ℝ} (hS : ∀ i j, S i j = tbl 0 (sv w) i j) {x : R4} (hx : ∀ L a b c d, x L a b c d = if a ≤ c then lku S L a b c d else lku S L c d a b)
    {L a b c d} (hL : L < 15) (ha : a < nS) (hb : b < nS) (hc : c < nS) (hd : d < nS) (h : sl4 L a b c d = 0) : x L (min a b) (max a b) (min c d) (max c d) = SM w L a b c d := by
  have k1 : ∀ a < nS, ∀ b < nS, ∀ c < nS, ∀ d < nS, sl4 L a b c d = 0 → a ≤ b → c ≤ d → a ≤ c → lku S L a b c d = SM w L a b c d := fun a ha b hb c hc d hd h h1 h2 h3 => by
    --> ha✝ : a✝ < nS;  hb✝ : b✝ < nS;  hc✝ : c✝ < nS;  hd✝ : d✝ < nS;  h✝ : sl4 L a✝ b✝ c✝ d✝ = 0
    --> h1 : a ≤ b;  h2 : c ≤ d;  h3 : a ≤ c  ⊢ lku S L a b c d = SM w L a b c d
    rw [lku, hS, G.look (e := 0) (by omega) hL ha hb hc hd (sl4_ok h), sv_eq hL h h1 h2 h3]
  have k2 : ∀ a < nS, ∀ b < nS, ∀ c < nS, ∀ d < nS, sl4 L a b c d = 0 → a ≤ b → c ≤ d → x L a b c d = SM w L a b c d := fun a ha b hb c hc d hd h h1 h2 => by
    --> ha✝ : a✝ < nS;  hb✝ : b✝ < nS;  hc✝ : c✝ < nS;  hd✝ : d✝ < nS;  h✝ : sl4 L a✝ b✝ c✝ d✝ = 0
    --> h1 : a ≤ b;  h2 : c ≤ d  ⊢ x L a b c d = SM w L a b c d
    rw [hx]; split_ifs with h3
    --> h3 : a ≤ c  ⊢ lku S L a b c d = SM w L a b c d
    · exact k1 a ha b hb c hc d hd h h1 h2 h3
    --> h3 : ¬a ≤ c  ⊢ lku S L c d a b = SM w L a b c d
    · rw [SM_comm]; /-> ⊢ lku S L c d a b = SM w L c d a b -/ exact k1 c hc d hd a ha b hb (by unfold sl4 at h ⊢; omega) h2 h1 (by omega)
  have s1 := sel_comm (sl a) (sl b) L; have s2 := sel_comm (sl c) (sl d) L
  --> s1 : sel (sl a) (sl b) L = sel (sl b) (sl a) L;  s2 : sel (sl c) (sl d) L = sel (sl d) (sl c) L
  clear k1
  rcases le_total a b with h1 | h1 <;> rcases le_total c d with h2 | h2 <;> simp only [min_eq_left, min_eq_right, max_eq_left, max_eq_right, h1, h2] <;>
    refine (k2 _ (by assumption) _ (by assumption) _ (by assumption) _ (by assumption) (by unfold sl4 at h ⊢; omega) h1 h2).trans ?_ <;> simp only [SM, mul_comm]

theorem slater_ex {w K} (H : LapK w K) {A B C D} (hA : RF A) (hB : RF B) (hC : RF C) (hD : RF D) {p q r s} (hp : p ∈ JE 0) (hq : q ∈ JE 0) (hr : r ∈ JE 0) (hs : s ∈ JE 0)
    (y : ℕ → ℝ) (h : ∀ L < 15, sl4 L p.1 q.1 r.1 s.1 = 0 → y L = Sl (K L) (fun r => A r * B r) fun r => C r * D r) :
    W2 w (orb A (sl p.1, p.2)) (orb C (sl r.1, r.2)) (orb B (sl q.1, q.2)) (orb D (sl s.1, s.2)) =
      ∑ L ∈ range 15, (if sl4 L p.1 q.1 r.1 s.1 = 0 then sgg (sl p.1) (sl q.1) (sl r.1) (sl s.1) L * y L else 0) * PJ L p q r s := by
  have := G.l8 hr; have := G.l8 hs
  --> this✝ : sl r.1 < 8;  this : sl s.1 < 8
  rw [W2, H.slater (a := (sl p.1, p.2)) (b := (sl r.1, r.2)) (c := (sl q.1, q.2)) (d := (sl s.1, s.2)) (L := 15) hA hC hB hD (m2 hp) (m2 hr) (m2 hq) (m2 hs) (by dsimp only; /-> ⊢ sl r.1 + sl s.1 < 15 -/ omega)]
  --> ⊢ (∑ k ∈ range 15, Ang (sl p.1, p.2) (sl r.1, r.2) (sl q.1, q.2) (sl s.1, s.2) k * Sl (K k) (fun r => A r * B r) fun r => C r * D r) = …
  refine sum_congr rfl fun L hL => ?_
  --> L : ℕ;  hL : L ∈ range 15
  --> ⊢ (Ang (sl p.1, p.2) (sl r.1, r.2) (sl q.1, q.2) (sl s.1, s.2) L * Sl (K L) (fun r => A r * B r) fun r => C r * D r) = …
  rw [mem_range] at hL
  --> hL : L < 15
  rw [Ang_Pj G.g (G.l8 hp) (G.l8 hq) (G.l8 hr) (G.l8 hs) hL (m2 hp) (m2 hq) (m2 hr) (m2 hs)]
  --> ⊢ ((if sel (sl p.1) (sl q.1) L + sel (sl r.1) (sl s.1) L = 0 then 4 * π / (2 * ↑L + 1) * gc (sl p.1) (sl q.1) L * gc (sl r.1) (sl s.1) L else 0) * Pj (sl p.1) (sl q.1) (sl r.1) (sl s.1) L p.2 q.2 r.2 s.2 * …) = …
  by_cases e : sl4 L p.1 q.1 r.1 s.1 = 0
  --> e : sl4 L p.1 q.1 r.1 s.1 = 0
  · rw [if_pos e, h L hL e, sgg, tr_eq, PJ]; /-> ⊢ … = ((if sel (sl p.1) (sl q.1) L + sel (sl r.1) (sl s.1) L = 0 then 4 * π / (2 * ↑L + 1) * gc (sl p.1) (sl q.1) L * gc (sl r.1) (sl s.1) L else 0) * Sl (K L) (fun r => A r * B r) fun r => C r * D r) * Pj (sl p.1) (sl q.1) (sl r.1) (sl s.1) L p.2 q.2 r.2 s.2 -/ ring
  --> e : ¬sl4 L p.1 q.1 r.1 s.1 = 0
  · rw [if_neg e]; unfold sl4 at e; rw [if_neg e]; /-> e : ¬sel (sl p.1) (sl q.1) L + sel (sl r.1) (sl s.1) L = 0  ⊢ (0 * … * …) = 0 * PJ L p q r s -/ ring

include F
theorem rep_W {v K} (H : LapK v K) (w) (hK : ∀ L, K L = KW w L) (S : ℕ → ℕ → ℝ) (x : R4) (hS : ∀ i j, S i j = tbl 0 (sv w) i j) (hx : ∀ L a b c d, x L a b c d = if a ≤ c then lku S L a b c d else lku S L c d a b) :
    Rep 0 (fun p q r s => W2 v (SY.χ p) (SY.χ r) (SY.χ q) (SY.χ s)) fun L a b c d => if sl4 L a b c d = 0 then sgg (sl a) (sl b) (sl c) (sl d) L * x L (min a b) (max a b) (min c d) (max c d) else 0 := fun p hp q hq r hr s hs =>
  have R := (SY_good F).rM
  slater_ex G H (R _) (R _) (R _) (R _) hp hq hr hs _ fun L hL e => by
    --> ⊢ x L (min p.1 q.1) (max p.1 q.1) (min r.1 s.1) (max r.1 s.1) = Sl (K L) (fun r => SY.M p.1 r * SY.M q.1 r) fun r_1 => SY.M r.1 r_1 * SY.M s.1 r_1
    rw [hK]; /-> ⊢ … = Sl (KW w L) (fun r => SY.M p.1 r * SY.M q.1 r) … -/ exact sl_look G hS hx hL (mem_orbs.1 hp).1 (mem_orbs.1 hq).1 (mem_orbs.1 hr).1 (mem_orbs.1 hs).1 e

def XV (v : Space → ℝ) : T4 Ix := fun p q r s => W2 v (SY.χ p) (SY.χ q) (SY.χ r) (SY.χ s)
def XG : T4 Ix := fun p q r s => if 5 ≤ r.1 ∨ 5 ≤ s.1 then XV wV p q r s - (ex sGU p q r s + ex sGU q p s r) else 0
def XB : T4 Ix := mul4 (JE 0) (JE 0) XG (mul4 (JE 0) (JE 0) (fun p q r s => XV wR r s p q) XG)
def XU : T4 Ix := fun p q r s => if r.1 < 5 ∧ s.1 < 5 then W2 wV (SY.υ p) (SY.υ q) (SY.χ r) (SY.χ s) else 0
def XW : T4 Ix := fun p q r s => (if 5 ≤ p.1 ∨ 5 ≤ q.1 then XG p q r s else 0) - 0.5 * XB p q r s + XU p q r s -
  if p.1 < 5 ∧ q.1 < 5 ∧ r.1 < 5 ∧ s.1 < 5 then 0.5 * XV wV p q r s + ex oCt p q r s else 0

include T
theorem rep_XW : Rep 0 XW sW := by
  have H := SY_good F
  --> H : SY.Good
  have V : Rep 0 (XV wV) sV := (((rep_W G F lapV 0 (fun _ => rfl) sV1 sV2 (fun _ _ => rfl) (fun _ _ _ _ _ => rfl)).to sV3).cr G).to sV
  have R : Rep 0 (XV wR) sR := (((rep_W G F lapR 1 (fun _ => rfl) sR1 sR2 (fun _ _ => rfl) (fun _ _ _ _ _ => rfl)).to sR3).cr G).to sR
  have U0 : Rep 0 (fun p q r s => XU p r q s) sU2 := fun p hp q hq r hr s hs => by
    --> p : Ix;  hp : p ∈ JE 0;  q : Ix;  hq : q ∈ JE 0;  r : Ix;  hr : r ∈ JE 0;  s : Ix;  hs : s ∈ JE 0
    --> ⊢ (fun p q r s => XU p r q s) p q r s = ex sU2 p q r s
    simp only [XU, ex, sU2]; split_ifs with h
    swap; /-> h : ¬(q.1 < 5 ∧ s.1 < 5)  ⊢ 0 = ∑ x ∈ range 15, 0 * PJ x p q r s -/ · simp
    --> h : q.1 < 5 ∧ s.1 < 5
    --> ⊢ W2 wV (SY.υ p) (SY.υ r) (SY.χ q) (SY.χ s) = ∑ x ∈ range 15, sU1 x p.1 q.1 r.1 s.1 * PJ x p q r s
    refine slater_ex G lapV (H.rU _) (H.rM _) (H.rU _) (H.rM _) hp hq hr hs _ fun L hL e => ?_
    --> L : ℕ;  hL : L < 15;  e : sl4 L p.1 q.1 r.1 s.1 = 0
    --> ⊢ tr (∑ i ∈ range 135, Numerics.sup p.1 q.1 i * suk r.1 s.1 L i) = Sl (KV L) (fun r => SY.U p.1 r * SY.M q.1 r) fun r_1 => SY.U r.1 r_1 * SY.M s.1 r_1
    have e' : sel (sl r.1) (sl s.1) L = 0 := by unfold sl4 at e; /-> e : sel (sl p.1) (sl q.1) L + sel (sl r.1) (sl s.1) L = 0 -/ omega
    simp only [SY, US_PE (G.l8 hp), US_PE (G.l8 hr), MO_PE F T h.1, MO_PE F T h.2, PE_mul45, tr_eq, suk, e', if_true]
    --> ⊢ ∑ x ∈ range 135, Numerics.sup p.1 q.1 x * ∑ j ∈ range 135, km L 0 x j * Numerics.sup r.1 s.1 j = Sl (KV L) (fun r => PE (87 + 48) (cnv 87 48 (uc p.1) (mc q.1)) 90 r) fun r_1 => PE (87 + 48) (cnv 87 48 (uc r.1) (mc s.1)) 90 r_1
    exact (Sl_km (by omega) 0 135 135 (sup p.1 q.1) (sup r.1 s.1)).symm
  have U : Rep 0 XU sU := (U0.cr G).to sU
  have g : Rep 0 XG (lku sGt) := (((V.sub ((Rep.self 0 sGU).add ((Rep.self 0 sGU).xc G))).ite fun _ _ c d => 5 ≤ c ∨ 5 ≤ d).trunc.to sG).tab G sGt
  have xv {v K} (l : LapK v K) (hv : ∀ x, v (-x) = v x) (p q r s) : XV v p q r s = XV v q p s r := W2_xc l hv (H.rχ _) (H.rχ _) (H.rχ _) (H.rχ _)
  have xg (p q r s) : XG p q r s = XG q p s r := by
    unfold XG; rw [xv lapV (fun x => by simp [wV]) p q r s, add_comm (ex sGU p q r s)]; /-> ⊢ (if 5 ≤ r.1 ∨ 5 ≤ s.1 then XV wV q p s r - (ex sGU q p s r + ex sGU p q r s) else 0) = if 5 ≤ s.1 ∨ 5 ≤ r.1 then XV wV q p s r - (ex sGU q p s r + ex sGU p q r s) else 0 -/ exact if_congr or_comm rfl rfl
  have xm {X Y : T4 Ix} (a : ∀ p q r s, X p q r s = X q p s r) (b : ∀ p q r s, Y p q r s = Y q p s r) (p q r s) :
      mul4 (JE 0) (JE 0) X Y p q r s = mul4 (JE 0) (JE 0) X Y q p s r := sp2 fun u _ => sp1 fun v _ => congrArg₂ (· * ·) (a ..) (b ..)
  have xr := xm (X := fun p q r s => XV wR r s p q) (fun p q r s => xv lapR (fun x => by simp [wR]) r s p q) xg
  --> xr : ∀ (p q r s : Ix), mul4 (JE 0) (JE 0) (fun p q r s => XV wR r s p q) XG p q r s = mul4 (JE 0) (JE 0) (fun p q r s => XV wR r s p q) XG q p s r
  have rg := (((((((R.tp.trunc.to sRp).tab G sRt).mul G g).to sRG0).trunc.to sRG).tab2 G (fun p _ q _ r _ s _ => xr p q r s) sRGh).to sRG2).tab G sRGt
  --> rg : Rep 0 (mul4 (JE 0) (JE 0) (fun p q r s => XV wR r s p q) XG) (lku sRGt)
  have B0 : Rep 0 XB sB0 := (g.mul G rg).to sB0
  have sy (p q r s) : XV wR p q r s = XV wR r s p q := by
    simp only [XV, W2, ← lapR.two (H.rχ _) (H.rχ _) (H.rχ _) (H.rχ _), mul_comm]
  have B := (B0.tab4 G (fun p q r s => by
    --> p q r s : Ix  ⊢ XB p q r s = XB r s p q
    simp only [XB, mul4, mul_sum]
    --> ⊢ ∑ x ∈ JE 0, ∑ x_1 ∈ JE 0, ∑ x_2 ∈ JE 0, ∑ i ∈ JE 0, XG x x_1 p q * (XV wR x x_1 x_2 i * XG x_2 i r s) = ∑ x ∈ JE 0, ∑ x_1 ∈ JE 0, ∑ x_2 ∈ JE 0, ∑ i ∈ JE 0, XG x x_1 r s * (XV wR x x_1 x_2 i * XG x_2 i p q)
    exact sp3 fun _ _ => sp3 fun _ _ => sp1 fun _ _ => sp1 fun _ _ => by rw [sy]; ring) (xm xg xr) sBt).to sB
  --> B : Rep 0 XB sB
  exact ((((g.ite fun a b _ _ => 5 ≤ a ∨ 5 ≤ b).sub (B.smul 0.5)).add U).sub (((V.smul 0.5).add (Rep.self 0 oCt)).ite fun a b c d => a < 5 ∧ b < 5 ∧ c < 5 ∧ d < 5)).to sW

def X1 : T2 Ix := fun p q => ex2 oAe p q + th1 p.1 * de p q

theorem eff {ψ} (h : St ψ) : dot (JE 0) X1 (fun i j => g1 (embed 6 ψ) (SY.χ i) (SY.χ j)) - tc0 +
    dt4 (JE 0) XW (fun p q r s => DD (embed 6 ψ) (SY.χ p) (SY.χ q) (SY.χ r) (SY.χ s)) ≤ (molecule 12 6 nuclei).energy ψ := by
  refine le_of_eq_of_le ?_ (tn_lower F T h fun a b => XG a.1 a.2 b.1 b.2)
  have H := SY_good F
  --> H : SY.Good  ⊢ (long)
  rw [show JE 0 = SY.J from rfl]
  have mo : ∀ p ∈ SY.J, p ∈ SY.O ↔ p.1 < 5 := fun p hp => by rw [mem_orbs] at *; /-> p : Ix;  hp : p.1 < SY.nS ∧ p.2 < 2 * SY.ls p.1 + 1  ⊢ p.1 < 5 ∧ p.2 < 2 * SY.ls p.1 + 1 ↔ p.1 < 5 -/ simp [hp.2]
  have so (f : Ix × Ix → ℝ) : ∑ a ∈ SY.O ×ˢ SY.O, f a = ∑ a ∈ SY.J ×ˢ SY.J, (if a ∈ SY.O ×ˢ SY.O then 1 else 0) * f a := by
    simp only [ite_mul, one_mul, zero_mul]; /-> ⊢ ∑ a ∈ SY.O ×ˢ SY.O, f a = ∑ x ∈ SY.J ×ˢ SY.J, if x ∈ SY.O ×ˢ SY.O then f x else 0 -/ rw [sum_ite_mem, inter_eq_right.2 (product_subset_product H.sub H.sub)]
  have k : ∀ {a b c d e f g t : ℝ}, a = c + d → b = f + g - e → a - t + b = c + d - t - e + f + g := by intros; /-> a✝² b✝ c✝ d✝ e✝ f✝ g✝ t✝ : ℝ;  a✝¹ : a✝² = c✝ + d✝;  a✝ : b✝ = f✝ + g✝ - e✝  ⊢ a✝² - t✝ + b✝ = c✝ + d✝ - t✝ - e✝ + f✝ + g✝ -/ linarith
  apply k
  --> ⊢ (dot SY.J X1 …) = (dot SY.J SY.Am fun i j => g1 (embed 6 ψ) (SY.χ i) (SY.χ j)) + ∑ p ∈ SY.J, th1 p.1 * g1 (embed 6 ψ) (SY.χ p) (SY.χ p)
  · simp only [dot, X1, add_mul, sum_add_distrib]; congr 1
    --> ⊢ ∑ x ∈ SY.J, ∑ x_1 ∈ SY.J, ex2 oAe x x_1 * g1 (embed 6 ψ) (SY.χ x) (SY.χ x_1) = ∑ x ∈ SY.J, ∑ x_1 ∈ SY.J, SY.Am x x_1 * g1 (embed 6 ψ) (SY.χ x) (SY.χ x_1)
    · simp only [ex2, Sys.Am, Prod.mk.injEq]; /-> ⊢ ∑ x ∈ SY.J, ∑ x_1 ∈ SY.J, (if sl x.1 = sl x_1.1 ∧ x.2 = x_1.2 then oAe x.1 x_1.1 else 0) * g1 (embed 6 ψ) (SY.χ x) (SY.χ x_1) = ∑ x ∈ SY.J, ∑ x_1 ∈ SY.J, (if SY.ls x.1 = SY.ls x_1.1 ∧ x.2 = x_1.2 then SY.Ae x.1 x_1.1 else 0) * g1 (embed 6 ψ) (SY.χ x) (SY.χ x_1) -/ rfl
    --> ⊢ ∑ x ∈ SY.J, ∑ x_1 ∈ SY.J, th1 x.1 * de x x_1 * g1 (embed 6 ψ) (SY.χ x) (SY.χ x_1) = …
    · exact sp1 fun p hp => by simp [de, hp]
  --> ⊢ (dt4 SY.J XW …) = ∑ a ∈ SY.O ×ˢ SY.O, ∑ c ∈ SY.J ×ˢ SY.J, Wm wV SY.υ SY.χ c a * Dm (embed 6 ψ) SY.χ a c + dot (SY.J ×ˢ SY.J) (Baz (SY.J ×ˢ SY.J) (fun a => if a ∈ SY.O ×ˢ SY.O then 1 else 0) (Wm wV SY.χ SY.χ) (Wm wR SY.χ SY.χ) fun a b => XG a.1 a.2 b.1 b.2) (Dm (embed 6 ψ) SY.χ) / 2 - dot (SY.O ×ˢ SY.O) (Dm (embed 6 ψ) SY.χ) CtM
  · rw [show dt4 SY.J XW (fun p q r s => DD (embed 6 ψ) (SY.χ p) (SY.χ q) (SY.χ r) (SY.χ s)) = dot (SY.J ×ˢ SY.J) (fun a b => XW a.1 a.2 b.1 b.2) (Dm (embed 6 ψ) SY.χ) by
      simp only [dot, dt4, sum_product, Dm]]
    --> ⊢ dot (SY.J ×ˢ SY.J) (fun a b => XW a.1 a.2 b.1 b.2) (Dm (embed 6 ψ) SY.χ) = …
    simp only [dot, so, mul_sum, sum_div]
    conv_rhs => lhs; lhs; rw [sum_comm]
    simp only [← sum_add_distrib, ← sum_sub_distrib]
    refine sp1 fun a ha => sp1 fun b hb => ?_
    --> a : Ix × Ix;  ha : a ∈ SY.J ×ˢ SY.J;  b : Ix × Ix;  hb : b ∈ SY.J ×ˢ SY.J
    --> ⊢ XW a.1 a.2 b.1 b.2 * Dm (embed 6 ψ) SY.χ a b = (if b ∈ SY.O ×ˢ SY.O then 1 else 0) * (Wm wV SY.υ SY.χ a b * Dm (embed 6 ψ) SY.χ b a) + Baz (SY.J ×ˢ SY.J) … (Wm wV SY.χ SY.χ) (Wm wR SY.χ SY.χ) (fun a b => XG a.1 a.2 b.1 b.2) a b * Dm (embed 6 ψ) SY.χ a b / 2 - (if a ∈ SY.O ×ˢ SY.O then 1 else 0) * ((if b ∈ SY.O ×ˢ SY.O then 1 else 0) * (Dm (embed 6 ψ) SY.χ a b * CtM a b))
    rw [mem_product] at ha hb
    --> ha : a.1 ∈ SY.J ∧ a.2 ∈ SY.J;  hb : b.1 ∈ SY.J ∧ b.2 ∈ SY.J
    have e : ∑ c ∈ SY.J ×ˢ SY.J, XG c.1 c.2 a.1 a.2 * ∑ d ∈ SY.J ×ˢ SY.J, Wm wR SY.χ SY.χ c d * XG d.1 d.2 b.1 b.2 = XB a.1 a.2 b.1 b.2 := by
      simp only [sum_product]; /-> ⊢ ∑ x ∈ SY.J, ∑ x_1 ∈ SY.J, XG x x_1 a.1 a.2 * ∑ x_2 ∈ SY.J, ∑ x_3 ∈ SY.J, Wm wR SY.χ SY.χ (x, x_1) (x_2, x_3) * XG x_2 x_3 b.1 b.2 = XB a.1 a.2 b.1 b.2 -/ rfl
    rw [Baz, e, show Dm (embed 6 ψ) SY.χ b a = Dm (embed 6 ψ) SY.χ a b from DD_comm .., show CtM a b = ex oCt a.1 a.2 b.1 b.2 from rfl]
    simp only [XW, XU, XG, XV, Wm, mem_product, mo, ha.1, ha.2, hb.1, hb.2, ← not_lt]
    by_cases h1 : a.1.1 < 5 <;> by_cases h2 : a.2.1 < 5 <;> by_cases h3 : b.1.1 < 5 <;> by_cases h4 : b.2.1 < 5 <;>
      simp only [h1, h2, h3, h4, not_true, not_false_iff, or_true, or_false, and_true, and_false, if_true, if_false] <;> norm_num <;> ring

theorem lower (S : Sos.Facts) {ψ} (h : St ψ) : sLB / 10000000 ≤ (molecule 12 6 nuclei).energy ψ := by
  obtain ⟨f1, f2, f3, f4, f5, -⟩ := S
  --> f1 : 2 * ∑ a ∈ range nS, (2 * ↑(sl a) + 1) * sX 3 a a ≤ snu
  --> f2 : sLB / 10000000 + tc0 + (2 * ∑ a ∈ range nS, (2 * ↑(sl a) + 1) * sX 1 a a + 2 * ∑ a ∈ range nS, (2 * ↑(sl a) + 1) * s1g a a + (∑ a ∈ range nS, (2 * ↑(sl a) + 1) * (s1f a a * smm a)) / 2 + 12 * snu) ≤ 0
  --> f3 : psd nS fun a b => sE1 a b
  --> f4 : ∀ t < 30, psd (pn 0 t) fun i j => sEs (t / 2) (pa t i) (pb t i) (pa t j) (pb t j)
  --> f5 : ∀ i < po 30, ∀ j < slo i, sth i j = 0 ∧ sTSt i j = 0 ∧ sTTt i j = 0
  have H := SY_good F
  --> H : SY.Good
  refine le_trans ?_ (eff G F T h)
  --> ⊢ sLB / 10000000 ≤ (dot (JE 0) X1 fun i j => g1 (embed 6 ψ) (SY.χ i) (SY.χ j)) - tc0 + dt4 (JE 0) XW fun p q r s => DD (embed 6 ψ) (SY.χ p) (SY.χ q) (SY.χ r) (SY.χ s)
  have R : Rdm (JE 0) _ _ := rdm_of H.rχ H.oχ h.hasN h.one
  --> R : Rdm (JE 0) (fun p q => g1 (embed 6 ψ) (SY.χ p) (SY.χ q)) fun p q r s => DD (embed 6 ψ) (SY.χ p) (SY.χ q) (SY.χ r) (SY.χ s)
  generalize (fun i j => g1 (embed 6 ψ) (SY.χ i) (SY.χ j)) = g at R ⊢
  --> g : Ix → Ix → ℝ;  R : Rdm (JE 0) g fun p q r s => DD (embed 6 ψ) (SY.χ p) (SY.χ q) (SY.χ r) (SY.χ s)
  --> ⊢ sLB / 10000000 ≤ dot (JE 0) X1 g - tc0 + …
  generalize (fun p q r s => DD (embed 6 ψ) (SY.χ p) (SY.χ q) (SY.χ r) (SY.χ s)) = D at R ⊢
  --> D : Ix → Ix → Ix → Ix → ℝ;  R : Rdm (JE 0) g D
  --> ⊢ sLB / 10000000 ≤ dot (JE 0) X1 g - tc0 + dt4 (JE 0) XW D
  have pQ : P4 (JE 0) (ex sQ) := G.gram 8 fun u L a b => sgq 0 u (ri L a b)
  have pS : P4 (JE 0) (ex sS) := G.gram 8 fun u L a b => sgq 1 u (ri L a b)
  have pH : P4 (JE 0) (ex sH) := G.gram 8 fun u L a b => sgq 2 u (ri L a b)
  have x (w) := Rep2.self 1 (sxz w)
  --> x : ∀ (w : ℕ), Rep2 1 (ex2 (sxz w)) (sxz w)
  have xx (w) := ((x w).mul (x w)).to (sX w)
  --> xx : ∀ (w : ℕ), Rep2 0 (mul2 (JE 1) (ex2 (sxz w)) (ex2 (sxz w))) (sX w)
  have t : Rep 1 (ex sT) sT := Rep.self 1 sT
  have t' : Rep 1 (ex sT) (lku sth) := t
  have as : ∀ {e X x}, Rep e X x → Rep e (asy X) fun L a b c d => 2 * x L a b c d - sg (sl c + sl d + L) * x L a b d c := fun h => (h.smul 2).sub (h.sw G)
  have tS : Rep 1 (thS (ex sT)) _ := (((((as t).to sTa).cr G).to sTS0).trunc.to sTS).tab G sTSt
  --> tS : Rep 1 (thS (ex sT)) (lku sTSt)
  have tT : Rep 1 (thT (ex sT)) _ := (((((t.sw G).to sTs).cr G).to sTT0).trunc.to sTT).tab G sTTt
  --> tT : Rep 1 (thT (ex sT)) (lku sTTt)
  have sy : ∀ {X Y : T4 Ix}, P4 (JE 0) Y → ∀ p ∈ JE 0, ∀ q ∈ JE 0, ∀ r ∈ JE 0, ∀ s ∈ JE 0, mul4 (JE 1) (JE 0) X X p q r s + Y p q r s = mul4 (JE 1) (JE 0) X X r s p q + Y r s p q :=
    fun h p _ q _ r _ s _ => by rw [h.2 p]; /-> X✝ Y✝ : T4 Ix;  h : P4 (JE 0) Y✝;  p : Ix;  x✝³ : p ∈ JE 0;  q : Ix;  x✝² : q ∈ JE 0;  r : Ix;  x✝¹ : r ∈ JE 0;  s : Ix;  x✝ : s ∈ JE 0  ⊢ mul4 (JE 1) (JE 0) X✝ X✝ p q r s + Y✝ r s p q = mul4 (JE 1) (JE 0) X✝ X✝ r s p q + Y✝ r s p q -/ simp only [mul4, mul_comm]
  have rQ := Rep.self 0 sQ; have rS := Rep.self 0 sS; have rH := Rep.self 0 sH
  --> rQ : Rep 0 (ex sQ) sQ;  rS : Rep 0 (ex sS) sS;  rH : Rep 0 (ex sH) sH
  have SS := (tS.mul G tS).to sSm fun _ _ _ _ _ => skip0 sTSt (fun i hi j hj => (f5 i hi j hj).2.1) _ _ _
  --> SS : Rep 0 (mul4 (JE 1) (JE 0) (thS (ex sT)) (thS (ex sT))) sSm
  have A0 := ((((t'.mul G t').to sQm fun _ _ _ _ _ => skip0 sth (fun i hi j hj => (f5 i hi j hj).1) _ _ _).add rQ).tab1 G (sy pQ) sQst).to sQs
  --> A0 : Rep 0 (fun p q r s => mul4 (JE 1) (JE 0) (ex sT) (ex sT) p q r s + ex sQ p q r s) sQs
  have A1 := (((((SS.add rS).tab1 G (sy pS) sSst).to sSs).sw G).cr G).to sSx
  --> A1 : Rep 0 (fun p q r s => mul4 (JE 1) (JE 0) (thS (ex sT)) (thS (ex sT)) p r s q + ex sS p r s q) sSx
  have A2 := (((((((tT.mul G tT).to sHm fun _ _ _ _ _ => skip0 sTTt (fun i hi j hj => (f5 i hi j hj).2.2) _ _ _).add rH).tab1 G (sy pH) sHst).to sHs).sw G).cr G).to sHx
  --> A2 : Rep 0 (fun p q r s => mul4 (JE 1) (JE 0) (thT (ex sT)) (thT (ex sT)) p r s q + ex sH p r s q) sHx
  have half : (0.5 : ℝ) = 1 / 2 := by norm_num
  have S2 := ((((A0.add ((A1.sub A2).smul (1 / 2))).sub (A2.sw G)).add (((((x 0).sub (x 1)).mul4 t).to sY).smul 2)).add
    ((((((xx 3).sub (xx 2)).out G).to sN0).cr G).to sN)).to sS2 (by intros; /-> L✝ a✝ b✝ c✝ d✝ : ℕ  ⊢ sS2 L✝ a✝ b✝ c✝ d✝ = sQs L✝ a✝ b✝ c✝ d✝ + 1 / 2 * (sSx L✝ a✝ b✝ c✝ d✝ - sHx L✝ a✝ b✝ c✝ d✝) - sg (sl c✝ + sl d✝ + L✝) * sHx L✝ a✝ b✝ d✝ c✝ + 2 * sY L✝ a✝ b✝ c✝ d✝ + sN L✝ a✝ b✝ c✝ d✝ -/ rw [sS2, half])
  have E2 := (((rep_XW G F T).sub S2).trunc.to sE).tab G sEt
  have P2 := R.p2.trace (fun _ _ => R.tp ..) (((E2.add (E2.xc G)).to sEs).psd G f4)
  have dm (A : T2 Ix) : dot (JE 0) A (fun p q => smm p.1 * de p q) = ∑ r ∈ JE 0, A r r * smm r.1 := sp1 fun p hp => by simp [de, hp]
  have Sf := (rS.trw G smm).to s1f
  --> Sf : Rep2 0 (fun p q => ∑ r ∈ JE 0, ex sS p q r r * smm r.1) s1f
  have Sm : Rep2 0 (fun p q => (∑ r ∈ JE 0, ex sS p q r r * smm r.1) * smm p.1) fun a b => s1f a b * smm a := fun p hp q hq => by
    --> p : Ix;  hp : p ∈ JE 0;  q : Ix;  hq : q ∈ JE 0
    --> ⊢ (fun p q => (∑ r ∈ JE 0, ex sS p q r r * smm r.1) * smm p.1) p q = ex2 (fun a b => s1f a b * smm a) p q
    have := Sf p hp q hq
    --> this : (fun p q => ∑ r ∈ JE 0, ex sS p q r r * smm r.1) p q = ex2 s1f p q
    dsimp only at this ⊢; rw [this]; /-> this : ∑ r ∈ JE 0, ex sS p q r r * smm r.1 = ex2 s1f p q  ⊢ ex2 s1f p q * smm p.1 = ex2 (fun a b => s1f a b * smm a) p q -/ simp only [ex2, ite_mul, zero_mul]
  have Qa := (as rQ).to sQa
  --> Qa : Rep 0 (asy (ex sQ)) sQa
  have Qg := (Qa.tr2 G).to s1g
  --> Qg : Rep2 0 (tr2 (JE 0) (asy (ex sQ))) s1g
  have S1 := (((((((((((((SS.tr2 G).to s1a).add ((((tS.mul G tT).to sSH).tr2 G).to s1b)).add ((rS.tr1 G).to s1c)).add (((rH.tr1 G).to s1d).smul 3)).smul (1 / 2)).add
    (((((as (((x 1).mul4 t).to sZ)).to sZa).tr1 G).to s1e).smul 2)).add (xx 0)).sub (xx 1)).sub Sf).sub Qg).sub ((Qa.tr1 G).to s1h)).sub (((xx 3).sub (xx 2)).smul 11)).sub (Rep2.diag fun _ => snu)
  have E1 := ((Rep2.self 0 oAe).add (Rep2.diag th1)).sub (S1.to sS1 (by intros; /-> a✝ b✝ : ℕ  ⊢ sS1 a✝ b✝ = 1 / 2 * (s1a a✝ b✝ + s1b a✝ b✝ + s1c a✝ b✝ + 3 * s1d a✝ b✝) + 2 * s1e a✝ b✝ + sX 0 a✝ b✝ - sX 1 a✝ b✝ - s1f a✝ b✝ - s1g a✝ b✝ - s1h a✝ b✝ - 11 * (sX 3 a✝ b✝ - sX 2 a✝ b✝) - if a✝ = b✝ then snu else 0 -/ rw [sS1, half]))
  have P1 := R.p1.trace R.sy (E1.psd G f3)
  have P0 := R.sos (JE 1) (ex sT) (ex2 (sxz 0)) (ex2 (sxz 1)) (ex2 (sxz 2)) (ex2 (sxz 3)) (fun p q => smm p.1 * de p q) pQ pS pH (ν := snu) (by rw [(xx 3).trace]; /-> ⊢ 2 * ∑ a ∈ range nS, (2 * ↑(sl a) + 1) * sX 3 a a ≤ snu -/ exact f1)
  have c3 := Sm.trace
  --> c3 : (tr0 (JE 0) fun p q => (∑ r ∈ JE 0, ex sS p q r r * smm r.1) * smm p.1) = ∑ a ∈ range nS, (2 * ↑(sl a) + 1) * (s1f a a * smm a)
  simp only [dm] at P0; unfold tr0 at c3
  --> c3 : ∑ p ∈ JE 0, (fun p q => …) p p = …
  rw [(xx 1).trace, Qg.trace, c3] at P0
  have fin : ∀ {A : T4 Ix} {B : T2 Ix} {c : ℝ}, 0 ≤ dt4 (JE 0) A D + dot (JE 0) B g + c → 0 ≤ dot (JE 0) g (fun p q => X1 p q - B p q) →
      0 ≤ dot (JE 0 ×ˢ JE 0) (fun a b => D a.1 a.2 b.1 b.2) (fun a b => (XW a.1 a.2 b.1 b.2 - A a.1 a.2 b.1 b.2) + (XW a.2 a.1 b.2 b.1 - A a.2 a.1 b.2 b.1)) →
      sLB / 10000000 + tc0 + c ≤ 0 → sLB / 10000000 ≤ dot (JE 0) X1 g - tc0 + dt4 (JE 0) XW D := by
    clear * - R
    intro A B c h0 h1 h2 h3
    --> A : T4 Ix;  B : T2 Ix;  c : ℝ;  h0 : 0 ≤ dt4 (JE 0) A D + dot (JE 0) B g + c
    --> h1 : 0 ≤ dot (JE 0) g fun p q => X1 p q - B p q
    --> h2 : 0 ≤ dot (JE 0 ×ˢ JE 0) (fun a b => D a.1 a.2 b.1 b.2) fun a b => XW a.1 a.2 b.1 b.2 - A a.1 a.2 b.1 b.2 + (XW a.2 a.1 b.2 b.1 - A a.2 a.1 b.2 b.1)
    --> h3 : sLB / 10000000 + tc0 + c ≤ 0
    have s (X : T4 Ix) : dt4 (JE 0) (fun p q r s => X q p s r) D = dt4 (JE 0) X D := sp2 fun _ _ => sp1 fun _ _ => sp2 fun _ _ => sp1 fun _ _ => by rw [R.sw]
    have s1 := s A; have s2 := s XW
    --> s1 : dt4 (JE 0) (fun p q r s => A q p s r) D = dt4 (JE 0) A D
    --> s2 : dt4 (JE 0) (fun p q r s => XW q p s r) D = dt4 (JE 0) XW D
    rw [dt4_dot] at h2
    --> h2 : 0 ≤ dt4 (JE 0) (fun p q r s => D (p, q).1 (p, q).2 (r, s).1 (r, s).2) fun p q r s => XW (p, q).1 (p, q).2 (r, s).1 (r, s).2 - A (p, q).1 (p, q).2 (r, s).1 (r, s).2 + (XW (p, q).2 (p, q).1 (r, s).2 (r, s).1 - A (p, q).2 (p, q).1 (r, s).2 (r, s).1)
    simp only [dot, dt4, mul_comm (g _ _), mul_comm (D _ _ _ _), sub_mul, add_mul, sum_add_distrib, sum_sub_distrib] at h0 h1 h2 s1 s2 ⊢
    --> h0 : 0 ≤ ∑ p ∈ JE 0, ∑ q ∈ JE 0, ∑ r ∈ JE 0, ∑ s ∈ JE 0, A p q r s * D p q r s + ∑ i ∈ JE 0, ∑ j ∈ JE 0, B i j * g i j + c
    --> h1 : 0 ≤ ∑ x ∈ JE 0, ∑ x_1 ∈ JE 0, X1 x x_1 * g x x_1 - ∑ x ∈ JE 0, ∑ x_1 ∈ JE 0, B x x_1 * g x x_1
    --> h2 : 0 ≤ ∑ x ∈ JE 0, ∑ x_1 ∈ JE 0, ∑ x_2 ∈ JE 0, ∑ x_3 ∈ JE 0, XW x x_1 x_2 x_3 * D x x_1 x_2 x_3 - ∑ x ∈ JE 0, ∑ x_1 ∈ JE 0, ∑ x_2 ∈ JE 0, ∑ x_3 ∈ JE 0, A x x_1 x_2 x_3 * D x x_1 x_2 x_3 + (∑ x ∈ JE 0, ∑ x_1 ∈ JE 0, ∑ x_2 ∈ JE 0, ∑ x_3 ∈ JE 0, XW x_1 x x_3 x_2 * D x x_1 x_2 x_3 - ∑ x ∈ JE 0, ∑ x_1 ∈ JE 0, ∑ x_2 ∈ JE 0, ∑ x_3 ∈ JE 0, A x_1 x x_3 x_2 * D x x_1 x_2 x_3)
    --> s1 : ∑ x ∈ JE 0, ∑ x_1 ∈ JE 0, ∑ x_2 ∈ JE 0, ∑ x_3 ∈ JE 0, A x_1 x x_3 x_2 * D x x_1 x_2 x_3 = ∑ p ∈ JE 0, ∑ q ∈ JE 0, ∑ r ∈ JE 0, ∑ s ∈ JE 0, A p q r s * D p q r s
    --> s2 : ∑ x ∈ JE 0, ∑ x_1 ∈ JE 0, ∑ x_2 ∈ JE 0, ∑ x_3 ∈ JE 0, XW x_1 x x_3 x_2 * D x x_1 x_2 x_3 = ∑ p ∈ JE 0, ∑ q ∈ JE 0, ∑ r ∈ JE 0, ∑ s ∈ JE 0, XW p q r s * D p q r s
    --> ⊢ sLB / 10000000 ≤ ∑ i ∈ JE 0, ∑ j ∈ JE 0, X1 i j * g i j - tc0 + ∑ p ∈ JE 0, ∑ q ∈ JE 0, ∑ r ∈ JE 0, ∑ s ∈ JE 0, XW p q r s * D p q r s
    linarith
  exact fin P0 P1 P2 f2
end

end Ni
end
end

-- Module Kin
def Kin.Facts : Prop :=
  (∀ «x» : ℕ, «x» < (128 : ℕ) → (∀ «y» : ℕ, «y» < (128 : ℕ) → ((«x» = «y») ∨ ((Numerics.«urx» «x») ≠ (Numerics.«urx» «y»))))) ∧
  (∀ «x» : ℕ, «x» < (128 : ℕ) → ((Numerics.«usx» «x») ≠ (0 : ℝ))) ∧
  True
section
noncomputable section
namespace Ni.U
set_option maxHeartbeats 200000
open QM QM.Harmonic Real Finset Numerics MeasureTheory Filter Topology

@[simp] theorem utr_eq (x : ℝ) : utr x = x := by unfold utr; /-> ⊢ x + ubig - ubig = x -/ exact add_sub_cancel_right _ _

theorem lap_radial {R R1 R2 : ℝ → ℝ} {H : Space → ℝ} {l : ℝ} (hH : ContDiff ℝ (⊤ : ℕ∞) H) {x : Space} (hx : x ≠ 0)
    (h0 : lap H x = 0) (he : ∑ k, x k * pd (unit k) H x = l * H x)
    (d1 : ∀ r > 0, HasDerivAt R (R1 r * r) r) (d2 : ∀ r > 0, HasDerivAt R1 (R2 r * r) r) :
    lap (fun y => R ‖y‖ * H y) x = (R2 ‖x‖ * ‖x‖ ^ 2 + (2 * l + 3) * R1 ‖x‖) * H x := by
  have dH : Differentiable ℝ H := hH.differentiable (by simp)
  have dP : ∀ v, Differentiable ℝ (pd v H) := fun v =>
    ((hH.fderiv_right (m := 1) (WithTop.coe_le_coe.2 le_top)).clm_apply contDiff_const).differentiable (by simp)
  have dc : ∀ k, Differentiable ℝ fun y : Space => y k := fun k => by fun_prop
  have rad : ∀ {F G : ℝ → ℝ}, (∀ r > 0, HasDerivAt F (G r * r) r) → ∀ y : Space, y ≠ 0 →
      DifferentiableAt ℝ (fun y : Space => F ‖y‖) y ∧ ∀ k, pd (unit k) (fun y : Space => F ‖y‖) y = G ‖y‖ * y k := by
    intro F G d y hy
    --> F G : ℝ → ℝ;  d : ∀ r > 0, HasDerivAt F (G r * r) r;  y : Space;  hy : y ≠ 0
    have n := norm_pos_iff.2 hy
    --> n : 0 < ‖y‖
    have dn : DifferentiableAt ℝ (fun y : Space => ‖y‖) y := differentiableAt_id.norm ℝ hy
    refine ⟨(d _ n).differentiableAt.comp y dn, fun k => ?_⟩
    --> k : Fin 3
    have := pd_norm k hy
    --> this : pd (unit k) (fun y => ‖y - 0‖) y = (y.ofLp k - WithLp.ofLp 0 k) / ‖y - 0‖
    simp only [sub_zero, PiLp.zero_apply] at this
    --> this : pd (unit k) (fun y => ‖y‖) y = y.ofLp k / ‖y‖
    rw [pd_comp (f := fun y : Space => ‖y‖) (d _ n) dn, this]; /-> ⊢ G ‖y‖ * ‖y‖ * (y.ofLp k / ‖y‖) = G ‖y‖ * y.ofLp k -/ field_simp
  have s : ∀ k, pd (unit k) (pd (unit k) fun y => R ‖y‖ * H y) x = R2 ‖x‖ * H x * x k ^ 2 + R1 ‖x‖ * H x
      + 2 * R1 ‖x‖ * (x k * pd (unit k) H x) + R ‖x‖ * pd (unit k) (pd (unit k) H) x := fun k => by
    --> k : Fin 3
    --> ⊢ pd (unit k) (pd (unit k) fun y => R ‖y‖ * H y) x = R2 ‖x‖ * H x * x.ofLp k ^ 2 + R1 ‖x‖ * H x + 2 * R1 ‖x‖ * (x.ofLp k * pd (unit k) H x) + R ‖x‖ * pd (unit k) (pd (unit k) H) x
    have e : (pd (unit k) fun y => R ‖y‖ * H y) =ᶠ[𝓝 x] fun y => R1 ‖y‖ * (y k * H y) + R ‖y‖ * pd (unit k) H y := by
      filter_upwards [eventually_ne_nhds hx] with y hy
      --> y : Space;  hy : y ≠ 0
      --> ⊢ pd (unit k) (fun y => R ‖y‖ * H y) y = R1 ‖y‖ * (y.ofLp k * H y) + R ‖y‖ * pd (unit k) H y
      rw [pd_mul (rad d1 y hy).1 (dH y), (rad d1 y hy).2]; /-> ⊢ R1 ‖y‖ * y.ofLp k * H y + R ‖y‖ * pd (unit k) H y = R1 ‖y‖ * (y.ofLp k * H y) + R ‖y‖ * pd (unit k) H y -/ ring
    have e2 : pd (unit k) (pd (unit k) fun y => R ‖y‖ * H y) x = pd (unit k) (fun y => R1 ‖y‖ * (y k * H y) + R ‖y‖ * pd (unit k) H y) x :=
      congrArg (fun f : Space →L[ℝ] ℝ => f (unit k)) e.fderiv_eq
    have a := (rad d2 x hx).1; have b := (rad d1 x hx).1
    --> a : DifferentiableAt ℝ (fun y => R1 ‖y‖) x;  b : DifferentiableAt ℝ (fun y => R ‖y‖) x
    have c : DifferentiableAt ℝ (fun y : Space => y k * H y) x := (dc k x).mul (dH x)
    rw [e2, pd_add (f := fun y : Space => R1 ‖y‖ * (y k * H y)) (g := fun y : Space => R ‖y‖ * pd (unit k) H y) (a.mul c) (b.mul (dP _ x)),
      pd_mul a c, pd_mul b (dP _ x), pd_mul (dc k x) (dH x), (rad d2 x hx).2, (rad d1 x hx).2, pd_coord, if_pos rfl]
    --> ⊢ R2 ‖x‖ * x.ofLp k * (x.ofLp k * H x) + R1 ‖x‖ * (1 * H x + x.ofLp k * pd (unit k) H x) + (R1 ‖x‖ * x.ofLp k * pd (unit k) H x + …) = R2 ‖x‖ * H x * x.ofLp k ^ 2 + R1 ‖x‖ * H x + 2 * R1 ‖x‖ * (x.ofLp k * pd (unit k) H x) + R ‖x‖ * pd (unit k) (pd (unit k) H) x
    ring
  unfold lap at h0 ⊢
  --> h0 : ∑ k, pd (unit k) (pd (unit k) H) x = 0
  --> ⊢ ∑ k, pd (unit k) (pd (unit k) fun y => R ‖y‖ * H y) x = (R2 ‖x‖ * ‖x‖ ^ 2 + (2 * l + 3) * R1 ‖x‖) * H x
  simp only [s, sum_add_distrib, ← mul_sum, h0, he, EuclideanSpace.real_norm_sq_eq]
  --> ⊢ R2 ‖x‖ * H x * ∑ i, x.ofLp i ^ 2 + R1 ‖x‖ * ∑ i, H x + 2 * R1 ‖x‖ * (l * H x) + R ‖x‖ * 0 = (R2 ‖x‖ * ∑ i, x.ofLp i ^ 2 + (2 * l + 3) * R1 ‖x‖) * H x
  simp; /-> ⊢ R2 ‖x‖ * H x * ∑ i, x.ofLp i ^ 2 + R1 ‖x‖ * (3 * H x) + 2 * R1 ‖x‖ * (l * H x) = … -/ ring

theorem mo_der (b : ℕ) {r : ℝ} (h : 0 < r) : HasDerivAt (mo b 45) ((b / r - 45) * mo b 45 r) r := by
  refine ((hasDerivAt_pow b r).mul (((hasDerivAt_id r).const_mul (-45 : ℝ)).exp)).congr_deriv ?_
  --> ⊢ ↑b * r ^ (b - 1) * rexp (-45 * id r) + r ^ b * (rexp (-45 * id r) * (-45 * 1)) = (↑b / r - 45) * mo b 45 r
  unfold mo
  --> ⊢ … = (↑b / r - 45) * (r ^ b * rexp (-45 * r))
  cases b with
  --> ⊢ ↑0 * r ^ (0 - 1) * rexp (-45 * id r) + r ^ 0 * (rexp (-45 * id r) * (-45 * 1)) = (↑0 / r - 45) * (r ^ 0 * rexp (-45 * r))
  | zero => simp; /-> ⊢ rexp (-(45 * r)) * 45 = 45 * rexp (-(45 * r)) -/ ring
  --> ⊢ ↑(b + 1) * r ^ (b + 1 - 1) * rexp (-45 * id r) + r ^ (b + 1) * (rexp (-45 * id r) * (-45 * 1)) = (↑(b + 1) / r - 45) * (r ^ (b + 1) * rexp (-45 * r))
  | succ b => simp only [id, Nat.add_sub_cancel]; field_simp; /-> ⊢ r * (↑(b + 1) * r ^ b + -(45 * r ^ (b + 1))) = r ^ (b + 1) * (↑(b + 1) - 45 * r) -/ ring

section
variable {l i : ℕ} {c : ℕ → ℝ}

theorem orb_low (hi : i < 2 * l + 1) (hc : ∀ a < l, c a = 0) (F : ℕ → ℝ → ℝ) (x : Space) :
    orb (fun r => ∑ a ∈ range 64, c a * (F a r * mo a 45 r)) (l, i) x = (∑ a ∈ range 64, c a * (F a ‖x‖ * mo (a - l) 45 ‖x‖)) * Y l i x := by
  refine Eq.trans ?_ (timesHarmonic_pow_mul (mm_mem hi) (fun r => ∑ a ∈ range 64, c a * (F a r * mo (a - l) 45 r)) x)
  --> ⊢ … = timesHarmonic (fun r => r ^ l * ∑ a ∈ range 64, c a * (F a r * mo (a - l) 45 r)) l (mm i) x
  unfold orb timesHarmonic
  --> ⊢ … ‖x‖ * Y (l, i).1 (l, i).2 (‖x‖⁻¹ • x) = … ‖x‖ * solidHarmonic l (mm i) (‖x‖⁻¹ • x)
  refine congrArg (· * _) ?_
  --> ⊢ (fun r => ∑ a ∈ range 64, c a * (F a r * mo a 45 r)) ‖x‖ = (fun r => r ^ l * ∑ a ∈ range 64, c a * (F a r * mo (a - l) 45 r)) ‖x‖
  simp only [mul_sum]
  --> ⊢ ∑ a ∈ range 64, c a * (F a ‖x‖ * mo a 45 ‖x‖) = ∑ i ∈ range 64, ‖x‖ ^ l * (c i * (F i ‖x‖ * mo (i - l) 45 ‖x‖))
  refine sum_congr rfl fun a _ => ?_
  --> a : ℕ;  x✝ : a ∈ range 64
  --> ⊢ c a * (F a ‖x‖ * mo a 45 ‖x‖) = ‖x‖ ^ l * (c a * (F a ‖x‖ * mo (a - l) 45 ‖x‖))
  by_cases h : a < l
  --> h : a < l
  · simp [hc a h]
  --> h : ¬a < l
  obtain ⟨b, rfl⟩ := Nat.exists_eq_add_of_le (not_lt.1 h)
  --> b : ℕ;  x✝ : l + b ∈ range 64;  h : ¬l + b < l
  --> ⊢ c (l + b) * (F (l + b) ‖x‖ * mo (l + b) 45 ‖x‖) = ‖x‖ ^ l * (c (l + b) * (F (l + b) ‖x‖ * mo (l + b - l) 45 ‖x‖))
  simp only [mo, Nat.add_sub_cancel_left]; /-> ⊢ c (l + b) * (F (l + b) ‖x‖ * (‖x‖ ^ (l + b) * rexp (-45 * ‖x‖))) = ‖x‖ ^ l * (c (l + b) * (F (l + b) ‖x‖ * (‖x‖ ^ b * rexp (-45 * ‖x‖)))) -/ ring

theorem orb_PE (hi : i < 2 * l + 1) (hc : ∀ a < l, c a = 0) :
    orb (PE 64 c 45) (l, i) = fun x => (∑ a ∈ range 64, c a * mo (a - l) 45 ‖x‖) * Y l i x := by
  funext x
  --> x : Space  ⊢ orb (PE 64 c 45) (l, i) x = (∑ a ∈ range 64, c a * mo (a - l) 45 ‖x‖) * Y l i x
  have := orb_low hi hc (fun _ _ => 1) x
  --> this : orb (fun r => ∑ a ∈ range 64, c a * (1 * mo a 45 r)) (l, i) x = (∑ a ∈ range 64, c a * (1 * mo (a - l) 45 ‖x‖)) * Y l i x
  simp only [one_mul] at this; /-> this : orb (fun r => ∑ x ∈ range 64, c x * mo x 45 r) (l, i) x = (∑ x_1 ∈ range 64, c x_1 * mo (x_1 - l) 45 ‖x‖) * Y l i x -/ exact this

theorem trial_PE (hi : i < 2 * l + 1) (hc : ∀ a < l, c a = 0) : Trial (orb (PE 64 c 45) (l, i)) := by
  rw [orb_PE hi hc]
  --> ⊢ Trial fun x => (∑ a ∈ range 64, c a * mo (a - l) 45 ‖x‖) * Y l i x
  refine Trial.mul_tempered (Trial.sum _ fun a _ => Trial.const_mul ?_ _) (tempered_solidHarmonic _ _)
  --> a : ℕ;  x✝ : a ∈ range 64  ⊢ Trial fun x => mo (a - l) 45 ‖x‖
  have : Trial fun x : Space => Real.exp (-45 * ‖x‖) * ‖x‖ ^ (a - l) :=
    (Trial.exp (f := fun y : Space => -45 * ‖y‖) (a := 45) (by fun_prop) (by norm_num) 0 (by simp)).mul_tempered (by fun_prop)
  convert this using 2; /-> x✝ : Space  ⊢ mo (a - l) 45 ‖x✝‖ = rexp (-45 * ‖x✝‖) * ‖x✝‖ ^ (a - l) -/ exact mul_comm _ _

def kc (l a : ℕ) (r : ℝ) : ℝ := ((l : ℝ) * (l + 1) - a * (a + 1)) / 2 + (45 * a + 17) * r - 2025 / 2 * r ^ 2

theorem form_PE {l' i' : ℕ} {c' : ℕ → ℝ} (hi : i < 2 * l + 1) (hc : ∀ a < l, c a = 0) (hi' : i' < 2 * l' + 1) (hc' : ∀ a < l', c' a = 0) :
    form₁ (fun y => -(28 / ‖y‖)) (orb (PE 64 c 45) (l, i)) (orb (PE 64 c' 45) (l', i')) = if l = l' ∧ i = i' then
    ∑ a ∈ range 64, c a * ∑ b ∈ range 64, c' b * (((l : ℝ) * (l + 1) - a * (a + 1)) / 2 * gG (a + b) + (45 * a + 17) * gG (a + b + 1) - 2025 / 2 * gG (a + b + 2)) else 0 := by
  obtain ⟨G, hG⟩ : ∃ G : ℝ → ℝ, G = fun r => ∑ a ∈ range 64, c a * (kc l a r * mo a 45 r) := ⟨_, rfl⟩
  have rG : RF G := hG ▸ RF.sum _ fun a => (RF.mul' (((SL.const _).add ((SL.const _).mul SL.id)).sub ((SL.const _).mul (SL.id.pow 2))) (RF.mo a (by norm_num))).cmul _
  have sG := rG.sl.slow (l, i)
  --> sG : Slow (orb G (l, i))
  have w : Weight fun x : Space => (‖x‖ ^ 2)⁻¹ * orb G (l, i) x := Weight.mul_slow (by fun_prop) sG
  have t' := trial_PE hi' hc'
  --> t' : Trial (orb (PE 64 c' 45) (l', i'))
  rw [green₁ [0] (by fun_prop) (trial_PE hi hc) t' w]
  --> ⊢ ∫ (x : Space), (‖x‖ ^ 2)⁻¹ * orb G (l, i) x * orb (PE 64 c' 45) (l', i') x = …
  · have e : ∀ x, (‖x‖ ^ 2)⁻¹ * orb G (l, i) x = timesHarmonic (fun r => (r ^ 2)⁻¹ * G r) l (mm i) x := fun x => (mul_assoc _ _ _).symm
    have it : ∀ f g : Space → ℝ, Weight f → Rapid g → Integrable fun x => f x * g x := fun f g _ _ => by fun_prop
    have i2 := it _ _ w t'.rapid
    --> i2 : Integrable (fun x => (‖x‖ ^ 2)⁻¹ * orb G (l, i) x * orb (PE 64 c' 45) (l', i') x) volume
    simp only [e] at i2 ⊢
    --> i2 : Integrable (fun x => timesHarmonic (fun r => (r ^ 2)⁻¹ * G r) l (mm i) x * orb (PE 64 c' 45) (l', i') x) volume
    --> ⊢ ∫ (x : Space), timesHarmonic (fun r => (r ^ 2)⁻¹ * G r) l (mm i) x * orb (PE 64 c' 45) (l', i') x = …
    refine (integral_timesHarmonic_mul_timesHarmonic (S := PE 64 c' 45) (mm_mem hi) (mm_mem hi') i2).trans (if_congr (by rw [mm_inj]) ?_ rfl)
    --> ⊢ ∫ (r : ℝ) in Set.Ioi 0, r ^ 2 * ((r ^ 2)⁻¹ * G r * PE 64 c' 45 r) = …
    have m : ∀ n, IntegrableOn (mo n 90) (Set.Ioi 0) := fun n => (RF.mo n (by norm_num)).intOn
    have v : ∀ n, ∫ r in Set.Ioi 0, mo n 90 r = gG n := fun n => by
      --> n : ℕ  ⊢ ∫ (r : ℝ) in Set.Ioi 0, mo n 90 r = gG n
      have := integral_rpow_mul_exp_neg_mul_Ioi (a := (n : ℝ) + 1) (r := 90) (by positivity) (by norm_num)
      --> this : ∫ (t : ℝ) in Set.Ioi 0, t ^ (↑n + 1 - 1) * rexp (-(90 * t)) = (1 / 90) ^ (↑n + 1) * Gamma (↑n + 1)
      simp only [add_sub_cancel_right, rpow_natCast, Real.Gamma_nat_eq_factorial] at this
      --> this : ∫ (t : ℝ) in Set.Ioi 0, t ^ n * rexp (-(90 * t)) = (1 / 90) ^ (↑n + 1) * ↑n.factorial
      simp only [mo, neg_mul, this, gG]
      --> ⊢ (1 / 90) ^ (↑n + 1) * ↑n.factorial = ↑n.factorial / 90 ^ (n + 1)
      rw [← Nat.cast_succ, rpow_natCast, one_div_pow]; simp only [Nat.succ_eq_add_one]; /-> ⊢ 1 / 90 ^ (n + 1) * ↑n.factorial = ↑n.factorial / 90 ^ (n + 1) -/ ring
    have m3 : ∀ (n : ℕ) (x y z : ℝ), IntegrableOn (fun r => x * mo n 90 r + y * mo (n + 1) 90 r - z * mo (n + 2) 90 r) (Set.Ioi 0) :=
      fun n x y z => (((m _).const_mul _).add ((m _).const_mul _)).sub ((m _).const_mul _)
    rw [setIntegral_congr_fun measurableSet_Ioi (g := fun r => ∑ a ∈ range 64, c a * ∑ b ∈ range 64, c' b *
      (((l : ℝ) * (l + 1) - a * (a + 1)) / 2 * mo (a + b) 90 r + (45 * a + 17) * mo (a + b + 1) 90 r - 2025 / 2 * mo (a + b + 2) 90 r))]
    --> ⊢ ∫ (x : ℝ) in Set.Ioi 0, ∑ a ∈ range 64, c a * ∑ b ∈ range 64, c' b * ((↑l * (↑l + 1) - ↑a * (↑a + 1)) / 2 * mo (a + b) 90 x + (45 * ↑a + 17) * mo (a + b + 1) 90 x - 2025 / 2 * mo (a + b + 2) 90 x) ∂volume = …
    · rw [integral_finset_sum _ fun a _ => (integrable_finset_sum _ fun b _ => (m3 _ _ _ _).const_mul _).const_mul _]
      --> ⊢ ∑ i ∈ range 64, ∫ (a : ℝ) in Set.Ioi 0, c i * ∑ i_1 ∈ range 64, c' i_1 * ((↑l * (↑l + 1) - ↑i * (↑i + 1)) / 2 * mo (i + i_1) 90 a + (45 * ↑i + 17) * mo (i + i_1 + 1) 90 a - 2025 / 2 * mo (i + i_1 + 2) 90 a) ∂volume = …
      refine sum_congr rfl fun a _ => ?_
      --> a : ℕ;  x✝ : a ∈ range 64
      --> ⊢ ∫ (a_1 : ℝ) in Set.Ioi 0, c a * ∑ i ∈ range 64, c' i * ((↑l * (↑l + 1) - ↑a * (↑a + 1)) / 2 * mo (a + i) 90 a_1 + (45 * ↑a + 17) * mo (a + i + 1) 90 a_1 - 2025 / 2 * mo (a + i + 2) 90 a_1) ∂volume = …
      rw [integral_const_mul, integral_finset_sum _ fun b _ => (m3 _ _ _ _).const_mul _]
      --> ⊢ c a * ∑ i ∈ range 64, ∫ (a_1 : ℝ) in Set.Ioi 0, … ∂volume = …
      refine congrArg _ (sum_congr rfl fun b _ => ?_)
      --> b : ℕ;  x✝ : b ∈ range 64
      --> ⊢ ∫ (a_1 : ℝ) in Set.Ioi 0, c' b * ((↑l * (↑l + 1) - ↑a * (↑a + 1)) / 2 * mo (a + b) 90 a_1 + (45 * ↑a + 17) * mo (a + b + 1) 90 a_1 - 2025 / 2 * mo (a + b + 2) 90 a_1) ∂volume = …
      rw [integral_const_mul, integral_sub, integral_add]
      --> ⊢ c' b * (∫ (a_1 : ℝ) in Set.Ioi 0, … ∂volume + ∫ (a_1 : ℝ) in Set.Ioi 0, … ∂volume - ∫ (a_1 : ℝ) in Set.Ioi 0, 2025 / 2 * mo (a + b + 2) 90 a_1 ∂volume) = …
      · simp only [integral_const_mul, v]
      --> ⊢ Integrable (fun a_1 => (↑l * (↑l + 1) - ↑a * (↑a + 1)) / 2 * mo (a + b) 90 a_1) (volume.restrict (Set.Ioi 0))
      exacts [(m _).const_mul _, (m _).const_mul _, ((m _).const_mul _).add ((m _).const_mul _), (m _).const_mul _]
    --> ⊢ Set.EqOn (fun r => …) (fun r => ∑ a ∈ range 64, c a * ∑ b ∈ range 64, c' b * ((↑l * (↑l + 1) - ↑a * (↑a + 1)) / 2 * mo (a + b) 90 r + (45 * ↑a + 17) * mo (a + b + 1) 90 r - 2025 / 2 * mo (a + b + 2) 90 r)) (Set.Ioi 0)
    · intro r hr
      --> r : ℝ;  hr : r ∈ Set.Ioi 0
      --> ⊢ (fun r => r ^ 2 * ((r ^ 2)⁻¹ * G r * PE 64 c' 45 r)) r = (fun r => ∑ a ∈ range 64, c a * ∑ b ∈ range 64, c' b * ((↑l * (↑l + 1) - ↑a * (↑a + 1)) / 2 * mo (a + b) 90 r + (45 * ↑a + 17) * mo (a + b + 1) 90 r - 2025 / 2 * mo (a + b + 2) 90 r)) r
      have : r ^ 2 ≠ 0 := pow_ne_zero _ (ne_of_gt hr)
      simp only [mul_assoc, mul_inv_cancel_left₀ this]
      --> ⊢ G r * PE 64 c' 45 r = …
      rw [hG, PE, sum_mul_sum]
      --> ⊢ ∑ i ∈ range 64, ∑ j ∈ range 64, c i * (kc l i r * mo i 45 r) * (c' j * mo j 45 r) = …
      refine sum_congr rfl fun a _ => ?_
      --> a : ℕ;  x✝ : a ∈ range 64  ⊢ ∑ j ∈ range 64, c a * (kc l a r * mo a 45 r) * (c' j * mo j 45 r) = …
      rw [mul_sum]; refine sum_congr rfl fun b _ => ?_
      --> b : ℕ;  x✝ : b ∈ range 64  ⊢ c a * (kc l a r * mo a 45 r) * (c' b * mo b 45 r) = c a * (c' b * …)
      simp only [mo, kc]
      --> ⊢ c a * (((↑l * (↑l + 1) - ↑a * (↑a + 1)) / 2 + (45 * ↑a + 17) * r - 2025 / 2 * r ^ 2) * (r ^ a * rexp (-45 * r))) * (c' b * (r ^ b * rexp (-45 * r))) = c a * (c' b * ((↑l * (↑l + 1) - ↑a * (↑a + 1)) / 2 * (r ^ (a + b) * rexp (-90 * r)) + (45 * ↑a + 17) * (r ^ (a + b + 1) * rexp (-90 * r)) - 2025 / 2 * (r ^ (a + b + 2) * rexp (-90 * r))))
      rw [show -90 * r = -45 * r + -45 * r by ring, Real.exp_add]; /-> ⊢ … = c a * (c' b * ((↑l * (↑l + 1) - ↑a * (↑a + 1)) / 2 * (r ^ (a + b) * (rexp (-45 * r) * rexp (-45 * r))) + (45 * ↑a + 17) * (r ^ (a + b + 1) * (rexp (-45 * r) * rexp (-45 * r))) - 2025 / 2 * (r ^ (a + b + 2) * (rexp (-45 * r) * rexp (-45 * r))))) -/ ring
  --> ⊢ ∀ x ∉ [0], ContDiffAt ℝ 2 (orb (PE 64 c 45) (l, i)) x
  · intro x hx
    --> x : Space;  hx : x ∉ [0]
    have hx : x ≠ 0 := by simpa using hx
    rw [orb_PE hi hc]
    --> ⊢ ContDiffAt ℝ 2 (fun x => (∑ a ∈ range 64, c a * mo (a - l) 45 ‖x‖) * Y l i x) x
    have : ContDiff ℝ 2 fun r : ℝ => ∑ a ∈ range 64, c a * mo (a - l) 45 r := ContDiff.sum fun a _ => by unfold mo; /-> a : ℕ;  x✝ : a ∈ range 64  ⊢ ContDiff ℝ 2 fun x => c a * (x ^ (a - l) * rexp (-45 * x)) -/ fun_prop
    exact (this.contDiffAt.comp x (contDiffAt_norm ℝ hx)).mul ((contDiff_solidHarmonic _ _).of_le (WithTop.coe_le_coe.2 le_top)).contDiffAt
  --> ⊢ ∀ x ∉ [0], -lap (orb (PE 64 c 45) (l, i)) x / 2 + -(28 / ‖x‖) * orb (PE 64 c 45) (l, i) x = (‖x‖ ^ 2)⁻¹ * orb G (l, i) x
  · intro x hx
    --> x : Space;  hx : x ∉ [0]
    have hx : x ≠ 0 := by simpa using hx
    have n := norm_pos_iff.2 hx
    --> n : 0 < ‖x‖
    rw [hG, orb_low hi hc, orb_PE hi hc, lap_radial (H := Y l i) (R := fun r => ∑ a ∈ range 64, c a * mo (a - l) 45 r)
      (R1 := fun r => ∑ a ∈ range 64, c a * ((((a - l : ℕ) : ℝ) * r⁻¹ - 45) * r⁻¹ * mo (a - l) 45 r))
      (R2 := fun r => ∑ a ∈ range 64, c a * (((((a - l : ℕ) : ℝ) / r - 45) ^ 2 / r ^ 2 - 2 * ((a - l : ℕ) : ℝ) / r ^ 4 + 45 / r ^ 3) * mo (a - l) 45 r))
      (contDiff_solidHarmonic _ _) hx (lap_solidHarmonic _ _ _) (pd_solidHarmonic (mm_mem hi) x)]
    --> ⊢ -(((∑ a ∈ range 64, c a * (((↑(a - l) / ‖x‖ - 45) ^ 2 / ‖x‖ ^ 2 - 2 * ↑(a - l) / ‖x‖ ^ 4 + 45 / ‖x‖ ^ 3) * mo (a - l) 45 ‖x‖)) * ‖x‖ ^ 2 + (2 * ↑l + 3) * ∑ a ∈ range 64, c a * ((↑(a - l) * ‖x‖⁻¹ - 45) * ‖x‖⁻¹ * mo (a - l) 45 ‖x‖)) * Y l i x) / 2 + -(28 / ‖x‖) * (fun x => (∑ a ∈ range 64, c a * mo (a - l) 45 ‖x‖) * Y l i x) x = (‖x‖ ^ 2)⁻¹ * ((∑ a ∈ range 64, c a * (kc l a ‖x‖ * mo (a - l) 45 ‖x‖)) * Y l i x)
    · simp only [sum_mul, mul_sum, ← sum_add_distrib, ← sum_neg_distrib, sum_div]
      --> ⊢ ∑ x_1 ∈ range 64, (-((c x_1 * (((↑(x_1 - l) / ‖x‖ - 45) ^ 2 / ‖x‖ ^ 2 - 2 * ↑(x_1 - l) / ‖x‖ ^ 4 + 45 / ‖x‖ ^ 3) * mo (x_1 - l) 45 ‖x‖) * ‖x‖ ^ 2 + (2 * ↑l + 3) * (c x_1 * ((↑(x_1 - l) * ‖x‖⁻¹ - 45) * ‖x‖⁻¹ * mo (x_1 - l) 45 ‖x‖))) * Y l i x) / 2 + -(28 / ‖x‖) * (c x_1 * mo (x_1 - l) 45 ‖x‖ * Y l i x)) = ∑ i_1 ∈ range 64, (‖x‖ ^ 2)⁻¹ * (c i_1 * (kc l i_1 ‖x‖ * mo (i_1 - l) 45 ‖x‖) * Y l i x)
      refine sum_congr rfl fun a _ => ?_
      --> a : ℕ;  x✝ : a ∈ range 64
      --> ⊢ -((c a * (((↑(a - l) / ‖x‖ - 45) ^ 2 / ‖x‖ ^ 2 - 2 * ↑(a - l) / ‖x‖ ^ 4 + 45 / ‖x‖ ^ 3) * mo (a - l) 45 ‖x‖) * ‖x‖ ^ 2 + (2 * ↑l + 3) * (c a * ((↑(a - l) * ‖x‖⁻¹ - 45) * ‖x‖⁻¹ * mo (a - l) 45 ‖x‖))) * Y l i x) / 2 + -(28 / ‖x‖) * (c a * mo (a - l) 45 ‖x‖ * Y l i x) = (‖x‖ ^ 2)⁻¹ * (c a * (kc l a ‖x‖ * mo (a - l) 45 ‖x‖) * Y l i x)
      by_cases h : a < l
      --> h : a < l
      · simp [hc a h]
      --> h : ¬a < l
      rw [Nat.cast_sub (not_lt.1 h), kc]; field_simp; /-> ⊢ c a * mo (a - l) 45 ‖x‖ * Y l i x * (-((↑a - ↑l - ‖x‖ * 45) ^ 2 - (↑a - ↑l) * 2 + ‖x‖ * 45 + (↑a - ↑l - ‖x‖ * 45) * (↑l * 2 + 3)) + -(‖x‖ * 2 * 28)) = c a * mo (a - l) 45 ‖x‖ * Y l i x * (↑l * (↑l + 1) - ↑a * (↑a + 1) + ‖x‖ * 2 * (↑a * 45 + 17) - ‖x‖ ^ 2 * 2025) -/ ring
    --> ⊢ ∀ r > 0, HasDerivAt (fun r => ∑ a ∈ range 64, c a * mo (a - l) 45 r) ((∑ a ∈ range 64, c a * ((↑(a - l) * r⁻¹ - 45) * r⁻¹ * mo (a - l) 45 r)) * r) r
    · intro r hr
      --> r : ℝ;  hr : r > 0
      rw [sum_mul]
      --> ⊢ HasDerivAt … (∑ i ∈ range 64, c i * ((↑(i - l) * r⁻¹ - 45) * r⁻¹ * mo (i - l) 45 r) * r) r
      exact HasDerivAt.fun_sum fun a _ => ((mo_der _ hr).const_mul _).congr_deriv (by field_simp)
    --> ⊢ ∀ r > 0, HasDerivAt (fun r => ∑ a ∈ range 64, c a * ((↑(a - l) * r⁻¹ - 45) * r⁻¹ * mo (a - l) 45 r)) ((∑ a ∈ range 64, c a * (((↑(a - l) / r - 45) ^ 2 / r ^ 2 - 2 * ↑(a - l) / r ^ 4 + 45 / r ^ 3) * mo (a - l) 45 r)) * r) r
    · intro r hr
      --> r : ℝ;  hr : r > 0
      rw [sum_mul]
      --> ⊢ HasDerivAt … (∑ i ∈ range 64, c i * (((↑(i - l) / r - 45) ^ 2 / r ^ 2 - 2 * ↑(i - l) / r ^ 4 + 45 / r ^ 3) * mo (i - l) 45 r) * r) r
      have d := hasDerivAt_inv hr.ne'
      --> d : HasDerivAt (fun y => y⁻¹) (-(r ^ 2)⁻¹) r
      exact HasDerivAt.fun_sum fun a _ => (((((d.const_mul _).sub_const 45).fun_mul d).fun_mul (mo_der _ hr)).const_mul _).congr_deriv (by field_simp; /-> a : ℕ;  x✝ : a ∈ range 64  ⊢ c a * mo (a - l) 45 r * (-↑(a - l) + -(↑(a - l) - r * 45) + (↑(a - l) - r * 45) ^ 2) = c a * mo (a - l) 45 r * ((↑(a - l) - r * 45) ^ 2 - ↑(a - l) * 2 + r * 45) -/ ring)
end

theorem ulg_eq (x j a : ℕ) : ulg x j a = (Lagrange.basis (range j) urx x).coeff a := by
  induction j generalizing a with
  --> ⊢ ulg x 0 a = (Lagrange.basis (range 0) urx x).coeff a
  | zero => rw [ulg]; /-> ⊢ (if 0 = 0 then if a = 0 then 1 else 0 else if 0 - 1 = x then ulg x (0 - 1) a else ((if a = 0 then 0 else ulg x (0 - 1) (a - 1)) - urx (0 - 1) * ulg x (0 - 1) a) / (urx x - urx (0 - 1))) = … -/ simp [Polynomial.coeff_one]
  | succ j ih =>
    --> ih : ∀ (a : ℕ), ulg x j a = (Lagrange.basis (range j) urx x).coeff a
    --> ⊢ ulg x (j + 1) a = (Lagrange.basis (range (j + 1)) urx x).coeff a
    rw [ulg]
    --> ⊢ (if j + 1 = 0 then if a = 0 then 1 else 0 else if j + 1 - 1 = x then ulg x (j + 1 - 1) a else ((if a = 0 then 0 else ulg x (j + 1 - 1) (a - 1)) - urx (j + 1 - 1) * ulg x (j + 1 - 1) a) / (urx x - urx (j + 1 - 1))) = …
    simp only [Nat.succ_ne_zero, if_false, Nat.add_sub_cancel, ih]
    --> ⊢ (if j = x then (Lagrange.basis (range j) urx x).coeff a else ((if a = 0 then 0 else (Lagrange.basis (range j) urx x).coeff (a - 1)) - urx j * (Lagrange.basis (range j) urx x).coeff a) / (urx x - urx j)) = …
    by_cases h : j = x
    --> h : j = x
    · subst h; /-> ih : ∀ (a : ℕ), ulg j j a = (Lagrange.basis (range j) urx j).coeff a  ⊢ (if j = j then (Lagrange.basis (range j) urx j).coeff a else ((if a = 0 then 0 else (Lagrange.basis (range j) urx j).coeff (a - 1)) - urx j * (Lagrange.basis (range j) urx j).coeff a) / (urx j - urx j)) = (Lagrange.basis (range (j + 1)) urx j).coeff a -/ simp [Lagrange.basis, range_add_one]
    --> h : ¬j = x
    rw [if_neg h]
    --> ⊢ ((if a = 0 then 0 else (Lagrange.basis (range j) urx x).coeff (a - 1)) - urx j * (Lagrange.basis (range j) urx x).coeff a) / (urx x - urx j) = (Lagrange.basis (range (j + 1)) urx x).coeff a
    have : Lagrange.basis (range (j + 1)) urx x = Lagrange.basisDivisor (urx x) (urx j) * Lagrange.basis (range j) urx x := by
      rw [Lagrange.basis, range_add_one, erase_insert_of_ne h, prod_insert (by simp)]; /-> ⊢ … * ∏ x_1 ∈ (range j).erase x, Lagrange.basisDivisor (urx x) (urx x_1) = Lagrange.basisDivisor (urx x) (urx j) * Lagrange.basis (range j) urx x -/ rfl
    rw [this, Lagrange.basisDivisor, mul_assoc, Polynomial.coeff_C_mul, sub_mul, Polynomial.coeff_sub, Polynomial.coeff_C_mul, div_eq_inv_mul]
    --> ⊢ (urx x - urx j)⁻¹ * … = (urx x - urx j)⁻¹ * ((Polynomial.X * Lagrange.basis (range j) urx x).coeff a - urx j * (Lagrange.basis (range j) urx x).coeff a)
    cases a <;> simp

theorem lagr (F : Kin.Facts) {b : ℕ} (hb : b < 128) (r : ℝ) : r ^ b = ∑ x ∈ range 128, urx x ^ b * ∑ a ∈ range 128, ulg x 128 a * r ^ a := by
  have inj : Set.InjOn urx (range 128) := fun x hx y hy e => (F.1 x (mem_range.1 hx) y (mem_range.1 hy)).resolve_right (not_not.2 e)
  have := Lagrange.eq_interpolate (f := Polynomial.X ^ b) inj (by rw [Polynomial.degree_X_pow, card_range]; /-> ⊢ ↑b < ↑128 -/ exact_mod_cast hb)
  --> this : Polynomial.X ^ b = (Lagrange.interpolate (range 128) urx) fun i => Polynomial.eval (urx i) (Polynomial.X ^ b)
  have k : ∀ a, ∑ x ∈ range 128, urx x ^ b * ulg x 128 a = if a = b then 1 else 0 := fun a => by
    --> a : ℕ  ⊢ ∑ x ∈ range 128, urx x ^ b * ulg x 128 a = if a = b then 1 else 0
    have := congrArg (fun p => Polynomial.coeff p a) this
    --> this : (Polynomial.X ^ b).coeff a = (… …).coeff a
    simp only [Lagrange.interpolate_apply, Polynomial.finset_sum_coeff, Polynomial.coeff_C_mul, Polynomial.eval_pow, Polynomial.eval_X, Polynomial.coeff_X_pow, ← ulg_eq] at this
    --> this : (if a = b then 1 else 0) = ∑ x ∈ range 128, urx x ^ b * ulg x 128 a
    exact this.symm
  rw [lin_mul]
  --> ⊢ r ^ b = ∑ a ∈ range 128, (∑ i ∈ range 128, urx i ^ b * ulg i 128 a) * r ^ a
  simp only [k, ite_mul, zero_mul, one_mul, sum_ite_eq', mem_range, hb, if_true]

theorem thc (F : Kin.Facts) (a n c p : ℕ) : (fun r => MF (8 + a) n r * MF (8 + c) p r) =
    PE 128 (fun j => ∑ x ∈ range 128, ufx a n x * ufx c p x * uLL x j) 90 := by
  funext r
  --> r : ℝ
  --> ⊢ MF (8 + a) n r * MF (8 + c) p r = PE 128 (fun j => ∑ x ∈ range 128, ufx a n x * ufx c p x * uLL x j) 90 r
  have e : ∀ x ∈ range 128, ufx a n x * ufx c p x * ∑ j ∈ range 128, uLL x j * mo j 90 r = ∑ i ∈ range 64, ∑ j ∈ range 64,
      mcf (8 + a) n i * mcf (8 + c) p j * Real.exp (-90 * r) * (urx x ^ (i + j) * ∑ a ∈ range 128, ulg x 128 a * r ^ a) := fun x hx => by
    --> x : ℕ;  hx : x ∈ range 128
    --> ⊢ ufx a n x * ufx c p x * ∑ j ∈ range 128, uLL x j * mo j 90 r = ∑ i ∈ range 64, ∑ j ∈ range 64, mcf (8 + a) n i * mcf (8 + c) p j * rexp (-90 * r) * (urx x ^ (i + j) * ∑ a ∈ range 128, ulg x 128 a * r ^ a)
    have z : usx x ≠ 0 := F.2.1 x (mem_range.1 hx)
    have : ∑ j ∈ range 128, uLL x j * mo j 90 r = (∑ a ∈ range 128, ulg x 128 a * r ^ a) * (Real.exp (-90 * r) / usx x ^ 2) := by
      rw [sum_mul]; /-> ⊢ ∑ j ∈ range 128, uLL x j * mo j 90 r = ∑ i ∈ range 128, ulg x 128 i * r ^ i * (rexp (-90 * r) / usx x ^ 2) -/ exact sum_congr rfl fun j _ => by unfold uLL mo; /-> j : ℕ;  x✝ : j ∈ range 128  ⊢ ulg x 128 j / usx x ^ 2 * (r ^ j * rexp (-90 * r)) = ulg x 128 j * r ^ j * (rexp (-90 * r) / usx x ^ 2) -/ ring
    rw [this]; generalize ∑ a ∈ range 128, ulg x 128 a * r ^ a = t
    --> t : ℝ
    --> ⊢ ufx a n x * ufx c p x * (t * (rexp (-90 * r) / usx x ^ 2)) = ∑ i ∈ range 64, ∑ j ∈ range 64, … * (urx x ^ (i + j) * t)
    simp only [ufx, tr_eq, upw]
    --> ⊢ (usx x * ∑ a_1 ∈ range 64, mcf (8 + a) n a_1 * urx x ^ a_1) * (usx x * ∑ a ∈ range 64, mcf (8 + c) p a * urx x ^ a) * (t * (rexp (-90 * r) / usx x ^ 2)) = …
    rw [mul_sum, mul_sum _ _ (usx x), sum_mul_sum]; simp only [sum_mul]
    --> ⊢ ∑ x_1 ∈ range 64, ∑ i ∈ range 64, usx x * (mcf (8 + a) n x_1 * urx x ^ x_1) * (usx x * (mcf (8 + c) p i * urx x ^ i)) * (t * (rexp (-90 * r) / usx x ^ 2)) = …
    exact sum_congr rfl fun i _ => sum_congr rfl fun j _ => by field_simp; /-> i : ℕ;  x✝¹ : i ∈ range 64;  j : ℕ;  x✝ : j ∈ range 64  ⊢ mcf (8 + a) n i * urx x ^ i * mcf (8 + c) p j * urx x ^ j * t = mcf (8 + a) n i * mcf (8 + c) p j * t * urx x ^ (i + j) -/ ring
  rw [PE, ← lin_mul, sum_congr rfl e, MF, MF, PE, PE, sum_mul_sum]
  --> ⊢ ∑ i ∈ range 64, ∑ j ∈ range 64, mcf (8 + a) n i * mo i 45 r * (mcf (8 + c) p j * mo j 45 r) = ∑ x ∈ range 128, ∑ i ∈ range 64, ∑ j ∈ range 64, mcf (8 + a) n i * mcf (8 + c) p j * rexp (-90 * r) * (urx x ^ (i + j) * ∑ a ∈ range 128, ulg x 128 a * r ^ a)
  symm; rw [sum_comm]; refine sum_congr rfl fun i hi => ?_
  --> i : ℕ;  hi : i ∈ range 64
  --> ⊢ ∑ x ∈ range 128, … = ∑ j ∈ range 64, mcf (8 + a) n i * mo i 45 r * (mcf (8 + c) p j * mo j 45 r)
  rw [sum_comm]; refine sum_congr rfl fun j hj => ?_
  --> j : ℕ;  hj : j ∈ range 64  ⊢ ∑ x ∈ range 128, … = …
  rw [mem_range] at hi hj
  --> hi : i < 64;  hj : j < 64
  rw [← mul_sum, ← lagr F (by omega), mo, mo, show -90 * r = -45 * r + -45 * r by ring, Real.exp_add]; /-> ⊢ mcf (8 + a) n i * mcf (8 + c) p j * (rexp (-45 * r) * rexp (-45 * r)) * r ^ (i + j) = mcf (8 + a) n i * (r ^ i * rexp (-45 * r)) * (mcf (8 + c) p j * (r ^ j * rexp (-45 * r))) -/ ring

theorem Sl_thc (F : Kin.Facts) {k : ℕ} (hk : k < 29) (a n b m c p d q : ℕ) :
    Sl (KV k) (fun r => MF (8 + a) n r * MF (8 + c) p r) (fun r => MF (8 + b) m r * MF (8 + d) q r) = uRD k a n b m c p d q := by
  rw [thc F, thc F, show KV k = KW 0 k from (if_pos rfl).symm, Sl_km (by omega), uRD, if_neg (by omega), ← lin_mul]
  --> ⊢ ∑ i ∈ range 128, ufx a n i * ufx c p i * ∑ a ∈ range 128, uLL i a * ∑ b_1 ∈ range 128, km k 0 a b_1 * ∑ x ∈ range 128, ufx b m x * ufx d q x * uLL x b_1 = ∑ x ∈ range 128, ufx a n x * ufx c p x * ∑ y ∈ range 128, ufx b m y * ufx d q y * uWk k x y
  refine sum_congr rfl fun x _ => congrArg _ ?_
  --> x : ℕ;  x✝ : x ∈ range 128  ⊢ ∑ a ∈ range 128, uLL x a * … = …
  simp only [uWk, tr_eq, uWh, mul_sum]
  --> ⊢ ∑ x_1 ∈ range 128, ∑ x_2 ∈ range 128, ∑ i ∈ range 128, uLL x x_1 * (km k 0 x_1 x_2 * (ufx b m i * ufx d q i * uLL i x_2)) = ∑ x_1 ∈ range 128, ∑ x_2 ∈ range 128, ∑ i ∈ range 128, ufx b m x_1 * ufx d q x_1 * (uLL x x_2 * (uLL x_1 i * km k 0 x_2 i))
  symm; rw [sum_comm]; refine sum_congr rfl fun i hi => ?_
  --> i : ℕ;  hi : i ∈ range 128
  --> ⊢ ∑ x_1 ∈ range 128, ∑ i_1 ∈ range 128, ufx b m x_1 * ufx d q x_1 * (uLL x i * (uLL x_1 i_1 * km k 0 i i_1)) = ∑ x_1 ∈ range 128, ∑ i_1 ∈ range 128, uLL x i * (km k 0 i x_1 * (ufx b m i_1 * ufx d q i_1 * uLL i_1 x_1))
  rw [sum_comm]; /-> ⊢ ∑ y ∈ range 128, ∑ x_1 ∈ range 128, ufx b m x_1 * ufx d q x_1 * (uLL x i * (uLL x_1 y * km k 0 i y)) = … -/ exact sum_congr rfl fun j hj => sum_congr rfl fun y _ => by ring

theorem ga_cand {a i b j k u : ℕ} (hi : i < 2 * a + 1) (hj : j < 2 * b + 1) (hu : u < 2 * k + 1) (hk : k < 29) (hs : sel a b k = 0) :
    ga a i b j k u = ∑ e ∈ range 2, if ugu i j e = u then ugt a b (k / 2) i j e else 0 := by
  have ek : 2 * (k / 2) + (a + b) % 2 = k := by unfold sel at hs; /-> hs : td a b k + (a + b + k) % 2 = 0 -/ omega
  have t : ∀ e, (if ugu i j e = u then ugt a b (k / 2) i j e else 0) = if ugu i j e = u then ga a i b j k u else 0 := fun e => by
    --> e : ℕ
    --> ⊢ (if ugu i j e = u then ugt a b (k / 2) i j e else 0) = if ugu i j e = u then ga a i b j k u else 0
    split_ifs with c
    --> c : ugu i j e = u  ⊢ ugt a b (k / 2) i j e = ga a i b j k u
    · rw [ugt, ek, c, if_pos (by omega), tr_eq]
    --> c : ¬ugu i j e = u  ⊢ 0 = 0
    · rfl
  have u0 : ugu i j 0 = 2 * (mA i + mA j) - (i + j) % 2 := if_pos rfl
  have u1 : ugu i j 1 = if i = 0 ∨ j = 0 then 99 else 2 * ((mA i - mA j) + (mA j - mA i)) - (i + j) % 2 := if_neg one_ne_zero
  have mi : mA i = (i + 1) / 2 := rfl
  have mj : mA j = (j + 1) / 2 := rfl
  have mu : mA u = (u + 1) / 2 := rfl
  simp only [t, sum_range_succ, sum_range_zero, zero_add]
  --> ⊢ ga a i b j k u = (if ugu i j 0 = u then ga a i b j k u else 0) + if ugu i j 1 = u then ga a i b j k u else 0
  split_ifs with c d d
  --> c : ugu i j 0 = u;  d : ugu i j 1 = u  ⊢ ga a i b j k u = ga a i b j k u + ga a i b j k u
  · exfalso; /-> ⊢ False -/ split_ifs at u1 <;> omega
  --> c : ugu i j 0 = u;  d : ¬ugu i j 1 = u  ⊢ ga a i b j k u = ga a i b j k u + 0
  · ring
  --> c : ¬ugu i j 0 = u;  d : ugu i j 1 = u  ⊢ ga a i b j k u = 0 + ga a i b j k u
  · ring
  --> c : ¬ugu i j 0 = u;  d : ¬ugu i j 1 = u  ⊢ ga a i b j k u = 0 + 0
  · rw [ga, gI, if_neg]; /-> ⊢ 0 * gs a i * gs b j * gs k u * gK = 0 + 0 -/ simp
    --> ⊢ ¬(sel a b k = 0 ∧ (i + j + u) % 2 = 0 ∧ (mA i + mA j = mA u ∨ mA i + mA u = mA j ∨ mA j + mA u = mA i))
    split_ifs at u1 <;> omega

theorem Ang_uAN {a i b j c p d q k : ℕ} (hi : i < 2 * a + 1) (hj : j < 2 * b + 1) (hp : p < 2 * c + 1) (hq : q < 2 * d + 1) (hk : k < 29) :
    Ang (a, i) (b, j) (c, p) (d, q) k = if usk k a b c d = 0 then uAN k a i b j c p d q else 0 := by
  have n : k ≠ 29 := by omega
  have e : Ang (a, i) (b, j) (c, p) (d, q) k = uck k * ∑ u ∈ range (2 * k + 1), ga a i c p k u * ga b j d q k u := by
    rw [uck, tr_eq, Ang]
    --> ⊢ 4 * π / (2 * ↑k + 1) * ∑ u ∈ range (2 * k + 1), Ga (a, i).1 (a, i).2 (c, p).1 (c, p).2 k u * Ga (b, j).1 (b, j).2 (d, q).1 (d, q).2 k u = 4 * π / (2 * ↑k + 1) * …
    exact congrArg _ (sum_congr rfl fun u hu => by rw [Ga_eq hi hp (mem_range.1 hu), Ga_eq hj hq (mem_range.1 hu)])
  have z : ∀ a i b j u, sel a b k ≠ 0 → ga a i b j k u = 0 := fun a i b j u h => by rw [ga, gI, if_neg (by tauto)]; /-> hi : i✝ < 2 * a✝ + 1;  hj : j✝ < 2 * b✝ + 1;  e : Ang (a✝, i✝) (b✝, j✝) (c, p) (d, q) k = uck k * ∑ u ∈ range (2 * k + 1), ga a✝ i✝ c p k u * ga b✝ j✝ d q k u;  u : ℕ;  h : sel a b k ≠ 0  ⊢ 0 * gs a i * gs b j * gs k u * gK = 0 -/ simp
  have es : usk k a b c d = sel a c k + sel b d k := by simp only [usk, Numerics.use, n, if_false]
  rw [e, es]
  --> ⊢ uck k * ∑ u ∈ range (2 * k + 1), ga a i c p k u * ga b j d q k u = if sel a c k + sel b d k = 0 then uAN k a i b j c p d q else 0
  by_cases s1 : sel a c k = 0
  swap; /-> s1 : ¬sel a c k = 0 -/ simp [z _ _ _ _ _ s1, s1]
  --> s1 : sel a c k = 0
  by_cases s2 : sel b d k = 0
  swap; /-> s2 : ¬sel b d k = 0 -/ simp [z _ _ _ _ _ s2, s2]
  --> s2 : sel b d k = 0
  have m : ∑ u ∈ range (2 * k + 1), ga a i c p k u * ga b j d q k u = ∑ e ∈ range 2, ∑ f ∈ range 2,
      if ugu i p e = ugu j q f ∧ ugu i p e < 2 * k + 1 then ugt a c (k / 2) i p e * ugt b d (k / 2) j q f else 0 := by
    rw [sum_congr rfl fun u hu => by rw [ga_cand hi hp (mem_range.1 hu) hk s1, ga_cand hj hq (mem_range.1 hu) hk s2, sum_mul_sum], sum_comm]
    --> ⊢ (∑ y ∈ range 2, ∑ x ∈ range (2 * k + 1), ∑ j_1 ∈ range 2, (if ugu i p y = x then ugt a c (k / 2) i p y else 0) * if ugu j q j_1 = x then ugt b d (k / 2) j q j_1 else 0) = …
    refine sum_congr rfl fun e _ => ?_
    --> e : ℕ;  x✝ : e ∈ range 2
    --> ⊢ (∑ x ∈ range (2 * k + 1), ∑ j_1 ∈ range 2, (if ugu i p e = x then ugt a c (k / 2) i p e else 0) * …) = …
    rw [sum_comm]; refine sum_congr rfl fun f _ => ?_
    --> f : ℕ;  x✝ : f ∈ range 2
    --> ⊢ (∑ x ∈ range (2 * k + 1), … * if ugu j q f = x then ugt b d (k / 2) j q f else 0) = …
    simp only [ite_mul, zero_mul, sum_ite_eq, mem_range]
    --> ⊢ (if ugu i p e < 2 * k + 1 then ugt a c (k / 2) i p e * if ugu j q f = ugu i p e then ugt b d (k / 2) j q f else 0 else 0) = …
    split_ifs <;> first | omega | simp
  rw [m, if_pos (show sel a c k + sel b d k = 0 by omega), uAN, if_neg n]
  --> ⊢ (uck k * ∑ e ∈ range 2, ∑ f ∈ range 2, if ugu i p e = ugu j q f ∧ ugu i p e < 2 * k + 1 then ugt a c (k / 2) i p e * ugt b d (k / 2) j q f else 0) = if uZZ k i j p q = 0 then 0 else uck k * ∑ e ∈ range 2, ∑ f ∈ range 2, if ugu i p e = ugu j q f ∧ ugu i p e < 2 * k + 1 then ugt a c (k / 2) i p e * ugt b d (k / 2) j q f else 0
  split_ifs with c
  swap; rfl
  --> hp : p < 2 * c✝ + 1
  --> e : Ang (a, i) (b, j) (c✝, p) (d, q) k = uck k * ∑ u ∈ range (2 * k + 1), ga a i c✝ p k u * ga b j d q k u
  --> es : usk k a b c✝ d = sel a c✝ k + sel b d k;  s1 : sel a c✝ k = 0
  --> m : ∑ u ∈ range (2 * k + 1), ga a i c✝ p k u * ga b j d q k u = ∑ e ∈ range 2, ∑ f ∈ range 2, if … then ugt a c✝ (k / 2) i p e * ugt b d (k / 2) j q f else 0
  --> c : uZZ k i j p q = 0
  --> ⊢ (uck k * ∑ e ∈ range 2, ∑ f ∈ range 2, if … then ugt a c✝ (k / 2) i p e * ugt b d (k / 2) j q f else 0) = 0
  rw [uZZ, if_neg n] at c
  --> c : (∑ e ∈ range 2, ∑ f ∈ range 2, if ugu i p e = ugu j q f ∧ ugu i p e < 2 * k + 1 then 1 else 0) = 0
  refine mul_eq_zero_of_right _ (sum_eq_zero fun e he => sum_eq_zero fun f hf => if_neg fun g => ?_)
  --> e : ℕ;  he : e ∈ range 2;  f : ℕ;  hf : f ∈ range 2
  --> g : ugu i p e = ugu j q f ∧ ugu i p e < 2 * k + 1  ⊢ False
  have := sum_eq_zero_iff.1 (sum_eq_zero_iff.1 c e he) f hf
  --> this : (if ugu i p e = ugu j q f ∧ ugu i p e < 2 * k + 1 then 1 else 0) = 0
  rw [if_pos g] at this; /-> this : 1 = 0 -/ omega

@[ext] structure O3 where
  l : ℕ
  i : ℕ
  n : ℕ
deriving DecidableEq

def KS (α : ℕ → ℕ) (β ρ : ℕ → ℝ) : ℝ := ∑ k ∈ range 30, if α k = 0 then β k * ρ k else 0
def WW (p q r u : O3) : ℝ := KS (fun k => usk k p.l q.l r.l u.l) (fun k => uAN k p.l p.i q.l q.i r.l r.i u.l u.i)
  fun k => uRD k p.l p.n q.l q.n r.l r.n u.l u.n
@[ext] structure OI where
  o : O3
  hl : o.l < 15
  hi : o.i < 2 * o.l + 1
  hn : o.n < 16

instance : DecidableEq OI := Classical.decEq _
theorem OI_eq (p q : OI) : p = q ↔ p.o.l = q.o.l ∧ p.o.i = q.o.i ∧ p.o.n = q.o.n := by rw [OI.ext_iff, O3.ext_iff]

def ph (p : OI) : Space → ℝ := orb (MF (8 + p.o.l) p.o.n) (p.o.l, p.o.i)
theorem MF_rf (g n : ℕ) : RF (MF g n) := RF.PE _ _ (by norm_num)
theorem low8 (l n : ℕ) : ∀ a < l, mcf (8 + l) n a = 0 := fun a h => mcf_low (by unfold gl; /-> ⊢ a < if 8 + l < 8 then 8 + l else 8 + l - 8 -/ split_ifs <;> omega)
theorem ph_trial (p : OI) : Trial (ph p) := trial_PE p.hi (low8 _ _)
theorem ph_orth (O : One.Facts) (p q : OI) : ∫ y, ph p y * ph q y = if p = q then 1 else 0 := by
  refine (ov_orb_orb (a := (p.o.l, p.o.i)) (b := (q.o.l, q.o.i)) (MF_rf _ _) (MF_rf _ _) p.hi q.hi).trans ?_
  --> ⊢ (if (p.o.l, p.o.i) = (q.o.l, q.o.i) then ip (MF (8 + p.o.l) p.o.n) (MF (8 + q.o.l) q.o.n) else 0) = if p = q then 1 else 0
  simp only [OI_eq, Prod.mk.injEq]
  --> ⊢ (if p.o.l = q.o.l ∧ p.o.i = q.o.i then … else 0) = if p.o.l = q.o.l ∧ p.o.i = q.o.i ∧ p.o.n = q.o.n then 1 else 0
  by_cases h : p.o.l = q.o.l
  --> h : p.o.l = q.o.l
  · rw [h, MF_orth O (by have := q.hl; omega) p.hn q.hn]; /-> ⊢ (if q.o.l = q.o.l ∧ p.o.i = q.o.i then if p.o.n = q.o.n then 1 else 0 else 0) = if q.o.l = q.o.l ∧ p.o.i = q.o.i ∧ p.o.n = q.o.n then 1 else 0 -/ simp [ite_and]
  --> h : ¬p.o.l = q.o.l
  · simp [h]

def h1 (p q : OI) : ℝ := if p.o.l = q.o.l ∧ p.o.i = q.o.i then uhh p.o.l p.o.n q.o.n else 0
theorem ph_form (p q : OI) : form₁ (fun y => -(28 / ‖y‖)) (ph p) (ph q) = 11 * h1 p q + if p = q then uUB / 10000000 / 12 else 0 := by
  refine (form_PE p.hi (low8 _ _) q.hi (low8 _ _)).trans ?_
  --> ⊢ (if p.o.l = q.o.l ∧ p.o.i = q.o.i then ∑ a ∈ range 64, mcf (8 + p.o.l) p.o.n a * ∑ b ∈ range 64, mcf (8 + q.o.l) q.o.n b * ((↑p.o.l * (↑p.o.l + 1) - ↑a * (↑a + 1)) / 2 * gG (a + b) + (45 * ↑a + 17) * gG (a + b + 1) - 2025 / 2 * gG (a + b + 2)) else 0) = …
  simp only [OI_eq, h1, ← and_assoc]
  --> ⊢ … = (11 * if p.o.l = q.o.l ∧ p.o.i = q.o.i then uhh p.o.l p.o.n q.o.n else 0) + if (p.o.l = q.o.l ∧ p.o.i = q.o.i) ∧ p.o.n = q.o.n then uUB / 10000000 / 12 else 0
  by_cases h : p.o.l = q.o.l ∧ p.o.i = q.o.i
  --> h : p.o.l = q.o.l ∧ p.o.i = q.o.i
  · simp only [h, and_self, if_true, true_and, uhh, tr_eq, uh1]; push_cast
    rw [mul_div_cancel₀ _ (by norm_num), sub_add_cancel]
  --> h : ¬(p.o.l = q.o.l ∧ p.o.i = q.o.i)
  · simp only [h, if_false, false_and]; /-> ⊢ 0 = 11 * 0 + 0 -/ simp
theorem h1_comm (p q : OI) : h1 p q = h1 q p := by
  have a := ph_form p q; have b := ph_form q p
  --> a : form₁ (fun y => -(28 / ‖y‖)) (ph p) (ph q) = 11 * h1 p q + if p = q then uUB / 10000000 / 12 else 0
  --> b : form₁ (fun y => -(28 / ‖y‖)) (ph q) (ph p) = 11 * h1 q p + if q = p then uUB / 10000000 / 12 else 0
  have c : form₁ (fun y => -(28 / ‖y‖)) (ph p) (ph q) = form₁ (fun y => -(28 / ‖y‖)) (ph q) (ph p) := by
    generalize ph p = f; generalize ph q = g; /-> f g : Space → ℝ  ⊢ form₁ (fun y => -(28 / ‖y‖)) f g = form₁ (fun y => -(28 / ‖y‖)) g f -/ simp only [form₁, mul_comm]
  simp only [eq_comm (a := q) (b := p)] at b; /-> b : form₁ (fun y => -(28 / ‖y‖)) (ph q) (ph p) = 11 * h1 q p + if p = q then uUB / 10000000 / 12 else 0 -/ linarith

def g2 (p q r u : OI) : ℝ := ∫ y, ∫ z, ph p y * ph r y * (ph q z * ph u z) / ‖y - z‖
theorem g2_eq (p q r u : OI) : g2 p q r u = ∑ k ∈ range 29, Ang (p.o.l, p.o.i) (q.o.l, q.o.i) (r.o.l, r.o.i) (u.o.l, u.o.i) k *
    Sl (KV k) (fun t => MF (8 + p.o.l) p.o.n t * MF (8 + r.o.l) r.o.n t) fun t => MF (8 + q.o.l) q.o.n t * MF (8 + u.o.l) u.o.n t := by
  rw [← lapV.slater (a := (p.o.l, p.o.i)) (b := (q.o.l, q.o.i)) (c := (r.o.l, r.o.i)) (d := (u.o.l, u.o.i)) (L := 29)
    (MF_rf _ _) (MF_rf _ _) (MF_rf _ _) (MF_rf _ _) p.hi q.hi r.hi u.hi (by have := q.hl; have := u.hl; simp only; /-> this✝ : q.o.l < 15;  this : u.o.l < 15  ⊢ q.o.l + u.o.l < 29 -/ omega)]
  --> ⊢ g2 p q r u = ov (src wV (orb (MF (8 + q.o.l) q.o.n) (q.o.l, q.o.i)) (orb (MF (8 + r.o.l) r.o.n) (r.o.l, r.o.i)) (orb (MF (8 + u.o.l) u.o.n) (u.o.l, u.o.i))) (orb (MF (8 + p.o.l) p.o.n) (p.o.l, p.o.i))
  show _ = ov (src wV (ph q) (ph r) (ph u)) (ph p)
  --> ⊢ g2 p q r u = ov (src wV (ph q) (ph r) (ph u)) (ph p)
  simp only [g2, ov, src, pot, wV, ← integral_const_mul, ← integral_mul_const]
  --> ⊢ ∫ (y : Space) (z : Space), ph p y * ph r y * (ph q z * ph u z) / ‖y - z‖ = ∫ (x : Space) (a : Space), ph r x * (ph q a * ph u a * ‖x - a‖⁻¹) * ph p x
  exact integral_congr_ae (.of_forall fun y => integral_congr_ae (.of_forall fun z => by ring))

theorem WW_eq (F : Kin.Facts) (p q r u : OI) :
    WW p.o q.o r.o u.o = g2 p q r u + (if q = u then h1 p r else 0) + if p = r then h1 q u else 0 := by
  rw [WW, KS, sum_range_succ, g2_eq, add_assoc]
  refine congrArg₂ _ (sum_congr rfl fun k hk => ?_) ?_
  --> k : ℕ;  hk : k ∈ range 29
  --> ⊢ (if usk k p.o.l q.o.l r.o.l u.o.l = 0 then uAN k p.o.l p.o.i q.o.l q.o.i r.o.l r.o.i u.o.l u.o.i * uRD k p.o.l p.o.n q.o.l q.o.n r.o.l r.o.n u.o.l u.o.n else 0) = Ang (p.o.l, p.o.i) (q.o.l, q.o.i) (r.o.l, r.o.i) (u.o.l, u.o.i) k * Sl (KV k) (fun t => MF (8 + p.o.l) p.o.n t * MF (8 + r.o.l) r.o.n t) fun t => MF (8 + q.o.l) q.o.n t * MF (8 + u.o.l) u.o.n t
  · rw [Ang_uAN p.hi q.hi r.hi u.hi (mem_range.1 hk), Sl_thc F (mem_range.1 hk), ite_mul, zero_mul]
  --> ⊢ (if usk 29 p.o.l q.o.l r.o.l u.o.l = 0 then uAN 29 p.o.l p.o.i q.o.l q.o.i r.o.l r.o.i u.o.l u.o.i * uRD 29 p.o.l p.o.n q.o.l q.o.n r.o.l r.o.n u.o.l u.o.n else 0) = (if q = u then h1 p r else 0) + if p = r then h1 q u else 0
  · simp only [usk, Numerics.use, uAN, uZZ, uRD, if_true, OI_eq, h1]
    by_cases a : p.o.l = r.o.l <;> by_cases b : q.o.l = u.o.l <;> by_cases c : p.o.i = r.o.i <;> by_cases d : q.o.i = u.o.i <;> simp [a, b, c, d]

theorem WW_s1 (F : Kin.Facts) (p q r u : OI) : WW p.o q.o r.o u.o = WW r.o u.o p.o q.o := by
  have : g2 p q r u = g2 r u p q := by simp only [g2, mul_comm (ph p _), mul_comm (ph q _)]
  rw [WW_eq F, WW_eq F, this, h1_comm p, h1_comm q]; /-> ⊢ ((g2 r u p q + if q = u then h1 r p else 0) + if p = r then h1 u q else 0) = (g2 r u p q + if u = q then h1 r p else 0) + if r = p then h1 u q else 0 -/ simp only [eq_comm (a := q), eq_comm (a := p)]
theorem WW_s2 (F : Kin.Facts) (p q r u : OI) : WW q.o p.o u.o r.o = WW p.o q.o r.o u.o := by
  have : g2 q p u r = g2 p q r u := by
    rw [g2_eq, g2_eq]
    exact sum_congr rfl fun k _ => congrArg₂ _ (Ang_swap _ _ _ _ _) ((KB.KV k).comm ((MF_rf _ _).mul (MF_rf _ _).sl) ((MF_rf _ _).mul (MF_rf _ _).sl))
  rw [WW_eq F, WW_eq F, this]; /-> ⊢ ((g2 p q r u + if p = r then h1 q u else 0) + if q = u then h1 p r else 0) = (g2 p q r u + if q = u then h1 p r else 0) + if p = r then h1 q u else 0 -/ ring

end Ni.U
end
end

-- Module Ext
section
noncomputable section
namespace Ni.U
set_option maxHeartbeats 200000
open QM QM.CI Finset

variable {ι : Type} [Fintype ι] [DecidableEq ι]

def MM (ι : Type) [Fintype ι] : ℕ := 2 * Fintype.card ι
def en (p : ι × Fin 2) : ℕ := 2 * (Fintype.equivFin ι p.1 : ℕ) + p.2
def an (p : ι × Fin 2) : Module.End ℝ CI.Vec := CI.ann (en p)
def cr (p : ι × Fin 2) : Module.End ℝ CI.Vec := CI.cre (en p)
def dd (ι : Type) [Fintype ι] : CI.Vec →ₗ[ℝ] CI.Vec →ₗ[ℝ] ℝ := CI.dot (MM ι)

theorem en_lt (p : ι × Fin 2) : en p < MM ι := by
  have := (Fintype.equivFin ι p.1).2; have := p.2.2; unfold en MM; /-> this✝ : ↑((Fintype.equivFin ι) p.1) < Fintype.card ι;  this : ↑p.2 < 2  ⊢ 2 * ↑((Fintype.equivFin ι) p.1) + ↑p.2 < 2 * Fintype.card ι -/ omega
theorem en_mod (p : ι × Fin 2) : en p % 2 = p.2 := by have := p.2.2; unfold en; /-> this : ↑p.2 < 2  ⊢ (2 * ↑((Fintype.equivFin ι) p.1) + ↑p.2) % 2 = ↑p.2 -/ omega
theorem en_div (p : ι × Fin 2) : en p / 2 = Fintype.equivFin ι p.1 := by have := p.2.2; unfold en; /-> this : ↑p.2 < 2  ⊢ (2 * ↑((Fintype.equivFin ι) p.1) + ↑p.2) / 2 = ↑((Fintype.equivFin ι) p.1) -/ omega
theorem en_inj {p q : ι × Fin 2} : en p = en q ↔ p = q := by
  refine ⟨fun h => Prod.ext ((Fintype.equivFin ι).injective (Fin.ext ?_)) (Fin.ext ?_), fun h => h ▸ rfl⟩
  --> h : en p = en q  ⊢ ↑((Fintype.equivFin ι) p.1) = ↑((Fintype.equivFin ι) q.1)
  · rw [← en_div, ← en_div, h]
  --> h : en p = en q  ⊢ ↑p.2 = ↑q.2
  · rw [← en_mod, ← en_mod, h]
theorem en_surj {m : ℕ} (h : m < MM ι) : ∃ p : ι × Fin 2, en p = m := by
  unfold MM at h
  --> h : m < 2 * Fintype.card ι
  refine ⟨((Fintype.equivFin ι).symm ⟨m / 2, by omega⟩, ⟨m % 2, by omega⟩), ?_⟩
  --> ⊢ en ((Fintype.equivFin ι).symm ⟨m / 2, ⋯⟩, ⟨m % 2, ⋯⟩) = m
  simp only [en, Equiv.apply_symm_apply]; /-> ⊢ 2 * (m / 2) + m % 2 = m -/ omega
theorem sum_en (F : ℕ → ℝ) : ∑ m ∈ range (MM ι), F m = ∑ s : Fin 2, ∑ p : ι, F (en (p, s)) := by
  rw [← Fintype.sum_prod_type_right (fun p : ι × Fin 2 => F (en p))]
  --> ⊢ ∑ m ∈ range (MM ι), F m = ∑ x, F (en x)
  exact (sum_bij (fun p _ => en p) (fun p _ => mem_range.2 (en_lt p)) (fun _ _ _ _ h => en_inj.1 h)
    (fun m h => by obtain ⟨p, hp⟩ := en_surj (mem_range.1 h); exact ⟨p, mem_univ _, hp⟩) fun _ _ => rfl).symm

theorem ac (p q : ι × Fin 2) (v) : an p (cr q v) = (if p = q then v else 0) - cr q (an p v) := by
  simp only [an, cr, ann_cre, en_inj]
theorem aa (p q : ι × Fin 2) (v) : an p (an q v) = -an q (an p v) := ann_ann _ _ _
theorem dc (p : ι × Fin 2) (u v) : dd ι (cr p u) v = dd ι u (an p v) := dot_cre (en_lt p) _ _
theorem dcomm (u v) : dd ι u v = dd ι v u := CI.dot_comm _ _

def CC (Y : ι × Fin 2 → CI.Vec) : CI.Vec := ∑ e, cr e (Y e)
theorem a_C (p : ι × Fin 2) (Y : ι × Fin 2 → CI.Vec) : an p (CC Y) = Y p - CC fun e => an p (Y e) := by
  simp only [CC, map_sum, ac, sum_sub_distrib, sum_ite_eq, mem_univ, if_true]
theorem C_sub (Y Z : ι × Fin 2 → CI.Vec) : CC (fun e => Y e - Z e) = CC Y - CC Z := by
  simp only [CC, map_sub, sum_sub_distrib]
theorem C_neg (Y : ι × Fin 2 → CI.Vec) : CC (fun e => -Y e) = -CC Y := by
  simp only [CC, map_neg, sum_neg_distrib]
theorem d_C (Y : ι × Fin 2 → CI.Vec) (v) : dd ι (CC Y) v = ∑ e, dd ι (Y e) (an e v) := by
  simp only [CC, map_sum, LinearMap.sum_apply, dc]

structure Tri (ι : Type) where
  x0 : CI.Vec
  x1 : ι × Fin 2 → CI.Vec
  x2 : ι × Fin 2 → ι × Fin 2 → CI.Vec

def Lam (X : Tri ι) : CI.Vec := X.x0 + CC X.x1 + (1 / 2 : ℝ) • CC fun e => CC (X.x2 e)
def st (p : ι × Fin 2) (X : Tri ι) : Tri ι :=
  ⟨an p X.x0 + X.x1 p, fun e => X.x2 p e - an p (X.x1 e), fun e f => an p (X.x2 e f)⟩

def IV (I : ι × Fin 2 → Prop) : Submodule ℝ CI.Vec where
  carrier := {v | ∀ p, ¬I p → an p v = 0}
  add_mem' h g p hp := by rw [map_add, h p hp, g p hp, add_zero]
  zero_mem' p _ := map_zero _
  smul_mem' c v h p hp := by rw [map_smul, h p hp, smul_zero]

variable {I : ι × Fin 2 → Prop} {X Y : Tri ι}

theorem IV_an {v} (h : v ∈ IV I) (q : ι × Fin 2) : an q v ∈ IV I := fun p hp => by
  --> ⊢ (an p) ((an q) v) = 0
  rw [aa, h p hp, map_zero, neg_zero]

structure Gd (I : ι × Fin 2 → Prop) (X : Tri ι) : Prop where
  i0 : X.x0 ∈ IV I
  i1 : ∀ e, X.x1 e ∈ IV I
  i2 : ∀ e f, X.x2 e f ∈ IV I
  z1 : ∀ e, I e → X.x1 e = 0
  z2 : ∀ e f, I e → X.x2 e f = 0
  anti : ∀ e f, X.x2 e f = -X.x2 f e

theorem Gd.step (h : Gd I X) (p) : Gd I (st p X) where
  i0 := add_mem (IV_an h.i0 p) (h.i1 p)
  i1 e := sub_mem (h.i2 p e) (IV_an (h.i1 e) p)
  i2 e f := IV_an (h.i2 e f) p
  z1 e he := by simp only [st]; rw [h.anti, h.z2 e p he, h.z1 e he]; /-> ⊢ -0 - (an p) 0 = 0 -/ simp
  z2 e f he := by simp only [st]; /-> ⊢ (an p) (X.x2 e f) = 0 -/ rw [h.z2 e f he, map_zero]
  anti e f := by simp only [st]; /-> ⊢ (an p) (X.x2 e f) = -(an p) (X.x2 f e) -/ rw [h.anti e f, map_neg]

theorem Gd.a_Lam (h : Gd I X) (p : ι × Fin 2) : an p (Lam X) = Lam (st p X) := by
  have : CC (fun e => X.x2 e p) = -CC (X.x2 p) := by rw [← C_neg]; /-> ⊢ (CC fun e => X.x2 e p) = CC fun e => -X.x2 p e -/ exact congrArg _ (funext fun e => h.anti e p)
  simp only [Lam, st, map_add, map_smul, a_C, C_sub, this]
  --> ⊢ (an p) X.x0 + (X.x1 p - CC fun e => (an p) (X.x1 e)) + (1 / 2) • (CC (X.x2 p) - (-CC (X.x2 p) - CC fun e => CC fun e_1 => (an p) (X.x2 e e_1))) = (an p) X.x0 + X.x1 p + (CC (X.x2 p) - CC fun e => (an p) (X.x1 e)) + (1 / 2) • CC fun e => CC fun e_1 => (an p) (X.x2 e e_1)
  module

theorem Gd.d0 (h : Gd I X) {u} (hu : u ∈ IV I) : dd ι u (Lam X) = dd ι u X.x0 := by
  have k : ∀ Z : ι × Fin 2 → CI.Vec, (∀ e, I e → Z e = 0) → dd ι u (CC Z) = 0 := fun Z hZ => by
    --> Z : ι × Fin 2 → Vec;  hZ : ∀ (e : ι × Fin 2), I e → Z e = 0  ⊢ ((dd ι) u) (CC Z) = 0
    rw [dcomm, d_C]
    --> ⊢ ∑ e, ((dd ι) (Z e)) ((an e) u) = 0
    refine sum_eq_zero fun e _ => ?_
    --> e : ι × Fin 2;  x✝ : e ∈ univ
    by_cases he : I e
    --> he : I e
    · rw [hZ e he]; /-> ⊢ ((dd ι) 0) ((an e) u) = 0 -/ simp
    --> he : ¬I e
    · rw [hu e he]; /-> ⊢ ((dd ι) (Z e)) 0 = 0 -/ simp
  rw [Lam, map_add, map_add, map_smul, k _ h.z1, k _ fun e he => by simp [CC, h.z2 e _ he]]; /-> ⊢ ((dd ι) u) X.x0 + 0 + (1 / 2) • 0 = ((dd ι) u) X.x0 -/ simp

theorem Gd.dot (h : Gd I X) (g : Gd I Y) : dd ι (Lam X) (Lam Y) =
    dd ι X.x0 Y.x0 + ∑ e, dd ι (X.x1 e) (Y.x1 e) + ∑ e, ∑ f, dd ι (X.x2 e f) (Y.x2 e f) / 2 := by
  have k1 : ∀ e, dd ι (X.x1 e) (an e (Lam Y)) = dd ι (X.x1 e) (Y.x1 e) := fun e => by
    --> e : ι × Fin 2  ⊢ ((dd ι) (X.x1 e)) ((an e) (Lam Y)) = ((dd ι) (X.x1 e)) (Y.x1 e)
    by_cases he : I e
    --> he : I e
    · simp [h.z1 e he]
    --> he : ¬I e
    rw [g.a_Lam, (g.step e).d0 (h.i1 e)]; /-> ⊢ ((dd ι) (X.x1 e)) (st e Y).x0 = ((dd ι) (X.x1 e)) (Y.x1 e) -/ simp only [st, g.i0 e he, zero_add]
  have k2 : ∀ e f, dd ι (X.x2 e f) (an f (an e (Lam Y))) = dd ι (X.x2 e f) (Y.x2 e f) := fun e f => by
    --> e f : ι × Fin 2  ⊢ ((dd ι) (X.x2 e f)) ((an f) ((an e) (Lam Y))) = ((dd ι) (X.x2 e f)) (Y.x2 e f)
    by_cases he : I e
    --> he : I e
    · simp [h.z2 e f he]
    --> he : ¬I e
    by_cases hf : I f
    --> hf : I f
    · rw [h.anti]; /-> ⊢ ((dd ι) (-X.x2 f e)) ((an f) ((an e) (Lam Y))) = ((dd ι) (-X.x2 f e)) (Y.x2 e f) -/ simp [h.z2 f e hf]
    --> hf : ¬I f
    rw [g.a_Lam, (g.step e).a_Lam, ((g.step e).step f).d0 (h.i2 e f)]
    --> ⊢ ((dd ι) (X.x2 e f)) (st f (st e Y)).x0 = ((dd ι) (X.x2 e f)) (Y.x2 e f)
    simp only [st, g.i0 e he, zero_add, g.i1 e f hf, g.i1 f e he, sub_zero]
  generalize hv : Lam Y = v at k1 k2
  --> v : Vec;  hv : Lam Y = v
  --> k1 : ∀ (e : ι × Fin 2), ((dd ι) (X.x1 e)) ((an e) v) = ((dd ι) (X.x1 e)) (Y.x1 e)
  --> k2 : ∀ (e f : ι × Fin 2), ((dd ι) (X.x2 e f)) ((an f) ((an e) v)) = ((dd ι) (X.x2 e f)) (Y.x2 e f)
  --> ⊢ ((dd ι) (Lam X)) v = …
  simp only [Lam, map_add, map_smul, LinearMap.add_apply, LinearMap.smul_apply, d_C, k1, k2, ← sum_div, smul_eq_mul]
  --> ⊢ ((dd ι) X.x0) v + ∑ x, ((dd ι) (X.x1 x)) (Y.x1 x) + 1 / 2 * ∑ x, ∑ x_1, ((dd ι) (X.x2 x x_1)) (Y.x2 x x_1) = ((dd ι) X.x0) Y.x0 + ∑ x, ((dd ι) (X.x1 x)) (Y.x1 x) + (∑ i, ∑ i_1, ((dd ι) (X.x2 i i_1)) (Y.x2 i i_1)) / 2
  rw [← hv, g.d0 h.i0]; /-> ⊢ … + 1 / 2 * ∑ x, ∑ x_1, ((dd ι) (X.x2 x x_1)) (Y.x2 x x_1) = ((dd ι) X.x0) Y.x0 + ∑ x, ((dd ι) (X.x1 x)) (Y.x1 x) + … -/ ring

abbrev PF (ι : Type) := ι × Fin 2 → ι × Fin 2 → CI.Vec
def Q (W : ι → ι → ι → ι → ℝ) (F G : PF ι) : ℝ :=
  ∑ s : Fin 2, ∑ t : Fin 2, ∑ p, ∑ q, ∑ r, ∑ u, W p q r u * dd ι (F (p, s) (q, t)) (G (r, s) (u, t))
def AA (ι : Type) [Fintype ι] (v : CI.Vec) : PF ι := fun p q => an q (an p v)
def BB (V : ι × Fin 2 → CI.Vec) : PF ι := fun p q => an q (V p)
def tp (F : PF ι) : PF ι := fun p q => F q p

variable {W : ι → ι → ι → ι → ℝ}

theorem Q_comm (h : ∀ p q r u, W p q r u = W r u p q) (F G : PF ι) : Q W F G = Q W G F := by
  refine sum_congr rfl fun s _ => sum_congr rfl fun t _ => ?_
  --> s : Fin 2;  x✝¹ : s ∈ univ;  t : Fin 2;  x✝ : t ∈ univ
  --> ⊢ ∑ p, ∑ q, ∑ r, ∑ u, W p q r u * ((dd ι) (F (p, s) (q, t))) (G (r, s) (u, t)) = ∑ p, ∑ q, ∑ r, ∑ u, W p q r u * ((dd ι) (G (p, s) (q, t))) (F (r, s) (u, t))
  have k : ∀ f : ι → ι → ι → ι → ℝ, ∑ p, ∑ q, ∑ r, ∑ u, f p q r u = ∑ r, ∑ u, ∑ p, ∑ q, f p q r u := fun f => by
    --> f : ι → ι → ι → ι → ℝ  ⊢ ∑ p, ∑ q, ∑ r, ∑ u, f p q r u = ∑ r, ∑ u, ∑ p, ∑ q, f p q r u
    simpa only [Fintype.sum_prod_type] using sum_comm (s := univ) (t := univ) (f := fun a b : ι × ι => f a.1 a.2 b.1 b.2)
  rw [k]
  --> ⊢ ∑ r, ∑ u, ∑ p, ∑ q, … = …
  iterate 4 refine sum_congr rfl fun _ _ => ?_
  --> x✝⁷ : ι;  x✝⁶ : x✝⁷ ∈ univ;  x✝⁵ : ι;  x✝⁴ : x✝⁵ ∈ univ;  x✝³ : ι;  x✝² : x✝³ ∈ univ;  x✝¹ : ι
  --> x✝ : x✝¹ ∈ univ
  --> ⊢ W x✝³ x✝¹ x✝⁷ x✝⁵ * ((dd ι) (F (x✝³, s) (x✝¹, t))) (G (x✝⁷, s) (x✝⁵, t)) = W x✝⁷ x✝⁵ x✝³ x✝¹ * ((dd ι) (G (x✝⁷, s) (x✝⁵, t))) (F (x✝³, s) (x✝¹, t))
  rw [h, dcomm]
theorem Q_tp' (F G : PF ι) : Q W (tp F) (tp G) = Q (fun p q r u => W q p u r) F G := by
  unfold Q
  --> ⊢ ∑ s, ∑ t, ∑ p, ∑ q, ∑ r, ∑ u, W p q r u * ((dd ι) (tp F (p, s) (q, t))) (tp G (r, s) (u, t)) = ∑ s, ∑ t, ∑ p, ∑ q, ∑ r, ∑ u, (fun p q r u => W q p u r) p q r u * ((dd ι) (F (p, s) (q, t))) (G (r, s) (u, t))
  iterate 3 (rw [sum_comm]; refine sum_congr rfl fun _ _ => sum_congr rfl fun _ _ => ?_)
  --> x✝¹¹ : Fin 2;  x✝¹⁰ : x✝¹¹ ∈ univ;  x✝⁹ : Fin 2;  x✝⁸ : x✝⁹ ∈ univ;  x✝⁷ : ι;  x✝⁶ : x✝⁷ ∈ univ
  --> x✝⁵ : ι;  x✝⁴ : x✝⁵ ∈ univ;  x✝³ : ι;  x✝² : x✝³ ∈ univ;  x✝¹ : ι;  x✝ : x✝¹ ∈ univ
  --> ⊢ W x✝⁵ x✝⁷ x✝¹ x✝³ * ((dd ι) (tp F (x✝⁵, x✝⁹) (x✝⁷, x✝¹¹))) (tp G (x✝¹, x✝⁹) (x✝³, x✝¹¹)) = (fun p q r u => W q p u r) x✝⁷ x✝⁵ x✝³ x✝¹ * ((dd ι) (F (x✝⁷, x✝¹¹) (x✝⁵, x✝⁹))) (G (x✝³, x✝¹¹) (x✝¹, x✝⁹))
  rfl
theorem Q_add (F G H : PF ι) : Q W (F + G) H = Q W F H + Q W G H := by
  simp only [Q, Pi.add_apply, map_add, LinearMap.add_apply, mul_add, sum_add_distrib]
theorem Q_add' (F G H : PF ι) : Q W H (F + G) = Q W H F + Q W H G := by
  simp only [Q, Pi.add_apply, map_add, mul_add, sum_add_distrib]
theorem Q_neg (F H : PF ι) : Q W (-F) H = -Q W F H := by
  simp only [Q, Pi.neg_apply, map_neg, LinearMap.neg_apply, mul_neg, sum_neg_distrib]
theorem Q_neg' (F H : PF ι) : Q W H (-F) = -Q W H F := by
  simp only [Q, Pi.neg_apply, map_neg, mul_neg, sum_neg_distrib]
theorem tp_AA (v) : tp (AA ι v) = -AA ι v := funext₂ fun p q => aa p q v

theorem Q_tri (h1 : ∀ p q r u, W p q r u = W r u p q) (h2 : ∀ p q r u, W q p u r = W p q r u)
    (A B Z : PF ι) (hA : tp A = -A) (hZ : tp Z = -Z) : Q W (A + B + -tp B + Z) (A + B + -tp B + Z) =
    Q W A A + 4 * Q W A B + 2 * Q W A Z + 2 * Q W B B - 2 * Q W B (tp B) + 4 * Q W B Z + Q W Z Z := by
  have k : ∀ F G : PF ι, Q W (tp F) (tp G) = Q W F G := fun F G => by
    --> F G : PF ι  ⊢ Q W (tp F) (tp G) = Q W F G
    rw [Q_tp']; congr 1; funext p q r u; /-> p q r u : ι  ⊢ W q p u r = W p q r u -/ exact h2 p q r u
  have k1 := k A B; have k2 := k B Z; have k3 := k B B
  --> k1 : Q W (tp A) (tp B) = Q W A B;  k2 : Q W (tp B) (tp Z) = Q W B Z;  k3 : Q W (tp B) (tp B) = Q W B B
  rw [hA, Q_neg] at k1; rw [hZ, Q_neg'] at k2
  --> k1 : -Q W A (tp B) = Q W A B;  k2 : -Q W (tp B) Z = Q W B Z
  have c := Q_comm h1
  --> c : ∀ (F G : PF ι), Q W F G = Q W G F
  simp only [Q_add, Q_add', Q_neg, Q_neg']
  --> ⊢ Q W A A + Q W B A + -Q W (tp B) A + Q W Z A + (Q W A B + Q W B B + -Q W (tp B) B + Q W Z B) + -(Q W A (tp B) + Q W B (tp B) + -Q W (tp B) (tp B) + Q W Z (tp B)) + (Q W A Z + Q W B Z + -Q W (tp B) Z + Q W Z Z) = …
  linarith [c A B, c A Z, c B Z, c A (tp B), c B (tp B), c Z (tp B)]

theorem Gd.energy (h : Gd I X) (h1 : ∀ p q r u, W p q r u = W r u p q) (h2 : ∀ p q r u, W q p u r = W p q r u) :
    Q W (AA ι (Lam X)) (AA ι (Lam X)) =
    Q W (AA ι X.x0) (AA ι X.x0) + 4 * Q W (AA ι X.x0) (BB X.x1) + 2 * Q W (AA ι X.x0) X.x2 + 2 * Q W (BB X.x1) (BB X.x1)
    - 2 * Q W (BB X.x1) (tp (BB X.x1)) + 4 * Q W (BB X.x1) X.x2 + Q W X.x2 X.x2
    + ∑ e, Q W (AA ι (X.x1 e)) (AA ι (X.x1 e)) + 4 * ∑ e, Q W (AA ι (X.x1 e)) (BB (X.x2 e))
    + 2 * ∑ e, Q W (BB (X.x2 e)) (BB (X.x2 e)) - 2 * ∑ e, Q W (BB (X.x2 e)) (tp (BB (X.x2 e)))
    + (∑ e, ∑ f, Q W (AA ι (X.x2 e f)) (AA ι (X.x2 e f))) / 2 := by
  have k0 := Q_tri h1 h2 (AA ι X.x0) (BB X.x1) X.x2 (tp_AA _) (funext₂ fun p q => h.anti q p)
  --> k0 : Q W (AA ι X.x0 + BB X.x1 + -tp (BB X.x1) + X.x2) (AA ι X.x0 + BB X.x1 + -tp (BB X.x1) + X.x2) = Q W (AA ι X.x0) (AA ι X.x0) + 4 * Q W (AA ι X.x0) (BB X.x1) + 2 * Q W (AA ι X.x0) X.x2 + 2 * Q W (BB X.x1) (BB X.x1) - 2 * Q W (BB X.x1) (tp (BB X.x1)) + 4 * Q W (BB X.x1) X.x2 + Q W X.x2 X.x2
  have k1 := fun e => Q_tri h1 h2 (AA ι (X.x1 e)) (BB (X.x2 e)) 0 (tp_AA _) (by rw [neg_zero]; /-> e : ι × Fin 2  ⊢ tp 0 = 0 -/ rfl)
  --> k1 : ∀ (e : ι × Fin 2), Q W (AA ι (X.x1 e) + BB (X.x2 e) + -tp (BB (X.x2 e)) + 0) (AA ι (X.x1 e) + BB (X.x2 e) + -tp (BB (X.x2 e)) + 0) = Q W (AA ι (X.x1 e)) (AA ι (X.x1 e)) + 4 * Q W (AA ι (X.x1 e)) (BB (X.x2 e)) + 2 * Q W (AA ι (X.x1 e)) 0 + 2 * Q W (BB (X.x2 e)) (BB (X.x2 e)) - 2 * Q W (BB (X.x2 e)) (tp (BB (X.x2 e))) + 4 * Q W (BB (X.x2 e)) 0 + Q W 0 0
  have z : ∀ F : PF ι, Q W F 0 = 0 := fun F => by simp [Q]
  have e0 : AA ι X.x0 + BB X.x1 + -tp (BB X.x1) + X.x2 = fun p q => (st q (st p X)).x0 := by
    funext p q; simp only [Pi.add_apply, Pi.neg_apply, AA, BB, tp, st, map_add]; /-> p q : ι × Fin 2  ⊢ (an q) ((an p) X.x0) + (an q) (X.x1 p) + -(an p) (X.x1 q) + X.x2 p q = (an q) ((an p) X.x0) + (an q) (X.x1 p) + (X.x2 p q - (an p) (X.x1 q)) -/ abel
  have e1 : ∀ e, AA ι (X.x1 e) + BB (X.x2 e) + -tp (BB (X.x2 e)) + 0 = fun p q => (st q (st p X)).x1 e := fun e => by
    --> e : ι × Fin 2
    --> ⊢ AA ι (X.x1 e) + BB (X.x2 e) + -tp (BB (X.x2 e)) + 0 = fun p q => (st q (st p X)).x1 e
    rw [add_zero]
    --> ⊢ AA ι (X.x1 e) + BB (X.x2 e) + -tp (BB (X.x2 e)) = fun p q => (st q (st p X)).x1 e
    funext p q; simp only [Pi.add_apply, Pi.neg_apply, AA, BB, tp, st]
    --> p q : ι × Fin 2
    --> ⊢ (an q) ((an p) (X.x1 e)) + (an q) (X.x2 e p) + -(an p) (X.x2 e q) = (an p) (X.x2 q e) - (an q) (X.x2 p e - (an p) (X.x1 e))
    rw [h.anti q e, h.anti p e]; simp only [map_sub, map_neg]; /-> ⊢ … = -(an p) (X.x2 e q) - (-(an q) (X.x2 e p) - (an q) ((an p) (X.x1 e))) -/ abel
  simp only [e0, e1, z, mul_zero, add_zero] at k0 k1
  --> k0 : (Q W (fun p q => (st q (st p X)).x0) fun p q => (st q (st p X)).x0) = …
  --> k1 : ∀ (e : ι × Fin 2), (Q W (fun p q => (st q (st p X)).x1 e) fun p q => (st q (st p X)).x1 e) = … + 2 * Q W (BB (X.x2 e)) (BB (X.x2 e)) - …
  have m : Q W (AA ι (Lam X)) (AA ι (Lam X)) = Q W (fun p q => (st q (st p X)).x0) (fun p q => (st q (st p X)).x0)
      + ∑ e, Q W (fun p q => (st q (st p X)).x1 e) (fun p q => (st q (st p X)).x1 e)
      + ∑ e, ∑ f, Q W (AA ι (X.x2 e f)) (AA ι (X.x2 e f)) / 2 := by
    have s1 : ∀ f : ι → ι × Fin 2 → ℝ, ∑ p, ∑ e, f p e = ∑ e, ∑ p, f p e := fun f => sum_comm
    have s2 : ∀ f : Fin 2 → ι × Fin 2 → ℝ, ∑ p, ∑ e, f p e = ∑ e, ∑ p, f p e := fun f => sum_comm
    have a := fun p q => (h.step p).a_Lam q
    --> a : ∀ (p q : ι × Fin 2), (an q) (Lam (st p X)) = Lam (st q (st p X))
    have b := fun p q r u => ((h.step p).step q).dot ((h.step r).step u)
    --> b : ∀ (p q r u : ι × Fin 2), ((dd ι) (Lam (st q (st p X)))) (Lam (st u (st r X))) = ((dd ι) (st q (st p X)).x0) (st u (st r X)).x0 + ∑ e, ((dd ι) ((st q (st p X)).x1 e)) ((st u (st r X)).x1 e) + ∑ e, ∑ f, ((dd ι) ((st q (st p X)).x2 e f)) ((st u (st r X)).x2 e f) / 2
    simp only [Q, AA, h.a_Lam, a, b, mul_add, sum_add_distrib, mul_sum, s1, s2, sum_div, mul_div_assoc]
    rfl
  rw [m, k0]
  simp only [k1, sum_add_distrib, sum_sub_distrib, ← mul_sum, ← sum_div]
  ring

theorem number {M N : ℕ} (u v : CI.Vec) (h : ∀ A, v A ≠ 0 → #A = N) :
    ∑ q ∈ range M, CI.dot M (ann q u) (ann q v) = N * CI.dot M u v := …  -- left out, as it's proved elsewhere

theorem sum_pair (F : ℕ → ℕ → ℝ) : ∑ m ∈ range (MM ι), ∑ n ∈ range (MM ι), (if m % 2 = n % 2 then F m n else 0) =
    ∑ s : Fin 2, ∑ p : ι, ∑ q : ι, F (en (p, s)) (en (q, s)) := by
  simp only [sum_en, en_mod]
  --> ⊢ (∑ x, ∑ x_1, ∑ x_2, ∑ x_3, if ↑x = ↑x_2 then F (en (x_1, x)) (en (x_3, x_2)) else 0) = …
  simp [Fin.sum_univ_two]

abbrev Sec (ι : Type) [Fintype ι] (a b : ℕ) := CI.sector (MM ι) (· % 2) a b

theorem upper_abs (φ : ι → Space → ℝ) (ht : ∀ p, Trial (φ p)) (ho : ∀ p q, ∫ y, φ p y * φ q y = if p = q then 1 else 0)
    (E : ℝ) (h : ι → ι → ℝ) (g : ι → ι → ι → ι → ℝ)
    (hh : ∀ p q, form₁ (fun y => -(28 / ‖y‖)) (φ p) (φ q) = 11 * h p q + if p = q then E / 12 else 0)
    (hg : ∀ p q r u, ∫ y, ∫ z, φ p y * φ r y * (φ q z * φ u z) / ‖y - z‖ = g p q r u)
    (hW : ∀ p q r u, W p q r u = g p q r u + (if q = u then h p r else 0) + if p = r then h q u else 0)
    {v : CI.Vec} (hv : v ∈ Sec ι 6 6) (neg : Q W (AA ι v) (AA ι v) < 0) : (molecule 12 6 nuclei).groundEnergy < E := by
  let b : ℕ → Space → ℝ := fun m => if k : m / 2 < Fintype.card ι then φ ((Fintype.equivFin ι).symm ⟨_, k⟩) else 0
  have hb : ∀ p : ι × Fin 2, b (en p) = φ p.1 := fun p => by simp [b, en_div]
  clear_value b
  have sb : CI.SpinOrbitals (MM ι) (· % 2) b := by
    constructor
    --> ⊢ ∀ p < MM ι, Trial (b p)
    · intro m hm; obtain ⟨p, rfl⟩ := en_surj hm; rw [hb]; /-> p : ι × Fin 2;  hm : en p < MM ι  ⊢ Trial (φ p.1) -/ exact ht _
    --> ⊢ ∀ p < MM ι, ∀ q < MM ι, p % 2 = q % 2 → ∫ (y : Space), b p y * b q y = if p = q then 1 else 0
    · intro m hm n hn e; obtain ⟨p, rfl⟩ := en_surj hm; obtain ⟨q, rfl⟩ := en_surj hn
      --> p : ι × Fin 2;  hm : en p < MM ι;  q : ι × Fin 2;  hn : en q < MM ι;  e : en p % 2 = en q % 2
      --> ⊢ ∫ (y : Space), b (en p) y * b (en q) y = if en p = en q then 1 else 0
      simp only [en_mod, Fin.val_inj] at e
      --> e : p.2 = q.2
      simp only [hb, ho, en_inj, Prod.ext_iff, e, and_true]
  refine (regular_molecule 12 6 nuclei).groundEnergy_lt (φ := CI.wave 12 6 (MM ι) (· % 2) b v)
    ((smoothable_pauli 6).admits (trial_wave sb) pauli_wave) ?_
  --> ⊢ (molecule 12 6 nuclei).energy (wave 12 6 (MM ι) (fun x => x % 2) b v) < E * ∫ (x : Config 12), wave 12 6 (MM ι) (fun x => x % 2) b v x ^ 2
  have nz : (!₂[0, 0, 0] : Space) = 0 := by ext i; fin_cases i <;> rfl
  have v1 : (fun y : Space => -(nuclei.map fun n => n.1 / ‖y - n.2‖).sum) = fun y => -(28 / ‖y‖) := by
    funext y; /-> y : Space  ⊢ -(List.map (fun n => n.1 / ‖y - n.2‖) nuclei).sum = -(28 / ‖y‖) -/ simp [nuclei, nz]
  have v0 : nuclearRepulsion nuclei = 0 := by simp [nuclei, nuclearRepulsion]
  have ow : ∫ x, CI.wave 12 6 (MM ι) (· % 2) b v x ^ 2 = CI.dot (MM ι) v v := by
    simp only [sq]; /-> ⊢ ∫ (x : Config 12), … * wave 12 6 (MM ι) (fun x => x % 2) b v x = ((CI.dot (MM ι)) v) v -/ exact overlap_wave sb rfl hv hv
  rw [← form_self, element_wave (elements_molecule 12 6 nuclei) sb rfl hv hv, ow, v1, v0]
  --> ⊢ element (MM ι) (fun x => x % 2) 0 (fun p q => form₁ (fun y => -(28 / ‖y‖)) (b p) (b q)) (fun p q r s => ∫ (y : Space) (z : Space), (b p * b q) y * (b r * b s) z / ‖y - z‖) v v < E * ((CI.dot (MM ι)) v) v
  have n0 : ∑ s : Fin 2, ∑ p : ι, dd ι (an (p, s) v) (an (p, s) v) = 12 * CI.dot (MM ι) v v := by
    have := number (M := MM ι) (N := 12) v v fun A hA => (CI.mem_sector.1 hv A hA).2.1
    --> this : ∑ q ∈ range (MM ι), ((CI.dot (MM ι)) ((ann q) v)) ((ann q) v) = ↑12 * ((CI.dot (MM ι)) v) v
    rw [sum_en] at this; /-> this : ∑ s, ∑ p, ((CI.dot (MM ι)) ((ann (en (p, s))) v)) ((ann (en (p, s))) v) = ↑12 * ((CI.dot (MM ι)) v) v -/ exact_mod_cast this
  have n1 : ∀ (p r : ι × Fin 2), ∑ t : Fin 2, ∑ q : ι, dd ι (an (q, t) (an p v)) (an (q, t) (an r v)) = 11 * dd ι (an p v) (an r v) := fun p r => by
    --> p r : ι × Fin 2
    --> ⊢ ∑ t, ∑ q, ((dd ι) ((an (q, t)) ((an p) v))) ((an (q, t)) ((an r) v)) = 11 * ((dd ι) ((an p) v)) ((an r) v)
    have := number (M := MM ι) (N := 11) (an p v) (an r v) fun A hA => by
      --> A : Finset ℕ;  hA : (an r) v A ≠ 0  ⊢ #A = 11
      rw [an, ann_apply] at hA
      --> hA : (if en r ∈ A then 0 else phase (en r) A * v (insert (en r) A)) ≠ 0
      split_ifs at hA with k
      --> k : en r ∈ A;  hA : 0 ≠ 0
      · exact absurd rfl hA
      --> k : en r ∉ A;  hA : phase (en r) A * v (insert (en r) A) ≠ 0
      have := (CI.mem_sector.1 hv _ (right_ne_zero_of_mul hA)).2.1
      --> this : #(insert (en r) A) = 6 + 6
      rw [card_insert_of_notMem k] at this; /-> this : #A + 1 = 6 + 6 -/ omega
    --> this : ∑ q ∈ range (MM ι), ((CI.dot (MM ι)) ((ann q) ((an p) v))) ((ann q) ((an r) v)) = ↑11 * ((CI.dot (MM ι)) ((an p) v)) ((an r) v)
    rw [sum_en] at this; /-> this : ∑ s, ∑ p_1, ((CI.dot (MM ι)) ((ann (en (p_1, s))) ((an p) v))) ((ann (en (p_1, s))) ((an r) v)) = … -/ exact_mod_cast this
  have q1 : Q (fun p q r u => if q = u then h p r else 0) (AA ι v) (AA ι v) = 11 * ∑ s : Fin 2, ∑ p, ∑ r, h p r * dd ι (an (p, s) v) (an (r, s) v) := by
    simp only [Q, AA, ite_mul, zero_mul, sum_ite_eq, mem_univ, if_true, mul_sum]
    --> ⊢ ∑ x, ∑ x_1, ∑ x_2, ∑ x_3, ∑ x_4, h x_2 x_4 * ((dd ι) ((an (x_3, x_1)) ((an (x_2, x)) v))) ((an (x_3, x_1)) ((an (x_4, x)) v)) = ∑ x, ∑ x_1, ∑ i, 11 * (h x_1 i * ((dd ι) ((an (x_1, x)) v)) ((an (i, x)) v))
    refine sum_congr rfl fun s _ => ?_
    --> s : Fin 2;  x✝ : s ∈ univ
    --> ⊢ ∑ x, ∑ x_1, ∑ x_2, ∑ x_3, h x_1 x_3 * ((dd ι) ((an (x_2, x)) ((an (x_1, s)) v))) ((an (x_2, x)) ((an (x_3, s)) v)) = ∑ x, ∑ i, 11 * (h x i * ((dd ι) ((an (x, s)) v)) ((an (i, s)) v))
    rw [sum_comm]; refine sum_congr rfl fun p _ => ?_
    --> p : ι;  x✝ : p ∈ univ
    --> ⊢ ∑ x, ∑ x_1, ∑ x_2, h p x_2 * ((dd ι) ((an (x_1, x)) ((an (p, s)) v))) ((an (x_1, x)) ((an (x_2, s)) v)) = ∑ i, 11 * (h p i * ((dd ι) ((an (p, s)) v)) ((an (i, s)) v))
    rw [sum_congr rfl fun _ _ => sum_comm, sum_comm]; refine sum_congr rfl fun r _ => ?_
    --> r : ι;  x✝ : r ∈ univ
    --> ⊢ ∑ x, ∑ x_1, h p r * … ((an (x_1, x)) ((an (r, s)) v)) = 11 * (h p r * ((dd ι) ((an (p, s)) v)) ((an (r, s)) v))
    simp only [← mul_sum, n1]; /-> ⊢ h p r * (11 * …) = 11 * (h p r * ((dd ι) ((an (p, s)) v)) ((an (r, s)) v)) -/ ring
  have q2 := Q_tp' (W := fun p q r u => if q = u then h p r else 0) (AA ι v) (AA ι v)
  --> q2 : Q (fun p q r u => if q = u then h p r else 0) (tp (AA ι v)) (tp (AA ι v)) = Q (fun p q r u => if p = r then h q u else 0) (AA ι v) (AA ι v)
  rw [tp_AA, Q_neg, Q_neg', neg_neg, q1] at q2
  --> q2 : 11 * ∑ s, ∑ p, ∑ r, h p r * ((dd ι) ((an (p, s)) v)) ((an (r, s)) v) = …
  have q3 : Q W (AA ι v) (AA ι v) = Q g (AA ι v) (AA ι v) + Q (fun p q r u => if q = u then h p r else 0) (AA ι v) (AA ι v)
      + Q (fun p q r u => if p = r then h q u else 0) (AA ι v) (AA ι v) := by
    simp only [Q, hW, add_mul, sum_add_distrib]
  have e1 : ∑ p ∈ range (MM ι), ∑ q ∈ range (MM ι), (if p % 2 = q % 2 then form₁ (fun y => -(28 / ‖y‖)) (b p) (b q) else 0) * CI.dot (MM ι) (ann p v) (ann q v)
      = 11 * ∑ s : Fin 2, ∑ p, ∑ r, h p r * dd ι (an (p, s) v) (an (r, s) v) + E / 12 * (12 * CI.dot (MM ι) v v) := by
    rw [← n0]
    --> ⊢ … = … + E / 12 * ∑ s, ∑ p, ((dd ι) ((an (p, s)) v)) ((an (p, s)) v)
    simp only [ite_mul, zero_mul]
    --> ⊢ (∑ x ∈ range (MM ι), ∑ x_1 ∈ range (MM ι), if x % 2 = x_1 % 2 then form₁ (fun y => -(28 / ‖y‖)) (b x) (b x_1) * ((CI.dot (MM ι)) ((ann x) v)) ((ann x_1) v) else 0) = …
    rw [sum_pair]
    --> ⊢ ∑ s, ∑ p, ∑ q, form₁ (fun y => -(28 / ‖y‖)) (b (en (p, s))) (b (en (q, s))) * ((CI.dot (MM ι)) ((ann (en (p, s))) v)) ((ann (en (q, s))) v) = …
    simp only [hb, hh, add_mul, sum_add_distrib, ite_mul, zero_mul, sum_ite_eq, mem_univ, if_true, mul_sum, mul_assoc]
    --> ⊢ ∑ x, ∑ x_1, ∑ x_2, 11 * (h x_1 x_2 * ((CI.dot (MM ι)) ((ann (en (x_1, x))) v)) ((ann (en (x_2, x))) v)) + ∑ x, ∑ x_1, E / 12 * ((CI.dot (MM ι)) ((ann (en (x_1, x))) v)) ((ann (en (x_1, x))) v) = ∑ x, ∑ x_1, ∑ i, 11 * (h x_1 i * ((dd ι) ((an (x_1, x)) v)) ((an (i, x)) v)) + ∑ x, ∑ i, E / 12 * ((dd ι) ((an (i, x)) v)) ((an (i, x)) v)
    rfl
  have e2 : ∀ G : ℕ → ℕ → ℕ → ℕ → ℝ, (∀ p q r u : ι × Fin 2, G (en p) (en r) (en q) (en u) = g p.1 q.1 r.1 u.1) →
      ∑ p ∈ range (MM ι), ∑ q ∈ range (MM ι), ∑ r ∈ range (MM ι), ∑ s ∈ range (MM ι),
      (if p % 2 = q % 2 ∧ r % 2 = s % 2 then G p q r s else 0) * CI.dot (MM ι) (ann r (ann p v)) (ann s (ann q v)) = Q g (AA ι v) (AA ι v) := fun G hG => by
    --> G : ℕ → ℕ → ℕ → ℕ → ℝ
    --> hG : ∀ (p q r u : ι × Fin 2), G (en p) (en r) (en q) (en u) = g p.1 q.1 r.1 u.1
    --> ⊢ ∑ p ∈ range (MM ι), ∑ q ∈ range (MM ι), ∑ r ∈ range (MM ι), ∑ s ∈ range (MM ι), (if p % 2 = q % 2 ∧ r % 2 = s % 2 then G p q r s else 0) * ((CI.dot (MM ι)) ((ann r) ((ann p) v))) ((ann s) ((ann q) v)) = Q g (AA ι v) (AA ι v)
    simp only [ite_and, ite_mul, zero_mul, sum_ite_irrel, sum_const_zero]
    --> ⊢ (∑ x ∈ range (MM ι), ∑ x_1 ∈ range (MM ι), if x % 2 = x_1 % 2 then ∑ x_2 ∈ range (MM ι), ∑ x_3 ∈ range (MM ι), if x_2 % 2 = x_3 % 2 then G x x_1 x_2 x_3 * ((CI.dot (MM ι)) ((ann x_2) ((ann x) v))) ((ann x_3) ((ann x_1) v)) else 0 else 0) = Q g (AA ι v) (AA ι v)
    simp only [sum_pair, hG]
    --> ⊢ ∑ x, ∑ x_1, ∑ x_2, ∑ x_3, ∑ x_4, ∑ x_5, g x_1 x_4 x_2 x_5 * ((CI.dot (MM ι)) ((ann (en (x_4, x_3))) ((ann (en (x_1, x))) v))) ((ann (en (x_5, x_3))) ((ann (en (x_2, x))) v)) = Q g (AA ι v) (AA ι v)
    refine sum_congr rfl fun s _ => ?_
    --> s : Fin 2;  x✝ : s ∈ univ
    --> ⊢ ∑ x, ∑ x_1, ∑ x_2, ∑ x_3, ∑ x_4, g x x_3 x_1 x_4 * ((CI.dot (MM ι)) ((ann (en (x_3, x_2))) ((ann (en (x, s))) v))) ((ann (en (x_4, x_2))) ((ann (en (x_1, s))) v)) = ∑ t, ∑ p, ∑ q, ∑ r, ∑ u, g p q r u * ((dd ι) (AA ι v (p, s) (q, t))) (AA ι v (r, s) (u, t))
    rw [sum_congr rfl fun _ _ => sum_comm, sum_comm]
    --> ⊢ ∑ y, ∑ x, ∑ x_1, ∑ x_2, ∑ x_3, g x x_2 x_1 x_3 * ((CI.dot (MM ι)) ((ann (en (x_2, y))) ((ann (en (x, s))) v))) ((ann (en (x_3, y))) ((ann (en (x_1, s))) v)) = …
    exact sum_congr rfl fun t _ => sum_congr rfl fun p _ => sum_comm
  unfold CI.element
  rw [e1, e2 _ fun p q r u => by simp only [hb, Pi.mul_apply, hg]]
  --> ⊢ 0 * ((CI.dot (MM ι)) v) v + (11 * ∑ s, ∑ p, ∑ r, h p r * ((dd ι) ((an (p, s)) v)) ((an (r, s)) v) + E / 12 * (12 * ((CI.dot (MM ι)) v) v)) + Q g (AA ι v) (AA ι v) / 2 < E * ((CI.dot (MM ι)) v) v
  linarith

theorem cr_mem {v : CI.Vec} {a b : ℕ} (h : v ∈ Sec ι a b) (p : ι × Fin 2) {a' b' : ℕ} (ha : a' = a + (1 - p.2.1)) (hb : b' = b + p.2.1) :
    cr p v ∈ Sec ι a' b' := by
  rw [CI.mem_sector] at h ⊢
  --> h : ∀ (A : Finset ℕ), v A ≠ 0 → A ⊆ range (MM ι) ∧ #A = a + b ∧ #({p ∈ A | p % 2 = 0}) = a ∧ #({p ∈ A | p % 2 = 1}) = b
  --> ⊢ ∀ (A : Finset ℕ), (cr p) v A ≠ 0 → A ⊆ range (MM ι) ∧ #A = a' + b' ∧ #({p ∈ A | p % 2 = 0}) = a' ∧ #({p ∈ A | p % 2 = 1}) = b'
  intro A hA
  --> A : Finset ℕ;  hA : (cr p) v A ≠ 0
  rw [cr, cre_apply] at hA
  --> hA : (if en p ∈ A then phase (en p) A * v (A.erase (en p)) else 0) ≠ 0
  split_ifs at hA with k
  swap; /-> k : en p ∉ A;  hA : 0 ≠ 0 -/ exact absurd rfl hA
  --> k : en p ∈ A;  hA : phase (en p) A * v (A.erase (en p)) ≠ 0
  obtain ⟨h1, h2, h3, h4⟩ := h _ (right_ne_zero_of_mul hA)
  --> h1 : A.erase (en p) ⊆ range (MM ι);  h2 : #(A.erase (en p)) = a + b
  --> h3 : #({p ∈ A.erase (en p) | p % 2 = 0}) = a;  h4 : #({p ∈ A.erase (en p) | p % 2 = 1}) = b
  have n := notMem_erase (en p) A
  --> n : en p ∉ A.erase (en p)
  rw [← insert_erase k]
  --> ⊢ insert (en p) (A.erase (en p)) ⊆ range (MM ι) ∧ #(insert (en p) (A.erase (en p))) = a' + b' ∧ #({p ∈ insert (en p) (A.erase (en p)) | p % 2 = 0}) = a' ∧ #({p ∈ insert (en p) (A.erase (en p)) | p % 2 = 1}) = b'
  generalize A.erase (en p) = B at *
  --> B : Finset ℕ;  hA : phase (en p) A * v B ≠ 0;  h1 : B ⊆ range (MM ι);  h2 : #B = a + b
  --> h3 : #({p ∈ B | p % 2 = 0}) = a;  h4 : #({p ∈ B | p % 2 = 1}) = b;  n : en p ∉ B
  --> ⊢ insert (en p) B ⊆ range (MM ι) ∧ #(insert (en p) B) = a' + b' ∧ #({p ∈ insert (en p) B | p % 2 = 0}) = a' ∧ #({p ∈ insert (en p) B | p % 2 = 1}) = b'
  have := p.2.2; have m := en_mod p
  --> this : ↑p.2 < 2;  m : en p % 2 = ↑p.2
  refine ⟨insert_subset (mem_range.2 (en_lt p)) h1, by rw [card_insert_of_notMem n]; omega, ?_, ?_⟩ <;>
  · rw [filter_insert]; split_ifs with c
    · rw [card_insert_of_notMem (fun c => n (mem_filter.1 c).1)]; omega
    · omega

end Ni.U
end
end

-- Module Det
def Det.Facts : Prop :=
  (∀ «y» : ℕ, «y» < (3 : ℕ) → (∀ «w» : ℕ, «w» < (Numerics.«unw» «y») → (((Numerics.«ubs» «y» (Numerics.«uma» «y» «w»)) ≤ «w») ∧ («w» < ((Numerics.«ubs» «y» (Numerics.«uma» «y» «w»)) + (Numerics.«ubn» «y» (Numerics.«uma» «y» «w»))))))) ∧
  (∀ «y» : ℕ, «y» < (3 : ℕ) → (∀ «h» : ℕ, «h» < (262139 : ℕ) → ((Numerics.«ubr» «y» («h» + (1 : ℕ))) ≤ (Numerics.«unw» «y»)))) ∧
  True
section
noncomputable section
namespace Ni.U
set_option maxHeartbeats 200000
open QM QM.CI Finset Numerics

variable {ι : Type} [Fintype ι] [DecidableEq ι]

theorem usg_zero (m : ℕ) : usg m 0 = if m % 2 = 0 then 0 else 1 := by
  unfold usg up2; rw [upa]; /-> ⊢ (if m / 2 ^ 0 % 2 = 0 then 0 else if (if 0 = 0 then 0 else m % 2 + upa (m / 2) (0 - 1)) % 2 = 0 then 1 else -1) = if m % 2 = 0 then 0 else 1 -/ simp
theorem usg_succ (m j : ℕ) : usg m (j + 1) = if m % 2 = 0 then usg (m / 2) j else -usg (m / 2) j := by
  have e : upa m (j + 1) = m % 2 + upa (m / 2) j := by rw [upa]; /-> ⊢ (if j + 1 = 0 then 0 else m % 2 + upa (m / 2) (j + 1 - 1)) = m % 2 + upa (m / 2) j -/ simp
  unfold usg up2
  --> ⊢ (if m / 2 ^ (j + 1) % 2 = 0 then 0 else if upa m (j + 1) % 2 = 0 then 1 else -1) = if m % 2 = 0 then if m / 2 / 2 ^ j % 2 = 0 then 0 else if upa (m / 2) j % 2 = 0 then 1 else -1 else -if m / 2 / 2 ^ j % 2 = 0 then 0 else if upa (m / 2) j % 2 = 0 then 1 else -1
  rw [e, Nat.div_div_eq_div_mul, ← pow_succ']
  --> ⊢ (if m / 2 ^ (j + 1) % 2 = 0 then 0 else if (m % 2 + upa (m / 2) j) % 2 = 0 then 1 else -1) = if m % 2 = 0 then if m / 2 ^ (j + 1) % 2 = 0 then 0 else … else -if m / 2 ^ (j + 1) % 2 = 0 then 0 else …
  split_ifs <;> first | omega | simp
theorem usg_le {m j : ℕ} (h : usg m j ≠ 0) : up2 j ≤ m := by
  by_contra c
  --> c : ¬up2 j ≤ m  ⊢ False
  apply h; unfold usg; rw [Nat.div_eq_of_lt (not_le.1 c)]; /-> ⊢ (if 0 % 2 = 0 then 0 else if upa m j % 2 = 0 then 1 else -1) = 0 -/ simp

def md (io : ℕ → ι) (j : ℕ) : ι × Fin 2 := (io (j / 2), ⟨j % 2, Nat.mod_lt _ two_pos⟩)
def KK (io : ℕ → ι) : ℕ → ℕ → ℕ → CI.Vec
  | 0, _, _ => CI.basis ∅
  | n + 1, j, m => if m % 2 = 0 then KK io n (j + 1) (m / 2) else cr (md io j) (KK io n (j + 1) (m / 2))

def Inj (io : ℕ → ι) : Prop := ∀ i < 14, ∀ j < 14, io i = io j → i = j
variable {io : ℕ → ι}

theorem Inj.ne (h : Inj io) {i j : ℕ} (hi : i < 28) (hj : j < 28) (n : i ≠ j) : md io i ≠ md io j := fun e => by
  --> ⊢ False
  simp only [md, Prod.mk.injEq, Fin.mk.injEq] at e
  --> e : io (i / 2) = io (j / 2) ∧ i % 2 = j % 2
  have := h _ (by omega) _ (by omega) e.1; /-> this : i / 2 = j / 2 -/ omega

theorem aK0 (p : ι × Fin 2) (n j m : ℕ) (h : ∀ u, j ≤ u → u < j + n → p ≠ md io u) : an p (KK io n j m) = 0 := by
  induction n generalizing j m with
  --> h : ∀ (u : ℕ), j ≤ u → u < j + 0 → p ≠ md io u  ⊢ (an p) (KK io 0 j m) = 0
  | zero => simp [KK, an, ann_basis]
  | succ n ih =>
    --> ih : ∀ (j m : ℕ), (∀ (u : ℕ), j ≤ u → u < j + n → p ≠ md io u) → (an p) (KK io n j m) = 0
    --> h : ∀ (u : ℕ), j ≤ u → u < j + (n + 1) → p ≠ md io u  ⊢ (an p) (KK io (n + 1) j m) = 0
    have := ih (j + 1) (m / 2) fun u a b => h u (by omega) (by omega)
    --> this : (an p) (KK io n (j + 1) (m / 2)) = 0
    rw [KK]; split_ifs
    --> h✝ : m % 2 = 0  ⊢ (an p) (KK io n (j + 1) (m / 2)) = 0
    · exact this
    --> h✝ : ¬m % 2 = 0  ⊢ (an p) ((cr (md io j)) (KK io n (j + 1) (m / 2))) = 0
    · rw [ac, this, if_neg (h j le_rfl (by omega))]; /-> ⊢ 0 - (cr (md io j)) 0 = 0 -/ simp

theorem Inj.a0 (h : Inj io) {n j : ℕ} (m : ℕ) (k : j + (n + 1) ≤ 28) : an (md io j) (KK io n (j + 1) m) = 0 :=
  aK0 _ _ _ _ fun u a b => h.ne (by omega) (by omega) (by omega)

theorem Inj.a1 (h : Inj io) (n j m u : ℕ) (k : j + n ≤ 28) (hu : u < n) :
    an (md io (j + u)) (KK io n j m) = usg m u • KK io n j (m - up2 u) := by
  induction n generalizing j m u with
  --> k : j + 0 ≤ 28;  hu : u < 0  ⊢ (an (md io (j + u))) (KK io 0 j m) = usg m u • KK io 0 j (m - up2 u)
  | zero => omega
  | succ n ih =>
    --> ih : ∀ (j m u : ℕ), j + n ≤ 28 → u < n → (an (md io (j + u))) (KK io n j m) = usg m u • KK io n j (m - up2 u)
    --> k : j + (n + 1) ≤ 28;  hu : u < n + 1
    --> ⊢ (an (md io (j + u))) (KK io (n + 1) j m) = usg m u • KK io (n + 1) j (m - up2 u)
    cases u with
    | zero =>
      --> hu : 0 < n + 1  ⊢ (an (md io (j + 0))) (KK io (n + 1) j m) = usg m 0 • KK io (n + 1) j (m - up2 0)
      rw [usg_zero, show up2 0 = 1 from rfl, KK, add_zero]
      --> ⊢ (an (md io j)) (if m % 2 = 0 then KK io n (j + 1) (m / 2) else (cr (md io j)) (KK io n (j + 1) (m / 2))) = (if m % 2 = 0 then 0 else 1) • KK io (n + 1) j (m - 1)
      split_ifs with c
      --> c : m % 2 = 0  ⊢ (an (md io j)) (KK io n (j + 1) (m / 2)) = 0 • KK io (n + 1) j (m - 1)
      · rw [h.a0 _ k, zero_smul]
      --> c : ¬m % 2 = 0
      --> ⊢ (an (md io j)) ((cr (md io j)) (KK io n (j + 1) (m / 2))) = 1 • KK io (n + 1) j (m - 1)
      · rw [ac, h.a0 _ k, KK, if_pos (show (m - 1) % 2 = 0 by omega), show (m - 1) / 2 = m / 2 by omega]; /-> ⊢ (if md io j = md io j then KK io n (j + 1) (m / 2) else 0) - (cr (md io j)) 0 = 1 • KK io n (j + 1) (m / 2) -/ simp
    | succ u =>
      --> hu : u + 1 < n + 1
      --> ⊢ (an (md io (j + (u + 1)))) (KK io (n + 1) j m) = usg m (u + 1) • KK io (n + 1) j (m - up2 (u + 1))
      have i := ih (j + 1) (m / 2) u (by omega) (by omega)
      --> i : (an (md io (j + 1 + u))) (KK io n (j + 1) (m / 2)) = usg (m / 2) u • KK io n (j + 1) (m / 2 - up2 u)
      rw [show j + 1 + u = j + (u + 1) by omega] at i
      --> i : (an (md io (j + (u + 1)))) (KK io n (j + 1) (m / 2)) = usg (m / 2) u • KK io n (j + 1) (m / 2 - up2 u)
      have ne : md io (j + (u + 1)) ≠ md io j := h.ne (by omega) (by omega) (by omega)
      by_cases z : usg (m / 2) u = 0
      --> z : usg (m / 2) u = 0
      · rw [usg_succ, KK]; /-> ⊢ (an (md io (j + (u + 1)))) (if m % 2 = 0 then KK io n (j + 1) (m / 2) else (cr (md io j)) (KK io n (j + 1) (m / 2))) = (if m % 2 = 0 then usg (m / 2) u else -usg (m / 2) u) • KK io (n + 1) j (m - up2 (u + 1)) -/ split_ifs <;> simp [ac, i, z, ne]
      --> z : ¬usg (m / 2) u = 0
      have l := usg_le z
      --> l : up2 u ≤ m / 2
      have p : up2 (u + 1) = 2 * up2 u := pow_succ' _ _
      rw [usg_succ, KK, KK, show (m - up2 (u + 1)) % 2 = m % 2 by omega, show (m - up2 (u + 1)) / 2 = m / 2 - up2 u by omega]
      --> ⊢ (an (md io (j + (u + 1)))) (if m % 2 = 0 then KK io n (j + 1) (m / 2) else (cr (md io j)) (KK io n (j + 1) (m / 2))) = (if m % 2 = 0 then usg (m / 2) u else -usg (m / 2) u) • if m % 2 = 0 then KK io n (j + 1) (m / 2 - up2 u) else (cr (md io j)) (KK io n (j + 1) (m / 2 - up2 u))
      split_ifs <;> simp [ac, i, ne]

theorem Inj.dK (h : Inj io) (n j m m' : ℕ) (k : j + n ≤ 28) :
    dd ι (KK io n j m) (KK io n j m') = if m % 2 ^ n = m' % 2 ^ n then 1 else 0 := by
  induction n generalizing j m m' with
  | zero =>
    --> k : j + 0 ≤ 28  ⊢ ((dd ι) (KK io 0 j m)) (KK io 0 j m') = if m % 2 ^ 0 = m' % 2 ^ 0 then 1 else 0
    simp only [KK, pow_zero, Nat.mod_one, if_true]
    --> ⊢ ((dd ι) (basis ∅)) (basis ∅) = 1
    exact (dot_basis (empty_subset _) _).trans (by simp [CI.basis])
  | succ n ih =>
    --> ih : ∀ (j m m' : ℕ), j + n ≤ 28 → ((dd ι) (KK io n j m)) (KK io n j m') = if m % 2 ^ n = m' % 2 ^ n then 1 else 0
    --> k : j + (n + 1) ≤ 28
    --> ⊢ ((dd ι) (KK io (n + 1) j m)) (KK io (n + 1) j m') = if m % 2 ^ (n + 1) = m' % 2 ^ (n + 1) then 1 else 0
    have i := ih (j + 1) (m / 2) (m' / 2) (by omega)
    --> i : ((dd ι) (KK io n (j + 1) (m / 2))) (KK io n (j + 1) (m' / 2)) = if m / 2 % 2 ^ n = m' / 2 % 2 ^ n then 1 else 0
    rw [KK, KK, pow_succ', Nat.mod_mul, Nat.mod_mul]
    --> ⊢ ((dd ι) (if m % 2 = 0 then KK io n (j + 1) (m / 2) else (cr (md io j)) (KK io n (j + 1) (m / 2)))) (if m' % 2 = 0 then KK io n (j + 1) (m' / 2) else (cr (md io j)) (KK io n (j + 1) (m' / 2))) = if m % 2 + 2 * (m / 2 % 2 ^ n) = m' % 2 + 2 * (m' / 2 % 2 ^ n) then 1 else 0
    generalize m / 2 % 2 ^ n = x at *
    --> x : ℕ
    --> i : ((dd ι) (KK io n (j + 1) (m / 2))) (KK io n (j + 1) (m' / 2)) = if x = m' / 2 % 2 ^ n then 1 else 0
    --> ⊢ … = if m % 2 + 2 * x = m' % 2 + 2 * (m' / 2 % 2 ^ n) then 1 else 0
    generalize m' / 2 % 2 ^ n = y at *
    --> y : ℕ;  i : ((dd ι) (KK io n (j + 1) (m / 2))) (KK io n (j + 1) (m' / 2)) = if x = y then 1 else 0
    --> ⊢ … = if m % 2 + 2 * x = m' % 2 + 2 * y then 1 else 0
    by_cases a : m % 2 = 0 <;> by_cases b : m' % 2 = 0
    --> a : m % 2 = 0;  b : m' % 2 = 0
    · rw [if_pos a, if_pos b, i]; /-> ⊢ (if x = y then 1 else 0) = if m % 2 + 2 * x = m' % 2 + 2 * y then 1 else 0 -/ exact if_congr (by omega) rfl rfl
    --> a : m % 2 = 0;  b : ¬m' % 2 = 0
    · rw [if_pos a, if_neg b, dcomm, dc, h.a0 _ k, map_zero, if_neg (by omega)]
    --> a : ¬m % 2 = 0;  b : m' % 2 = 0
    · rw [if_neg a, if_pos b, dc, h.a0 _ k, map_zero, if_neg (by omega)]
    --> a : ¬m % 2 = 0;  b : ¬m' % 2 = 0
    · rw [if_neg a, if_neg b, dc, ac, h.a0 _ k, map_zero, if_pos rfl, sub_zero, i]; exact if_congr (by omega) rfl rfl

theorem KK_mem (n j m : ℕ) : KK io n j m ∈ Sec ι (ucn 0 n j m) (ucn 1 n j m) := by
  induction n generalizing j m with
  | zero =>
    --> ⊢ KK io 0 j m ∈ Sec ι (ucn 0 0 j m) (ucn 1 0 j m)
    have e : ∀ s, ucn s 0 j m = 0 := fun s => by rw [ucn]; /-> s : ℕ  ⊢ (if 0 = 0 then 0 else (if j % 2 = s then m % 2 else 0) + ucn s (0 - 1) (j + 1) (m / 2)) = 0 -/ simp
    rw [e, e]; /-> ⊢ KK io 0 j m ∈ Sec ι 0 0 -/ exact basis_mem (by simp)
  | succ n ih =>
    --> ih : ∀ (j m : ℕ), KK io n j m ∈ Sec ι (ucn 0 n j m) (ucn 1 n j m)
    --> ⊢ KK io (n + 1) j m ∈ Sec ι (ucn 0 (n + 1) j m) (ucn 1 (n + 1) j m)
    have e : ∀ s, ucn s (n + 1) j m = (if j % 2 = s then m % 2 else 0) + ucn s n (j + 1) (m / 2) := fun s => by rw [ucn]; /-> s : ℕ  ⊢ (if n + 1 = 0 then 0 else (if j % 2 = s then m % 2 else 0) + ucn s (n + 1 - 1) (j + 1) (m / 2)) = (if j % 2 = s then m % 2 else 0) + ucn s n (j + 1) (m / 2) -/ simp
    rw [KK]; split_ifs with c
    --> c : m % 2 = 0  ⊢ KK io n (j + 1) (m / 2) ∈ Sec ι (ucn 0 (n + 1) j m) (ucn 1 (n + 1) j m)
    · simpa only [e, c, ite_self, zero_add] using ih (j + 1) (m / 2)
    --> c : ¬m % 2 = 0
    --> ⊢ (cr (md io j)) (KK io n (j + 1) (m / 2)) ∈ Sec ι (ucn 0 (n + 1) j m) (ucn 1 (n + 1) j m)
    · refine cr_mem (ih _ _) _ ?_ ?_ <;> (simp only [e, md]; split_ifs <;> omega)

def K (io : ℕ → ι) (m : ℕ) : CI.Vec := KK io 28 0 m
def EE (io : ℕ → ι) (i : ℕ) (p : ι) : ℝ := if p = io i then 1 else 0

theorem K_mem (m : ℕ) : K io m ∈ Sec ι (ucn 0 28 0 m) (ucn 1 28 0 m) := KK_mem _ _ _
theorem K_zero (p : ι × Fin 2) (h : ∀ i < 14, p.1 ≠ io i) (m : ℕ) : an p (K io m) = 0 :=
  aK0 _ _ _ _ fun u _ b e => h (u / 2) (by omega) (congrArg Prod.fst e)
theorem Inj.KK (h : Inj io) (m m' : ℕ) (l : m' < 268435456) : dd ι (K io m) (K io m') = if umo m = m' then 1 else 0 := by
  refine (h.dK 28 0 m m' le_rfl).trans (if_congr ?_ rfl rfl); unfold umo; /-> ⊢ m % 2 ^ 28 = m' % 2 ^ 28 ↔ m % 268435456 = m' -/ omega
theorem Inj.aK (h : Inj io) (p : ι) (s : Fin 2) (m : ℕ) :
    an (p, s) (K io m) = ∑ i ∈ range 14, (EE io i p * usg m (2 * i + s)) • K io (m - up2 (2 * i + s)) := by
  have hs := s.2
  --> hs : ↑s < 2
  by_cases c : ∃ i < 14, p = io i
  --> c : ∃ i < 14, p = io i
  · obtain ⟨i, hi, rfl⟩ := c
    --> i : ℕ;  hi : i < 14
    --> ⊢ (an (io i, s)) (K io m) = ∑ i_1 ∈ range 14, (EE io i_1 (io i) * usg m (2 * i_1 + ↑s)) • K io (m - up2 (2 * i_1 + ↑s))
    rw [sum_eq_single_of_mem i (mem_range.2 hi) fun j hj n => by
      --> j : ℕ;  hj : j ∈ range 14;  n : j ≠ i
      --> ⊢ (EE io j (io i) * usg m (2 * j + ↑s)) • K io (m - up2 (2 * j + ↑s)) = 0
      rw [EE, if_neg fun e => n (h i hi j (mem_range.1 hj) e).symm, zero_mul, zero_smul]]
    --> ⊢ (an (io i, s)) (K io m) = (EE io i (io i) * usg m (2 * i + ↑s)) • K io (m - up2 (2 * i + ↑s))
    have e : (io i, s) = md io (0 + (2 * i + s)) := Prod.ext (congrArg io (by omega)) (Fin.ext (by simp only [md]; /-> ⊢ ↑s = (0 + (2 * i + ↑s)) % 2 -/ omega))
    rw [EE, if_pos rfl, one_mul, e]
    --> ⊢ (an (md io (0 + (2 * i + ↑s)))) (K io m) = usg m (2 * i + ↑s) • K io (m - up2 (2 * i + ↑s))
    exact h.a1 28 0 m _ le_rfl (by omega)
  --> c : ¬∃ i < 14, p = io i
  · push Not at c
    --> c : ∀ i < 14, p ≠ io i
    rw [K_zero _ c]
    --> ⊢ 0 = ∑ i ∈ range 14, (EE io i p * usg m (2 * i + ↑s)) • K io (m - up2 (2 * i + ↑s))
    exact (sum_eq_zero fun i hi => by rw [EE, if_neg (c i (mem_range.1 hi)), zero_mul, zero_smul]).symm
attribute [irreducible] K

def SV (io : ℕ → ι) (y : ℕ) (c : ℕ → ℝ) : CI.Vec := ∑ w ∈ range (unw y), c w • K io (uma y w)
def ev (io : ℕ → ι) (m : ℕ) (v : CI.Vec) : ℝ := dd ι (K io m) v

theorem L0 (y c v) : dd ι (SV io y c) v = ∑ w ∈ range (unw y), c w * ev io (uma y w) v := by
  simp only [SV, ev, map_sum, map_smul, LinearMap.sum_apply, LinearMap.smul_apply, smul_eq_mul]
theorem Inj.L1 (h : Inj io) (y c v) (p : ι) (s : Fin 2) : dd ι (an (p, s) (SV io y c)) v = ∑ w ∈ range (unw y), c w *
    ∑ i ∈ range 14, EE io i p * usg (uma y w) (2 * i + s) * ev io (uma y w - up2 (2 * i + s)) v := by
  simp only [SV, ev, map_sum, map_smul, LinearMap.sum_apply, LinearMap.smul_apply, smul_eq_mul, h.aK]
theorem Inj.L2 (h : Inj io) (y c v) (p q : ι) (s t : Fin 2) : dd ι (an (q, t) (an (p, s) (SV io y c))) v = ∑ w ∈ range (unw y), c w *
    ∑ i ∈ range 14, EE io i p * usg (uma y w) (2 * i + s) * ∑ j ∈ range 14, EE io j q * usg (uma y w - up2 (2 * i + s)) (2 * j + t) *
    ev io (uma y w - up2 (2 * i + s) - up2 (2 * j + t)) v := by
  simp only [SV, ev, map_sum, map_smul, LinearMap.sum_apply, LinearMap.smul_apply, smul_eq_mul, h.aK]

theorem uma_lt (y w) : uma y w < 268435456 := by unfold uma; /-> ⊢ umr y w % 268435456 < 268435456 -/ omega

theorem bucket (D : Det.Facts) {y : ℕ} (hy : y < 3) (m : ℕ) (o c : ℕ → ℝ) (h : ∀ w, o w ≠ 0 → uma y w = m) :
    ∑ x ∈ range (ubn y m), o (ubs y m + x) * c (ubs y m + x) = ∑ w ∈ range (unw y), o w * c w := by
  obtain ⟨d1, d2, -⟩ := D
  --> d1 : ∀ y < 3, ∀ w < unw y, ubs y (uma y w) ≤ w ∧ w < ubs y (uma y w) + ubn y (uma y w)
  --> d2 : ∀ y < 3, ∀ h < 262139, ubr y (h + 1) ≤ unw y
  have b := d2 y hy (m % 262139) (by omega)
  --> b : ubr y (m % 262139 + 1) ≤ unw y
  have e : ubn y m = ubr y (m % 262139 + 1) - ubs y m := rfl
  rw [e, ← sum_Ico_eq_sum_range fun w => o w * c w]
  --> ⊢ ∑ k ∈ Ico (ubs y m) (ubr y (m % 262139 + 1)), o k * c k = ∑ w ∈ range (unw y), o w * c w
  refine sum_subset (fun w hw => by rw [mem_Ico] at hw; exact mem_range.2 (by omega)) fun w hw n => ?_
  --> w : ℕ;  hw : w ∈ range (unw y);  n : w ∉ Ico (ubs y m) (ubr y (m % 262139 + 1))  ⊢ o w * c w = 0
  by_contra z
  --> z : ¬o w * c w = 0  ⊢ False
  have a := d1 y hy w (mem_range.1 hw)
  --> a : ubs y (uma y w) ≤ w ∧ w < ubs y (uma y w) + ubn y (uma y w)
  rw [h w (left_ne_zero_of_mul z)] at a
  --> a : ubs y m ≤ w ∧ w < ubs y m + ubn y m
  exact n (mem_Ico.2 (by omega))

theorem Inj.R0 (h : Inj io) (D : Det.Facts) {y : ℕ} (hy : y < 3) (m c) : ev io m (SV io y c) =
    ∑ x ∈ range (ubn y (umo m)), uo0 y (ubs y (umo m) + x) m * c (ubs y (umo m) + x) := by
  rw [bucket D hy _ (fun w => uo0 y w m) c fun w z => by
    --> w : ℕ;  z : uo0 y w m ≠ 0  ⊢ uma y w = umo m
    unfold uo0 at z; split_ifs at z with e; /-> e : umo m = uma y w;  z : 1 ≠ 0 -/ exacts [e.symm, absurd (by simp) z]]
  --> ⊢ ev io m (SV io y c) = ∑ w ∈ range (unw y), uo0 y w m * c w
  simp only [SV, ev, map_sum, map_smul, smul_eq_mul, h.KK _ _ (uma_lt _ _)]
  --> ⊢ (∑ x ∈ range (unw y), c x * if umo m = uma y x then 1 else 0) = ∑ w ∈ range (unw y), uo0 y w m * c w
  exact sum_congr rfl fun w _ => by unfold uo0; /-> w : ℕ;  x✝ : w ∈ range (unw y)  ⊢ (c w * if umo m = uma y w then 1 else 0) = (if umo m = uma y w then 1 else 0) * c w -/ split_ifs <;> simp

theorem Inj.R1 (h : Inj io) (D : Det.Facts) {y : ℕ} (hy : y < 3) (m c) (p : ι) (s : Fin 2) : ev io m (an (p, s) (SV io y c)) =
    ∑ i ∈ range 14, EE io i p * ∑ x ∈ range (ubn y (umo m + up2 (2 * i + s))),
      uo1 y (ubs y (umo m + up2 (2 * i + s)) + x) m (2 * i + s) * c (ubs y (umo m + up2 (2 * i + s)) + x) := by
  have b := fun k => bucket D hy (umo m + up2 k) (fun w => uo1 y w m k) c fun w z => by
    --> k w : ℕ;  z : uo1 y w m k ≠ 0  ⊢ uma y w = umo m + up2 k
    unfold uo1 at z; split_ifs at z with e
    --> e : umo m = uma y w - up2 k;  z : usg (uma y w) k ≠ 0
    · have := usg_le z; /-> this : up2 k ≤ uma y w -/ omega
    --> e : ¬umo m = uma y w - up2 k;  z : 0 ≠ 0
    · exact absurd (by simp) z
  --> b : ∀ (k : ℕ), ∑ x ∈ range (ubn y (umo m + up2 k)), uo1 y (ubs y (umo m + up2 k) + x) m k * c (ubs y (umo m + up2 k) + x) = ∑ w ∈ range (unw y), uo1 y w m k * c w
  have k := fun w a => h.KK m (uma y w - a) (by have := uma_lt y w; /-> w a : ℕ;  this : uma y w < 268435456  ⊢ uma y w - a < 268435456 -/ omega)
  --> k : ∀ (w a : ℕ), ((dd ι) (K io m)) (K io (uma y w - a)) = if umo m = uma y w - a then 1 else 0
  simp only [b]
  --> ⊢ ev io m ((an (p, s)) (SV io y c)) = ∑ x ∈ range 14, EE io x p * ∑ w ∈ range (unw y), uo1 y w m (2 * x + ↑s) * c w
  simp only [SV, ev, map_sum, map_smul, smul_eq_mul, h.aK, k, mul_sum]
  --> ⊢ ∑ x ∈ range (unw y), ∑ i ∈ range 14, c x * (EE io i p * usg (uma y x) (2 * i + ↑s) * if umo m = uma y x - up2 (2 * i + ↑s) then 1 else 0) = ∑ x ∈ range 14, ∑ i ∈ range (unw y), EE io x p * (uo1 y i m (2 * x + ↑s) * c i)
  rw [sum_comm]
  --> ⊢ ∑ y_1 ∈ range 14, ∑ x ∈ range (unw y), c x * (EE io y_1 p * usg (uma y x) (2 * y_1 + ↑s) * if umo m = uma y x - up2 (2 * y_1 + ↑s) then 1 else 0) = …
  exact sum_congr rfl fun w _ => sum_congr rfl fun i _ => by unfold uo1; /-> w : ℕ;  x✝¹ : w ∈ range 14;  i : ℕ;  x✝ : i ∈ range (unw y)  ⊢ c i * (EE io w p * usg (uma y i) (2 * w + ↑s) * if umo m = uma y i - up2 (2 * w + ↑s) then 1 else 0) = EE io w p * ((if umo m = uma y i - up2 (2 * w + ↑s) then usg (uma y i) (2 * w + ↑s) else 0) * c i) -/ split_ifs <;> push_cast <;> ring

theorem Inj.R2 (h : Inj io) (D : Det.Facts) {y : ℕ} (hy : y < 3) (m c) (p q : ι) (s t : Fin 2) : ev io m (an (q, t) (an (p, s) (SV io y c))) =
    ∑ i ∈ range 14, ∑ j ∈ range 14, EE io i p * EE io j q * ∑ x ∈ range (ubn y (umo m + up2 (2 * i + s) + up2 (2 * j + t))),
      uo2 y (ubs y (umo m + up2 (2 * i + s) + up2 (2 * j + t)) + x) m (2 * i + s) (2 * j + t) * c (ubs y (umo m + up2 (2 * i + s) + up2 (2 * j + t)) + x) := by
  have b := fun k l => bucket D hy (umo m + up2 k + up2 l) (fun w => uo2 y w m k l) c fun w z => by
    --> k l w : ℕ;  z : uo2 y w m k l ≠ 0  ⊢ uma y w = umo m + up2 k + up2 l
    unfold uo2 at z; split_ifs at z with e
    --> e : umo m = uma y w - up2 k - up2 l;  z : usg (uma y w) k * usg (uma y w - up2 k) l ≠ 0
    · have := usg_le (left_ne_zero_of_mul z); have := usg_le (right_ne_zero_of_mul z); /-> this✝ : up2 k ≤ uma y w;  this : up2 l ≤ uma y w - up2 k -/ omega
    --> e : ¬umo m = uma y w - up2 k - up2 l;  z : 0 ≠ 0
    · exact absurd (by simp) z
  --> b : ∀ (k l : ℕ), ∑ x ∈ range (ubn y (umo m + up2 k + up2 l)), uo2 y (ubs y (umo m + up2 k + up2 l) + x) m k l * c (ubs y (umo m + up2 k + up2 l) + x) = ∑ w ∈ range (unw y), uo2 y w m k l * c w
  have k := fun w a b => h.KK m (uma y w - a - b) (by have := uma_lt y w; /-> w a b : ℕ;  this : uma y w < 268435456  ⊢ uma y w - a - b < 268435456 -/ omega)
  --> k : ∀ (w a b : ℕ), ((dd ι) (K io m)) (K io (uma y w - a - b)) = if umo m = uma y w - a - b then 1 else 0
  simp only [b]
  --> ⊢ … = ∑ x ∈ range 14, ∑ x_1 ∈ range 14, EE io x p * EE io x_1 q * ∑ w ∈ range (unw y), uo2 y w m (2 * x + ↑s) (2 * x_1 + ↑t) * c w
  simp only [SV, ev, map_sum, map_smul, smul_eq_mul, h.aK, k, mul_sum]
  --> ⊢ ∑ x ∈ range (unw y), ∑ x_1 ∈ range 14, ∑ i ∈ range 14, c x * (EE io x_1 p * usg (uma y x) (2 * x_1 + ↑s) * (EE io i q * usg (uma y x - up2 (2 * x_1 + ↑s)) (2 * i + ↑t) * if umo m = uma y x - up2 (2 * x_1 + ↑s) - up2 (2 * i + ↑t) then 1 else 0)) = ∑ x ∈ range 14, ∑ x_1 ∈ range 14, ∑ i ∈ range (unw y), EE io x p * EE io x_1 q * (uo2 y i m (2 * x + ↑s) (2 * x_1 + ↑t) * c i)
  rw [sum_comm]; refine sum_congr rfl fun w _ => ?_
  --> w : ℕ;  x✝ : w ∈ range 14
  --> ⊢ ∑ x ∈ range (unw y), ∑ i ∈ range 14, c x * (EE io w p * usg (uma y x) (2 * w + ↑s) * (EE io i q * usg (uma y x - up2 (2 * w + ↑s)) (2 * i + ↑t) * if umo m = uma y x - up2 (2 * w + ↑s) - up2 (2 * i + ↑t) then 1 else 0)) = ∑ x ∈ range 14, ∑ i ∈ range (unw y), EE io w p * EE io x q * (uo2 y i m (2 * w + ↑s) (2 * x + ↑t) * c i)
  rw [sum_comm]
  --> ⊢ ∑ y_1 ∈ range 14, ∑ x ∈ range (unw y), c x * (… * (EE io y_1 q * usg (uma y x - up2 (2 * w + ↑s)) (2 * y_1 + ↑t) * if umo m = uma y x - up2 (2 * w + ↑s) - up2 (2 * y_1 + ↑t) then 1 else 0)) = …
  exact sum_congr rfl fun w _ => sum_congr rfl fun i _ => by unfold uo2; split_ifs <;> push_cast <;> ring

end Ni.U
end
end

-- Module Ups
section
noncomputable section
namespace Ni.U
set_option maxHeartbeats 200000
open Finset Numerics

-- MEMO
theorem uPo_m (k s d q x : ℕ) : uPo k s d q x = uPo0 k s d q x := by
  unfold uPo; generalize uPoi k s d = o; unfold uPov uPou uPot
  --> o : ℕ
  --> ⊢ (if uPok o / 128 % 32 = k ∧ uPok o / 16 % 8 = s ∧ uPok o / 1 % 16 = d then uPo0 (uPok o / 128 % 32) (uPok o / 16 % 8) (uPok o / 1 % 16) q x else uPo0 k s d q x) = uPo0 k s d q x
  split_ifs with h
  --> h : uPok o / 128 % 32 = k ∧ uPok o / 16 % 8 = s ∧ uPok o / 1 % 16 = d
  --> ⊢ uPo0 (uPok o / 128 % 32) (uPok o / 16 % 8) (uPok o / 1 % 16) q x = uPo0 k s d q x
  · simp only [h]
  --> h : ¬(uPok o / 128 % 32 = k ∧ uPok o / 16 % 8 = s ∧ uPok o / 1 % 16 = d)
  --> ⊢ uPo0 k s d q x = uPo0 k s d q x
  · rfl
theorem uSJ_m (k s t a c n m : ℕ) : uSJ k s t a c n m = uSJ0 k s t a c n m := by
  unfold uSJ; generalize uSJi k s t a c = o; unfold uSJv uSJu uSJt
  --> o : ℕ
  --> ⊢ (if uSJk o / 16384 % 32 = k ∧ uSJk o / 2048 % 8 = s ∧ uSJk o / 256 % 8 = t ∧ uSJk o / 16 % 16 = a ∧ uSJk o / 1 % 16 = c then uSJ0 (uSJk o / 16384 % 32) (uSJk o / 2048 % 8) (uSJk o / 256 % 8) (uSJk o / 16 % 16) (uSJk o / 1 % 16) n m else uSJ0 k s t a c n m) = uSJ0 k s t a c n m
  split_ifs with h
  --> h : uSJk o / 16384 % 32 = k ∧ uSJk o / 2048 % 8 = s ∧ uSJk o / 256 % 8 = t ∧ uSJk o / 16 % 16 = a ∧ uSJk o / 1 % 16 = c
  --> ⊢ … = uSJ0 k s t a c n m
  · simp only [h]
  --> h : ¬(uSJk o / 16384 % 32 = k ∧ uSJk o / 2048 % 8 = s ∧ uSJk o / 256 % 8 = t ∧ uSJk o / 16 % 16 = a ∧ uSJk o / 1 % 16 = c)
  --> ⊢ uSJ0 k s t a c n m = uSJ0 k s t a c n m
  · rfl
theorem uSK_m (k s t a c n m : ℕ) : uSK k s t a c n m = uSK0 k s t a c n m := by
  unfold uSK; generalize uSKi k s t a c = o; unfold uSKv uSKu uSKt
  --> o : ℕ
  --> ⊢ (if uSKk o / 16384 % 32 = k ∧ uSKk o / 2048 % 8 = s ∧ uSKk o / 256 % 8 = t ∧ uSKk o / 16 % 16 = a ∧ uSKk o / 1 % 16 = c then uSK0 (uSKk o / 16384 % 32) (uSKk o / 2048 % 8) (uSKk o / 256 % 8) (uSKk o / 16 % 16) (uSKk o / 1 % 16) n m else uSK0 k s t a c n m) = uSK0 k s t a c n m
  split_ifs with h
  --> h : uSKk o / 16384 % 32 = k ∧ uSKk o / 2048 % 8 = s ∧ uSKk o / 256 % 8 = t ∧ uSKk o / 16 % 16 = a ∧ uSKk o / 1 % 16 = c
  --> ⊢ … = uSK0 k s t a c n m
  · simp only [h]
  --> h : ¬(uSKk o / 16384 % 32 = k ∧ uSKk o / 2048 % 8 = s ∧ uSKk o / 256 % 8 = t ∧ uSKk o / 16 % 16 = a ∧ uSKk o / 1 % 16 = c)
  --> ⊢ uSK0 k s t a c n m = uSK0 k s t a c n m
  · rfl
theorem uHT_m (P c d x q : ℕ) : uHT P c d x q = uHT0 P c d x q := by
  unfold uHT; generalize uHTi P c d = o; unfold uHTv uHTu uHTt
  --> o : ℕ
  --> ⊢ (if uHTk o / 256 % 64 = P ∧ uHTk o / 16 % 16 = c ∧ uHTk o / 1 % 16 = d then uHT0 (uHTk o / 256 % 64) (uHTk o / 16 % 16) (uHTk o / 1 % 16) x q else uHT0 P c d x q) = uHT0 P c d x q
  split_ifs with h
  --> h : uHTk o / 256 % 64 = P ∧ uHTk o / 16 % 16 = c ∧ uHTk o / 1 % 16 = d
  --> ⊢ uHT0 (uHTk o / 256 % 64) (uHTk o / 16 % 16) (uHTk o / 1 % 16) x q = uHT0 P c d x q
  · simp only [h]
  --> h : ¬(uHTk o / 256 % 64 = P ∧ uHTk o / 16 % 16 = c ∧ uHTk o / 1 % 16 = d)
  --> ⊢ uHT0 P c d x q = uHT0 P c d x q
  · rfl
theorem uFT_m (P c d x y : ℕ) : uFT P c d x y = uFT0 P c d x y := by
  unfold uFT; generalize uFTi P c d = o; unfold uFTv uFTu uFTt
  --> o : ℕ
  --> ⊢ (if uFTk o / 256 % 64 = P ∧ uFTk o / 16 % 16 = c ∧ uFTk o / 1 % 16 = d then uFT0 (uFTk o / 256 % 64) (uFTk o / 16 % 16) (uFTk o / 1 % 16) x y else uFT0 P c d x y) = uFT0 P c d x y
  split_ifs with h
  --> h : uFTk o / 256 % 64 = P ∧ uFTk o / 16 % 16 = c ∧ uFTk o / 1 % 16 = d
  --> ⊢ uFT0 (uFTk o / 256 % 64) (uFTk o / 16 % 16) (uFTk o / 1 % 16) x y = uFT0 P c d x y
  · simp only [h]
  --> h : ¬(uFTk o / 256 % 64 = P ∧ uFTk o / 16 % 16 = c ∧ uFTk o / 1 % 16 = d)
  --> ⊢ uFT0 P c d x y = uFT0 P c d x y
  · rfl
theorem uUU_m (P c d s k x : ℕ) : uUU P c d s k x = uUU0 P c d s k x := by
  unfold uUU; generalize uUUi P c d s k = o; unfold uUUv uUUu uUUt
  --> o : ℕ
  --> ⊢ (if uUUk o / 65536 % 64 = P ∧ uUUk o / 4096 % 16 = c ∧ uUUk o / 256 % 16 = d ∧ uUUk o / 32 % 8 = s ∧ uUUk o / 1 % 32 = k then uUU0 (uUUk o / 65536 % 64) (uUUk o / 4096 % 16) (uUUk o / 256 % 16) (uUUk o / 32 % 8) (uUUk o / 1 % 32) x else uUU0 P c d s k x) = uUU0 P c d s k x
  split_ifs with h
  --> h : uUUk o / 65536 % 64 = P ∧ uUUk o / 4096 % 16 = c ∧ uUUk o / 256 % 16 = d ∧ uUUk o / 32 % 8 = s ∧ uUUk o / 1 % 32 = k
  --> ⊢ … = uUU0 P c d s k x
  · simp only [h]
  --> h : ¬(uUUk o / 65536 % 64 = P ∧ uUUk o / 4096 % 16 = c ∧ uUUk o / 256 % 16 = d ∧ uUUk o / 32 % 8 = s ∧ uUUk o / 1 % 32 = k)
  --> ⊢ uUU0 P c d s k x = uUU0 P c d s k x
  · rfl
theorem uRK_m (P c d s k a n : ℕ) : uRK P c d s k a n = uRK0 P c d s k a n := by
  unfold uRK; generalize uRKi P c d s k a = o; unfold uRKv uRKu uRKt
  --> o : ℕ
  --> ⊢ (if uRKk o / 1048576 % 64 = P ∧ uRKk o / 65536 % 16 = c ∧ uRKk o / 4096 % 16 = d ∧ uRKk o / 512 % 8 = s ∧ uRKk o / 16 % 32 = k ∧ uRKk o / 1 % 16 = a then uRK0 (uRKk o / 1048576 % 64) (uRKk o / 65536 % 16) (uRKk o / 4096 % 16) (uRKk o / 512 % 8) (uRKk o / 16 % 32) (uRKk o / 1 % 16) n else uRK0 P c d s k a n) = uRK0 P c d s k a n
  split_ifs with h
  --> h : uRKk o / 1048576 % 64 = P ∧ uRKk o / 65536 % 16 = c ∧ uRKk o / 4096 % 16 = d ∧ uRKk o / 512 % 8 = s ∧ uRKk o / 16 % 32 = k ∧ uRKk o / 1 % 16 = a
  --> ⊢ … = uRK0 P c d s k a n
  · simp only [h]
  --> h : ¬(uRKk o / 1048576 % 64 = P ∧ uRKk o / 65536 % 16 = c ∧ uRKk o / 4096 % 16 = d ∧ uRKk o / 512 % 8 = s ∧ uRKk o / 16 % 32 = k ∧ uRKk o / 1 % 16 = a)
  --> ⊢ uRK0 P c d s k a n = uRK0 P c d s k a n
  · rfl
theorem uAK_m (t a i b j c d k : ℕ) : uAK t a i b j c d k = uAK0 t a i b j c d k := by
  unfold uAK; generalize uAKi t a i b j c d k = o; unfold uAKv uAKu uAKt
  --> o : ℕ  ⊢ (long)
  split_ifs with h
  --> h : uAKk o / 134217728 % 32 = t ∧ uAKk o / 8388608 % 16 = a ∧ uAKk o / 262144 % 32 = i ∧ uAKk o / 65536 % 4 = b ∧ uAKk o / 8192 % 8 = j ∧ uAKk o / 512 % 16 = c ∧ uAKk o / 32 % 16 = d ∧ uAKk o / 1 % 32 = k
  --> ⊢ uAK0 (uAKk o / 134217728 % 32) (uAKk o / 8388608 % 16) (uAKk o / 262144 % 32) (uAKk o / 65536 % 4) (uAKk o / 8192 % 8) (uAKk o / 512 % 16) (uAKk o / 32 % 16) (uAKk o / 1 % 32) = uAK0 t a i b j c d k
  · simp only [h]
  --> h : ¬(uAKk o / 134217728 % 32 = t ∧ uAKk o / 8388608 % 16 = a ∧ uAKk o / 262144 % 32 = i ∧ uAKk o / 65536 % 4 = b ∧ uAKk o / 8192 % 8 = j ∧ uAKk o / 512 % 16 = c ∧ uAKk o / 32 % 16 = d ∧ uAKk o / 1 % 32 = k)
  --> ⊢ uAK0 t a i b j c d k = uAK0 t a i b j c d k
  · rfl
theorem uKK_m (L j a i n : ℕ) : uKK L j a i n = uKK0 L j a i n := by
  unfold uKK; generalize uKKi L j a i = o; unfold uKKv uKKu uKKt
  --> o : ℕ
  --> ⊢ (if uKKk o / 8192 % 128 = L ∧ uKKk o / 512 % 16 = j ∧ uKKk o / 32 % 16 = a ∧ uKKk o / 1 % 32 = i then uKK0 (uKKk o / 8192 % 128) (uKKk o / 512 % 16) (uKKk o / 32 % 16) (uKKk o / 1 % 32) n else uKK0 L j a i n) = uKK0 L j a i n
  split_ifs with h
  --> h : uKKk o / 8192 % 128 = L ∧ uKKk o / 512 % 16 = j ∧ uKKk o / 32 % 16 = a ∧ uKKk o / 1 % 32 = i
  --> ⊢ uKK0 (uKKk o / 8192 % 128) (uKKk o / 512 % 16) (uKKk o / 32 % 16) (uKKk o / 1 % 32) n = uKK0 L j a i n
  · simp only [h]
  --> h : ¬(uKKk o / 8192 % 128 = L ∧ uKKk o / 512 % 16 = j ∧ uKKk o / 32 % 16 = a ∧ uKKk o / 1 % 32 = i)
  --> ⊢ uKK0 L j a i n = uKK0 L j a i n
  · rfl
theorem uAC_m (t u a b c d k : ℕ) : uAC t u a b c d k = uAC0 t u a b c d k := by
  unfold uAC; generalize uACi t u a b c d k = o; unfold uACv uACu uACt
  --> o : ℕ
  --> ⊢ (if uACk o / 67108864 % 32 = t ∧ uACk o / 2097152 % 32 = u ∧ uACk o / 131072 % 16 = a ∧ uACk o / 8192 % 16 = b ∧ uACk o / 512 % 16 = c ∧ uACk o / 32 % 16 = d ∧ uACk o / 1 % 32 = k then uAC0 (uACk o / 67108864 % 32) (uACk o / 2097152 % 32) (uACk o / 131072 % 16) (uACk o / 8192 % 16) (uACk o / 512 % 16) (uACk o / 32 % 16) (uACk o / 1 % 32) else uAC0 t u a b c d k) = uAC0 t u a b c d k
  split_ifs with h
  --> h : uACk o / 67108864 % 32 = t ∧ uACk o / 2097152 % 32 = u ∧ uACk o / 131072 % 16 = a ∧ uACk o / 8192 % 16 = b ∧ uACk o / 512 % 16 = c ∧ uACk o / 32 % 16 = d ∧ uACk o / 1 % 32 = k
  --> ⊢ … = uAC0 t u a b c d k
  · simp only [h]
  --> h : ¬(uACk o / 67108864 % 32 = t ∧ uACk o / 2097152 % 32 = u ∧ uACk o / 131072 % 16 = a ∧ uACk o / 8192 % 16 = b ∧ uACk o / 512 % 16 = c ∧ uACk o / 32 % 16 = d ∧ uACk o / 1 % 32 = k)
  --> ⊢ uAC0 t u a b c d k = uAC0 t u a b c d k
  · rfl
theorem uRX_m (P a b Q c d k : ℕ) : uRX P a b Q c d k = uRX0 P a b Q c d k := by
  unfold uRX; generalize uRXi P a b Q c d k = o; unfold uRXv uRXu uRXt
  --> o : ℕ
  --> ⊢ (if uRXk o / 134217728 % 64 = P ∧ uRXk o / 8388608 % 16 = a ∧ uRXk o / 524288 % 16 = b ∧ uRXk o / 8192 % 64 = Q ∧ uRXk o / 512 % 16 = c ∧ uRXk o / 32 % 16 = d ∧ uRXk o / 1 % 32 = k then uRX0 (uRXk o / 134217728 % 64) (uRXk o / 8388608 % 16) (uRXk o / 524288 % 16) (uRXk o / 8192 % 64) (uRXk o / 512 % 16) (uRXk o / 32 % 16) (uRXk o / 1 % 32) else uRX0 P a b Q c d k) = uRX0 P a b Q c d k
  split_ifs with h
  --> h : uRXk o / 134217728 % 64 = P ∧ uRXk o / 8388608 % 16 = a ∧ uRXk o / 524288 % 16 = b ∧ uRXk o / 8192 % 64 = Q ∧ uRXk o / 512 % 16 = c ∧ uRXk o / 32 % 16 = d ∧ uRXk o / 1 % 32 = k
  --> ⊢ … = uRX0 P a b Q c d k
  · simp only [h]
  --> h : ¬(uRXk o / 134217728 % 64 = P ∧ uRXk o / 8388608 % 16 = a ∧ uRXk o / 524288 % 16 = b ∧ uRXk o / 8192 % 64 = Q ∧ uRXk o / 512 % 16 = c ∧ uRXk o / 32 % 16 = d ∧ uRXk o / 1 % 32 = k)
  --> ⊢ uRX0 P a b Q c d k = uRX0 P a b Q c d k
  · rfl
theorem uRY_m (P a b Q c d k : ℕ) : uRY P a b Q c d k = uRY0 P a b Q c d k := by
  unfold uRY; generalize uRYi P a b Q c d k = o; unfold uRYv uRYu uRYt
  --> o : ℕ
  --> ⊢ (if uRYk o / 134217728 % 64 = P ∧ uRYk o / 8388608 % 16 = a ∧ uRYk o / 524288 % 16 = b ∧ uRYk o / 8192 % 64 = Q ∧ uRYk o / 512 % 16 = c ∧ uRYk o / 32 % 16 = d ∧ uRYk o / 1 % 32 = k then uRY0 (uRYk o / 134217728 % 64) (uRYk o / 8388608 % 16) (uRYk o / 524288 % 16) (uRYk o / 8192 % 64) (uRYk o / 512 % 16) (uRYk o / 32 % 16) (uRYk o / 1 % 32) else uRY0 P a b Q c d k) = uRY0 P a b Q c d k
  split_ifs with h
  --> h : uRYk o / 134217728 % 64 = P ∧ uRYk o / 8388608 % 16 = a ∧ uRYk o / 524288 % 16 = b ∧ uRYk o / 8192 % 64 = Q ∧ uRYk o / 512 % 16 = c ∧ uRYk o / 32 % 16 = d ∧ uRYk o / 1 % 32 = k
  --> ⊢ … = uRY0 P a b Q c d k
  · simp only [h]
  --> h : ¬(uRYk o / 134217728 % 64 = P ∧ uRYk o / 8388608 % 16 = a ∧ uRYk o / 524288 % 16 = b ∧ uRYk o / 8192 % 64 = Q ∧ uRYk o / 512 % 16 = c ∧ uRYk o / 32 % 16 = d ∧ uRYk o / 1 % 32 = k)
  --> ⊢ uRY0 P a b Q c d k = uRY0 P a b Q c d k
  · rfl
theorem uRQ_m (b P a Q c n m : ℕ) : uRQ b P a Q c n m = uRQ0 b P a Q c n m := by
  unfold uRQ; generalize uRQi b P a Q c = o; unfold uRQv uRQu uRQt
  --> o : ℕ
  --> ⊢ (if uRQk o / 1048576 % 16 = b ∧ uRQk o / 16384 % 64 = P ∧ uRQk o / 1024 % 16 = a ∧ uRQk o / 16 % 64 = Q ∧ uRQk o / 1 % 16 = c then uRQ0 (uRQk o / 1048576 % 16) (uRQk o / 16384 % 64) (uRQk o / 1024 % 16) (uRQk o / 16 % 64) (uRQk o / 1 % 16) n m else uRQ0 b P a Q c n m) = uRQ0 b P a Q c n m
  split_ifs with h
  --> h : uRQk o / 1048576 % 16 = b ∧ uRQk o / 16384 % 64 = P ∧ uRQk o / 1024 % 16 = a ∧ uRQk o / 16 % 64 = Q ∧ uRQk o / 1 % 16 = c
  --> ⊢ … = uRQ0 b P a Q c n m
  · simp only [h]
  --> h : ¬(uRQk o / 1048576 % 16 = b ∧ uRQk o / 16384 % 64 = P ∧ uRQk o / 1024 % 16 = a ∧ uRQk o / 16 % 64 = Q ∧ uRQk o / 1 % 16 = c)
  --> ⊢ uRQ0 b P a Q c n m = uRQ0 b P a Q c n m
  · rfl
theorem uA9J_m (t u f j g l b a c k : ℕ) : uA9J t u f j g l b a c k = uA9J0 t u f j g l b a c k := by
  unfold uA9J; generalize uA9Ji t u f j g l b a c k = o; unfold uA9Jv uA9Ju uA9Jt
  --> o : ℕ  ⊢ (long)
  split_ifs with h
  --> h : uA9Jk o / 4294967296 % 32 = t ∧ uA9Jk o / 134217728 % 32 = u ∧ uA9Jk o / 33554432 % 4 = f ∧ uA9Jk o / 4194304 % 8 = j ∧ uA9Jk o / 1048576 % 4 = g ∧ uA9Jk o / 131072 % 8 = l ∧ uA9Jk o / 8192 % 16 = b ∧ uA9Jk o / 512 % 16 = a ∧ uA9Jk o / 32 % 16 = c ∧ uA9Jk o / 1 % 32 = k
  --> ⊢ uA9J0 (uA9Jk o / 4294967296 % 32) (uA9Jk o / 134217728 % 32) (uA9Jk o / 33554432 % 4) (uA9Jk o / 4194304 % 8) (uA9Jk o / 1048576 % 4) (uA9Jk o / 131072 % 8) (uA9Jk o / 8192 % 16) (uA9Jk o / 512 % 16) (uA9Jk o / 32 % 16) (uA9Jk o / 1 % 32) = uA9J0 t u f j g l b a c k
  · simp only [h]
  --> h : ¬(uA9Jk o / 4294967296 % 32 = t ∧ uA9Jk o / 134217728 % 32 = u ∧ uA9Jk o / 33554432 % 4 = f ∧ uA9Jk o / 4194304 % 8 = j ∧ uA9Jk o / 1048576 % 4 = g ∧ uA9Jk o / 131072 % 8 = l ∧ uA9Jk o / 8192 % 16 = b ∧ uA9Jk o / 512 % 16 = a ∧ uA9Jk o / 32 % 16 = c ∧ uA9Jk o / 1 % 32 = k)
  --> ⊢ uA9J0 t u f j g l b a c k = uA9J0 t u f j g l b a c k
  · rfl
theorem uR9J_m (P Q s t b a c k : ℕ) : uR9J P Q s t b a c k = uR9J0 P Q s t b a c k := by
  unfold uR9J; generalize uR9Ji P Q s t b a c k = o; unfold uR9Jv uR9Ju uR9Jt
  --> o : ℕ  ⊢ (long)
  split_ifs with h
  --> h : uR9Jk o / 536870912 % 64 = P ∧ uR9Jk o / 8388608 % 64 = Q ∧ uR9Jk o / 1048576 % 8 = s ∧ uR9Jk o / 131072 % 8 = t ∧ uR9Jk o / 8192 % 16 = b ∧ uR9Jk o / 512 % 16 = a ∧ uR9Jk o / 32 % 16 = c ∧ uR9Jk o / 1 % 32 = k
  --> ⊢ uR9J0 (uR9Jk o / 536870912 % 64) (uR9Jk o / 8388608 % 64) (uR9Jk o / 1048576 % 8) (uR9Jk o / 131072 % 8) (uR9Jk o / 8192 % 16) (uR9Jk o / 512 % 16) (uR9Jk o / 32 % 16) (uR9Jk o / 1 % 32) = uR9J0 P Q s t b a c k
  · simp only [h]
  --> h : ¬(uR9Jk o / 536870912 % 64 = P ∧ uR9Jk o / 8388608 % 64 = Q ∧ uR9Jk o / 1048576 % 8 = s ∧ uR9Jk o / 131072 % 8 = t ∧ uR9Jk o / 8192 % 16 = b ∧ uR9Jk o / 512 % 16 = a ∧ uR9Jk o / 32 % 16 = c ∧ uR9Jk o / 1 % 32 = k)
  --> ⊢ uR9J0 P Q s t b a c k = uR9J0 P Q s t b a c k
  · rfl
theorem uV9J_m (L M j l : ℕ) : uV9J L M j l = uV9J0 L M j l := by
  unfold uV9J; generalize uV9Ji L M j l = o; unfold uV9Jv uV9Ju uV9Jt
  --> o : ℕ
  --> ⊢ (if uV9Jk o / 32768 % 128 = L ∧ uV9Jk o / 256 % 128 = M ∧ uV9Jk o / 16 % 16 = j ∧ uV9Jk o / 1 % 16 = l then uV9J0 (uV9Jk o / 32768 % 128) (uV9Jk o / 256 % 128) (uV9Jk o / 16 % 16) (uV9Jk o / 1 % 16) else uV9J0 L M j l) = uV9J0 L M j l
  split_ifs with h
  --> h : uV9Jk o / 32768 % 128 = L ∧ uV9Jk o / 256 % 128 = M ∧ uV9Jk o / 16 % 16 = j ∧ uV9Jk o / 1 % 16 = l
  --> ⊢ uV9J0 (uV9Jk o / 32768 % 128) (uV9Jk o / 256 % 128) (uV9Jk o / 16 % 16) (uV9Jk o / 1 % 16) = uV9J0 L M j l
  · simp only [h]
  --> h : ¬(uV9Jk o / 32768 % 128 = L ∧ uV9Jk o / 256 % 128 = M ∧ uV9Jk o / 16 % 16 = j ∧ uV9Jk o / 1 % 16 = l)
  --> ⊢ uV9J0 L M j l = uV9J0 L M j l
  · rfl
theorem uA9K_m (t u f j g l b a c k : ℕ) : uA9K t u f j g l b a c k = uA9K0 t u f j g l b a c k := by
  unfold uA9K; generalize uA9Ki t u f j g l b a c k = o; unfold uA9Kv uA9Ku uA9Kt
  --> o : ℕ  ⊢ (long)
  split_ifs with h
  --> h : uA9Kk o / 4294967296 % 32 = t ∧ uA9Kk o / 134217728 % 32 = u ∧ uA9Kk o / 33554432 % 4 = f ∧ uA9Kk o / 4194304 % 8 = j ∧ uA9Kk o / 1048576 % 4 = g ∧ uA9Kk o / 131072 % 8 = l ∧ uA9Kk o / 8192 % 16 = b ∧ uA9Kk o / 512 % 16 = a ∧ uA9Kk o / 32 % 16 = c ∧ uA9Kk o / 1 % 32 = k
  --> ⊢ uA9K0 (uA9Kk o / 4294967296 % 32) (uA9Kk o / 134217728 % 32) (uA9Kk o / 33554432 % 4) (uA9Kk o / 4194304 % 8) (uA9Kk o / 1048576 % 4) (uA9Kk o / 131072 % 8) (uA9Kk o / 8192 % 16) (uA9Kk o / 512 % 16) (uA9Kk o / 32 % 16) (uA9Kk o / 1 % 32) = uA9K0 t u f j g l b a c k
  · simp only [h]
  --> h : ¬(uA9Kk o / 4294967296 % 32 = t ∧ uA9Kk o / 134217728 % 32 = u ∧ uA9Kk o / 33554432 % 4 = f ∧ uA9Kk o / 4194304 % 8 = j ∧ uA9Kk o / 1048576 % 4 = g ∧ uA9Kk o / 131072 % 8 = l ∧ uA9Kk o / 8192 % 16 = b ∧ uA9Kk o / 512 % 16 = a ∧ uA9Kk o / 32 % 16 = c ∧ uA9Kk o / 1 % 32 = k)
  --> ⊢ uA9K0 t u f j g l b a c k = uA9K0 t u f j g l b a c k
  · rfl
theorem uR9K_m (P Q s t b a c k : ℕ) : uR9K P Q s t b a c k = uR9K0 P Q s t b a c k := by
  unfold uR9K; generalize uR9Ki P Q s t b a c k = o; unfold uR9Kv uR9Ku uR9Kt
  --> o : ℕ  ⊢ (long)
  split_ifs with h
  --> h : uR9Kk o / 536870912 % 64 = P ∧ uR9Kk o / 8388608 % 64 = Q ∧ uR9Kk o / 1048576 % 8 = s ∧ uR9Kk o / 131072 % 8 = t ∧ uR9Kk o / 8192 % 16 = b ∧ uR9Kk o / 512 % 16 = a ∧ uR9Kk o / 32 % 16 = c ∧ uR9Kk o / 1 % 32 = k
  --> ⊢ uR9K0 (uR9Kk o / 536870912 % 64) (uR9Kk o / 8388608 % 64) (uR9Kk o / 1048576 % 8) (uR9Kk o / 131072 % 8) (uR9Kk o / 8192 % 16) (uR9Kk o / 512 % 16) (uR9Kk o / 32 % 16) (uR9Kk o / 1 % 32) = uR9K0 P Q s t b a c k
  · simp only [h]
  --> h : ¬(uR9Kk o / 536870912 % 64 = P ∧ uR9Kk o / 8388608 % 64 = Q ∧ uR9Kk o / 1048576 % 8 = s ∧ uR9Kk o / 131072 % 8 = t ∧ uR9Kk o / 8192 % 16 = b ∧ uR9Kk o / 512 % 16 = a ∧ uR9Kk o / 32 % 16 = c ∧ uR9Kk o / 1 % 32 = k)
  --> ⊢ uR9K0 P Q s t b a c k = uR9K0 P Q s t b a c k
  · rfl
theorem uV9K_m (L M j l : ℕ) : uV9K L M j l = uV9K0 L M j l := by
  unfold uV9K; generalize uV9Ki L M j l = o; unfold uV9Kv uV9Ku uV9Kt
  --> o : ℕ
  --> ⊢ (if uV9Kk o / 32768 % 128 = L ∧ uV9Kk o / 256 % 128 = M ∧ uV9Kk o / 16 % 16 = j ∧ uV9Kk o / 1 % 16 = l then uV9K0 (uV9Kk o / 32768 % 128) (uV9Kk o / 256 % 128) (uV9Kk o / 16 % 16) (uV9Kk o / 1 % 16) else uV9K0 L M j l) = uV9K0 L M j l
  split_ifs with h
  --> h : uV9Kk o / 32768 % 128 = L ∧ uV9Kk o / 256 % 128 = M ∧ uV9Kk o / 16 % 16 = j ∧ uV9Kk o / 1 % 16 = l
  --> ⊢ uV9K0 (uV9Kk o / 32768 % 128) (uV9Kk o / 256 % 128) (uV9Kk o / 16 % 16) (uV9Kk o / 1 % 16) = uV9K0 L M j l
  · simp only [h]
  --> h : ¬(uV9Kk o / 32768 % 128 = L ∧ uV9Kk o / 256 % 128 = M ∧ uV9Kk o / 16 % 16 = j ∧ uV9Kk o / 1 % 16 = l)
  --> ⊢ uV9K0 L M j l = uV9K0 L M j l
  · rfl
-- MEMO

def oiEquiv : OI ≃ Σ l : Fin 15, Fin (2 * l + 1) × Fin 16 where
  toFun p := ⟨⟨_, p.hl⟩, ⟨_, p.hi⟩, ⟨_, p.hn⟩⟩
  invFun x := ⟨⟨x.1, x.2.1, x.2.2⟩, x.1.2, x.2.1.2, x.2.2.2⟩
  left_inv _ := rfl
  right_inv _ := rfl
instance : Finite OI := Finite.of_equiv _ oiEquiv.symm
instance : Fintype OI := Fintype.ofFinite _

def SO (F : O3 → ℝ) : ℝ := ∑ p : OI, F p.o
def LA (F : ℕ → ℝ) : ℝ := ∑ a ∈ range 15, F a
def LS (z : ℕ → ℕ) (F : ℕ → ℝ) : ℝ := ∑ a ∈ range 15, if z a = 0 then 0 else F a

theorem SO_eq (F : O3 → ℝ) : SO F = LA fun a => ∑ i ∈ range (2 * a + 1), ∑ n ∈ range 16, F ⟨a, i, n⟩ := by
  rw [SO, ← oiEquiv.symm.sum_comp, Fintype.sum_sigma, LA]
  --> ⊢ ∑ x, ∑ y, F (oiEquiv.symm ⟨x, y⟩).o = ∑ a ∈ range 15, …
  simp only [Finset.sum_range, Fintype.sum_prod_type]; /-> ⊢ ∑ x, ∑ x_1, ∑ y, F (oiEquiv.symm ⟨x, (x_1, y)⟩).o = ∑ i, ∑ i_1, ∑ i_2, F { l := ↑i, i := ↑i_1, n := ↑i_2 } -/ rfl

theorem uls_lt (s) : uls s < 15 := by unfold uls; /-> ⊢ (if s < 3 then 0 else if s < 5 then 1 else 2) < 15 -/ split_ifs <;> omega
theorem uns_lt (s) : uns s < 16 := by unfold uns; /-> ⊢ (if s < 3 then 13 + s else if s = 3 then 14 else 15) < 16 -/ split_ifs <;> omega
def io (j : ℕ) : OI := ⟨⟨uls (uhs j), uis j, uns (uhs j)⟩, uls_lt _, Nat.mod_lt _ (Nat.succ_pos _), uns_lt _⟩
def EI (j : ℕ) (p : O3) : ℝ := if p = (io j).o then 1 else 0
def FW (w : ℕ) (p : O3) : ℝ := if p.l = uwl w then if p.i = uwi w then uvv w p.n else 0 else 0
def TW (L : ℕ) (p q : O3) : ℝ := if uzz (uPP L) p.l q.l = 0 then 0 else uAA (uTT L) p.l p.i q.l q.i * uRR (uPP L) p.l q.l p.n q.n

theorem EE_eq (j : ℕ) (p : OI) : EE io j p = EI j p.o := if_congr OI.ext_iff rfl rfl
theorem SO_E (j : ℕ) (F : O3 → ℝ) : SO (fun p => EI j p * F p) = F ⟨uls (uhs j), uis j, uns (uhs j)⟩ := by
  simp only [SO, ← EE_eq, EE, ite_mul, one_mul, zero_mul, sum_ite_eq', mem_univ, if_true]; /-> ⊢ F (io j).o = F { l := uls (uhs j), i := uis j, n := uns (uhs j) } -/ rfl
theorem SO_F (w : ℕ) (F : O3 → ℝ) : SO (fun p => FW w p * F p) = ∑ n ∈ range 16, uvv w n * F ⟨uwl w, uwi w, n⟩ := by
  have a : uwl w < 15 := by unfold uwl; /-> ⊢ uld w % 15 < 15 -/ omega
  have b : uwi w < 2 * uwl w + 1 := Nat.mod_lt _ (Nat.succ_pos _)
  simp only [SO_eq, LA, FW, ite_mul, zero_mul, sum_ite_irrel, sum_const_zero, sum_ite_eq', mem_range, a, b, if_true]
theorem SO_T (L : ℕ) (p : O3) (F : O3 → ℝ) : SO (fun q => TW L p q * F q) = LS (fun b => uzz (uPP L) p.l b) fun b =>
    ∑ j ∈ range (2 * b + 1), uAA (uTT L) p.l p.i b j * ∑ m ∈ range 16, uRR (uPP L) p.l b p.n m * F ⟨b, j, m⟩ := by
  simp only [SO_eq, LA, LS, TW, ite_mul, zero_mul, sum_ite_irrel, sum_const_zero, mul_sum, mul_assoc]

section
variable (S : Finset ℕ) (v : ℕ → ℝ) (z : ℕ → ℕ) (β : ℕ → ℝ) (F : ℕ → ℕ → ℝ)
theorem LA1 : ∑ x ∈ S, v x * LA (F x) = LA fun a => ∑ x ∈ S, v x * F x a := by simp only [LA, mul_sum]; /-> ⊢ ∑ x ∈ S, ∑ i ∈ range 15, v x * F x i = ∑ x ∈ range 15, ∑ x_1 ∈ S, v x_1 * F x_1 x -/ exact sum_comm
theorem LA0 : ∑ x ∈ S, LA (F x) = LA fun a => ∑ x ∈ S, F x a := sum_comm
theorem LS1 : ∑ x ∈ S, v x * LS z (F x) = LS z fun a => ∑ x ∈ S, v x * F x a := by
  simp only [LS, mul_sum]; rw [sum_comm]; /-> ⊢ (∑ y ∈ range 15, ∑ x ∈ S, v x * if z y = 0 then 0 else F x y) = ∑ x ∈ range 15, if z x = 0 then 0 else ∑ x_1 ∈ S, v x_1 * F x_1 x -/ exact sum_congr rfl fun a _ => by split_ifs <;> simp
theorem LS0 : ∑ x ∈ S, LS z (F x) = LS z fun a => ∑ x ∈ S, F x a := by simpa only [one_mul] using LS1 S (fun _ => 1) z F
theorem KR1 : ∑ x ∈ S, v x * KS z β (F x) = KS z β fun a => ∑ x ∈ S, v x * F x a := by
  simp only [KS, mul_sum]; rw [sum_comm]; /-> ⊢ (∑ y ∈ range 30, ∑ x ∈ S, v x * if z y = 0 then β y * F x y else 0) = ∑ x ∈ range 30, if z x = 0 then ∑ i ∈ S, β x * (v i * F i x) else 0 -/ exact sum_congr rfl fun a _ => by split_ifs <;> simp [mul_left_comm]
theorem KR0 : ∑ x ∈ S, KS z β (F x) = KS z β fun a => ∑ x ∈ S, F x a := by simpa only [one_mul] using KR1 S (fun _ => 1) z β F
theorem KA1 : ∑ x ∈ S, v x * KS z (F x) β = KS z (fun a => ∑ x ∈ S, v x * F x a) β := by
  simp only [KS, mul_sum, sum_mul]; rw [sum_comm]; /-> ⊢ (∑ y ∈ range 30, ∑ x ∈ S, v x * if z y = 0 then F x y * β y else 0) = ∑ x ∈ range 30, if z x = 0 then ∑ i ∈ S, v i * F i x * β x else 0 -/ exact sum_congr rfl fun a _ => by split_ifs <;> simp [mul_assoc]
theorem KA0 : ∑ x ∈ S, KS z (F x) β = KS z (fun a => ∑ x ∈ S, F x a) β := by simpa only [one_mul] using KA1 S (fun _ => 1) z β F
end

theorem gz (x y : ℝ) [Decidable (x = 0)] : (if x = 0 then 0 else x * y) = x * y := by split_ifs with h <;> simp [*]
theorem gzA (k a i b j c p d q : ℕ) (y : ℝ) : (if uZZ k i j p q = 0 then 0 else uAN k a i b j c p d q * y) = uAN k a i b j c p d q * y := by
  split_ifs with h
  --> h : uZZ k i j p q = 0  ⊢ 0 = uAN k a i b j c p d q * y
  · rw [uAN, if_pos h, zero_mul]
  --> h : ¬uZZ k i j p q = 0  ⊢ uAN k a i b j c p d q * y = uAN k a i b j c p d q * y
  · rfl

theorem uR3_eq (k a n s c p d q : ℕ) : uR3 k a n s c p d q = uRD k a n (uls s) (uns s) c p d q := by
  rw [uR3]; split_ifs with h
  --> h : k = 29  ⊢ uRD k a n (uls s) (uns s) c p d q = uRD k a n (uls s) (uns s) c p d q
  · rfl
  --> h : ¬k = 29
  --> ⊢ utr (∑ x ∈ range 128, ufx a n x * ufx c p x * uPo k s d q x) = uRD k a n (uls s) (uns s) c p d q
  simp only [uRD, h, if_false, utr_eq, uPo_m, uPo0, tr_eq]
theorem uSJ_eq (k s t a c n m : ℕ) : uSJ k s t a c n m = uRD k a n (uls s) (uns s) c m (uls t) (uns t) := by rw [uSJ_m, uSJ0, uR3_eq]
theorem uSK_eq (k s t a c n m : ℕ) : uSK k s t a c n m = uRD k a n (uls s) (uns s) (uls t) (uns t) c m := by rw [uSK_m, uSK0, uR3_eq]

theorem sx (F : ℕ → ℕ → ℝ) : ∑ n ∈ range 16, ∑ x ∈ range 128, F n x = ∑ x ∈ range 128, ∑ n ∈ range 16, F n x := sum_comm

theorem uRK_eq (P c d s k a n : ℕ) : uRK P c d s k a n = ∑ p ∈ range 16, ∑ q ∈ range 16, uRR P c d p q * uRD k a n (uls s) (uns s) c p d q := by
  rw [uRK_m, uRK0, utr_eq]; split_ifs with h
  --> h : k = 29  ⊢ … = ∑ p ∈ range 16, ∑ q ∈ range 16, uRR P c d p q * uRD k a n (uls s) (uns s) c p d q
  · rfl
  --> h : ¬k = 29  ⊢ ∑ x ∈ range 128, ufx a n x * uUU P c d s k x = …
  simp only [← uR3_eq]
  --> ⊢ … = ∑ x ∈ range 16, ∑ x_1 ∈ range 16, uRR P c d x x_1 * uR3 k a n s c x d x_1
  simp only [uR3, h, if_false, utr_eq, uUU_m, uUU0, tr_eq, uHT_m, uHT0, sum_mul, mul_sum, sx]
  --> ⊢ ∑ x ∈ range 128, ∑ x_1 ∈ range 16, ∑ i ∈ range 16, ufx a n x * (uRR P c d i x_1 * ufx c i x * uPo k s d x_1 x) = ∑ x ∈ range 128, ∑ n_1 ∈ range 16, ∑ n_2 ∈ range 16, uRR P c d n_1 n_2 * (ufx a n x * ufx c n_1 x * uPo k s d n_2 x)
  refine sum_congr rfl fun x _ => ?_
  --> x : ℕ;  x✝ : x ∈ range 128
  --> ⊢ ∑ x_1 ∈ range 16, ∑ i ∈ range 16, ufx a n x * (uRR P c d i x_1 * ufx c i x * uPo k s d x_1 x) = ∑ n_1 ∈ range 16, ∑ n_2 ∈ range 16, uRR P c d n_1 n_2 * (ufx a n x * ufx c n_1 x * uPo k s d n_2 x)
  rw [sum_comm]; /-> ⊢ ∑ y ∈ range 16, ∑ x_1 ∈ range 16, ufx a n x * (uRR P c d y x_1 * ufx c y x * uPo k s d x_1 x) = … -/ exact sum_congr rfl fun _ _ => sum_congr rfl fun _ _ => by ring

theorem uFT_eq (P c d x y : ℕ) : uFT P c d x y = ∑ p ∈ range 16, ∑ q ∈ range 16, uRR P c d p q * ufx c p x * ufx d q y := by
  simp only [uFT_m, uFT0, utr_eq, uHT_m, uHT0, sum_mul]; /-> ⊢ ∑ x_1 ∈ range 16, ∑ i ∈ range 16, uRR P c d i x_1 * ufx c i x * ufx d x_1 y = … -/ exact sum_comm

theorem uRC_eq (P a b Q c d k : ℕ) : uRC P a b Q c d k = ∑ n ∈ range 16, ∑ m ∈ range 16, uRR P a b n m *
    ∑ p ∈ range 16, ∑ q ∈ range 16, uRR Q c d p q * uRD k a n b m c p d q := by
  have e : uRX Q c d P a b k = uRX P a b Q c d k := by
    simp only [uRX_m, uRX0, tr_eq]; /-> ⊢ ∑ x ∈ range 128, ∑ y ∈ range 128, uFT Q c d x y * uFT P a b x y * uWk k x y = ∑ x ∈ range 128, ∑ y ∈ range 128, uFT P a b x y * uFT Q c d x y * uWk k x y -/ exact sum_congr rfl fun _ _ => sum_congr rfl fun _ _ => by ring
  rw [uRC, e, ite_self]; split_ifs with h
  --> h : k = 29  ⊢ uRY P a b Q c d k = …
  · rw [uRY_m, uRY0, tr_eq]
  --> h : ¬k = 29  ⊢ uRX P a b Q c d k = …
  simp only [uRX_m, uRX0, tr_eq, uRD, h, if_false, uFT_eq, sum_mul]
  --> ⊢ ∑ x ∈ range 128, ∑ x_1 ∈ range 128, ∑ x_2 ∈ range 16, ∑ i ∈ range 16, (uRR P a b x_2 i * ufx a x_2 x * ufx b i x_1 * ∑ p ∈ range 16, ∑ q ∈ range 16, uRR Q c d p q * ufx c p x * ufx d q x_1) * uWk k x x_1 = ∑ x ∈ range 16, ∑ x_1 ∈ range 16, uRR P a b x x_1 * ∑ x_2 ∈ range 16, ∑ x_3 ∈ range 16, uRR Q c d x_2 x_3 * ∑ x_4 ∈ range 128, ufx a x x_4 * ufx c x_2 x_4 * ∑ y ∈ range 128, ufx b x_1 y * ufx d x_3 y * uWk k x_4 y
  simp only [mul_sum, sum_mul, sx]
  iterate 6 refine sum_congr rfl fun _ _ => ?_
  --> x✝¹⁰ : x✝¹¹ ∈ range 128;  x✝⁸ : x✝⁹ ∈ range 128;  x✝⁶ : x✝⁷ ∈ range 16;  x✝⁴ : x✝⁵ ∈ range 16
  --> x✝² : x✝³ ∈ range 16;  x✝ : x✝¹ ∈ range 16
  --> ⊢ uRR P a b x✝⁷ x✝⁵ * ufx a x✝⁷ x✝¹¹ * ufx b x✝⁵ x✝⁹ * (uRR Q c d x✝³ x✝¹ * ufx c x✝³ x✝¹¹ * ufx d x✝¹ x✝⁹) * uWk k x✝¹¹ x✝⁹ = uRR P a b x✝⁷ x✝⁵ * (uRR Q c d x✝³ x✝¹ * (ufx a x✝⁷ x✝¹¹ * ufx c x✝³ x✝¹¹ * (ufx b x✝⁵ x✝⁹ * ufx d x✝¹ x✝⁹ * uWk k x✝¹¹ x✝⁹)))
  ring

theorem r9 (A B S : ℕ → ℕ → ℝ) (s : Finset ℕ) : ∑ n ∈ s, ∑ m ∈ s, (∑ e ∈ s, A e n * B e m) * S n m = ∑ e ∈ s, ∑ n ∈ s, A e n * ∑ m ∈ s, B e m * S n m := by
  symm; rw [sum_comm]; /-> ⊢ ∑ y ∈ s, ∑ x ∈ s, A x y * ∑ m ∈ s, B x m * S y m = ∑ n ∈ s, ∑ m ∈ s, (∑ e ∈ s, A e n * B e m) * S n m -/ exact sum_congr rfl fun n _ => lin_mul _ _ _ _ _

macro "ucan" : tactic => `(tactic| (
  simp only [SO_E, SO_F, SO_T]
  simp only [SO_eq, WW, LA0, LA1, LS0, LS1, KR0, KR1, KA0, KA1]
  simp only [LA, LS, KS]))

theorem uVI_eq (i j k l : ℕ) : uVI i j k l = SO fun p => EI i p * SO fun q => EI j q * SO fun r => EI k r * SO fun u => EI l u * WW p q r u := by
  ucan; /-> ⊢ uVI i j k l = ∑ x ∈ range 30, if usk x (uls (uhs i)) (uls (uhs j)) (uls (uhs k)) (uls (uhs l)) = 0 then uAN x (uls (uhs i)) (uis i) (uls (uhs j)) (uis j) (uls (uhs k)) (uis k) (uls (uhs l)) (uis l) * uRD x (uls (uhs i)) (uns (uhs i)) (uls (uhs j)) (uns (uhs j)) (uls (uhs k)) (uns (uhs k)) (uls (uhs l)) (uns (uhs l)) else 0 -/ simp only [uVI, tr_eq, uSJ_eq]
theorem uV2_eq (i j v l : ℕ) : uV2 i j v l = SO fun p => EI i p * SO fun q => EI j q * SO fun r => FW v r * SO fun u => EI l u * WW p q r u := by
  ucan; /-> ⊢ uV2 i j v l = ∑ x ∈ range 30, if usk x (uls (uhs i)) (uls (uhs j)) (uwl v) (uls (uhs l)) = 0 then uAN x (uls (uhs i)) (uis i) (uls (uhs j)) (uis j) (uwl v) (uwi v) (uls (uhs l)) (uis l) * ∑ x_1 ∈ range 16, uvv v x_1 * uRD x (uls (uhs i)) (uns (uhs i)) (uls (uhs j)) (uns (uhs j)) (uwl v) x_1 (uls (uhs l)) (uns (uhs l)) else 0 -/ simp only [uV2, gzA, uSJ_eq]
theorem uV4J_eq (w j v l : ℕ) : uV4J w j v l = SO fun p => FW w p * SO fun q => EI j q * SO fun r => FW v r * SO fun u => EI l u * WW p q r u := by
  ucan; /-> ⊢ uV4J w j v l = ∑ x ∈ range 30, if usk x (uwl w) (uls (uhs j)) (uwl v) (uls (uhs l)) = 0 then uAN x (uwl w) (uwi w) (uls (uhs j)) (uis j) (uwl v) (uwi v) (uls (uhs l)) (uis l) * ∑ x_1 ∈ range 16, uvv w x_1 * ∑ x_2 ∈ range 16, uvv v x_2 * uRD x (uwl w) x_1 (uls (uhs j)) (uns (uhs j)) (uwl v) x_2 (uls (uhs l)) (uns (uhs l)) else 0 -/ simp only [uV4J, gzA, gz, uSJ_eq]
theorem uV4K_eq (w j v l : ℕ) : uV4K w j v l = SO fun p => FW w p * SO fun q => EI j q * SO fun r => EI l r * SO fun u => FW v u * WW p q r u := by
  ucan; /-> ⊢ uV4K w j v l = ∑ x ∈ range 30, if usk x (uwl w) (uls (uhs j)) (uls (uhs l)) (uwl v) = 0 then uAN x (uwl w) (uwi w) (uls (uhs j)) (uis j) (uls (uhs l)) (uis l) (uwl v) (uwi v) * ∑ x_1 ∈ range 16, uvv w x_1 * ∑ x_2 ∈ range 16, uvv v x_2 * uRD x (uwl w) x_1 (uls (uhs j)) (uns (uhs j)) (uls (uhs l)) (uns (uhs l)) (uwl v) x_2 else 0 -/ simp only [uV4K, gzA, gz, uSK_eq]
theorem uKK_eq (L j a i n : ℕ) : uKK L j a i n = SO fun q => EI j q * SO fun r => SO fun u => TW L r u * WW ⟨a, i, n⟩ q r u := by
  ucan; /-> ⊢ uKK L j a i n = ∑ a_1 ∈ range 15, ∑ x ∈ range 15, if uzz (uPP L) a_1 x = 0 then 0 else ∑ x_1 ∈ range 30, if usk x_1 a (uls (uhs j)) a_1 x = 0 then (∑ x_2 ∈ range (2 * a_1 + 1), ∑ x_3 ∈ range (2 * x + 1), uAA (uTT L) a_1 x_2 x x_3 * uAN x_1 a i (uls (uhs j)) (uis j) a_1 x_2 x x_3) * ∑ x_2 ∈ range 16, ∑ x_3 ∈ range 16, uRR (uPP L) a_1 x x_2 x_3 * uRD x_1 a n (uls (uhs j)) (uns (uhs j)) a_1 x_2 x x_3 else 0 -/ simp only [uKK_m, uKK0, tr_eq, uAK_m, uAK0, gz, uRK_eq]
theorem uV3_eq (i j L : ℕ) : uV3 i j L = SO fun p => EI i p * SO fun q => EI j q * SO fun r => SO fun u => TW L r u * WW p q r u := by
  rw [SO_E, uV3, uKK_eq]
theorem uV5_eq (w j L : ℕ) : uV5 w j L = SO fun p => FW w p * SO fun q => EI j q * SO fun r => SO fun u => TW L r u * WW p q r u := by
  rw [SO_F, uV5]; /-> ⊢ ∑ n ∈ range 16, uvv w n * uKK L j (uwl w) (uwi w) n = ∑ n ∈ range 16, uvv w n * SO fun q => EI j q * SO fun r => SO fun u => TW L r u * WW { l := uwl w, i := uwi w, n := n } q r u -/ simp only [uKK_eq]
theorem uV6_eq (L M : ℕ) : uV6 L M = SO fun p => SO fun q => TW L p q * SO fun r => SO fun u => TW M r u * WW p q r u := by
  ucan; simp only [uV6, tr_eq, uAC_m, uAC0, gz, uRC_eq]
theorem uV8_eq (w i j L l : ℕ) : uV8 w i j L l = SO fun e => FW w e * SO fun p => EI i p * SO fun q => EI j q * SO fun r => TW L e r * SO fun u => EI l u * WW p q r u := by
  ucan; simp only [uV8, uRV, gz, uSJ_eq]
  refine sum_congr rfl fun c _ => ?_
  --> c : ℕ;  x✝ : c ∈ range 15  ⊢ (long)
  split_ifs
  --> h✝ : uzz (uPP L) (uwl w) c = 0  ⊢ 0 = 0
  · rfl
  --> h✝ : ¬uzz (uPP L) (uwl w) c = 0  ⊢ (long)
  · simp only [lin_mul]
theorem uV9J_eq (L M j l : ℕ) : uV9J L M j l = SO fun e => SO fun p => TW L e p * SO fun q => EI j q * SO fun r => TW M e r * SO fun u => EI l u * WW p q r u := by
  ucan; simp only [uV9J_m, uV9J0, tr_eq, uA9J_m, uA9J0, gz, uR9J_m, uR9J0, uRQ_m, uRQ0, uSJ_eq, r9]
theorem uV9K_eq (L M j l : ℕ) : uV9K L M j l = SO fun e => SO fun p => TW L e p * SO fun q => EI j q * SO fun r => EI l r * SO fun u => TW M e u * WW p q r u := by
  ucan; simp only [uV9K_m, uV9K0, tr_eq, uA9K_m, uA9K0, gz, uR9K_m, uR9K0, uRQ_m, uRQ0, uSK_eq, r9]

theorem uFF_eq (w v : ℕ) : uFF w v = SO fun e => FW w e * FW v e := by
  rw [SO_F, uFF]; /-> ⊢ (if uwl w = uwl v ∧ uwi w = uwi v then ∑ n ∈ range 16, uvv w n * uvv v n else 0) = ∑ n ∈ range 16, uvv w n * FW v { l := uwl w, i := uwi w, n := n } -/ simp only [FW, mul_ite, mul_zero, sum_ite_irrel, sum_const_zero, ite_and]
theorem uOV_eq (L M : ℕ) : uOV L M = SO fun e => SO fun f => TW L e f * TW M e f := by
  simp only [SO_T]; simp only [SO_eq, LS0]; simp only [LA, LS, uOV, TW]
  refine sum_congr rfl fun a _ => sum_congr rfl fun b _ => ?_
  --> a : ℕ;  x✝¹ : a ∈ range 15;  b : ℕ;  x✝ : b ∈ range 15  ⊢ (long)
  split_ifs
  --> h✝ : uzz (uPP L) a b = 0  ⊢ 0 = 0
  · rfl
  --> h✝¹ : ¬uzz (uPP L) a b = 0;  h✝ : uzz (uPP M) a b = 0
  --> ⊢ 0 = ∑ x ∈ range (2 * a + 1), ∑ x_1 ∈ range 16, ∑ x_2 ∈ range (2 * b + 1), uAA (uTT L) a x b x_2 * ∑ x ∈ range 16, uRR (uPP L) a b x_1 x * 0
  · simp
  --> h✝¹ : ¬uzz (uPP L) a b = 0;  h✝ : ¬uzz (uPP M) a b = 0
  --> ⊢ (∑ i ∈ range (2 * a + 1), ∑ j ∈ range (2 * b + 1), uAA (uTT L) a i b j * uAA (uTT M) a i b j) * ∑ n ∈ range 16, ∑ m ∈ range 16, uRR (uPP L) a b n m * uRR (uPP M) a b n m = ∑ x ∈ range (2 * a + 1), ∑ x_1 ∈ range 16, ∑ x_2 ∈ range (2 * b + 1), uAA (uTT L) a x b x_2 * ∑ x_3 ∈ range 16, uRR (uPP L) a b x_1 x_3 * (uAA (uTT M) a x b x_2 * uRR (uPP M) a b x_1 x_3)
  rw [sum_mul_sum]; refine sum_congr rfl fun _ _ => sum_congr rfl fun _ _ => ?_
  --> x✝² : x✝³ ∈ range (2 * a + 1);  x✝ : x✝¹ ∈ range 16
  --> ⊢ (∑ j ∈ range (2 * b + 1), uAA (uTT L) a x✝³ b j * uAA (uTT M) a x✝³ b j) * ∑ m ∈ range 16, uRR (uPP L) a b x✝¹ m * uRR (uPP M) a b x✝¹ m = ∑ x ∈ range (2 * b + 1), uAA (uTT L) a x✝³ b x * ∑ x_1 ∈ range 16, uRR (uPP L) a b x✝¹ x_1 * (uAA (uTT M) a x✝³ b x * uRR (uPP M) a b x✝¹ x_1)
  rw [sum_mul_sum]; simp only [mul_sum]; /-> ⊢ ∑ i ∈ range (2 * b + 1), ∑ j ∈ range 16, uAA (uTT L) a x✝³ b i * uAA (uTT M) a x✝³ b i * (uRR (uPP L) a b x✝¹ j * uRR (uPP M) a b x✝¹ j) = ∑ x ∈ range (2 * b + 1), ∑ i ∈ range 16, uAA (uTT L) a x✝³ b x * (uRR (uPP L) a b x✝¹ i * (uAA (uTT M) a x✝³ b x * uRR (uPP M) a b x✝¹ i)) -/ exact sum_congr rfl fun _ _ => sum_congr rfl fun _ _ => by ring

end Ni.U
end
end

-- Module Up
def Up.Facts : Prop :=
  (∀ «i» : ℕ, «i» < (14 : ℕ) → (∀ «j» : ℕ, «j» < (14 : ℕ) → ((«i» = «j») ∨ (((Numerics.«uls» (Numerics.«uhs» «i»)) ≠ (Numerics.«uls» (Numerics.«uhs» «j»))) ∨ (((Numerics.«uis» «i») ≠ (Numerics.«uis» «j»)) ∨ ((Numerics.«uns» (Numerics.«uhs» «i»)) ≠ (Numerics.«uns» … (the rest restates the numerics in Lean)
section
noncomputable section
namespace Ni.U
set_option maxHeartbeats 200000
open QM Finset Numerics

def SS (F : Fin 2 → ℝ) : ℝ := ∑ s, F s
def SM {α : Type} (s : Finset α) (F : α → ℝ) : ℝ := ∑ x ∈ s, F x
theorem fM {α : Type} (s : Finset α) (F : α → ℝ) : Finset.sum s F = SM s F := by unfold SM; /-> ⊢ s.sum F = ∑ x ∈ s, F x -/ rfl
theorem pu1 (S : Finset ℕ) (T) (F : OI → ℕ → ℝ) : (SM T fun p => SM S fun x => F p x) = SM S fun x => SM T fun p => F p x := sum_comm
theorem pu2 (S T) (F : OI → Fin 2 → ℝ) : (SM T fun p => SM S fun x => F p x) = SM S fun x => SM T fun p => F p x := sum_comm
theorem pu3 (S : Finset ℕ) (F : Fin 2 → ℕ → ℝ) : SS (fun p => SM S fun x => F p x) = SM S fun x => SS fun p => F p x := sum_comm
theorem pu4 (S) (F : Fin 2 → Fin 2 → ℝ) : SS (fun p => SM S fun x => F p x) = SM S fun x => SS fun p => F p x := sum_comm
theorem pu5 (y : ℕ) (S) (F : ℕ → Fin 2 → ℝ) : (SM (range (unw y)) fun w => SM S fun x => F w x) = SM S fun x => SM (range (unw y)) fun w => F w x := sum_comm
theorem sum_sp (F : OI × Fin 2 → ℝ) : SM univ F = SS fun s => SM univ fun p => F (p, s) := Fintype.sum_prod_type_right _
theorem pu6 (T) (F : OI → Fin 2 → ℝ) : (SM T fun p => SS (F p)) = SS fun x => SM T fun p => F p x := sum_comm
theorem mul_SM {α : Type} (s : Finset α) (c : ℝ) (F) : c * SM s F = SM s fun x => c * F x := mul_sum _ _ _
theorem r2M (F : ℕ → ℝ) : SM (range 2) F = SM univ fun s : Fin 2 => F s := Finset.sum_range _
theorem mul_SS (c : ℝ) (F) : c * SS F = SS fun s => c * F s := mul_sum _ _ _
theorem r2 (F : ℕ → ℝ) : ∑ s ∈ range 2, F s = ∑ s : Fin 2, F s := Finset.sum_range _
theorem us7_eq (w v : ℕ) (x : ℝ) : us7 w v * x = SS fun e => ux1 w e * ux1 v e * x := by simp only [us7, r2, SS, sum_mul]
theorem us8_eq (w v s : ℕ) (x : ℝ) : us8 w v s * x = SS fun e => ux1 w e * ux2 v e s * x := by simp only [us8, r2, SS, sum_mul]
theorem us9_eq (w v s t : ℕ) (x : ℝ) : us9 w v s t * x = SS fun e => ux2 w e s * ux2 v e t * x := by simp only [us9, r2, SS, sum_mul]
theorem usA_eq (w v : ℕ) (x : ℝ) : usA w v * x = SS fun e => SS fun f => ux2 w e f * ux2 v e f * x := by simp only [usA, r2, SS, sum_mul]
theorem uFF_mul (w v : ℕ) (x : ℝ) : uFF w v * x = SO fun e => FW w e * FW v e * x := by simp only [uFF_eq, SO, sum_mul]
theorem uOV_mul (L M : ℕ) (x : ℝ) : uOV L M * x = SO fun e => SO fun f => TW L e f * TW M e f * x := by simp only [uOV_eq, SO, sum_mul]

theorem sw_OV (L M w v : ℕ) (x : ℝ) : uOV L M * (usA w v * x) = usA w v * (uOV L M * x) := mul_left_comm _ _ _

def X0 : CI.Vec := SV io 0 fun w => ux0 w
def X1 (p : OI × Fin 2) : CI.Vec := SV io 1 fun w => ux1 w p.2 * FW w p.1.o
def X2 (p q : OI × Fin 2) : CI.Vec := SV io 2 fun w => ux2 w p.2 q.2 * TW (uwL w) p.1.o q.1.o
def WI (p q r u : OI) : ℝ := WW p.o q.o r.o u.o

section
variable (h : Inj io) (D : Det.Facts)
include h D

set_option hygiene false in
macro "uterm" a:ident b:ident c:ident : tactic => `(tactic| (
  conv_lhs =>
    simp only [↓fM, Q, AA, BB, tp, X0, X1, X2, WI, L0, h.L1, h.L2, h.R0 D (y := 2) (by omega), h.R1 D (y := 1) (by omega), h.R1 D (y := 2) (by omega),
      h.R2 D (y := 0) (by omega), h.R2 D (y := 1) (by omega), h.R2 D (y := 2) (by omega), EE_eq]
    simp (maxSteps := 3000000) only [mul_SM, sum_sp, pu1, pu2, pu3, pu4, pu6]
  conv_rhs =>
    simp only [↓fM, $a:ident, $b:ident, ↓gz, r2M]
    simp only [↓sw_OV, us7_eq, us8_eq, us9_eq, usA_eq, uFF_mul, uOV_mul]
    simp (maxSteps := 3000000) only [↓fM, $c:ident, SO, mul_SM, mul_SS, pu5]
  repeat (first | with_reducible refine congrArg (SM _) (funext fun _ => ?_) | with_reducible refine congrArg SS (funext fun _ => ?_))
  ring))

theorem T1 : Q WI (AA OI X0) (AA OI X0) = uE1 := by uterm uE1 ut1 uVI_eq
theorem T2 : Q WI (AA OI X0) (BB X1) = uE2 := by uterm uE2 ut2 uV2_eq
theorem T3 : Q WI (AA OI X0) X2 = uE3 := by uterm uE3 ut3 uV3_eq
theorem T4J : Q WI (BB X1) (BB X1) = uE4J := by uterm uE4J ut4J uV4J_eq
theorem T4K : Q WI (BB X1) (tp (BB X1)) = uE4K := by uterm uE4K ut4K uV4K_eq
theorem T5 : Q WI (BB X1) X2 = uE5 := by uterm uE5 ut5 uV5_eq
theorem T6 : Q WI X2 X2 = ∑ w ∈ range (unw 2), ut6 w := by uterm ut6 ut6 uV6_eq
theorem T7 : ∑ e, Q WI (AA OI (X1 e)) (AA OI (X1 e)) = uE7 := by uterm uE7 ut7 uVI_eq
theorem T8 : ∑ e, Q WI (AA OI (X1 e)) (BB (X2 e)) = ∑ w ∈ range (unw 1), ut8 w := by uterm ut8 ut8 uV8_eq
theorem T9J : ∑ e, Q WI (BB (X2 e)) (BB (X2 e)) = uE9J := by uterm uE9J ut9J uV9J_eq
theorem T9K : ∑ e, Q WI (BB (X2 e)) (tp (BB (X2 e))) = uE9K := by uterm uE9K ut9K uV9K_eq
theorem TA : ∑ e, ∑ f, Q WI (AA OI (X2 e f)) (AA OI (X2 e f)) = uEA := by uterm uEA utA uVI_eq
end

theorem E8 : uE8 = ∑ w ∈ range (unw 1), ut8 w := by unfold uE8 ut8f ut8 uV8; with_reducible rfl
theorem E6 : uE6 = ∑ w ∈ range (unw 2), ut6 w := by
  have l : ∀ w, uwL w < 128 := fun w => by unfold uwL; /-> w : ℕ  ⊢ uLd w % 128 < 128 -/ omega
  simp only [uE6, gz]
  --> ⊢ ∑ x ∈ range 128, ∑ x_1 ∈ range 128, uGG x x_1 * uV6 x x_1 = ∑ w ∈ range (unw 2), ut6 w
  simp only [uGG, sum_mul]
  --> ⊢ ∑ x ∈ range 128, ∑ x_1 ∈ range 128, ∑ i ∈ range (unw 2), (if uwL i = x then uGw i x_1 else 0) * uV6 x x_1 = ∑ w ∈ range (unw 2), ut6 w
  rw [sum_congr rfl fun _ _ => sum_comm, sum_comm]
  --> ⊢ ∑ y ∈ range (unw 2), ∑ x ∈ range 128, ∑ x_1 ∈ range 128, (if uwL y = x then uGw y x_1 else 0) * uV6 x x_1 = ∑ w ∈ range (unw 2), ut6 w
  refine sum_congr rfl fun w _ => ?_
  --> w : ℕ;  x✝ : w ∈ range (unw 2)
  --> ⊢ ∑ x ∈ range 128, ∑ x_1 ∈ range 128, (if uwL w = x then uGw w x_1 else 0) * uV6 x x_1 = ut6 w
  simp only [ite_mul, zero_mul, sum_ite_irrel, sum_const_zero, sum_ite_eq, mem_range, l, if_true]
  --> ⊢ ∑ x ∈ range 128, uGw w x * uV6 (uwL w) x = ut6 w
  simp only [uGw, ut6, gz]
  simp only [sum_mul]
  iterate 3 (rw [sum_comm]; refine sum_congr rfl fun _ _ => ?_)
  --> x✝⁴ : x✝⁵ ∈ range 2;  x✝² : x✝³ ∈ range 2;  x✝ : x✝¹ ∈ range (ubn 2 (umo (uma 2 w)))
  --> ⊢ ∑ x ∈ range 128, uo0 2 (ubs 2 (umo (uma 2 w)) + x✝¹) (uma 2 w) * (ux2 w x✝⁵ x✝³ * ux2 (ubs 2 (umo (uma 2 w)) + x✝¹) x✝⁵ x✝³ * if uwL (ubs 2 (umo (uma 2 w)) + x✝¹) = x then 1 else 0) * uV6 (uwL w) x = uo0 2 (ubs 2 (umo (uma 2 w)) + x✝¹) (uma 2 w) * (ux2 w x✝⁵ x✝³ * ux2 (ubs 2 (umo (uma 2 w)) + x✝¹) x✝⁵ x✝³ * uV6 (uwL w) (uwL (ubs 2 (umo (uma 2 w)) + x✝¹)))
  push_cast
  simp only [mul_ite, ite_mul, mul_zero, zero_mul, mul_one, sum_ite_eq, mem_range, l, if_true]; /-> ⊢ … * (ux2 w x✝⁵ x✝³ * …) * … = uo0 2 (ubs 2 (umo (uma 2 w)) + x✝¹) (uma 2 w) * (ux2 w x✝⁵ x✝³ * ux2 (ubs 2 (umo (uma 2 w)) + x✝¹) x✝⁵ x✝³ * uV6 (uwL w) (uwL (ubs 2 (umo (uma 2 w)) + x✝¹))) -/ ring

def II (p : OI × Fin 2) : Prop := 13 + p.1.o.l ≤ p.1.o.n

theorem SV_IV (y c) : SV io y c ∈ IV II := by
  refine sum_mem fun w _ => Submodule.smul_mem _ _ fun p hp => K_zero p (fun i _ e => hp ?_) _
  --> w : ℕ;  x✝¹ : w ∈ range (unw y);  p : OI × Fin 2;  hp : ¬II p;  i : ℕ;  x✝ : i < 14;  e : p.1 = io i
  --> ⊢ II p
  unfold II; rw [e]; simp only [io, uls, uns]; /-> ⊢ (13 + if uhs i < 3 then 0 else if uhs i < 5 then 1 else 2) ≤ if uhs i < 3 then 13 + uhs i else if uhs i = 3 then 14 else 15 -/ split_ifs <;> omega

theorem upper (O : One.Facts) (D : Det.Facts) (F : Kin.Facts) (U : Up.Facts) : quantity < uUB / 10000000 := by
  obtain ⟨u1, u2, u3, u4, u5, u6, u7, u8, u9, u10, -⟩ := U
  --> u1 : ∀ i < 14, ∀ j < 14, i = j ∨ uls (uhs i) ≠ uls (uhs j) ∨ uis i ≠ uis j ∨ uns (uhs i) ≠ uns (uhs j)
  --> u2 : ∀ P < 40, ∀ a < 15, ∀ b < 15, uzz P a b = uzz P b a
  --> u3 : ∀ t < 25, ∀ a < 15, ∀ b < 15, ∀ i < 2 * a + 1, ∀ j < 2 * b + 1, uAA t a i b j = ueA t * uAA t b j a i
  --> u4 : ∀ P < 40, ∀ a < 15, ∀ b < 15, ∀ n < 16, ∀ m < 16, uRR P a b n m = ueR P * uRR P b a m n ∧ (n < 13 + a ∨ uRR P a b n m = 0)
  --> u5 : ∀ w < unw 1, ∀ n < 16, n < 13 + uwl w ∨ uvv w n = 0
  --> u6 : ∀ w < unw 2, ∀ s < 2, ∀ t < 2, ux2 w s t * ueA (uTT (uwL w)) * ueR (uPP (uwL w)) + ux2 w t s = 0
  --> u7 : ∀ w < unw 0, ucn 0 28 0 (uma 0 w) = 6 ∧ ucn 1 28 0 (uma 0 w) = 6
  --> u8 : ∀ w < unw 1, ∀ s < 2, ux1 w s = 0 ∨ ucn 0 28 0 (uma 1 w) + (1 - s) = 6 ∧ ucn 1 28 0 (uma 1 w) + s = 6
  --> u9 : ∀ w < unw 2, ∀ s < 2, ∀ t < 2, ux2 w s t = 0 ∨ ucn 0 28 0 (uma 2 w) + (1 - s) + (1 - t) = 6 ∧ ucn 1 28 0 (uma 2 w) + s + t = 6
  --> u10 : uE1 + 4 * uE2 + 2 * uE3 + 2 * uE4J - 2 * uE4K + 4 * uE5 + uE6 + uE7 + 4 * uE8 + 2 * uE9J - 2 * uE9K + uEA / 2 < 0
  have h : Inj io := fun i hi j hj e => by
    --> i : ℕ;  hi : i < 14;  j : ℕ;  hj : j < 14;  e : io i = io j  ⊢ i = j
    rw [OI_eq] at e; simp only [io] at e
    --> e : uls (uhs i) = uls (uhs j) ∧ uis i = uis j ∧ uns (uhs i) = uns (uhs j)
    have := u1 i hi j hj; /-> this : i = j ∨ uls (uhs i) ≠ uls (uhs j) ∨ uis i ≠ uis j ∨ uns (uhs i) ≠ uns (uhs j) -/ omega
  have lP : ∀ L, uPP L < 40 := fun L => by unfold uPP; /-> L : ℕ  ⊢ uPd L % 40 < 40 -/ omega
  have lT : ∀ L, uTT L < 25 := fun L => by unfold uTT; /-> L : ℕ  ⊢ uTd L % 25 < 25 -/ omega
  have g : Gd II ⟨X0, X1, X2⟩ := by
    refine ⟨SV_IV _ _, fun _ => SV_IV _ _, fun _ _ => SV_IV _ _, fun e he => ?_, fun e f he => ?_, fun e f => ?_⟩
    --> e : OI × Fin 2;  he : II e  ⊢ { x0 := X0, x1 := X1, x2 := X2 }.x1 e = 0
    · simp only [X1, SV]; refine sum_eq_zero fun w hw => ?_
      --> w : ℕ;  hw : w ∈ range (unw 1)  ⊢ (ux1 w ↑e.2 * FW w e.1.o) • K io (uma 1 w) = 0
      have : FW w e.1.o = 0 := by
        unfold FW II at *; split_ifs <;> try rfl
        --> he : 13 + e.1.o.l ≤ e.1.o.n;  h✝¹ : e.1.o.l = uwl w;  h✝ : e.1.o.i = uwi w  ⊢ uvv w e.1.o.n = 0
        exact (u5 w (mem_range.1 hw) _ e.1.hn).resolve_left (by omega)
      simp [this]
    --> e f : OI × Fin 2;  he : II e  ⊢ { x0 := X0, x1 := X1, x2 := X2 }.x2 e f = 0
    · simp only [X2, SV]; refine sum_eq_zero fun w hw => ?_
      --> w : ℕ;  hw : w ∈ range (unw 2)  ⊢ (ux2 w ↑e.2 ↑f.2 * TW (uwL w) e.1.o f.1.o) • K io (uma 2 w) = 0
      have := (u4 _ (lP (uwL w)) _ e.1.hl _ f.1.hl _ e.1.hn _ f.1.hn).2.resolve_left (not_lt.2 he)
      --> this : uRR (uPP (uwL w)) e.1.o.l f.1.o.l e.1.o.n f.1.o.n = 0
      simp [TW, this]
    --> e f : OI × Fin 2
    --> ⊢ { x0 := X0, x1 := X1, x2 := X2 }.x2 e f = -{ x0 := X0, x1 := X1, x2 := X2 }.x2 f e
    · simp only [X2, SV, ← sum_neg_distrib, ← neg_smul]
      --> ⊢ ∑ x ∈ range (unw 2), (ux2 x ↑e.2 ↑f.2 * TW (uwL x) e.1.o f.1.o) • K io (uma 2 x) = ∑ x ∈ range (unw 2), -(ux2 x ↑f.2 ↑e.2 * TW (uwL x) f.1.o e.1.o) • K io (uma 2 x)
      refine sum_congr rfl fun w hw => congrArg (· • _) ?_
      --> w : ℕ;  hw : w ∈ range (unw 2)
      --> ⊢ ux2 w ↑e.2 ↑f.2 * TW (uwL w) e.1.o f.1.o = -(ux2 w ↑f.2 ↑e.2 * TW (uwL w) f.1.o e.1.o)
      unfold TW
      --> ⊢ (ux2 w ↑e.2 ↑f.2 * if uzz (uPP (uwL w)) e.1.o.l f.1.o.l = 0 then 0 else uAA (uTT (uwL w)) e.1.o.l e.1.o.i f.1.o.l f.1.o.i * uRR (uPP (uwL w)) e.1.o.l f.1.o.l e.1.o.n f.1.o.n) = -(ux2 w ↑f.2 ↑e.2 * if uzz (uPP (uwL w)) f.1.o.l e.1.o.l = 0 then 0 else uAA (uTT (uwL w)) f.1.o.l f.1.o.i e.1.o.l e.1.o.i * uRR (uPP (uwL w)) f.1.o.l e.1.o.l f.1.o.n e.1.o.n)
      rw [u2 _ (lP _) _ e.1.hl _ f.1.hl, u3 _ (lT _) _ e.1.hl _ f.1.hl _ e.1.hi _ f.1.hi, (u4 _ (lP (uwL w)) _ e.1.hl _ f.1.hl _ e.1.hn _ f.1.hn).1,
        eq_neg_of_add_eq_zero_right (u6 w (mem_range.1 hw) _ e.2.2 _ f.2.2)]
      --> ⊢ (ux2 w ↑e.2 ↑f.2 * if … then 0 else ueA (uTT (uwL w)) * … * (ueR (uPP (uwL w)) * …)) = -(-(ux2 w ↑e.2 ↑f.2 * ueA (uTT (uwL w)) * ueR (uPP (uwL w))) * if uzz (uPP (uwL w)) f.1.o.l e.1.o.l = 0 then 0 else uAA (uTT (uwL w)) f.1.o.l f.1.o.i e.1.o.l e.1.o.i * uRR (uPP (uwL w)) f.1.o.l e.1.o.l f.1.o.n e.1.o.n)
      split_ifs <;> ring
  refine upper_abs (W := WI) ph ph_trial (ph_orth O) _ h1 g2 ph_form (fun _ _ _ _ => rfl) (WW_eq F) (v := Lam ⟨X0, X1, X2⟩) ?_ ?_
  --> ⊢ Lam { x0 := X0, x1 := X1, x2 := X2 } ∈ Sec OI 6 6
  · simp only [Lam, CC, X0, X1, X2, SV, map_sum, map_smul]
    --> ⊢ ∑ x ∈ range (unw 0), ux0 x • K io (uma 0 x) + ∑ x, ∑ x_1 ∈ range (unw 1), (ux1 x_1 ↑x.2 * FW x_1 x.1.o) • (cr x) (K io (uma 1 x_1)) + (1 / 2) • ∑ x, ∑ x_1, ∑ x_2 ∈ range (unw 2), (ux2 x_2 ↑x.2 ↑x_1.2 * TW (uwL x_2) x.1.o x_1.1.o) • (cr x) ((cr x_1) (K io (uma 2 x_2))) ∈ Sec OI 6 6
    refine add_mem (add_mem (sum_mem fun w hw => ?_) (sum_mem fun e _ => sum_mem fun w hw => ?_))
      (Submodule.smul_mem _ _ (sum_mem fun e _ => sum_mem fun f _ => sum_mem fun w hw => ?_))
    --> w : ℕ;  hw : w ∈ range (unw 0)  ⊢ ux0 w • K io (uma 0 w) ∈ Sec OI 6 6
    · have a := u7 w (mem_range.1 hw); have b := K_mem (io := io) (uma 0 w)
      --> a : ucn 0 28 0 (uma 0 w) = 6 ∧ ucn 1 28 0 (uma 0 w) = 6
      --> b : K io (uma 0 w) ∈ Sec OI (ucn 0 28 0 (uma 0 w)) (ucn 1 28 0 (uma 0 w))
      rw [a.1, a.2] at b; /-> b : K io (uma 0 w) ∈ Sec OI 6 6 -/ exact Submodule.smul_mem _ _ b
    --> e : OI × Fin 2;  x✝ : e ∈ univ;  w : ℕ;  hw : w ∈ range (unw 1)
    --> ⊢ (ux1 w ↑e.2 * FW w e.1.o) • (cr e) (K io (uma 1 w)) ∈ Sec OI 6 6
    · rcases u8 w (mem_range.1 hw) _ e.2.2 with a | a
      --> a : ux1 w ↑e.2 = 0
      · rw [a, zero_mul, zero_smul]; /-> ⊢ 0 ∈ Sec OI 6 6 -/ exact zero_mem _
      --> a : ucn 0 28 0 (uma 1 w) + (1 - ↑e.2) = 6 ∧ ucn 1 28 0 (uma 1 w) + ↑e.2 = 6
      · exact Submodule.smul_mem _ _ (cr_mem (K_mem _) _ a.1.symm a.2.symm)
    --> e : OI × Fin 2;  x✝¹ : e ∈ univ;  f : OI × Fin 2;  x✝ : f ∈ univ;  w : ℕ;  hw : w ∈ range (unw 2)
    --> ⊢ (ux2 w ↑e.2 ↑f.2 * TW (uwL w) e.1.o f.1.o) • (cr e) ((cr f) (K io (uma 2 w))) ∈ Sec OI 6 6
    · rcases u9 w (mem_range.1 hw) _ e.2.2 _ f.2.2 with a | a
      --> a : ux2 w ↑e.2 ↑f.2 = 0
      · rw [a, zero_mul, zero_smul]; exact zero_mem _
      --> a : ucn 0 28 0 (uma 2 w) + (1 - ↑e.2) + (1 - ↑f.2) = 6 ∧ ucn 1 28 0 (uma 2 w) + ↑e.2 + ↑f.2 = 6
      · exact Submodule.smul_mem _ _ (cr_mem (cr_mem (K_mem _) _ rfl rfl) _ (by omega) (by omega))
  --> ⊢ Q WI (AA OI (Lam { x0 := X0, x1 := X1, x2 := X2 })) (AA OI (Lam { x0 := X0, x1 := X1, x2 := X2 })) < 0
  · rw [g.energy (W := WI) (WW_s1 F) (WW_s2 F)]
    dsimp only
    --> ⊢ Q WI (AA OI X0) (AA OI X0) + 4 * Q WI (AA OI X0) (BB X1) + 2 * Q WI (AA OI X0) X2 + 2 * Q WI (BB X1) (BB X1) - 2 * Q WI (BB X1) (tp (BB X1)) + 4 * Q WI (BB X1) X2 + Q WI X2 X2 + ∑ e, Q WI (AA OI (X1 e)) (AA OI (X1 e)) + 4 * ∑ e, Q WI (AA OI (X1 e)) (BB (X2 e)) + 2 * ∑ e, Q WI (BB (X2 e)) (BB (X2 e)) - 2 * ∑ e, Q WI (BB (X2 e)) (tp (BB (X2 e))) + (∑ e, ∑ f, Q WI (AA OI (X2 e f)) (AA OI (X2 e f))) / 2 < 0
    rw [T1 h D, T2 h D, T3 h D, T4J h D, T4K h D, T5 h D, T6 h D, T7 h D, T8 h D, T9J h D, T9K h D, TA h D, ← E6, ← E8]
    --> ⊢ uE1 + 4 * uE2 + 2 * uE3 + 2 * uE4J - 2 * uE4K + 4 * uE5 + uE6 + uE7 + 4 * uE8 + 2 * uE9J - 2 * uE9K + uEA / 2 < 0
    exact u10

end Ni.U
end
end

-- Module Main
def Main.Facts : Prop :=
  ((0 : ℝ) < ((Numerics.«sLB») + (13814156184.5 : ℝ))) ∧
  (((Numerics.«uUB») + (13814049685.5 : ℝ)) < (0 : ℝ)) ∧
  True
theorem Facts.Gau (h : _root_.Facts) : Gau.Facts :=
  ⟨h.1, h.2.1, h.2.2.1, h.2.2.2.1, h.2.2.2.2.1, h.2.2.2.2.2.1, h.2.2.2.2.2.2.1, trivial⟩
theorem Facts.One (h : _root_.Facts) : One.Facts := …  -- left out, as it's much like another proof
theorem Facts.Rep (h : _root_.Facts) : Rep.Facts :=
  ⟨h.2.2.2.2.2.2.2.2.2.2.2.2.2.2.2.2.1, h.2.2.2.2.2.2.2.2.2.2.2.2.2.2.2.2.2.1, h.2.2.2.2.2.2.2.2.2.2.2.2.2.2.2.2.2.2.1, trivial⟩
theorem Facts.Tn (h : _root_.Facts) : Tn.Facts :=
  ⟨h.2.2.2.2.2.2.2.2.2.2.2.2.2.2.2.2.2.2.2.1, h.2.2.2.2.2.2.2.2.2.2.2.2.2.2.2.2.2.2.2.2.1, h.2.2.2.2.2.2.2.2.2.2.2.2.2.2.2.2.2.2.2.2.2.1, trivial⟩
theorem Facts.Sos (h : _root_.Facts) : Sos.Facts := …  -- left out, as it's much like another proof
theorem Facts.Kin (h : _root_.Facts) : Kin.Facts :=
  ⟨h.2.2.2.2.2.2.2.2.2.2.2.2.2.2.2.2.2.2.2.2.2.2.2.2.2.2.2.1, h.2.2.2.2.2.2.2.2.2.2.2.2.2.2.2.2.2.2.2.2.2.2.2.2.2.2.2.2.1, trivial⟩
theorem Facts.Det (h : _root_.Facts) : Det.Facts :=
  ⟨h.2.2.2.2.2.2.2.2.2.2.2.2.2.2.2.2.2.2.2.2.2.2.2.2.2.2.2.2.2.1, h.2.2.2.2.2.2.2.2.2.2.2.2.2.2.2.2.2.2.2.2.2.2.2.2.2.2.2.2.2.2.1, trivial⟩
theorem Facts.Up (h : _root_.Facts) : Up.Facts := …  -- left out, as it's much like another proof
theorem Facts.Main (h : _root_.Facts) : Main.Facts := …  -- left out, as it's much like another proof
section
theorem main : Facts → Claim (-1381.41561845) ∧ ¬Claim (-1381.40496855) := fun h => by
  --> ⊢ Claim (-1381.41561845) ∧ ¬Claim (-1381.40496855)
  obtain ⟨a, b, -⟩ := h.Main
  --> a : 0 < Numerics.sLB + 13814156184.5;  b : Numerics.uUB + 13814049685.5 < 0
  refine ⟨(QM.regular_molecule 12 6 nuclei).le_groundEnergy_iff_states.2 fun ψ s => ?_, not_le.2 ?_⟩
  --> ψ : (Fin 12 → Space) → ℝ;  s : (molecule 12 6 nuclei).IsState ψ
  --> ⊢ -1381.41561845 ≤ (molecule 12 6 nuclei).energy ψ
  · refine le_trans ?_ (Ni.lower ⟨h.Gau, h.Rep⟩ h.One h.Tn h.Sos ⟨⟨s.1, s.2.1⟩, s.2.2.1, s.2.2.2⟩)
    --> ⊢ -1381.41561845 ≤ Numerics.sLB / 10000000
    linarith
  --> ⊢ quantity < -1381.40496855
  · refine (Ni.U.upper h.One h.Det h.Kin h.Up).trans_le ?_
    --> ⊢ Numerics.uUB / 10000000 ≤ -1381.40496855
    linarith
end
```
